# Ground-state energy of a chain of rotors in random fields: bounds proved in Lean

## Problem

Each site k of a chain has an angle θ(k), and a field of strength 1 whose direction φ(k) is 0, 2π/3 or 4π/3, independently and with equal probability (a random-field XY chain). Take the maximum over the angles θ(0), …, θ(n) of the sum over k < n of cos(θ(k+1) − θ(k)) + cos(θ(k) − φ(k)). The number is the limit of its expectation divided by n.

## Result

The exact value is between 1.4843829614144 and 1.48438296141522. The gap is 5.5e-13 of its size. This result is probabilistic: some of the numerical facts use random numbers, and the proof shows that the chance of a false bound passing is at most 10⁻⁹.

## The claim in Lean 4

```lean
import Mathlib

namespace Problem

noncomputable section

def gain {n : ℕ} (ω : Fin n → Fin 3) (θ : ℕ → ℝ) : ℝ :=
  ∑ k : Fin n, (Real.cos (θ (k.val + 1) - θ k.val) +
    Real.cos (θ k.val - 2 * Real.pi * ((ω k).val : ℝ) / 3))

def meanBest (n : ℕ) : ℝ := (∑ ω : Fin n → Fin 3, ⨆ θ, gain ω θ) / 3 ^ n

end

end Problem

noncomputable def value : ℝ :=
  Filter.limsup (fun n : ℕ => Problem.meanBest n / (n : ℝ)) Filter.atTop

def Lower (b : ℝ) : Prop := b ≤ value

def Upper (b : ℝ) : Prop := value ≤ b
```

## Numerical facts

The proof assumes some finite numerical facts, as the proposition `Facts`, with their definitions in the namespace `Numerics`. They were checked in ball arithmetic by a generated program, which isn't shown.

Some assertions are random. `Passes d` says that those hold for a draw `d` of independent uniform numbers, whose law is `Chance.law`. Of them, `Facts` says only that they hold with probability above 10⁻⁹.

## Proof

These are the proof's source modules, each compiled separately. Generated modules, and some other modules and declarations, are left out, often including the final theorem. Some of these lemmas weren't needed in the end, and some belong to baselines or tests with numerical facts of their own. Only the facts behind the result above were checked. Comments that start with `-->` or `/->` are Lean's own output: what is new in the first goal and its hypotheses before the next tactic, apart from very long entries. In them, … is a subterm that hasn't changed since that goal or hypothesis was last shown.

```lean
section -- Base.Basic
/-! The max-plus operator `T`, cavity functions `V`, averages over words `avg`, criteria for bounds
on `value`, and the finite-horizon value function `Phi`. The head of a word is its latest letter. -/

namespace RF
noncomputable section
open Real

/-- The direction of the field. -/
def phi (w : Fin 3) : ℝ := 2 * π * (w.val : ℝ) / 3

/-- Bounded above, which is all that `T` needs. -/
def Bdd (f : ℝ → ℝ) : Prop := ∃ C, ∀ t, f t ≤ C

def T (w : Fin 3) (f : ℝ → ℝ) : ℝ → ℝ := fun t' => ⨆ t, f t + cos (t - phi w) + cos (t' - t)

section operator
variable {f g : ℝ → ℝ} {c : ℝ}

theorem Bdd.const (c : ℝ) : Bdd fun _ => c := ⟨c, fun _ => le_rfl⟩

theorem Bdd.cos (u : ℝ → ℝ) : Bdd fun t => Real.cos (u t) := ⟨1, fun _ => cos_le_one _⟩

theorem Bdd.add (hf : Bdd f) (hg : Bdd g) : Bdd fun t => f t + g t :=
  let ⟨a, ha⟩ := hf; let ⟨b, hb⟩ := hg; ⟨a + b, fun t => add_le_add (ha t) (hb t)⟩

theorem Bdd.of_le (hg : Bdd g) (h : ∀ t, f t ≤ g t + c) : Bdd f :=
  let ⟨a, ha⟩ := hg; ⟨a + c, fun t => by linarith [ha t, h t]⟩

theorem Bdd.bddAbove (hf : Bdd f) : BddAbove (Set.range f) :=
  let ⟨a, ha⟩ := hf; ⟨a, Set.forall_mem_range.2 ha⟩

theorem Bdd.le_iSup (hf : Bdd f) (t : ℝ) : f t ≤ ⨆ s, f s := le_ciSup hf.bddAbove t

theorem exists_max_of_periodic (hc : Continuous f) (hp : Function.Periodic f (2 * π)) :
    ∃ t, ∀ s, f s ≤ f t := by
  obtain ⟨_, ⟨t, rfl⟩, h⟩ :=
    (hp.compact_of_continuous (by positivity) hc).exists_isGreatest (Set.range_nonempty f)
  --> t : ℝ;  h : f t ∈ upperBounds (Set.range f)
  exact ⟨t, fun s => h ⟨s, rfl⟩⟩

theorem Bdd.of_periodic (hc : Continuous f) (hp : Function.Periodic f (2 * π)) : Bdd f :=
  let ⟨_, h⟩ := exists_max_of_periodic hc hp; ⟨_, h⟩

theorem le_T (hf : Bdd f) (w : Fin 3) (t t' : ℝ) :
    f t + cos (t - phi w) + cos (t' - t) ≤ T w f t' :=
  ((hf.add (Bdd.cos fun t => t - phi w)).add (Bdd.cos fun t => t' - t)).le_iSup t

theorem T_le {w : Fin 3} {t' : ℝ} (h : ∀ t, f t + cos (t - phi w) + cos (t' - t) ≤ c) :
    T w f t' ≤ c := ciSup_le h

theorem Bdd.T (hf : Bdd f) (w : Fin 3) : Bdd (T w f) :=
  let ⟨a, ha⟩ := hf
  ⟨a + 2, fun t' => T_le fun t => by linarith [ha t, cos_le_one (t - phi w), cos_le_one (t' - t)]⟩

theorem T_le_add (hg : Bdd g) (h : ∀ t, f t ≤ g t + c) (w : Fin 3) (t' : ℝ) :
    T w f t' ≤ T w g t' + c := T_le fun t => by linarith [h t, le_T hg w t t']

theorem T_mono (hg : Bdd g) (h : ∀ t, f t ≤ g t) (w : Fin 3) (t' : ℝ) : T w f t' ≤ T w g t' :=
  T_le fun t => by linarith [h t, le_T hg w t t']

theorem T_add_const (hf : Bdd f) (c : ℝ) (w : Fin 3) :
    T w (fun t => f t + c) = fun t => T w f t + c := by
  funext t
  --> t : ℝ  ⊢ T w (fun t => f t + c) t = T w f t + c
  refine le_antisymm (T_le_add hf (fun _ => le_rfl) w t) ?_
  --> ⊢ T w f t + c ≤ T w (fun t => f t + c) t
  linarith [T_le_add (f := f) (c := -c) (hf.add (Bdd.const c)) (fun _ => by simp) w t]

theorem abs_T_sub_le (hf : Bdd f) (h : ∀ t, |f t - g t| ≤ c) (w : Fin 3) (t' : ℝ) :
    |T w f t' - T w g t'| ≤ c := by
  simp only [abs_sub_le_iff, sub_le_iff_le_add'] at h ⊢
  --> h : ∀ (t : ℝ), f t ≤ g t + c ∧ g t ≤ f t + c  ⊢ T w f t' ≤ T w g t' + c ∧ T w g t' ≤ T w f t' + c
  exact ⟨T_le_add (hf.of_le fun t => (h t).2) (fun t => (h t).1) w t',
    T_le_add hf (fun t => (h t).2) w t'⟩

/-- Monotonicity, convexity and constants in one statement. -/
theorem T_jensen {ι : Type*} {s : Finset ι} {p : ι → ℝ} {g : ι → ℝ → ℝ} (hg : ∀ j ∈ s, Bdd (g j))
    (hp : ∀ j ∈ s, 0 ≤ p j) (h1 : ∑ j ∈ s, p j = 1) (h : ∀ t, f t ≤ ∑ j ∈ s, p j * g j t + c)
    (w : Fin 3) (t' : ℝ) : T w f t' ≤ ∑ j ∈ s, p j * T w (g j) t' + c := by
  refine T_le fun t => ?_
  --> t : ℝ  ⊢ f t + cos (t - phi w) + cos (t' - t) ≤ ∑ j ∈ s, p j * T w (g j) t' + c
  have := Finset.sum_le_sum fun j hj => mul_le_mul_of_nonneg_left (le_T (hg j hj) w t t') (hp j hj)
  --> this : ∑ i ∈ s, p i * (g i t + cos (t - phi w) + cos (t' - t)) ≤ ∑ i ∈ s, p i * T w (g i) t'
  simp only [mul_add, Finset.sum_add_distrib, ← Finset.sum_mul, h1] at this
  --> this : ∑ x ∈ s, p x * g x t + 1 * cos (t - phi w) + 1 * cos (t' - t) ≤ ∑ i ∈ s, p i * T w (g i) t'
  linarith [h t]

theorem T_convex (hf : Bdd f) (hg : Bdd g) {s : ℝ} (h0 : 0 ≤ s) (h1 : s ≤ 1) (w : Fin 3) (t' : ℝ) :
    T w (fun t => (1 - s) * f t + s * g t) t' ≤ (1 - s) * T w f t' + s * T w g t' :=
  T_le fun t => by nlinarith [le_T hf w t t', le_T hg w t t']

theorem T_periodic (w : Fin 3) (f : ℝ → ℝ) : Function.Periodic (T w f) (2 * π) := fun x => by
  --> ⊢ T w f (x + 2 * π) = T w f x
  simp only [T, add_sub_right_comm x, cos_add_two_pi]

theorem T_osc (hf : Bdd f) (w : Fin 3) (x y : ℝ) : T w f x ≤ T w f y + 2 :=
  T_le fun t => by linarith [le_T hf w t y, cos_le_one (x - t), neg_one_le_cos (y - t)]

theorem T_le_add_abs (hf : Bdd f) (w : Fin 3) (x y : ℝ) : T w f x ≤ T w f y + |x - y| :=
  T_le fun t => by
    --> ⊢ f t + cos (t - phi w) + cos (x - t) ≤ T w f y + |x - y|
    have := (abs_le.1 (abs_cos_sub_cos_le (x - t) (y - t))).2
    --> this : cos (x - t) - cos (y - t) ≤ |x - t - (y - t)|
    rw [sub_sub_sub_cancel_right] at this
    --> this : cos (x - t) - cos (y - t) ≤ |x - y|
    linarith [le_T hf w t y]

theorem T_lipschitz (hf : Bdd f) (w : Fin 3) : LipschitzWith 1 (T w f) :=
  LipschitzWith.of_le_add (T_le_add_abs hf w)

theorem T_continuous (hf : Bdd f) (w : Fin 3) : Continuous (T w f) := (T_lipschitz hf w).continuous

theorem T_attained (hc : Continuous f) (hp : Function.Periodic f (2 * π)) (w : Fin 3) (t' : ℝ) :
    ∃ t, T w f t' = f t + cos (t - phi w) + cos (t' - t) := by
  obtain ⟨t, h⟩ := exists_max_of_periodic (f := fun t => f t + cos (t - phi w) + cos (t' - t))
    (by fun_prop) fun x => by
      --> x : ℝ  ⊢ (fun t => …) (x + 2 * π) = (fun t => f t + cos (t - phi w) + cos (t' - t)) x
      simp only [hp x, add_sub_right_comm x, cos_add_two_pi, ← sub_sub, cos_sub_two_pi]
  --> t : ℝ;  h : ∀ (s : ℝ), f s + cos (s - phi w) + cos (t' - s) ≤ f t + cos (t - phi w) + cos (t' - t)
  exact ⟨t, le_antisymm (T_le h) (le_T (Bdd.of_periodic hc hp) w t t')⟩

theorem cos_convexOn : ConvexOn ℝ Set.univ fun t => cos t + t ^ 2 / 2 := by
  have hd (t : ℝ) : HasDerivAt (fun t => cos t + t ^ 2 / 2) (-sin t + t) t :=
    ((hasDerivAt_cos t).fun_add ((hasDerivAt_pow 2 t).div_const 2)).congr_deriv (by simp)
  refine Monotone.convexOn_univ_of_deriv (fun t => (hd t).differentiableAt) fun x y h => ?_
  --> x y : ℝ;  h : x ≤ y  ⊢ deriv (fun t => cos t + t ^ 2 / 2) x ≤ deriv (fun t => cos t + t ^ 2 / 2) y
  rw [(hd x).deriv, (hd y).deriv]
  --> ⊢ -sin x + x ≤ -sin y + y
  linarith [(abs_le.1 (abs_sin_sub_sin_le y x)).2, abs_of_nonneg (sub_nonneg.2 h)]

theorem cos_semiconvex {s : ℝ} (h0 : 0 ≤ s) (h1 : s ≤ 1) (x h : ℝ) :
    cos (x + s * h) ≤ (1 - s) * cos x + s * cos (x + h) + s * (1 - s) * h ^ 2 / 2 := by
  have := cos_convexOn.2 (Set.mem_univ x) (Set.mem_univ (x + h)) (sub_nonneg.2 h1) h0 (by ring)
  --> this : (fun t => cos t + t ^ 2 / 2) ((1 - s) • x + s • (x + h)) ≤ (1 - s) • (fun t => cos t + t ^ 2 / 2) x + s • (fun t => cos t + t ^ 2 / 2) (x + h)
  simp only [smul_eq_mul, show (1 - s) * x + s * (x + h) = x + s * h by ring] at this
  --> this : cos (x + s * h) + (x + s * h) ^ 2 / 2 ≤ (1 - s) * (cos x + x ^ 2 / 2) + s * (cos (x + h) + (x + h) ^ 2 / 2)
  linarith

theorem T_semiconvex (hf : Bdd f) (w : Fin 3) {s : ℝ} (h0 : 0 ≤ s) (h1 : s ≤ 1) (x h : ℝ) :
    T w f (x + s * h) ≤ (1 - s) * T w f x + s * T w f (x + h) + s * (1 - s) * h ^ 2 / 2 :=
  T_le fun t => by
    --> ⊢ f t + cos (t - phi w) + cos (x + s * h - t) ≤ (1 - s) * T w f x + s * T w f (x + h) + s * (1 - s) * h ^ 2 / 2
    have := cos_semiconvex h0 h1 (x - t) h
    --> this : cos (x - t + s * h) ≤ (1 - s) * cos (x - t) + s * cos (x - t + h) + s * (1 - s) * h ^ 2 / 2
    simp only [sub_add_eq_add_sub x] at this
    --> this : cos (x + s * h - t) ≤ (1 - s) * cos (x - t) + s * cos (x + h - t) + s * (1 - s) * h ^ 2 / 2
    nlinarith [le_T hf w t x, le_T hf w t (x + h)]

theorem T_convexOn (hf : Bdd f) (w : Fin 3) : ConvexOn ℝ Set.univ fun t => T w f t + t ^ 2 / 2 := by
  refine ⟨convex_univ, fun x _ y _ a s ha hs h => ?_⟩
  --> x : ℝ;  x✝¹ : x ∈ Set.univ;  y : ℝ;  x✝ : y ∈ Set.univ;  a s : ℝ;  ha : 0 ≤ a;  hs : 0 ≤ s
  --> h : a + s = 1
  --> ⊢ (fun t => T w f t + t ^ 2 / 2) (a • x + s • y) ≤ a • (fun t => T w f t + t ^ 2 / 2) x + s • (fun t => T w f t + t ^ 2 / 2) y
  obtain rfl : a = 1 - s := by linarith
  --> ⊢ (fun t => T w f t + t ^ 2 / 2) ((1 - s) • x + s • y) ≤ (1 - s) • (fun t => T w f t + t ^ 2 / 2) x + …
  have := T_semiconvex hf w hs (by linarith) x (y - x)
  --> this : T w f (x + s * (y - x)) ≤ (1 - s) * T w f x + s * T w f (x + (y - x)) + s * (1 - s) * (y - x) ^ 2 / 2
  simp only [smul_eq_mul, show (1 - s) * x + s * y = x + s * (y - x) by ring]
  --> ⊢ T w f (x + s * (y - x)) + (x + s * (y - x)) ^ 2 / 2 ≤ (1 - s) * (T w f x + x ^ 2 / 2) + s * (T w f y + y ^ 2 / 2)
  rw [add_sub_cancel] at this
  --> this : T w f (x + s * (y - x)) ≤ (1 - s) * T w f x + s * T w f y + s * (1 - s) * (y - x) ^ 2 / 2
  linarith

theorem cos_sub_phi_add (w r : Fin 3) (t : ℝ) : cos (t - phi (w + r)) = cos (t - phi r - phi w) := by
  rw [← cos_sub_nat_mul_two_pi _ ((w.val + r.val) / 3)]
  --> ⊢ cos (t - phi (w + r) - ↑((↑w + ↑r) / 3) * (2 * π)) = cos (t - phi r - phi w)
  have := congrArg (Nat.cast (R := ℝ)) (Nat.mod_add_div (w.val + r.val) 3)
  --> this : ↑((↑w + ↑r) % 3 + 3 * ((↑w + ↑r) / 3)) = ↑(↑w + ↑r)
  push_cast at this
  --> this : ↑((↑w + ↑r) % 3) + 3 * ↑((↑w + ↑r) / 3) = ↑↑w + ↑↑r
  simp only [phi, Fin.val_add]
  --> ⊢ cos (t - 2 * π * ↑((↑w + ↑r) % 3) / 3 - ↑((↑w + ↑r) / 3) * (2 * π)) = cos (t - 2 * π * ↑↑r / 3 - 2 * π * ↑↑w / 3)
  congr 1
  --> ⊢ t - 2 * π * ↑((↑w + ↑r) % 3) / 3 - ↑((↑w + ↑r) / 3) * (2 * π) = t - 2 * π * ↑↑r / 3 - 2 * π * ↑↑w / 3
  linear_combination (-2 * π / 3) * this

@[simp] theorem phi_zero : phi 0 = 0 := by simp [phi]

theorem cos_sub_phi_neg (w : Fin 3) (t : ℝ) : cos (t - phi (-w)) = cos (t + phi w) := by
  simpa using (cos_sub_phi_add (-w) w (t + phi w)).symm

theorem T_rot (w r : Fin 3) (f : ℝ → ℝ) :
    T w (fun t => f (t + phi r)) = fun t => T (w + r) f (t + phi r) :=
  funext fun x => (Equiv.addRight (phi r)).iSup_congr fun t => by simp [cos_sub_phi_add]

theorem T_refl (w : Fin 3) (f : ℝ → ℝ) : T w (fun t => f (-t)) = fun t => T (-w) f (-t) :=
  funext fun x => (Equiv.neg ℝ).iSup_congr fun t => by
    --> ⊢ f ((Equiv.neg ℝ) t) + cos ((Equiv.neg ℝ) t - phi (-w)) + cos (-x - (Equiv.neg ℝ) t) = (fun t => f (-t)) t + cos (t - phi w) + cos (x - t)
    rw [cos_sub_phi_neg]; /-> ⊢ f ((Equiv.neg ℝ) t) + cos ((Equiv.neg ℝ) t + phi w) + cos (-x - (Equiv.neg ℝ) t) = … -/ simp [cos_sub, cos_add]

/-! ### Words -/

/-- `T` along a word, from the boundary condition `f` at its far end (the end of the list). -/
def Ts : List (Fin 3) → (ℝ → ℝ) → ℝ → ℝ
  | [], f => f
  | w :: l, f => T w (Ts l f)

/-- The cavity function of a word, with a free far end. -/
def V : List (Fin 3) → ℝ → ℝ
  | [] => fun _ => 0
  | w :: l => T w (V l)

/-- The ground-state energy of a word. -/
def F (l : List (Fin 3)) : ℝ := ⨆ t, V l t

theorem Ts_append (l l' : List (Fin 3)) (f : ℝ → ℝ) : Ts (l ++ l') f = Ts l (Ts l' f) := by
  induction l <;> simp [Ts, *]

theorem V_append (l l' : List (Fin 3)) : V (l ++ l') = Ts l (V l') := by
  induction l <;> simp [Ts, V, *]

theorem V_eq_Ts (l : List (Fin 3)) : V l = Ts l fun _ => 0 := by simpa [V] using V_append l []

theorem Bdd.Ts (hf : Bdd f) : ∀ l, Bdd (Ts l f)
  | [] => hf
  | w :: l => (hf.Ts l).T w

theorem Ts_le_add (hg : Bdd g) (h : ∀ t, f t ≤ g t + c) : ∀ l t, Ts l f t ≤ Ts l g t + c
  | [] => h
  | w :: l => T_le_add (hg.Ts l) (Ts_le_add hg h l) w

theorem Ts_add_const (hf : Bdd f) (c : ℝ) : ∀ l, Ts l (fun t => f t + c) = fun t => Ts l f t + c
  | [] => rfl
  | w :: l => by rw [Ts, Ts_add_const hf c l, T_add_const (hf.Ts l)]; /-> ⊢ (fun t => T w (Ts l f) t + c) = fun t => Ts (w :: l) f t + c -/ rfl

theorem Ts_rot (r : Fin 3) (f : ℝ → ℝ) :
    ∀ l, Ts l (fun t => f (t + phi r)) = fun t => Ts (l.map (· + r)) f (t + phi r)
  | [] => rfl
  | w :: l => by rw [Ts, Ts_rot r f l, T_rot]; /-> ⊢ (fun t => T (w + r) (Ts (List.map (fun x => x + r) l) f) (t + phi r)) = fun t => Ts (List.map (fun x => x + r) (w :: l)) f (t + phi r) -/ rfl

theorem Ts_refl (f : ℝ → ℝ) : ∀ l, Ts l (fun t => f (-t)) = fun t => Ts (l.map (-·)) f (-t)
  | [] => rfl
  | w :: l => by rw [Ts, Ts_refl f l, T_refl]; /-> ⊢ (fun t => T (-w) (Ts (List.map (fun x => -x) l) f) (-t)) = fun t => Ts (List.map (fun x => -x) (w :: l)) f (-t) -/ rfl

theorem V_bdd (l : List (Fin 3)) : Bdd (V l) := V_eq_Ts l ▸ (Bdd.const 0).Ts l

theorem V_periodic : ∀ l, Function.Periodic (V l) (2 * π)
  | [] => fun _ => rfl
  | w :: _ => T_periodic w _

theorem V_osc : ∀ l x y, V l x ≤ V l y + 2
  | [] => by simp [V]
  | w :: l => T_osc (V_bdd l) w

theorem V_lipschitz : ∀ l, LipschitzWith 1 (V l)
  | [] => LipschitzWith.const' 0
  | w :: l => T_lipschitz (V_bdd l) w

@[fun_prop] theorem V_continuous (l : List (Fin 3)) : Continuous (V l) := (V_lipschitz l).continuous

theorem V_convexOn : ∀ l, ConvexOn ℝ Set.univ fun t => V l t + t ^ 2 / 2
  | [] => by simpa [V, div_eq_inv_mul] using
      (even_two.convexOn_pow (𝕜 := ℝ)).smul (c := 2⁻¹) (by norm_num)
  | w :: l => T_convexOn (V_bdd l) w

theorem V_rot (r : Fin 3) (l : List (Fin 3)) (t : ℝ) : V (l.map (· + r)) (t + phi r) = V l t := by
  rw [V_eq_Ts, V_eq_Ts, Ts_rot r (fun _ => 0) l]

theorem V_refl (l : List (Fin 3)) (t : ℝ) : V (l.map (-·)) (-t) = V l t := by
  rw [V_eq_Ts, V_eq_Ts, Ts_refl (fun _ => 0) l]

theorem V_le_F (l : List (Fin 3)) (t : ℝ) : V l t ≤ F l := (V_bdd l).le_iSup t

theorem F_le_V (l : List (Fin 3)) (t : ℝ) : F l ≤ V l t + 2 := ciSup_le fun s => V_osc l s t

end operator

/-! ### Averages over words -/

/-- The average over the words of length `n`. -/
def avg : ℕ → (List (Fin 3) → ℝ) → ℝ
  | 0, f => f []
  | n + 1, f => avg n fun l => (∑ w, f (w :: l)) / 3

theorem avg_mono {n : ℕ} {f g : List (Fin 3) → ℝ} (h : ∀ l, l.length = n → f l ≤ g l) :
    avg n f ≤ avg n g := by
  induction n generalizing f g with
  --> h : ∀ (l : List (Fin 3)), l.length = 0 → f l ≤ g l  ⊢ avg 0 f ≤ avg 0 g
  | zero => exact h [] rfl
  --> ih : ∀ {f g : List (Fin 3) → ℝ}, (∀ (l : List (Fin 3)), l.length = n → f l ≤ g l) → avg n f ≤ avg n g
  --> h : ∀ (l : List (Fin 3)), l.length = n + 1 → f l ≤ g l  ⊢ avg (n + 1) f ≤ avg (n + 1) g
  | succ n ih => exact ih fun l hl => by gcongr with w; /-> l : List (Fin 3);  hl : l.length = n;  w : Fin 3;  a✝ : w ∈ Finset.univ  ⊢ f (w :: l) ≤ g (w :: l) -/ exact h _ (by simp [hl])

@[simp] theorem avg_const (n : ℕ) (c : ℝ) : avg n (fun _ => c) = c := by
  induction n <;> simp [avg, *]

theorem avg_add (n : ℕ) (f g : List (Fin 3) → ℝ) :
    avg n (fun l => f l + g l) = avg n f + avg n g := by
  induction n generalizing f g <;> simp only [avg, Finset.sum_add_distrib, add_div, *]

theorem avg_sub (n : ℕ) (f g : List (Fin 3) → ℝ) :
    avg n (fun l => f l - g l) = avg n f - avg n g := by
  induction n generalizing f g <;> simp only [avg, Finset.sum_sub_distrib, sub_div, *]

theorem avg_mul (n : ℕ) (c : ℝ) (f : List (Fin 3) → ℝ) : avg n (fun l => c * f l) = c * avg n f := by
  induction n generalizing f <;> simp only [avg, ← Finset.mul_sum, mul_div_assoc, *]

theorem avg_sum {ι : Type*} (s : Finset ι) (n : ℕ) (f : ι → List (Fin 3) → ℝ) :
    avg n (fun l => ∑ j ∈ s, f j l) = ∑ j ∈ s, avg n (f j) := by
  induction s using Finset.cons_induction <;> simp [avg_add, *]

theorem avg_append (m n : ℕ) (f : List (Fin 3) → ℝ) :
    avg (m + n) f = avg m fun l' => avg n fun l => f (l ++ l') := by
  induction n generalizing f with
  --> ⊢ avg (m + 0) f = avg m fun l' => avg 0 fun l => f (l ++ l')
  | zero => rfl
  --> ih : ∀ (f : List (Fin 3) → ℝ), avg (m + n) f = avg m fun l' => avg n fun l => f (l ++ l')
  --> ⊢ avg (m + (n + 1)) f = avg m fun l' => avg (n + 1) fun l => f (l ++ l')
  | succ n ih => exact ih _

theorem avg_comm (m n : ℕ) (f : List (Fin 3) → List (Fin 3) → ℝ) :
    (avg m fun a => avg n fun b => f a b) = avg n fun b => avg m fun a => f a b := by
  induction m generalizing f with
  --> ⊢ (avg 0 fun a => avg n fun b => f a b) = avg n fun b => avg 0 fun a => f a b
  | zero => rfl
  --> ih : ∀ (f : List (Fin 3) → List (Fin 3) → ℝ), (avg m fun a => avg n fun b => f a b) = avg n fun b => avg m fun a => f a b
  --> ⊢ (avg (m + 1) fun a => avg n fun b => f a b) = avg n fun b => avg (m + 1) fun a => f a b
  | succ m ih => simp only [avg, div_eq_inv_mul, avg_mul, avg_sum, ih]

theorem avg_succ' (n : ℕ) (f : List (Fin 3) → ℝ) :
    avg (n + 1) f = (∑ w, avg n fun l => f (l ++ [w])) / 3 := by
  rw [add_comm, avg_append]; /-> ⊢ (avg 1 fun l' => avg n fun l => f (l ++ l')) = (∑ w, avg n fun l => f (l ++ [w])) / 3 -/ rfl

theorem avg_reverse (n : ℕ) (f : List (Fin 3) → ℝ) : (avg n fun l => f l.reverse) = avg n f := by
  induction n generalizing f with
  --> ⊢ (avg 0 fun l => f l.reverse) = avg 0 f
  | zero => rfl
  | succ n ih =>
    --> ih : ∀ (f : List (Fin 3) → ℝ), (avg n fun l => f l.reverse) = avg n f
    --> ⊢ (avg (n + 1) fun l => f l.reverse) = avg (n + 1) f
    rw [avg_succ' n f]
    --> ⊢ (avg (n + 1) fun l => f l.reverse) = (∑ w, avg n fun l => f (l ++ [w])) / 3
    simp only [avg, div_eq_inv_mul, avg_mul, avg_sum, List.reverse_cons,
      fun w => ih fun l => f (l ++ [w])]

theorem avg_map (e : Fin 3 ≃ Fin 3) (n : ℕ) (f : List (Fin 3) → ℝ) :
    (avg n fun l => f (l.map e)) = avg n f := by
  induction n generalizing f with
  --> ⊢ (avg 0 fun l => f (List.map (⇑e) l)) = avg 0 f
  | zero => rfl
  | succ n ih =>
    --> ih : ∀ (f : List (Fin 3) → ℝ), (avg n fun l => f (List.map (⇑e) l)) = avg n f
    --> ⊢ (avg (n + 1) fun l => f (List.map (⇑e) l)) = avg (n + 1) f
    simp only [avg, List.map_cons, fun l => e.sum_comp fun w => f (w :: l)]
    --> ⊢ (avg n fun l => (∑ i, f (i :: List.map (⇑e) l)) / 3) = avg n fun l => (∑ w, f (w :: l)) / 3
    exact ih fun l => (∑ w, f (w :: l)) / 3

theorem avg_eq_sum (n : ℕ) (f : List (Fin 3) → ℝ) :
    avg n f = (∑ ω : Fin n → Fin 3, f (List.ofFn ω)) / 3 ^ n := by
  induction n generalizing f with
  --> ⊢ avg 0 f = (∑ ω, f (List.ofFn ω)) / 3 ^ 0
  | zero => simp [avg]
  | succ n ih =>
    --> ih : ∀ (f : List (Fin 3) → ℝ), avg n f = (∑ ω, f (List.ofFn ω)) / 3 ^ n
    --> ⊢ avg (n + 1) f = (∑ ω, f (List.ofFn ω)) / 3 ^ (n + 1)
    rw [avg, ih, ← (Fin.consEquiv fun _ => Fin 3).sum_comp, Fintype.sum_prod_type_right,
      ← Finset.sum_div, div_div, pow_succ']
    --> ⊢ (∑ i, ∑ w, f (w :: List.ofFn i)) / (3 * 3 ^ n) = (∑ y, ∑ x, f (List.ofFn ((Fin.consEquiv fun x => Fin 3) (x, y)))) / (3 * 3 ^ n)
    simp

/-! ### The link with the problem -/

theorem gain_succ {n : ℕ} (ω : Fin (n + 1) → Fin 3) (θ : ℕ → ℝ) :
    Problem.gain ω θ = Problem.gain (fun k : Fin n => ω k.castSucc) θ +
      (cos (θ (n + 1) - θ n) + cos (θ n - phi (ω (Fin.last n)))) := Fin.sum_univ_castSucc _

theorem isLUB_gain {n : ℕ} (ω : Fin n → Fin 3) (t c : ℝ) :
    V (List.ofFn ω).reverse t ≤ c ↔ ∀ θ : ℕ → ℝ, θ n = t → Problem.gain ω θ ≤ c := by
  induction n generalizing t c with
  --> ω : Fin 0 → Fin 3  ⊢ V (List.ofFn ω).reverse t ≤ c ↔ ∀ (θ : ℕ → ℝ), θ 0 = t → Problem.gain ω θ ≤ c
  | zero => exact ⟨fun h _ _ => h, fun h => h (fun _ => t) rfl⟩
  | succ n ih =>
    --> ih : ∀ (ω : Fin n → Fin 3) (t c : ℝ), V (List.ofFn ω).reverse t ≤ c ↔ ∀ (θ : ℕ → ℝ), θ n = t → Problem.gain ω θ ≤ c
    --> ω : Fin (n + 1) → Fin 3
    --> ⊢ V (List.ofFn ω).reverse t ≤ c ↔ ∀ (θ : ℕ → ℝ), θ (n + 1) = t → Problem.gain ω θ ≤ c
    rw [List.ofFn_succ_last, List.reverse_concat', V]
    --> ⊢ T (ω (Fin.last n)) (V (List.ofFn fun i => ω i.castSucc).reverse) t ≤ c ↔ …
    simp only [gain_succ]
    --> ⊢ … ↔ ∀ (θ : ℕ → ℝ), θ (n + 1) = t → Problem.gain (fun i => ω i.castSucc) θ + (cos (θ (n + 1) - θ n) + cos (θ n - phi (ω (Fin.last n)))) ≤ c
    constructor
    --> ⊢ T (ω (Fin.last n)) (V (List.ofFn fun i => ω i.castSucc).reverse) t ≤ c → ∀ (θ : ℕ → ℝ), θ (n + 1) = t → Problem.gain (fun i => ω i.castSucc) θ + (cos (θ (n + 1) - θ n) + cos (θ n - phi (ω (Fin.last n)))) ≤ c
    · rintro h θ rfl
      --> θ : ℕ → ℝ;  h : T (ω (Fin.last n)) (V (List.ofFn fun i => ω i.castSucc).reverse) (θ (n + 1)) ≤ c
      linarith [(ih (fun k => ω k.castSucc) _ _).1 le_rfl θ rfl,
        le_T (V_bdd (List.ofFn fun k : Fin n => ω k.castSucc).reverse) (ω (Fin.last n)) (θ n)
          (θ (n + 1))]
    --> ⊢ (∀ (θ : ℕ → ℝ), …) → T (ω (Fin.last n)) (V (List.ofFn fun i => ω i.castSucc).reverse) t ≤ c
    · refine fun h => T_le fun s => ?_
      --> h : ∀ (θ : ℕ → ℝ), θ (n + 1) = t → Problem.gain (fun i => ω i.castSucc) θ + (cos (θ (n + 1) - θ n) + cos (θ n - phi (ω (Fin.last n)))) ≤ c
      --> s : ℝ
      --> ⊢ V (List.ofFn fun i => ω i.castSucc).reverse s + cos (s - phi (ω (Fin.last n))) + cos (t - s) ≤ c
      rw [add_assoc, ← le_sub_iff_add_le, ih]
      --> ⊢ ∀ (θ : ℕ → ℝ), θ n = s → Problem.gain (fun i => ω i.castSucc) θ ≤ c - (cos (s - phi (ω (Fin.last n))) + cos (t - s))
      rintro θ rfl
      --> θ : ℕ → ℝ
      --> ⊢ Problem.gain (fun i => ω i.castSucc) θ ≤ c - (cos (θ n - phi (ω (Fin.last n))) + cos (t - θ n))
      have e (ω' : Fin n → Fin 3) :
          Problem.gain ω' (Function.update θ (n + 1) t) = Problem.gain ω' θ :=
        Finset.sum_congr rfl fun k _ => by
          --> ω' : Fin n → Fin 3;  k : Fin n;  x✝ : k ∈ Finset.univ
          --> ⊢ cos (Function.update θ (n + 1) t (↑k + 1) - Function.update θ (n + 1) t ↑k) + cos (Function.update θ (n + 1) t ↑k - 2 * π * ↑↑(ω' k) / 3) = cos (θ (↑k + 1) - θ ↑k) + cos (θ ↑k - 2 * π * ↑↑(ω' k) / 3)
          rw [Function.update_of_ne (by omega), Function.update_of_ne (by omega)]
      have := h (Function.update θ (n + 1) t) (by simp)
      --> this : Problem.gain (fun i => ω i.castSucc) (Function.update θ (n + 1) t) + (cos (Function.update θ (n + 1) t (n + 1) - Function.update θ (n + 1) t n) + cos (Function.update θ (n + 1) t n - phi (ω (Fin.last n)))) ≤ c
      simp [e] at this
      --> this : Problem.gain (fun i => ω i.castSucc) θ + (cos (t - θ n) + cos (θ n - phi (ω (Fin.last n)))) ≤ c
      linarith

theorem iSup_gain {n : ℕ} (ω : Fin n → Fin 3) : ⨆ θ, Problem.gain ω θ = F (List.ofFn ω).reverse := by
  have h (θ : ℕ → ℝ) := (isLUB_gain ω (θ n) _).1 (V_le_F _ _) θ rfl
  --> h : ∀ (θ : ℕ → ℝ), Problem.gain ω θ ≤ F (List.ofFn ω).reverse
  exact le_antisymm (ciSup_le h) (ciSup_le fun t => (isLUB_gain ω t _).2 fun θ _ =>
    le_ciSup ⟨_, Set.forall_mem_range.2 h⟩ θ)

theorem meanBest_eq (n : ℕ) : Problem.meanBest n = avg n F := by
  rw [← avg_reverse, avg_eq_sum]; /-> ⊢ Problem.meanBest n = (∑ ω, F (List.ofFn ω).reverse) / 3 ^ n -/ simp only [Problem.meanBest, iSup_gain]

theorem F_cons_le (w : Fin 3) (l : List (Fin 3)) : F (w :: l) ≤ F l + 2 :=
  ciSup_le fun t' => T_le fun t => by
    --> ⊢ V l t + cos (t - phi w) + cos (t' - t) ≤ F l + 2
    linarith [V_le_F l t, cos_le_one (t - phi w), cos_le_one (t' - t)]

theorem le_F_cons (w : Fin 3) (l : List (Fin 3)) : F l ≤ F (w :: l) :=
  ciSup_le fun t => le_trans (by simp; /-> ⊢ V l t ≤ V l t + cos (t - phi w) + 1 -/ linarith [neg_one_le_cos (t - phi w)])
    ((le_T (V_bdd l) w t t).trans (V_le_F (w :: l) t))

theorem avg_le_of_step {Φ : List (Fin 3) → ℝ} {b : ℝ} (h : ∀ l, (∑ w, Φ (w :: l)) / 3 - Φ l ≤ b)
    (n : ℕ) : avg n Φ ≤ n * b + Φ [] := by
  induction n with
  --> ⊢ avg 0 Φ ≤ ↑0 * b + Φ []
  | zero => simp [avg]
  | succ n ih =>
    --> ih : avg n Φ ≤ ↑n * b + Φ []  ⊢ avg (n + 1) Φ ≤ ↑(n + 1) * b + Φ []
    have := avg_mono (n := n) fun l _ => h l
    --> this : (avg n fun l => (∑ w, Φ (w :: l)) / 3 - Φ l) ≤ avg n fun l => b
    rw [avg_sub, avg_const] at this
    --> this : (avg n fun l => (∑ w, Φ (w :: l)) / 3) - avg n Φ ≤ b
    rw [avg]; push_cast; /-> ⊢ (avg n fun l => (∑ w, Φ (w :: l)) / 3) ≤ (↑n + 1) * b + Φ [] -/ linarith

theorem le_avg_of_step {Φ : List (Fin 3) → ℝ} {b : ℝ} (h : ∀ l, b ≤ (∑ w, Φ (w :: l)) / 3 - Φ l)
    (n : ℕ) : n * b + Φ [] ≤ avg n Φ := by
  have := avg_le_of_step (Φ := fun l => -1 * Φ l) (b := -b)
    (fun l => by rw [← Finset.mul_sum]; linarith [h l]) n
  --> this : (avg n fun l => -1 * Φ l) ≤ ↑n * -b + -1 * Φ []
  rw [avg_mul] at this
  --> this : -1 * avg n Φ ≤ ↑n * -b + -1 * Φ []
  linarith

theorem meanBest_div_mem (n : ℕ) : Problem.meanBest n / n ∈ Set.Icc 0 2 := by
  have h0 := le_avg_of_step (Φ := F) (b := 0) (fun l => by
    --> l : List (Fin 3)  ⊢ 0 ≤ (∑ w, F (w :: l)) / 3 - F l
    rw [Fin.sum_univ_three]; linarith [le_F_cons 0 l, le_F_cons 1 l, le_F_cons 2 l]) n
  --> h0 : ↑n * 0 + F [] ≤ avg n F
  have h2 := avg_le_of_step (Φ := F) (b := 2) (fun l => by
    --> l : List (Fin 3)  ⊢ (∑ w, F (w :: l)) / 3 - F l ≤ 2
    rw [Fin.sum_univ_three]; linarith [F_cons_le 0 l, F_cons_le 1 l, F_cons_le 2 l]) n
  --> h2 : avg n F ≤ ↑n * 2 + F []
  have : F [] = 0 := by simp [F, V]
  rw [meanBest_eq]
  --> ⊢ avg n F / ↑n ∈ Set.Icc 0 2
  exact ⟨div_nonneg (by linarith) n.cast_nonneg,
    div_le_of_le_mul₀ n.cast_nonneg (by norm_num) (by linarith)⟩

open Filter in
theorem value_le_of_meanBest {b C : ℝ} (h : ∀ᶠ n : ℕ in atTop, Problem.meanBest n ≤ n * b + C) :
    value ≤ b := by
  have ht := (tendsto_const_div_atTop_nhds_zero_nat C).const_add b
  --> ht : Tendsto (fun x => b + C / ↑x) atTop (nhds (b + 0))
  rw [← add_zero b, ← ht.limsup_eq]
  --> ⊢ value ≤ limsup (fun x => b + C / ↑x) atTop
  refine limsup_le_limsup ?_ (isCoboundedUnder_le_of_le _ fun n => (meanBest_div_mem n).1)
    ht.isBoundedUnder_le
  --> ⊢ (fun n => Problem.meanBest n / ↑n) ≤ᶠ[atTop] fun x => b + C / ↑x
  filter_upwards [h, eventually_gt_atTop 0] with n hn h0
  --> n : ℕ;  hn : Problem.meanBest n ≤ ↑n * b + C;  h0 : 0 < n  ⊢ Problem.meanBest n / ↑n ≤ b + C / ↑n
  rw [div_le_iff₀ (by positivity), add_mul, div_mul_cancel₀ _ (by positivity)]
  --> ⊢ Problem.meanBest n ≤ b * ↑n + C
  linarith

open Filter in
theorem le_value_of_meanBest {b C : ℝ} (h : ∀ᶠ n : ℕ in atTop, n * b + C ≤ Problem.meanBest n) :
    b ≤ value := by
  have ht := (tendsto_const_div_atTop_nhds_zero_nat C).const_add b
  --> ht : Tendsto (fun x => b + C / ↑x) atTop (nhds (b + 0))
  rw [← add_zero b, ← ht.limsup_eq]
  --> ⊢ limsup (fun x => b + C / ↑x) atTop ≤ value
  refine limsup_le_limsup ?_ ht.isCoboundedUnder_le
    (isBoundedUnder_of ⟨2, fun n => (meanBest_div_mem n).2⟩)
  --> ⊢ (fun x => b + C / ↑x) ≤ᶠ[atTop] fun n => Problem.meanBest n / ↑n
  filter_upwards [h, eventually_gt_atTop 0] with n hn h0
  --> n : ℕ;  hn : ↑n * b + C ≤ Problem.meanBest n;  h0 : 0 < n  ⊢ b + C / ↑n ≤ Problem.meanBest n / ↑n
  rw [le_div_iff₀ (by positivity), add_mul, div_mul_cancel₀ _ (by positivity)]
  --> ⊢ b * ↑n + C ≤ Problem.meanBest n
  linarith

section criteria
variable {Φ : List (Fin 3) → ℝ} {b C C' : ℝ}

theorem abs_avg_le {n : ℕ} (h : ∀ l, l.length = n → |Φ l| ≤ C) : |avg n Φ| ≤ C :=
  abs_le.2 ⟨by simpa using avg_mono fun l hl => (abs_le.1 (h l hl)).1,
    by simpa using avg_mono fun l hl => (abs_le.1 (h l hl)).2⟩

theorem abs_avg_sub_meanBest (hC : ∀ l, |Φ l - F l| ≤ C) (n : ℕ) :
    |avg n Φ - Problem.meanBest n| ≤ C := by
  rw [meanBest_eq, ← avg_sub]; /-> ⊢ |avg n fun l => Φ l - F l| ≤ C -/ exact abs_avg_le fun l _ => hC l

theorem value_le_of_avg (hC : ∀ l, |Φ l - F l| ≤ C) (N : ℕ) (h : ∀ n ≥ N, avg n Φ ≤ n * b + C') :
    value ≤ b :=
  value_le_of_meanBest (C := C' + C) <| Filter.eventually_atTop.2 ⟨N, fun n hn => by
    --> ⊢ Problem.meanBest n ≤ ↑n * b + (C' + C)
    linarith [h n hn, (abs_le.1 (abs_avg_sub_meanBest hC n)).1]⟩

theorem le_value_of_avg (hC : ∀ l, |Φ l - F l| ≤ C) (N : ℕ) (h : ∀ n ≥ N, n * b + C' ≤ avg n Φ) :
    b ≤ value :=
  le_value_of_meanBest (C := C' - C) <| Filter.eventually_atTop.2 ⟨N, fun n hn => by
    --> ⊢ ↑n * b + (C' - C) ≤ Problem.meanBest n
    linarith [h n hn, (abs_le.1 (abs_avg_sub_meanBest hC n)).2]⟩

/-- The Poisson inequality need only hold on average over all long enough words. -/
theorem value_le_of_avg_poisson (hC : ∀ l, |Φ l - F l| ≤ C) (N : ℕ)
    (h : ∀ n ≥ N, (avg n fun l => (∑ w, Φ (w :: l)) / 3 - Φ l) ≤ b) : value ≤ b := by
  refine value_le_of_avg (C' := avg N Φ - N * b) hC N (Nat.le_induction (by simp) fun n hn ih => ?_)
  --> n : ℕ;  hn : N ≤ n;  ih : avg n Φ ≤ ↑n * b + (avg N Φ - ↑N * b)
  --> ⊢ avg (n + 1) Φ ≤ ↑(n + 1) * b + (avg N Φ - ↑N * b)
  have := h n hn
  --> this : (avg n fun l => (∑ w, Φ (w :: l)) / 3 - Φ l) ≤ b
  rw [avg_sub] at this
  --> this : (avg n fun l => (∑ w, Φ (w :: l)) / 3) - avg n Φ ≤ b
  rw [avg]; push_cast; /-> ⊢ (avg n fun l => (∑ w, Φ (w :: l)) / 3) ≤ (↑n + 1) * b + (avg N Φ - ↑N * b) -/ linarith

theorem le_value_of_avg_poisson (hC : ∀ l, |Φ l - F l| ≤ C) (N : ℕ)
    (h : ∀ n ≥ N, b ≤ avg n fun l => (∑ w, Φ (w :: l)) / 3 - Φ l) : b ≤ value := by
  refine le_value_of_avg (C' := avg N Φ - N * b) hC N (Nat.le_induction (by simp) fun n hn ih => ?_)
  --> n : ℕ;  hn : N ≤ n;  ih : ↑n * b + (avg N Φ - ↑N * b) ≤ avg n Φ
  --> ⊢ ↑(n + 1) * b + (avg N Φ - ↑N * b) ≤ avg (n + 1) Φ
  have := h n hn
  --> this : b ≤ avg n fun l => (∑ w, Φ (w :: l)) / 3 - Φ l
  rw [avg_sub] at this
  --> this : b ≤ (avg n fun l => (∑ w, Φ (w :: l)) / 3) - avg n Φ
  rw [avg]; push_cast; /-> ⊢ (↑n + 1) * b + (avg N Φ - ↑N * b) ≤ avg n fun l => (∑ w, Φ (w :: l)) / 3 -/ linarith

theorem value_le_of_poisson (hC : ∀ l, |Φ l - F l| ≤ C)
    (h : ∀ l, (∑ w, Φ (w :: l)) / 3 - Φ l ≤ b) : value ≤ b :=
  value_le_of_avg hC 0 fun n _ => avg_le_of_step h n

theorem le_value_of_poisson (hC : ∀ l, |Φ l - F l| ≤ C)
    (h : ∀ l, b ≤ (∑ w, Φ (w :: l)) / 3 - Φ l) : b ≤ value :=
  le_value_of_avg hC 0 fun n _ => le_avg_of_step h n

end criteria

/-! ### The finite-horizon value function -/

/-- The mean energy of `n` random sites after the boundary condition `f`. -/
def Phi (n : ℕ) (f : ℝ → ℝ) : ℝ := avg n fun l => ⨆ t, Ts l f t

section horizon
variable {f g : ℝ → ℝ} {c : ℝ}

theorem Phi_zero (f : ℝ → ℝ) : Phi 0 f = ⨆ t, f t := rfl

theorem Phi_succ (n : ℕ) (f : ℝ → ℝ) : Phi (n + 1) f = (∑ w, Phi n (T w f)) / 3 := by
  simp only [Phi, avg_succ', Ts_append, Ts]

theorem Phi_add (m n : ℕ) (f : ℝ → ℝ) : Phi (m + n) f = avg m fun l => Phi n (Ts l f) := by
  simp only [Phi, avg_append, Ts_append]

theorem meanBest_eq_Phi (n : ℕ) : Problem.meanBest n = Phi n fun _ => 0 := by
  simp only [meanBest_eq, Phi, ← V_eq_Ts]; /-> ⊢ avg n F = avg n fun l => ⨆ t, V l t -/ rfl

theorem Phi_jensen {ι : Type*} {s : Finset ι} {p : ι → ℝ} {g : ι → ℝ → ℝ} (hg : ∀ j ∈ s, Bdd (g j))
    (hp : ∀ j ∈ s, 0 ≤ p j) (h1 : ∑ j ∈ s, p j = 1) (h : ∀ t, f t ≤ ∑ j ∈ s, p j * g j t + c)
    (n : ℕ) : Phi n f ≤ ∑ j ∈ s, p j * Phi n (g j) + c := by
  induction n generalizing f g with
  | zero =>
    --> ⊢ Phi 0 f ≤ ∑ j ∈ s, p j * Phi 0 (g j) + c
    refine ciSup_le fun t => (h t).trans ?_
    --> t : ℝ  ⊢ ∑ j ∈ s, p j * g j t + c ≤ ∑ j ∈ s, p j * Phi 0 (g j) + c
    gcongr with j hj
    --> j : ι;  hj : j ∈ s  ⊢ 0 ≤ p j
    exacts [hp j hj, (hg j hj).le_iSup t]
  | succ n ih =>
    --> ih : ∀ {f : ℝ → ℝ} {g : ι → ℝ → ℝ}, (∀ j ∈ s, Bdd (g j)) → (∀ (t : ℝ), f t ≤ ∑ j ∈ s, p j * g j t + c) → Phi n f ≤ ∑ j ∈ s, p j * Phi n (g j) + c
    --> ⊢ Phi (n + 1) f ≤ ∑ j ∈ s, p j * Phi (n + 1) (g j) + c
    have h' (w) := ih (fun j hj => (hg j hj).T w) (T_jensen hg hp h1 h w)
    --> h' : ∀ (w : Fin 3), Phi n (T w f) ≤ ∑ j ∈ s, p j * Phi n (T w (g j)) + c
    simp only [Phi_succ, Fin.sum_univ_three, ← mul_div_assoc, ← Finset.sum_div, mul_add,
      Finset.sum_add_distrib]
    --> ⊢ (Phi n (T 0 f) + Phi n (T 1 f) + Phi n (T 2 f)) / 3 ≤ (∑ x ∈ s, p x * Phi n (T 0 (g x)) + ∑ x ∈ s, p x * Phi n (T 1 (g x)) + ∑ x ∈ s, p x * Phi n (T 2 (g x))) / 3 + c
    linarith [h' 0, h' 1, h' 2]

theorem Phi_le_add (hg : Bdd g) (h : ∀ t, f t ≤ g t + c) (n : ℕ) : Phi n f ≤ Phi n g + c := by
  simpa using Phi_jensen (s := {()}) (p := fun _ => 1) (g := fun _ => g) (f := f) (c := c)
    (fun _ _ => hg) (by simp) (by simp) (by simpa using h) n

theorem Phi_mono (hg : Bdd g) (h : ∀ t, f t ≤ g t) (n : ℕ) : Phi n f ≤ Phi n g := by
  simpa using Phi_le_add (f := f) (c := 0) hg (by simpa using h) n

theorem Phi_add_const (hf : Bdd f) (c : ℝ) (n : ℕ) : (Phi n fun t => f t + c) = Phi n f + c := by
  refine le_antisymm (Phi_le_add hf (fun _ => le_rfl) n) ?_
  --> ⊢ Phi n f + c ≤ Phi n fun t => f t + c
  linarith [Phi_le_add (f := f) (c := -c) (hf.add (Bdd.const c)) (fun _ => by simp) n]

theorem abs_Phi_sub_meanBest (h : ∀ t, |f t| ≤ c) (n : ℕ) : |Phi n f - Problem.meanBest n| ≤ c := by
  simp only [abs_le] at h
  --> h : ∀ (t : ℝ), -c ≤ f t ∧ f t ≤ c
  simp only [meanBest_eq_Phi, abs_sub_le_iff, sub_le_iff_le_add']
  --> ⊢ Phi n f ≤ (Phi n fun x => 0) + c ∧ (Phi n fun x => 0) ≤ Phi n f + c
  exact ⟨Phi_le_add (Bdd.const 0) (fun t => by linarith [h t]) n,
    Phi_le_add ⟨c, fun t => (h t).2⟩ (fun t => by linarith [h t]) n⟩

theorem Phi_rot (r : Fin 3) (n : ℕ) (f : ℝ → ℝ) : (Phi n fun t => f (t + phi r)) = Phi n f := by
  induction n generalizing f with
  --> ⊢ (Phi 0 fun t => f (t + phi r)) = Phi 0 f
  | zero => exact (Equiv.addRight (phi r)).iSup_congr fun _ => rfl
  | succ n ih =>
    --> ih : ∀ (f : ℝ → ℝ), (Phi n fun t => f (t + phi r)) = Phi n f
    --> ⊢ (Phi (n + 1) fun t => f (t + phi r)) = Phi (n + 1) f
    simp only [Phi_succ, T_rot, ih]
    --> ⊢ (∑ x, Phi n (T (x + r) f)) / 3 = (∑ w, Phi n (T w f)) / 3
    rw [← Equiv.sum_comp (Equiv.addRight r) fun w => Phi n (T w f)]; /-> ⊢ (∑ x, Phi n (T (x + r) f)) / 3 = (∑ i, Phi n (T ((Equiv.addRight r) i) f)) / 3 -/ rfl

theorem Phi_refl (n : ℕ) (f : ℝ → ℝ) : (Phi n fun t => f (-t)) = Phi n f := by
  induction n generalizing f with
  --> ⊢ (Phi 0 fun t => f (-t)) = Phi 0 f
  | zero => exact (Equiv.neg ℝ).iSup_congr fun _ => rfl
  | succ n ih =>
    --> ih : ∀ (f : ℝ → ℝ), (Phi n fun t => f (-t)) = Phi n f
    --> ⊢ (Phi (n + 1) fun t => f (-t)) = Phi (n + 1) f
    simp only [Phi_succ, T_refl, ih]
    --> ⊢ (∑ x, Phi n (T (-x) f)) / 3 = (∑ w, Phi n (T w f)) / 3
    rw [← Equiv.sum_comp (Equiv.neg _) fun w => Phi n (T w f)]; /-> ⊢ (∑ x, Phi n (T (-x) f)) / 3 = (∑ i, Phi n (T ((Equiv.neg (Fin 3)) i) f)) / 3 -/ rfl

end horizon

end
end RF
end

section -- B0.Grid
/-! Baseline: Jensen certificates on a grid of 6144 angles, with energies in units of 2⁻²⁵. -/

namespace B0
noncomputable section
open Real RF Finset

abbrev G := ZMod 6144

def h : ℝ := 2 * π / 6144

theorem h_pos : 0 < h := by unfold h; /-> ⊢ 0 < 2 * π / 6144 -/ positivity

def pen (P s : ℝ) : ℝ := if s * (1 - s) = 0 then 0 else P

/-- Linear interpolation, less a penalty `P` off the grid. -/
def E (P : ℝ) (u : G → ℕ) (t : ℝ) : ℝ :=
  ((1 - Int.fract (t / h)) * u ⌊t / h⌋ + Int.fract (t / h) * u (⌊t / h⌋ + 1)) / 2 ^ 25 -
    pen P (Int.fract (t / h))

variable {P : ℝ}

theorem E_eq (u : G → ℕ) (k : ℤ) {s : ℝ} (h0 : 0 ≤ s) (h1 : s ≤ 1) :
    E P u (h * k + s * h) = ((1 - s) * u k + s * u (k + 1)) / 2 ^ 25 - pen P s := by
  have e : (h * k + s * h) / h = k + s := by have := h_pos; /-> this : 0 < h -/ field_simp
  rw [E, e]
  --> ⊢ ((1 - Int.fract (↑k + s)) * ↑(u ↑⌊↑k + s⌋) + Int.fract (↑k + s) * ↑(u (↑⌊↑k + s⌋ + 1))) / 2 ^ 25 - pen P (Int.fract (↑k + s)) = …
  rcases h1.eq_or_lt with rfl | h1
  --> h0 : 0 ≤ 1;  h1 : 1 ≤ 1;  e : (h * ↑k + 1 * h) / h = ↑k + 1
  --> ⊢ ((1 - Int.fract (↑k + 1)) * ↑(u ↑⌊↑k + 1⌋) + Int.fract (↑k + 1) * ↑(u (↑⌊↑k + 1⌋ + 1))) / 2 ^ 25 - pen P (Int.fract (↑k + 1)) = ((1 - 1) * ↑(u ↑k) + 1 * ↑(u (↑k + 1))) / 2 ^ 25 - pen P 1
  · simp [pen]
  --> h1 : s < 1
  · simp [Int.fract_eq_self.2 ⟨h0, h1⟩, Int.floor_eq_zero_iff.2 ⟨h0, h1⟩]

theorem E_grid (u : G → ℕ) (k : ℤ) : E P u (h * k) = u k / 2 ^ 25 := by
  simpa [pen] using E_eq (P := P) u k le_rfl zero_le_one

theorem split (t : ℝ) : ∃ (k : ℤ) (s : ℝ), 0 ≤ s ∧ s ≤ 1 ∧ t = h * k + s * h :=
  ⟨⌊t / h⌋, _, Int.fract_nonneg (t / h), (Int.fract_lt_one _).le, by
    --> ⊢ t = h * ↑⌊t / h⌋ + Int.fract (t / h) * h
    have := h_pos; rw [Int.fract]; field_simp; /-> this : 0 < h  ⊢ t = h * ↑⌊t / h⌋ + (t - h * ↑⌊t / h⌋) -/ ring⟩

theorem E_abs (P : ℝ) (u : G → ℕ) : ∃ C, ∀ t, |E P u t| ≤ C := by
  obtain ⟨C, hC⟩ := Finite.exists_le fun k => (u k : ℝ)
  --> C : ℝ;  hC : ∀ (i : G), ↑(u i) ≤ C
  refine ⟨C + |P|, fun t => ?_⟩
  --> t : ℝ  ⊢ |E P u t| ≤ C + |P|
  obtain ⟨k, s, h0, h1, rfl⟩ := split t
  --> k : ℤ;  s : ℝ;  h0 : 0 ≤ s;  h1 : s ≤ 1  ⊢ |E P u (h * ↑k + s * h)| ≤ C + |P|
  rw [E_eq u k h0 h1]
  --> ⊢ |((1 - s) * ↑(u ↑k) + s * ↑(u (↑k + 1))) / 2 ^ 25 - pen P s| ≤ C + |P|
  refine (abs_sub _ _).trans (add_le_add ?_ (by unfold pen; /-> ⊢ |if s * (1 - s) = 0 then 0 else P| ≤ |P| -/ split_ifs <;> simp))
  --> ⊢ |((1 - s) * ↑(u ↑k) + s * ↑(u (↑k + 1))) / 2 ^ 25| ≤ C
  have := sub_nonneg.2 h1
  --> this : 0 ≤ 1 - s
  rw [abs_of_nonneg (by positivity)]
  --> ⊢ ((1 - s) * ↑(u ↑k) + s * ↑(u (↑k + 1))) / 2 ^ 25 ≤ C
  nlinarith [hC k, hC (k + 1), (u k).cast_nonneg (α := ℝ)]

theorem E_bdd (P : ℝ) (u : G → ℕ) : Bdd (E P u) :=
  let ⟨C, hC⟩ := E_abs P u; ⟨C, fun t => (abs_le.1 (hC t)).2⟩

def Ψ (P : ℝ) (n : ℕ) (u : G → ℕ) : ℝ := Phi n (E P u)

theorem Ψ_close (P : ℝ) (u : G → ℕ) : ∃ C, ∀ n, |Ψ P n u - Problem.meanBest n| ≤ C :=
  let ⟨C, hC⟩ := E_abs P u; ⟨C, abs_Phi_sub_meanBest hC⟩

theorem Ψ_jensen {K Q a c : ℕ} {p : ℕ → ℕ} {u : G → ℕ} {g : ℕ → G → ℕ} (hQ : 0 < Q)
    (hp : ∑ e ∈ range K, p e = Q) (H : ∀ k, Q * u k + a ≤ ∑ e ∈ range K, p e * g e k + c) (P n) :
    Q * Ψ P n u + a / 2 ^ 25 ≤ ∑ e ∈ range K, p e * Ψ P n (g e) + c / 2 ^ 25 := by
  rify at hQ hp H
  --> hQ : 0 < ↑Q;  hp : ∑ x ∈ range K, ↑(p x) = ↑Q
  --> H : ∀ (k : G), ↑Q * ↑(u k) + ↑a ≤ ∑ x ∈ range K, ↑(p x) * ↑(g x k) + ↑c
  have key (x y : ℝ) (z : ℕ → ℝ) : x ≤ ∑ e ∈ range K, p e / Q * z e + y / Q ↔
      Q * x ≤ ∑ e ∈ range K, p e * z e + y := by
    simp only [div_mul_eq_mul_div, ← sum_div, ← add_div, le_div_iff₀' hQ]
  have := Phi_jensen (f := E P u) (s := range K) (p := fun e => p e / Q) (c := (c - a) / 2 ^ 25 / Q)
    (fun e _ => E_bdd P (g e)) (fun _ _ => by positivity) (by rw [← sum_div, hp, div_self hQ.ne'])
    (fun t => by
      --> t : ℝ  ⊢ E P u t ≤ ∑ j ∈ range K, ↑(p j) / ↑Q * E P (g j) t + (↑c - ↑a) / 2 ^ 25 / ↑Q
      obtain ⟨k, s, h0, h1, rfl⟩ := split t
      --> k : ℤ;  s : ℝ;  h0 : 0 ≤ s;  h1 : s ≤ 1
      --> ⊢ E P u (h * ↑k + s * h) ≤ ∑ j ∈ range K, ↑(p j) / ↑Q * E P (g j) (h * ↑k + s * h) + (↑c - ↑a) / 2 ^ 25 / ↑Q
      rw [key]
      --> ⊢ ↑Q * E P u (h * ↑k + s * h) ≤ ∑ e ∈ range K, ↑(p e) * E P (g e) (h * ↑k + s * h) + (↑c - ↑a) / 2 ^ 25
      simp only [E_eq _ k h0 h1, mul_sub, ← mul_div_assoc, mul_add, mul_left_comm (p _ : ℝ),
        sum_sub_distrib, ← sum_div, sum_add_distrib, ← mul_sum, ← sum_mul, hp]
      --> ⊢ (↑Q * ((1 - s) * ↑(u ↑k)) + ↑Q * (s * ↑(u (↑k + 1)))) / 2 ^ 25 - ↑Q * pen P s ≤ ((1 - s) * ∑ i ∈ range K, ↑(p i) * ↑(g i ↑k) + s * ∑ i ∈ range K, ↑(p i) * ↑(g i (↑k + 1))) / 2 ^ 25 - ↑Q * pen P s + (↑c - ↑a) / 2 ^ 25
      nlinarith [H k, H (k + 1)]) n
  --> this : Phi n (E P u) ≤ ∑ j ∈ range K, ↑(p j) / ↑Q * Phi n (E P (g j)) + (↑c - ↑a) / 2 ^ 25 / ↑Q
  rw [key] at this
  --> this : ↑Q * Phi n (E P u) ≤ ∑ e ∈ range K, ↑(p e) * Phi n (E P (g e)) + (↑c - ↑a) / 2 ^ 25
  unfold Ψ; /-> ⊢ ↑Q * Phi n (E P u) + ↑a / 2 ^ 25 ≤ ∑ e ∈ range K, ↑(p e) * Phi n (E P (g e)) + ↑c / 2 ^ 25 -/ linarith

def sg (s : ℕ) (k : G) : G := (if s < 3 then k else -k) + 2048 * (s % 3 : ℕ)

theorem Ψ_sg (n s : ℕ) (u : G → ℕ) : (Ψ P n fun k => u (sg s k)) = Ψ P n u := by
  have rot : (Ψ P n fun k => u (k + 2048 * (s % 3 : ℕ))) = Ψ P n u := by
    refine Eq.trans (congrArg (Phi n) (funext fun t => ?_)) (Phi_rot ⟨s % 3, by omega⟩ n _)
    --> t : ℝ  ⊢ E P (fun k => u (k + 2048 * ↑(s % 3))) t = E P u (t + phi ⟨s % 3, ⋯⟩)
    obtain ⟨k, x, h0, h1, rfl⟩ := split t
    --> k : ℤ;  x : ℝ;  h0 : 0 ≤ x;  h1 : x ≤ 1
    --> ⊢ E P (fun k => u (k + 2048 * ↑(s % 3))) (h * ↑k + x * h) = E P u (h * ↑k + x * h + phi ⟨s % 3, ⋯⟩)
    simp only [phi]
    --> ⊢ E P (fun k => u (k + 2048 * ↑(s % 3))) (h * ↑k + x * h) = E P u (h * ↑k + x * h + 2 * π * ↑(s % 3) / 3)
    generalize s % 3 = r
    --> r : ℕ  ⊢ E P (fun k => u (k + 2048 * ↑r)) (h * ↑k + x * h) = E P u (h * ↑k + x * h + 2 * π * ↑r / 3)
    rw [show h * k + x * h + 2 * π * r / 3 = h * (k + 2048 * r : ℤ) + x * h by
      push_cast [h]; ring, E_eq _ _ h0 h1, E_eq _ _ h0 h1, add_right_comm _ 1]
    --> ⊢ ((1 - x) * ↑(u (↑k + 2048 * ↑r)) + x * ↑(u (↑k + 2048 * ↑r + 1))) / 2 ^ 25 - pen P x = ((1 - x) * ↑(u ↑(k + 2048 * ↑r)) + x * ↑(u (↑(k + 2048 * ↑r) + 1))) / 2 ^ 25 - pen P x
    simp
  have refl (u : G → ℕ) : (Ψ P n fun k => u (-k)) = Ψ P n u := by
    refine Eq.trans (congrArg (Phi n) (funext fun t => ?_)) (Phi_refl n _)
    --> t : ℝ  ⊢ E P (fun k => u (-k)) t = E P u (-t)
    obtain ⟨k, x, h0, h1, rfl⟩ := split t
    --> k : ℤ;  x : ℝ;  h0 : 0 ≤ x;  h1 : x ≤ 1
    --> ⊢ E P (fun k => u (-k)) (h * ↑k + x * h) = E P u (-(h * ↑k + x * h))
    rw [show -(h * k + x * h) = h * (-(k + 1) : ℤ) + (1 - x) * h by push_cast; /-> ⊢ -(h * ↑k + x * h) = h * -(↑k + 1) + (1 - x) * h -/ ring,
      E_eq _ _ h0 h1, E_eq _ _ (by linarith) (by linarith)]
    --> ⊢ ((1 - x) * ↑(u (-↑k)) + x * ↑(u (-(↑k + 1)))) / 2 ^ 25 - pen P x = ((1 - (1 - x)) * ↑(u ↑(-(k + 1))) + (1 - x) * ↑(u (↑(-(k + 1)) + 1))) / 2 ^ 25 - pen P (1 - x)
    push_cast [pen]; /-> ⊢ (… - if x * (1 - x) = 0 then 0 else P) = ((1 - (1 - x)) * ↑(u (-(↑k + 1))) + (1 - x) * ↑(u (-(↑k + 1) + 1))) / 2 ^ 25 - if (1 - x) * (1 - (1 - x)) = 0 then 0 else P -/ ring_nf
  unfold sg; split_ifs
  --> h✝ : s < 3  ⊢ (Ψ P n fun k => u (k + 2048 * ↑(s % 3))) = Ψ P n u
  exacts [rot, (refl fun k => u (k + _)).trans rot]

theorem cos_val (k : ℤ) : cos (h * (k : G).val) = cos (h * k) := by
  rw [← cos_sub_int_mul_two_pi (h * k) (k / 6144), ← Int.cast_natCast, ZMod.val_intCast, Int.emod_def]
  --> ⊢ cos (h * ↑(k - ↑6144 * (k / ↑6144))) = cos (h * ↑k - ↑(k / 6144) * (2 * π))
  push_cast [h]; /-> ⊢ cos (2 * π / 6144 * (↑k - 6144 * ↑(k / 6144))) = cos (2 * π / 6144 * ↑k - ↑(k / 6144) * (2 * π)) -/ ring_nf

/-- The objective on the grid. -/
def obj (u c : G → ℕ) (w : ℕ) (q k : G) : ℕ := u k + c (k - 2048 * w) + c (q - k)

theorem cos_vals (w : Fin 3) (q k : ℤ) : cos (h * (k - 2048 * w.val : G).val) +
    cos (h * (q - k : G).val) = cos (h * k - phi w) + cos (h * q - h * k) := by
  have a := cos_val (k - 2048 * w.val)
  --> a : cos (h * ↑(ZMod.val ↑(k - 2048 * ↑↑w))) = cos (h * ↑(k - 2048 * ↑↑w))
  have b := cos_val (q - k)
  --> b : cos (h * ↑(ZMod.val ↑(q - k))) = cos (h * ↑(q - k))
  push_cast at a b
  --> a : cos (h * ↑(ZMod.val (↑k - 2048 * ↑↑w))) = cos (h * (↑k - 2048 * ↑↑w))
  --> b : cos (h * ↑(ZMod.val (↑q - ↑k))) = cos (h * (↑q - ↑k))
  rw [a, b, phi, h]; /-> ⊢ cos (2 * π / 6144 * (↑k - 2048 * ↑↑w)) + cos (2 * π / 6144 * (↑q - ↑k)) = cos (2 * π / 6144 * ↑k - 2 * π * ↑↑w / 3) + cos (2 * π / 6144 * ↑q - 2 * π / 6144 * ↑k) -/ ring_nf

theorem step_upper {u c v : G → ℕ} {w : Fin 3} (hc : ∀ k : G, 33554432 * (cos (h * k.val) + 2) ≤ c k)
    (H : ∀ q k, obj u c w q k ≤ v q) (n : ℕ) :
    Phi n (T w (E 0 u)) ≤ Ψ 0 n v + (3 * h ^ 2 / 8 - 4) := by
  have quarter (s : ℝ) := sq_nonneg ((2 * s - 1) * h)
  --> quarter : ∀ (s : ℝ), 0 ≤ ((2 * s - 1) * h) ^ 2
  have a (q k : ℤ) : u k / 2 ^ 25 + cos (h * k - phi w) + cos (h * q - h * k) ≤ v q / 2 ^ 25 - 4 := by
    have := H q k
    --> this : obj u c ↑w ↑q ↑k ≤ v ↑q
    rw [obj] at this; rify at this
    --> this : ↑(u ↑k) + ↑(c (↑k - 2048 * ↑↑w)) + ↑(c (↑q - ↑k)) ≤ ↑(v ↑q)
    linarith [cos_vals w q k, hc (k - 2048 * w.val), hc (q - k)]
  have b (q : ℤ) : T w (E 0 u) (h * q) ≤ v q / 2 ^ 25 - 4 + h ^ 2 / 4 := T_le fun t => by
    --> q : ℤ;  t : ℝ  ⊢ E 0 u t + cos (t - phi w) + cos (h * ↑q - t) ≤ ↑(v ↑q) / 2 ^ 25 - 4 + h ^ 2 / 4
    obtain ⟨k, s, h0, h1, rfl⟩ := split t
    --> k : ℤ;  s : ℝ;  h0 : 0 ≤ s;  h1 : s ≤ 1
    --> ⊢ E 0 u (h * ↑k + s * h) + cos (h * ↑k + s * h - phi w) + cos (h * ↑q - (h * ↑k + s * h)) ≤ ↑(v ↑q) / 2 ^ 25 - 4 + h ^ 2 / 4
    have a1 := a q (k + 1)
    --> a1 : ↑(u ↑(k + 1)) / 2 ^ 25 + cos (h * ↑(k + 1) - phi w) + cos (h * ↑q - h * ↑(k + 1)) ≤ ↑(v ↑q) / 2 ^ 25 - 4
    push_cast at a1
    --> a1 : ↑(u (↑k + 1)) / 2 ^ 25 + cos (h * (↑k + 1) - phi w) + cos (h * ↑q - h * (↑k + 1)) ≤ ↑(v ↑q) / 2 ^ 25 - 4
    have := sub_nonneg.2 h1
    --> this : 0 ≤ 1 - s
    rw [E_eq _ _ h0 h1, pen, ite_self]
    --> ⊢ ((1 - s) * ↑(u ↑k) + s * ↑(u (↑k + 1))) / 2 ^ 25 - 0 + cos (h * ↑k + s * h - phi w) + cos (h * ↑q - (h * ↑k + s * h)) ≤ ↑(v ↑q) / 2 ^ 25 - 4 + h ^ 2 / 4
    linear_combination (norm := (ring_nf; rfl)) (1 - s) * a q k + s * a1 + quarter s / 4 +
      cos_semiconvex h0 h1 (h * k - phi w) h + cos_semiconvex h0 h1 (h * q - h * k) (-h)
  refine Phi_le_add (E_bdd _ _) (fun t => ?_) n
  --> t : ℝ  ⊢ T w (E 0 u) t ≤ E 0 v t + (3 * h ^ 2 / 8 - 4)
  obtain ⟨k, s, h0, h1, rfl⟩ := split t
  --> k : ℤ;  s : ℝ;  h0 : 0 ≤ s;  h1 : s ≤ 1
  --> ⊢ T w (E 0 u) (h * ↑k + s * h) ≤ E 0 v (h * ↑k + s * h) + (3 * h ^ 2 / 8 - 4)
  have b1 := b (k + 1)
  --> b1 : T w (E 0 u) (h * ↑(k + 1)) ≤ ↑(v ↑(k + 1)) / 2 ^ 25 - 4 + h ^ 2 / 4
  push_cast [mul_add_one] at b1
  --> b1 : T w (E 0 u) (h * ↑k + h) ≤ ↑(v (↑k + 1)) / 2 ^ 25 - 4 + h ^ 2 / 4
  have := sub_nonneg.2 h1
  --> this : 0 ≤ 1 - s
  rw [E_eq _ _ h0 h1, pen, ite_self]
  --> ⊢ T w (E 0 u) (h * ↑k + s * h) ≤ ((1 - s) * ↑(v ↑k) + s * ↑(v (↑k + 1))) / 2 ^ 25 - 0 + (3 * h ^ 2 / 8 - 4)
  linear_combination (1 - s) * b k + s * b1 + quarter s / 8 + T_semiconvex (E_bdd 0 u) w h0 h1 (h * k) h

theorem step_lower {u c v : G → ℕ} {w : Fin 3} (hc : ∀ k : G, c k ≤ 33554432 * (cos (h * k.val) + 2))
    (H : ∀ q, ∃ k, v q ≤ obj u c w q k) (n : ℕ) : Ψ 2 n v ≤ Phi n (T w (E 2 u)) + 4 := by
  have b (q : ℤ) : v q / 2 ^ 25 ≤ T w (E 2 u) (h * q) + 4 := by
    obtain ⟨k, hk⟩ := ZMod.intCast_surjective.exists.1 (H q)
    --> k : ℤ;  hk : v ↑q ≤ obj u c ↑w ↑q ↑k
    rw [obj] at hk; rify at hk
    --> hk : ↑(v ↑q) ≤ ↑(u ↑k) + ↑(c (↑k - 2048 * ↑↑w)) + ↑(c (↑q - ↑k))
    linarith [cos_vals w q k, hc (k - 2048 * w.val), hc (q - k), le_T (E_bdd 2 u) w (h * k) (h * q),
      E_grid (P := 2) u k]
  refine Phi_le_add ((E_bdd _ _).T w) (fun t => ?_) n
  --> t : ℝ  ⊢ E 2 v t ≤ T w (E 2 u) t + 4
  have osc (x) := T_osc (E_bdd 2 u) w x t
  --> osc : ∀ (x : ℝ), T w (E 2 u) x ≤ T w (E 2 u) t + 2
  obtain ⟨k, s, h0, h1, rfl⟩ := split t
  --> k : ℤ;  s : ℝ;  h0 : 0 ≤ s;  h1 : s ≤ 1
  --> osc : ∀ (x : ℝ), T w (E 2 u) x ≤ T w (E 2 u) (h * ↑k + s * h) + 2
  --> ⊢ E 2 v (h * ↑k + s * h) ≤ T w (E 2 u) (h * ↑k + s * h) + 4
  have b1 := b (k + 1)
  --> b1 : ↑(v ↑(k + 1)) / 2 ^ 25 ≤ T w (E 2 u) (h * ↑(k + 1)) + 4
  push_cast [mul_add_one] at b1
  --> b1 : ↑(v (↑k + 1)) / 2 ^ 25 ≤ T w (E 2 u) (h * ↑k + h) + 4
  have := sub_nonneg.2 h1
  --> this : 0 ≤ 1 - s
  rw [E_eq _ _ h0 h1, pen]
  --> ⊢ (((1 - s) * ↑(v ↑k) + s * ↑(v (↑k + 1))) / 2 ^ 25 - if s * (1 - s) = 0 then 0 else 2) ≤ T w (E 2 u) (h * ↑k + s * h) + 4
  split_ifs with hs
  --> hs : s * (1 - s) = 0
  --> ⊢ ((1 - s) * ↑(v ↑k) + s * ↑(v (↑k + 1))) / 2 ^ 25 - 0 ≤ T w (E 2 u) (h * ↑k + s * h) + 4
  · obtain rfl | rfl : s = 0 ∨ 1 = s := by simpa [sub_eq_zero] using hs
    --> ⊢ ((1 - 0) * ↑(v ↑k) + 0 * ↑(v (↑k + 1))) / 2 ^ 25 - 0 ≤ T w (E 2 u) (h * ↑k + 0 * h) + 4
    · simpa using b k
    --> ⊢ ((1 - 1) * ↑(v ↑k) + 1 * ↑(v (↑k + 1))) / 2 ^ 25 - 0 ≤ T w (E 2 u) (h * ↑k + 1 * h) + 4
    · simpa using b1
  --> hs : ¬s * (1 - s) = 0
  --> ⊢ ((1 - s) * ↑(v ↑k) + s * ↑(v (↑k + 1))) / 2 ^ 25 - 2 ≤ T w (E 2 u) (h * ↑k + s * h) + 4
  · linear_combination (1 - s) * (b k + osc (h * k)) + s * (b1 + osc (h * k + h))

theorem upper {N K Q B : ℕ} {u : ℕ → G → ℕ} {c : G → ℕ} {v : ℕ → ℕ → G → ℕ} {d : ℕ → ℕ → ℕ}
    {p nx sy : ℕ → ℕ → ℕ → ℕ} (hN : 0 < N) (hQ : 0 < Q)
    (hc : ∀ k : G, 33554432 * (cos (h * k.val) + 2) ≤ c k)
    (hv : ∀ i < N, ∀ w q k, obj (u i) c w q k ≤ v i w q)
    (hp : ∀ i < N, ∀ w < 3, ∑ e ∈ range K, p i w e = Q ∧ ∀ e < K, nx i w e < N)
    (H : ∀ i < N, ∀ w < 3, ∀ q,
      Q * v i w q ≤ ∑ e ∈ range K, p i w e * u (nx i w e) (sg (sy i w e) q) + d i w)
    (hd : ∀ i < N, d i 0 + d i 1 + d i 2 ≤ B) : value ≤ B / Q / 100663296 + 3 * h ^ 2 / 8 - 4 := by
  obtain ⟨C, hC⟩ := Finite.exists_le fun i : Fin N => Ψ 0 0 (u i)
  --> C : ℝ;  hC : ∀ (i : Fin N), Ψ 0 0 (u ↑i) ≤ C
  obtain ⟨C', hC'⟩ := Ψ_close 0 (u 0)
  --> C' : ℝ;  hC' : ∀ (n : ℕ), |Ψ 0 n (u 0) - Problem.meanBest n| ≤ C'
  generalize hb : B / Q / 100663296 + 3 * h ^ 2 / 8 - 4 = b
  --> b : ℝ;  hb : ↑B / ↑Q / 100663296 + 3 * h ^ 2 / 8 - 4 = b  ⊢ value ≤ b
  suffices ∀ n : ℕ, ∀ i < N, Ψ 0 n (u i) ≤ n * b + C from
    value_le_of_meanBest (C := C + C') <| .of_forall fun n => by
      --> this : ∀ (n i : ℕ), i < N → Ψ 0 n (u i) ≤ ↑n * b + C;  n : ℕ
      --> ⊢ Problem.meanBest n ≤ ↑n * b + (C + C')
      linarith [this n 0 hN, abs_le.1 (hC' n)]
  intro n
  --> n : ℕ  ⊢ ∀ i < N, Ψ 0 n (u i) ≤ ↑n * b + C
  induction n with
  --> ⊢ ∀ i < N, Ψ 0 0 (u i) ≤ ↑0 * b + C
  | zero => exact fun i hi => by simpa using hC ⟨i, hi⟩
  | succ n ih =>
    --> ih : ∀ i < N, Ψ 0 n (u i) ≤ ↑n * b + C  ⊢ ∀ i < N, Ψ 0 (n + 1) (u i) ≤ ↑(n + 1) * b + C
    intro i hi
    --> i : ℕ;  hi : i < N
    have hQ' : (0 : ℝ) < Q := by positivity
    have a (w : Fin 3) :
        Q * Phi n (T w (E 0 (u i))) ≤ Q * (n * b + C + 3 * h ^ 2 / 8 - 4) + d i w / 2 ^ 25 := by
      obtain ⟨h1, h2⟩ := hp i hi w w.2
      --> h1 : ∑ e ∈ range K, p i (↑w) e = Q;  h2 : ∀ e < K, nx i (↑w) e < N
      have j := Ψ_jensen (a := 0) hQ h1 (H i hi w w.2) 0 n
      --> j : ↑Q * Ψ 0 n (v i ↑w) + ↑0 / 2 ^ 25 ≤ (∑ e ∈ range K, ↑(p i (↑w) e) * Ψ 0 n fun k => u (nx i (↑w) e) (sg (sy i (↑w) e) k)) + ↑(d i ↑w) / 2 ^ 25
      have s := sum_le_sum fun e he =>
        mul_le_mul_of_nonneg_left (ih _ (h2 e (mem_range.1 he))) (p i w e).cast_nonneg
      --> s : ∑ i_1 ∈ range K, ↑(p i (↑w) i_1) * Ψ 0 n (u (nx i (↑w) i_1)) ≤ ∑ i_1 ∈ range K, ↑(p i (↑w) i_1) * (↑n * b + C)
      rw [← sum_mul, ← Nat.cast_sum, h1] at s
      --> s : ∑ i_1 ∈ range K, ↑(p i (↑w) i_1) * Ψ 0 n (u (nx i (↑w) i_1)) ≤ ↑Q * (↑n * b + C)
      simp only [Ψ_sg] at j
      --> j : ↑Q * Ψ 0 n (v i ↑w) + ↑0 / 2 ^ 25 ≤ ∑ x ∈ range K, ↑(p i (↑w) x) * Ψ 0 n (u (nx i (↑w) x)) + ↑(d i ↑w) / 2 ^ 25
      linear_combination j + s + (Q : ℝ) * step_upper hc (hv i hi w) n
    have := hd i hi
    --> this : d i 0 + d i 1 + d i 2 ≤ B
    rify at this
    --> this : ↑(d i 0) + ↑(d i 1) + ↑(d i 2) ≤ ↑B
    refine le_of_mul_le_mul_left ?_ hQ'
    --> ⊢ ↑Q * Ψ 0 (n + 1) (u i) ≤ ↑Q * (↑(n + 1) * b + C)
    rw [Ψ, Phi_succ, Fin.sum_univ_three]
    --> ⊢ ↑Q * ((Phi n (T 0 (E 0 (u i))) + Phi n (T 1 (E 0 (u i))) + Phi n (T 2 (E 0 (u i)))) / 3) ≤ ↑Q * (↑(n + 1) * b + C)
    have a3 := add_le_add (a 0) (add_le_add (a 1) (a 2))
    --> a3 : ↑Q * Phi n (T 0 (E 0 (u i))) + (↑Q * Phi n (T 1 (E 0 (u i))) + ↑Q * Phi n (T 2 (E 0 (u i)))) ≤ ↑Q * (↑n * b + C + 3 * h ^ 2 / 8 - 4) + ↑(d i ↑0) / 2 ^ 25 + (↑Q * (↑n * b + C + 3 * h ^ 2 / 8 - 4) + ↑(d i ↑1) / 2 ^ 25 + (↑Q * (↑n * b + C + 3 * h ^ 2 / 8 - 4) + ↑(d i ↑2) / 2 ^ 25))
    simp only [Fin.val_zero, Fin.val_one, Fin.val_two] at a3
    --> a3 : … ≤ … + ↑(d i 0) / 2 ^ 25 + (… + ↑(d i 1) / 2 ^ 25 + (… + ↑(d i 2) / 2 ^ 25))
    push_cast
    --> ⊢ … ≤ ↑Q * ((↑n + 1) * b + C)
    linear_combination a3 / 3 + (this - div_mul_cancel₀ (B : ℝ) hQ'.ne') / 100663296 + Q * hb

theorem lower {N : ℕ} {u : ℕ → G → ℕ} {c : G → ℕ} {v : ℕ → ℕ → G → ℕ} {m K d : ℕ → ℕ}
    {p src lt sy : ℕ → ℕ → ℕ} {b : ℝ} (hN : 0 < N)
    (hc : ∀ k : G, c k ≤ 33554432 * (cos (h * k.val) + 2))
    (hv : ∀ i w q, ∃ k, v i w q ≤ obj (u i) c w q k)
    (hp : ∀ j < N, 0 < m j ∧ ∑ e ∈ range (K j), p j e = 3 * m j ∧ ∀ e < K j, src j e < N ∧ lt j e < 3)
    (hm : ∀ i < N, ∀ w < 3,
      (∑ j ∈ range N, ∑ e ∈ range (K j), if src j e = i ∧ lt j e = w then p j e else 0) = m i)
    (H : ∀ j < N, ∀ q,
      3 * m j * u j q + d j ≤ ∑ e ∈ range (K j), p j e * v (src j e) (lt j e) (sg (sy j e) q))
    (hb : b ≤ (∑ j ∈ range N, (d j : ℝ)) / (∑ j ∈ range N, (m j : ℝ)) / 100663296 - 4) :
    b ≤ value := by
  have hM : 0 < ∑ j ∈ range N, (m j : ℝ) :=
    sum_pos (fun j hj => Nat.cast_pos.2 (hp j (mem_range.1 hj)).1) ⟨0, mem_range.2 hN⟩
  have flow (x : ℕ → ℕ → ℝ) : ∑ j ∈ range N, ∑ e ∈ range (K j), p j e * x (src j e) (lt j e) =
      ∑ y ∈ range N ×ˢ range 3, m y.1 * x y.1 y.2 := by
    rw [← sum_congr (s₂ := range N ×ˢ range 3) rfl fun y hy => congrArg (fun k : ℕ => k * x y.1 y.2)
      (hm y.1 (mem_range.1 (mem_product.1 hy).1) y.2 (mem_range.1 (mem_product.1 hy).2))]
    --> ⊢ … = ∑ y ∈ range N ×ˢ range 3, ↑(∑ j ∈ range N, ∑ e ∈ range (K j), if src j e = y.1 ∧ lt j e = y.2 then p j e else 0) * x y.1 y.2
    push_cast [sum_mul]
    --> ⊢ … = ∑ x_1 ∈ range N ×ˢ range 3, ∑ x_2 ∈ range N, ∑ i ∈ range (K x_2), (if src x_2 i = x_1.1 ∧ lt x_2 i = x_1.2 then ↑(p x_2 i) else 0) * x x_1.1 x_1.2
    rw [sum_comm]; refine sum_congr rfl fun j hj => ?_
    --> j : ℕ;  hj : j ∈ range N
    --> ⊢ … = ∑ x_1 ∈ range N ×ˢ range 3, ∑ i ∈ range (K j), (if src j i = x_1.1 ∧ lt j i = x_1.2 then ↑(p j i) else 0) * x x_1.1 x_1.2
    rw [sum_comm]; refine sum_congr rfl fun e he => ?_
    --> e : ℕ;  he : e ∈ range (K j)
    --> ⊢ ↑(p j e) * x (src j e) (lt j e) = ∑ x_1 ∈ range N ×ˢ range 3, (if src j e = x_1.1 ∧ lt j e = x_1.2 then ↑(p j e) else 0) * x x_1.1 x_1.2
    simp [sum_product, ite_and, (hp j (mem_range.1 hj)).2.2 e (mem_range.1 he)]
  have step (n : ℕ) : ∑ j ∈ range N, m j * Ψ 2 n (u j) + b * ∑ j ∈ range N, (m j : ℝ) ≤
      ∑ j ∈ range N, m j * Ψ 2 (n + 1) (u j) := by
    have a := sum_le_sum fun j hj => have ⟨h0, h1, _⟩ := hp j (mem_range.1 hj)
      Ψ_jensen (Q := 3 * m j) (c := 0) (by omega) h1 (H j (mem_range.1 hj)) 2 n
    --> a : ∑ i ∈ range N, (↑(3 * m i) * Ψ 2 n (u i) + ↑(d i) / 2 ^ 25) ≤ ∑ i ∈ range N, ((∑ e ∈ range (K i), ↑(p i e) * Ψ 2 n fun k => v (src i e) (lt i e) (sg (sy i e) k)) + ↑0 / 2 ^ 25)
    have s (i) : ∑ w ∈ range 3, m i * Ψ 2 n (v i w) ≤ 3 * (m i * Ψ 2 (n + 1) (u i)) + 12 * m i := by
      have t (w : Fin 3) := step_lower hc (hv i w) n
      --> t : ∀ (w : Fin 3), Ψ 2 n (v i ↑w) ≤ Phi n (T w (E 2 (u i))) + 4
      rw [Ψ, Phi_succ, sum_range, Fin.sum_univ_three, Fin.sum_univ_three]
      --> ⊢ ↑(m i) * Ψ 2 n (v i ↑0) + ↑(m i) * Ψ 2 n (v i ↑1) + ↑(m i) * Ψ 2 n (v i ↑2) ≤ 3 * (↑(m i) * ((Phi n (T 0 (E 2 (u i))) + Phi n (T 1 (E 2 (u i))) + Phi n (T 2 (E 2 (u i)))) / 3)) + 12 * ↑(m i)
      linear_combination (m i : ℝ) * (t 0 + t 1 + t 2)
    have s := sum_le_sum (s := range N) fun i _ => s i
    --> s : ∑ i ∈ range N, … ≤ ∑ i ∈ range N, (3 * (↑(m i) * Ψ 2 (n + 1) (u i)) + 12 * ↑(m i))
    simp only [Ψ_sg, sum_add_distrib, flow fun i w => Ψ 2 n (v i w), sum_product, mul_assoc, ← mul_sum,
      ← sum_div, Nat.cast_zero, Nat.cast_mul, Nat.cast_ofNat, sum_const_zero] at a s
    --> a : 3 * ∑ i ∈ range N, ↑(m i) * Ψ 2 n (u i) + (∑ i ∈ range N, ↑(d i)) / 2 ^ 25 ≤ ∑ x ∈ range N, ↑(m x) * ∑ i ∈ range 3, Ψ 2 n (v x i) + 0 / 2 ^ 25
    --> s : ∑ x ∈ range N, ↑(m x) * ∑ i ∈ range 3, Ψ 2 n (v x i) ≤ 3 * ∑ i ∈ range N, ↑(m i) * Ψ 2 (n + 1) (u i) + 12 * ∑ i ∈ range N, ↑(m i)
    linear_combination (a + s) / 3 + (∑ j ∈ range N, (m j : ℝ)) * hb +
      div_mul_cancel₀ (∑ j ∈ range N, (d j : ℝ)) hM.ne' / 100663296
  have grow (n : ℕ) : ∑ j ∈ range N, m j * Ψ 2 0 (u j) + n * b * ∑ j ∈ range N, (m j : ℝ) ≤
      ∑ j ∈ range N, m j * Ψ 2 n (u j) := by
    induction n with
    --> ⊢ ∑ j ∈ range N, ↑(m j) * Ψ 2 0 (u j) + ↑0 * b * ∑ j ∈ range N, ↑(m j) ≤ ∑ j ∈ range N, ↑(m j) * Ψ 2 0 (u j)
    | zero => simp
    --> ih : ∑ j ∈ range N, ↑(m j) * Ψ 2 0 (u j) + ↑n * b * ∑ j ∈ range N, ↑(m j) ≤ ∑ j ∈ range N, ↑(m j) * Ψ 2 n (u j)
    --> ⊢ ∑ j ∈ range N, ↑(m j) * Ψ 2 0 (u j) + ↑(n + 1) * b * ∑ j ∈ range N, ↑(m j) ≤ ∑ j ∈ range N, ↑(m j) * Ψ 2 (n + 1) (u j)
    | succ n ih => push_cast; /-> ⊢ ∑ j ∈ range N, ↑(m j) * Ψ 2 0 (u j) + (↑n + 1) * b * ∑ j ∈ range N, ↑(m j) ≤ … -/ linarith [step n]
  choose C hC using fun j => Ψ_close 2 (u j)
  --> C : ℕ → ℝ;  hC : ∀ (j n : ℕ), |Ψ 2 n (u j) - Problem.meanBest n| ≤ C j
  refine le_value_of_meanBest (C := (∑ j ∈ range N, m j * Ψ 2 0 (u j) - ∑ j ∈ range N, m j * C j) /
    ∑ j ∈ range N, (m j : ℝ)) <| .of_forall fun n => le_of_mul_le_mul_right ?_ hM
  --> n : ℕ
  --> ⊢ (↑n * b + (∑ j ∈ range N, ↑(m j) * Ψ 2 0 (u j) - ∑ j ∈ range N, ↑(m j) * C j) / ∑ j ∈ range N, ↑(m j)) * ∑ j ∈ range N, ↑(m j) ≤ Problem.meanBest n * ∑ j ∈ range N, ↑(m j)
  have s := sum_le_sum (s := range N) fun j _ =>
    mul_le_mul_of_nonneg_left (abs_le.1 (hC j n)).2 (m j).cast_nonneg
  --> s : ∑ i ∈ range N, ↑(m i) * (Ψ 2 n (u i) - Problem.meanBest n) ≤ ∑ i ∈ range N, ↑(m i) * C i
  simp only [mul_sub, sum_sub_distrib, ← sum_mul] at s
  --> s : ∑ x ∈ range N, ↑(m x) * Ψ 2 n (u x) - (∑ i ∈ range N, ↑(m i)) * Problem.meanBest n ≤ ∑ i ∈ range N, ↑(m i) * C i
  rw [add_mul, div_mul_cancel₀ _ hM.ne']
  --> ⊢ ↑n * b * ∑ j ∈ range N, ↑(m j) + … ≤ …
  linarith [grow n]

/-! Branch and bound. -/

def IsBB (D : ℕ) (f : ℕ → ℕ) (bb : ℕ → ℕ → ℕ → ℕ → ℕ → ℕ) : Prop := ∀ n a x y z, bb n a x y z =
  if n ≤ 1 then max z x else if 2 * max x y + D * n * n ≤ 2 * z then z else
  if y < x then bb (n / 2) (a + n / 2) (f (a + n / 2)) y (bb (n / 2) a x (f (a + n / 2)) z)
  else bb (n / 2) a x (f (a + n / 2)) (bb (n / 2) (a + n / 2) (f (a + n / 2)) y z)

variable {D : ℕ} {f : ℕ → ℕ} {bb : ℕ → ℕ → ℕ → ℕ → ℕ → ℕ}

theorem bb_le (H : IsBB D f bb) (n a y z : ℕ) (hz : ∃ k, z ≤ f k) : ∃ k, bb n a (f a) y z ≤ f k := by
  induction n using Nat.strong_induction_on generalizing a y z with | _ n ih
  --> ih : ∀ m < n, ∀ (a y z : ℕ), (∃ k, z ≤ f k) → ∃ k, bb m a (f a) y z ≤ f k
  rw [H]; split_ifs
  --> h✝ : n ≤ 1  ⊢ ∃ k, max z (f a) ≤ f k
  · exact max_rec' (fun z => ∃ k, z ≤ f k) hz ⟨a, le_rfl⟩
  --> h✝¹ : ¬n ≤ 1;  h✝ : 2 * max (f a) y + D * n * n ≤ 2 * z  ⊢ ∃ k, z ≤ f k
  · exact hz
  --> h✝² : ¬n ≤ 1;  h✝¹ : ¬2 * max (f a) y + D * n * n ≤ 2 * z;  h✝ : y < f a
  --> ⊢ ∃ k, bb (n / 2) (a + n / 2) (f (a + n / 2)) y (bb (n / 2) a (f a) (f (a + n / 2)) z) ≤ f k
  all_goals exact ih _ (by omega) _ _ _ (ih _ (by omega) _ _ _ hz)

theorem mid_le (hf : ∀ k, 2 * f (k + 1) ≤ f k + f (k + 1 + 1) + 3 * D) (l a : ℕ) :
    2 * f (a + 2 ^ l) ≤ f a + f (a + 2 ^ l + 2 ^ l) + 3 * (D * 2 ^ l * 2 ^ l) := by
  induction l generalizing a with
  --> ⊢ 2 * f (a + 2 ^ 0) ≤ f a + f (a + 2 ^ 0 + 2 ^ 0) + 3 * (D * 2 ^ 0 * 2 ^ 0)
  | zero => simpa using hf a
  | succ l ih =>
    --> ih : ∀ (a : ℕ), 2 * f (a + 2 ^ l) ≤ f a + f (a + 2 ^ l + 2 ^ l) + 3 * (D * 2 ^ l * 2 ^ l)
    --> ⊢ 2 * f (a + 2 ^ (l + 1)) ≤ f a + f (a + 2 ^ (l + 1) + 2 ^ (l + 1)) + 3 * (D * 2 ^ (l + 1) * 2 ^ (l + 1))
    simp only [Nat.two_pow_succ, ← add_assoc]
    --> ⊢ 2 * f (a + 2 ^ l + 2 ^ l) ≤ f a + f (a + 2 ^ l + 2 ^ l + 2 ^ l + 2 ^ l) + 3 * (D * (2 ^ l + 2 ^ l) * (2 ^ l + 2 ^ l))
    linarith [ih a, ih (a + 2 ^ l), ih (a + 2 ^ l + 2 ^ l)]

theorem block_le (hf : ∀ k, 2 * f (k + 1) ≤ f k + f (k + 1 + 1) + 3 * D) (k l a : ℕ) :
    a ≤ k → k < a + 2 ^ l → 2 * f k ≤ 2 * max (f a) (f (a + 2 ^ l)) + D * 2 ^ l * 2 ^ l := by
  induction l generalizing a with
  --> ⊢ a ≤ k → k < a + 2 ^ 0 → 2 * f k ≤ 2 * max (f a) (f (a + 2 ^ 0)) + D * 2 ^ 0 * 2 ^ 0
  | zero => intros; obtain rfl : a = k := (by omega); /-> ⊢ 2 * f a ≤ 2 * max (f a) (f (a + 2 ^ 0)) + D * 2 ^ 0 * 2 ^ 0 -/ omega
  | succ l ih =>
    --> ih : ∀ a ≤ k, k < a + 2 ^ l → 2 * f k ≤ 2 * max (f a) (f (a + 2 ^ l)) + D * 2 ^ l * 2 ^ l
    --> ⊢ a ≤ k → k < a + 2 ^ (l + 1) → 2 * f k ≤ 2 * max (f a) (f (a + 2 ^ (l + 1))) + D * 2 ^ (l + 1) * 2 ^ (l + 1)
    rw [show D * 2 ^ (l + 1) * 2 ^ (l + 1) = 4 * (D * 2 ^ l * 2 ^ l) by ring, Nat.two_pow_succ,
      ← add_assoc]
    --> ⊢ a ≤ k → k < a + 2 ^ l + 2 ^ l → 2 * f k ≤ 2 * max (f a) (f (a + 2 ^ l + 2 ^ l)) + 4 * (D * 2 ^ l * 2 ^ l)
    have := ih a; have := ih (a + 2 ^ l); have := mid_le hf l a
    --> this✝¹ : a ≤ k → k < a + 2 ^ l → 2 * f k ≤ 2 * max (f a) (f (a + 2 ^ l)) + D * 2 ^ l * 2 ^ l
    --> this✝ : a + 2 ^ l ≤ k → k < a + 2 ^ l + 2 ^ l → 2 * f k ≤ 2 * max (f (a + 2 ^ l)) (f (a + 2 ^ l + 2 ^ l)) + D * 2 ^ l * 2 ^ l
    --> this : 2 * f (a + 2 ^ l) ≤ f a + f (a + 2 ^ l + 2 ^ l) + 3 * (D * 2 ^ l * 2 ^ l)
    omega

theorem le_bb (H : IsBB D f bb) (hf : ∀ k, 2 * f (k + 1) ≤ f k + f (k + 1 + 1) + 3 * D) (k l a z : ℕ)
    (hk : f k ≤ z ∨ a ≤ k ∧ k < a + 2 ^ l) : f k ≤ bb (2 ^ l) a (f a) (f (a + 2 ^ l)) z := by
  induction l generalizing a z with
  | zero =>
    --> hk : f k ≤ z ∨ a ≤ k ∧ k < a + 2 ^ 0  ⊢ f k ≤ bb (2 ^ 0) a (f a) (f (a + 2 ^ 0)) z
    rw [H, if_pos (by simp)]
    --> ⊢ f k ≤ max z (f a)
    obtain _ | rfl : f k ≤ z ∨ a = k := by omega
    all_goals omega
  | succ l ih =>
    --> ih : ∀ (a z : ℕ), f k ≤ z ∨ a ≤ k ∧ k < a + 2 ^ l → f k ≤ bb (2 ^ l) a (f a) (f (a + 2 ^ l)) z
    --> hk : f k ≤ z ∨ a ≤ k ∧ k < a + 2 ^ (l + 1)  ⊢ f k ≤ bb (2 ^ (l + 1)) a (f a) (f (a + 2 ^ (l + 1))) z
    have := block_le hf k (l + 1) a
    --> this : a ≤ k → k < a + 2 ^ (l + 1) → 2 * f k ≤ 2 * max (f a) (f (a + 2 ^ (l + 1))) + D * 2 ^ (l + 1) * 2 ^ (l + 1)
    have := l.two_pow_pos
    --> this : 0 < 2 ^ l
    rw [H, if_neg (by omega), show 2 ^ (l + 1) / 2 = 2 ^ l by omega]
    --> ⊢ f k ≤ if 2 * max (f a) (f (a + 2 ^ (l + 1))) + D * 2 ^ (l + 1) * 2 ^ (l + 1) ≤ 2 * z then z else if f (a + 2 ^ (l + 1)) < f a then bb (2 ^ l) (a + 2 ^ l) (f (a + 2 ^ l)) (f (a + 2 ^ (l + 1))) (bb (2 ^ l) a (f a) (f (a + 2 ^ l)) z) else bb (2 ^ l) a (f a) (f (a + 2 ^ l)) (bb (2 ^ l) (a + 2 ^ l) (f (a + 2 ^ l)) (f (a + 2 ^ (l + 1))) z)
    split_ifs
    --> h✝ : 2 * max (f a) (f (a + 2 ^ (l + 1))) + D * 2 ^ (l + 1) * 2 ^ (l + 1) ≤ 2 * z  ⊢ f k ≤ z
    · omega
    --> h✝¹ : ¬2 * max (f a) (f (a + 2 ^ (l + 1))) + D * 2 ^ (l + 1) * 2 ^ (l + 1) ≤ 2 * z
    --> h✝ : f (a + 2 ^ (l + 1)) < f a
    --> ⊢ f k ≤ bb (2 ^ l) (a + 2 ^ l) (f (a + 2 ^ l)) (f (a + 2 ^ (l + 1))) (bb (2 ^ l) a (f a) (f (a + 2 ^ l)) z)
    all_goals
      rw [Nat.two_pow_succ, ← add_assoc]
      exact ih _ _ (or_iff_not_imp_right.2 fun _ => ih _ _ (by omega))

/-! From tables indexed by ℕ to functions on the grid. -/

theorem G_zero : (6144 : G) = 0 := rfl

theorem obj_eq (U C : ℕ → ℕ) (w k : ℕ) (q : G) : obj (U ·.val) (C ·.val) w q k =
    U (k % 6144) + C ((k + 4096 * w) % 6144) + C ((q.val + 6143 * k) % 6144) := by
  simp only [obj, ← ZMod.val_natCast]
  --> ⊢ U (ZMod.val ↑k) + C (ZMod.val (↑k - 2048 * ↑w)) + C (ZMod.val (q - ↑k)) = U (↑k).val + C (↑(k + 4096 * w)).val + C (↑(ZMod.val q + 6143 * k)).val
  push_cast [ZMod.natCast_zmod_val]
  --> ⊢ … = U (↑k).val + C (↑k + 4096 * ↑w).val + C (q + 6143 * ↑k).val
  rw [show (4096 : G) = -2048 from rfl, show (6143 : G) = -1 from rfl]
  --> ⊢ … = U (↑k).val + C (↑k + -2048 * ↑w).val + C (q + -1 * ↑k).val
  ring_nf

theorem sg_val (s : ℕ) (q : G) :
    (sg s q).val = ((if s < 3 then q.val else 6143 * q.val) + 2048 * (s % 3)) % 6144 := by
  rw [← ZMod.val_natCast 6144, sg]
  --> ⊢ ZMod.val ((if s < 3 then q else -q) + 2048 * ↑(s % 3)) = (↑…).val
  push_cast [ZMod.natCast_zmod_val]
  --> ⊢ … = ((if s < 3 then q else 6143 * q) + 2048 * ↑(s % 3)).val
  rw [show (6143 : G) = -1 from rfl, neg_one_mul]

def Semi (D : ℕ) (U : ℕ → ℕ) : Prop :=
  ∀ k < 6144, 2 * U ((k + 1) % 6144) ≤ U k + U ((k + 2) % 6144) + D

theorem Semi.val {U : ℕ → ℕ} (H : Semi D U) (k : G) :
    2 * U (k + 1).val ≤ U k.val + U (k + 2).val + D := by
  have := H _ k.val_lt
  --> this : 2 * U ((ZMod.val k + 1) % 6144) ≤ U (ZMod.val k) + U ((ZMod.val k + 2) % 6144) + D
  rwa [ZMod.val_add, ZMod.val_add]

theorem obj_le_bb {U C : ℕ → ℕ} {w : ℕ} {q : G} (H : IsBB D f bb) (hU : Semi D U) (hC : Semi D C)
    (hf : ∀ k : ℕ, obj (U ·.val) (C ·.val) w q k = f k) (k : G) :
    obj (U ·.val) (C ·.val) w q k ≤ bb 8192 0 (f 0) (f 8192) 0 := by
  rw [← ZMod.natCast_zmod_val k, hf]
  --> ⊢ f (ZMod.val k) ≤ bb 8192 0 (f 0) (f 8192) 0
  refine le_bb H (fun k => ?_) _ 13 0 0 (by have := k.val_lt; /-> this : ZMod.val k < 6144  ⊢ f (ZMod.val k) ≤ 0 ∨ 0 ≤ ZMod.val k ∧ ZMod.val k < 0 + 2 ^ 13 -/ omega)
  --> k : ℕ  ⊢ 2 * f (k + 1) ≤ f k + f (k + 1 + 1) + 3 * D
  have a := hU.val k; have b := hC.val (k - 2048 * w); have c := hC.val (q - k - 2)
  --> a : 2 * U (ZMod.val (↑k + 1)) ≤ U (ZMod.val ↑k) + U (ZMod.val (↑k + 2)) + D
  --> b : 2 * C (ZMod.val (↑k - 2048 * ↑w + 1)) ≤ C (ZMod.val (↑k - 2048 * ↑w)) + C (ZMod.val (↑k - 2048 * ↑w + 2)) + D
  --> c : 2 * C (ZMod.val (q - ↑k - 2 + 1)) ≤ C (ZMod.val (q - ↑k - 2)) + C (ZMod.val (q - ↑k - 2 + 2)) + D
  push_cast [← hf, obj]
  --> ⊢ 2 * (U (ZMod.val (↑k + 1)) + C (ZMod.val (↑k + 1 - 2048 * ↑w)) + C (ZMod.val (q - (↑k + 1)))) ≤ U (ZMod.val ↑k) + C (ZMod.val (↑k - 2048 * ↑w)) + C (ZMod.val (q - ↑k)) + (U (ZMod.val (↑k + 1 + 1)) + C (ZMod.val (↑k + 1 + 1 - 2048 * ↑w)) + C (ZMod.val (q - (↑k + 1 + 1)))) + 3 * D
  ring_nf at a b c ⊢
  --> a : U (ZMod.val (1 + ↑k)) * 2 ≤ U (ZMod.val ↑k) + U (ZMod.val (2 + ↑k)) + D
  --> b : C (ZMod.val (1 + ↑k - ↑w * 2048)) * 2 ≤ D + C (ZMod.val (↑k - ↑w * 2048)) + C (ZMod.val (2 + ↑k - ↑w * 2048))
  --> c : C (ZMod.val (-1 - ↑k + q)) * 2 ≤ D + C (ZMod.val (-2 - ↑k + q)) + C (ZMod.val (-↑k + q))
  --> ⊢ U (ZMod.val (1 + ↑k)) * 2 + C (ZMod.val (1 + ↑k - ↑w * 2048)) * 2 + C (ZMod.val (-1 - ↑k + q)) * 2 ≤ U (ZMod.val ↑k) + U (ZMod.val (2 + ↑k)) + D * 3 + C (ZMod.val (↑k - ↑w * 2048)) + C (ZMod.val (2 + ↑k - ↑w * 2048)) + C (ZMod.val (-2 - ↑k + q)) + C (ZMod.val (-↑k + q))
  omega

end
end B0
end

section -- B0.Lower
end

section -- B0.Upper
end

section -- Fx.Basic
/-! What a proof about a program of docs/LANG.md needs. -/

namespace Fx

/-- All tables and constants, by a hash of their name. -/
class Env where
  N : ℕ → ℕ → ℕ → ℕ → ℕ
  Z : ℕ → ℕ → ℕ → ℕ → ℤ
  R : ℕ → ℕ → ℕ → ℕ → ℝ

/-- What must be proved about `irrational(x, n, s)`. -/
def Between (x : ℝ) (n s : ℕ) : Prop := n ≤ 2 ^ s * x ∧ 2 ^ s * x ≤ n + 1

open Lean Meta Elab Tactic

partial def introFresh (g : MVarId) (n : Name) : MetaM (FVarId × MVarId) := do
  if (← g.getDecl).lctx.usesUserName n then introFresh g (n.appendAfter "'") else g.intro n

/-- Takes apart the goal `g`, which is `shape` with something in place of `Q`. -/
partial def paths (Q : Expr) (tag : List String) (g : MVarId) (shape : Expr) : MetaM (List MVarId) := do
  if let .forallE n _ b _ := shape then return ← paths Q tag (← introFresh g n).2 b
  if let some (a, b) := shape.and? then
    let gs ← g.applyConst ``And.intro
    return (← paths Q (tag ++ ["yes"]) gs[0]! a) ++ (← paths Q (tag ++ ["no"]) gs[1]! b)
  let mut g := g
  for _ in if shape.getAppFn == Q then shape.getAppArgs else #[] do
    let (h, g') ← introFresh g (← g.getType').bindingName!
    g ← (Prod.snd <$> substCore g' h) <|> pure g'
  g.setTag (if tag.isEmpty then .anonymous else .mkSimple ("_".intercalate tag))
  return [g]

/-- If `h` is a generated relation, `run h` gives a goal for each path through its code, with that path's variables and hypotheses.
For a loop, `run h I` takes an invariant, a predicate on the variables that the loop carries. -/
elab "run " h:term:max inv:(ppSpace colGt term)? : tactic => withMainContext do
  let h ← elabTerm h none
  let rel ← whnf (← instantiateMVars (← inferType h))
  unless rel.isForall && rel.bindingName! == (if inv.isSome then `I else `Q) do
    throwError "`run` takes a generated relation that isn't recursive, and an invariant if it is a loop"
  let I ← inv.toArray.mapM (elabTermEnsuringType · rel.bindingDomain!)
  let rest ← instantiateForall rel I
  let results := rel.getForallBody.getAppArgs
  let Q ← forallTelescope rest.bindingDomain! fun ys _ => do
    mkLambdaFVars ys <| ← (results.zip ys).foldrM (init := ← getMainTarget) fun (r, y) b =>
      return .forallE ((← y.fvarId!.getUserName).appendBefore "h") (← mkEq r y) b .default
  let (gs, _) ← forallMetaBoundedTelescope (← Core.betaReduce (← instantiateForall rest #[Q])) (I.size + 1) .syntheticOpaque
  let (head, shapes) ← forallTelescope rel fun xs _ => return (xs[I.size]!, ← (xs.drop (I.size + 1)).mapM (inferType ·))
  let main ← getMainGoal
  replaceMainGoal <| ← (gs.zip shapes).toList.flatMapM fun (g, shape) => do
    paths head (if g == gs.back! then [] else ["init"]) (← g.mvarId!.tryClearMany h.fvarId?.toArray) shape
  main.assign (mkAppN h (I ++ #[Q] ++ gs ++ (← results.mapM (mkEqRefl ·))))

end Fx
end

section -- Fx.Rep
/-! The rules that certificates from tools/fx use. Arguments are in the order that words.py and lower.py give them,
and each `Check` is left to the kernel. Users of the language never need this file. -/

namespace Fx
noncomputable section

structure Ty where
  (s : ℤ) (L R : ℕ) (a b : ℤ)

local notation "K" => 1048576
local notation "Check " p:max => decide p = true
local notation "fld " W:max M:max m:max r:max => min (W / M % m) r

/-- The word `X` represents `x`. -/
structure Rep (t : Ty) (X : ℕ) (x : ℝ) : Prop where
  L : t.L ≤ X
  R : X ≤ t.R
  a : K * X + t.a ≤ 2 ^ t.s * (K * x)
  b : 2 ^ t.s * (K * x) ≤ K * X + t.b

def Ty.lo (t : Ty) : ℤ := K * t.L + t.a
def Ty.hi (t : Ty) : ℤ := K * t.R + t.b
def Ty.size (t : Ty) (p : ℕ) : ℤ := max (t.R - p) (p - t.L)
def Ty.err (t : Ty) (p : ℕ) : ℤ := max (t.b + K * p) (-t.a - K * p)
abbrev Ty.In (t v : Ty) : Prop := v.s = t.s ∧ v.L ≤ t.L ∧ t.R ≤ v.R ∧ v.a ≤ t.a ∧ t.b ≤ v.b
abbrev Ty.Off (t : Ty) (q : ℤ) : Prop := t.a = K * q ∧ t.b = K * q
abbrev Ty.Whole (t : Ty) : Prop := t.s ≤ 0 ∧ t.a % K = 0 ∧ t.a ≤ t.b
abbrev Ty.Plain (t : Ty) : Prop := t.s = 0 ∧ t.Off 0
abbrev Pow (m : ℕ) (k : ℤ) : Prop := 0 ≤ k ∧ m = Nat.pow 2 k.toNat
/-- `a / 2 ^ s ≤ b / 2 ^ r` -/
abbrev Le (a s b r : ℤ) : Prop := a * Nat.pow 2 (r - s).toNat ≤ b * Nat.pow 2 (s - r).toNat

def valR (t : Ty) (X : ℕ) : ℝ := (X + t.a / K) / 2 ^ t.s
def valZ (t : Ty) (X : ℕ) : ℤ := (X + t.a / K) * 2 ^ (-t.s).toNat
def valN (t : Ty) (X : ℕ) : ℕ := (valZ t X).toNat
def top (t : Ty) (m X : ℕ) : ℝ := (X / m : ℕ) * m / 2 ^ t.s
def word (k X : ℕ) : ℝ := X * 2 ^ k
def prod (p q X Y : ℕ) : ℝ := X * Y - X * q - Y * p

variable {t u w : Ty} {X Y Z W A M M' m r n k : ℕ} {x y z e : ℝ} {a b s s' i j : ℤ} {C D G p q p' q' : Prop}

theorem pow_toNat (h : 0 ≤ s) : (2 : ℝ) ^ s.toNat = 2 ^ s := by rw [← zpow_natCast, Int.toNat_of_nonneg h]

theorem Pow.eq (h : Pow m (s - s')) : 0 < m ∧ (2 : ℝ) ^ s = m * 2 ^ s' := by
  simp [h.2, pow_toNat h.1, ← zpow_add₀]

theorem Le.le (h : Le a s b s') : (a : ℝ) / 2 ^ s ≤ b / 2 ^ s' := by
  have h : (a : ℝ) * 2 ^ ((s' - s).toNat : ℤ) ≤ b * 2 ^ ((s - s').toNat : ℤ) := by exact_mod_cast h
  rw [show ((s' - s).toNat : ℤ) = max s s' - s by omega, show ((s - s').toNat : ℤ) = max s s' - s' by omega] at h
  --> h : ↑a * 2 ^ (max s s' - s) ≤ ↑b * 2 ^ (max s s' - s')
  simpa [zpow_sub₀, mul_div_left_comm (a : ℝ), mul_div_left_comm (b : ℝ), zpow_pos] using h

theorem Le.lo (h : Le a s b s') (hx : b ≤ 2 ^ s' * x) : a ≤ 2 ^ s * x := by
  rw [← div_le_iff₀' (by positivity)] at *; /-> hx : ↑b / 2 ^ s' ≤ x  ⊢ ↑a / 2 ^ s ≤ x -/ exact h.le.trans hx

theorem Le.hi (h : Le a s b s') (hx : 2 ^ s * x ≤ a) : 2 ^ s' * x ≤ b := by
  rw [← le_div_iff₀' (by positivity)] at *; /-> hx : x ≤ ↑a / 2 ^ s  ⊢ x ≤ ↑b / 2 ^ s' -/ exact hx.trans h.le

theorem Rep.all (h : Rep t X x) :
    (t.L ≤ (X : ℝ) ∧ (X : ℝ) ≤ t.R) ∧ K * X + t.a ≤ 2 ^ t.s * (K * x) ∧ 2 ^ t.s * (K * x) ≤ K * X + t.b :=
  ⟨mod_cast ⟨h.L, h.R⟩, h.a, h.b⟩

theorem Rep.lo (h : Rep t X x) : t.lo ≤ 2 ^ t.s * (K * x) := by push_cast [Ty.lo]; /-> ⊢ 1048576 * ↑t.L + ↑t.a ≤ 2 ^ t.s * (1048576 * x) -/ linarith [h.all]
theorem Rep.hi (h : Rep t X x) : 2 ^ t.s * (K * x) ≤ t.hi := by push_cast [Ty.hi]; /-> ⊢ 2 ^ t.s * (1048576 * x) ≤ 1048576 * ↑t.R + ↑t.b -/ linarith [h.all]

theorem Rep.below (hx : Rep t X x) (hy : Rep u Y y) (h : Le t.hi t.s u.lo u.s) : x ≤ y := by
  simpa [zpow_pos] using hx.hi.trans (h.lo hy.lo)

theorem Rep.eq (h : Rep t X x) (c : t.Off i) : 2 ^ t.s * x = X + i := by
  have := h.all; push_cast [c.1, c.2] at this; /-> this : (↑t.L ≤ ↑X ∧ ↑X ≤ ↑t.R) ∧ 1048576 * ↑X + 1048576 * ↑i ≤ 2 ^ t.s * (1048576 * x) ∧ 2 ^ t.s * (1048576 * x) ≤ 1048576 * ↑X + 1048576 * ↑i -/ linarith

theorem Rep.near (h : Rep t X x) (p : ℕ) :
    |(X - p : ℝ)| ≤ t.size p ∧ |2 ^ t.s * (K * x) - K * (X - p)| ≤ t.err p := by
  push_cast [Ty.size, Ty.err, abs_eq_max_neg]
  --> ⊢ max (↑X - ↑p) (-(↑X - ↑p)) ≤ max (↑t.R - ↑p) (↑p - ↑t.L) ∧ max (2 ^ t.s * (1048576 * x) - 1048576 * (↑X - ↑p)) (-(2 ^ t.s * (1048576 * x) - 1048576 * (↑X - ↑p))) ≤ max (↑t.b + 1048576 * ↑p) (-↑t.a - 1048576 * ↑p)
  constructor <;> apply max_le_max <;> linarith [h.all]

theorem Ty.In.rep {L R : ℕ} (c : In ⟨s, L, R, a, b⟩ w) (h : L ≤ X ∧ X ≤ R)
    (ha : K * X + a ≤ 2 ^ s * (K * x)) (hb : 2 ^ s * (K * x) ≤ K * X + b) : Rep w X x := by
  obtain ⟨rfl, c1, c2, c⟩ := c
  --> ha : 1048576 * ↑X + ↑a ≤ 2 ^ w.s * (1048576 * x);  hb : 2 ^ w.s * (1048576 * x) ≤ 1048576 * ↑X + ↑b
  --> c1 : w.L ≤ { s := w.s, L := L, R := R, a := a, b := b }.L
  --> c2 : { s := w.s, L := L, R := R, a := a, b := b }.R ≤ w.R
  --> c : w.a ≤ { s := w.s, L := L, R := R, a := a, b := b }.a ∧ { s := w.s, L := L, R := R, a := a, b := b }.b ≤ w.b
  rify at c; /-> c : ↑w.a ≤ ↑a ∧ ↑b ≤ ↑w.b -/ exact ⟨c1.trans h.1, h.2.trans c2, by linarith, by linarith⟩

theorem valR_rep (h : t.L ≤ X ∧ X ≤ t.R) (c : t.a ≤ t.b) : Rep t X (valR t X) := by
  have : 2 ^ t.s * (K * valR t X) = K * X + t.a := by unfold valR; /-> ⊢ 2 ^ t.s * (1048576 * ((↑X + ↑t.a / 1048576) / 2 ^ t.s)) = 1048576 * ↑X + ↑t.a -/ field_simp
  exact ⟨h.1, h.2, this.ge, by simpa [this]⟩

theorem valZ_eq (c : t.Whole) : valZ t X = valR t X := by
  push_cast [valZ, valR, pow_toNat (neg_nonneg.2 c.1), Int.cast_div_charZero (Int.dvd_of_emod_eq_zero c.2.1)]
  --> ⊢ (↑X + ↑t.a / 1048576) * 2 ^ (-t.s) = (↑X + ↑t.a / 1048576) / 2 ^ t.s
  simp [div_eq_mul_inv]

theorem valN_eq (h : t.L ≤ X) (c : t.Whole ∧ 0 ≤ t.lo) : valN t X = valR t X := by
  rw [← valZ_eq c.1]
  --> ⊢ ↑(valN t X) = ↑(valZ t X)
  exact_mod_cast Int.toNat_of_nonneg (a := valZ t X) (mul_nonneg (by unfold Ty.lo at c; omega) (by positivity))

theorem mul_between {a b c d : ℝ} {S : Set ℝ} (hS : S.OrdConnected) (hx : a ≤ x ∧ x ≤ b) (hy : c ≤ y ∧ y ≤ d)
    (h : a * c ∈ S ∧ a * d ∈ S ∧ b * c ∈ S ∧ b * d ∈ S) : x * y ∈ S := by
  have key {x y c d : ℝ} (hy : c ≤ y ∧ y ≤ d) (h1 : x * c ∈ S) (h2 : x * d ∈ S) : y * x ∈ S := by
    rcases le_total 0 x with h | h
    --> h : 0 ≤ x
    exacts [hS.out h1 h2 (by constructor <;> nlinarith), hS.out h2 h1 (by constructor <;> nlinarith)]
  exact key hx (key hy h.1 h.2.1) (key hy h.2.2.1 h.2.2.2)

theorem split (X : ℕ) (h : 0 < m) :
    (X : ℝ) = m * (X / m : ℕ) + (X % m : ℕ) ∧ (0 : ℝ) ≤ (X % m : ℕ) ∧ (X % m : ℕ) + 1 ≤ (m : ℝ) :=
  mod_cast ⟨(X.div_add_mod m).symm, Nat.zero_le _, X.mod_lt h⟩

abbrev Ty.Has (v : Ty) (s a : ℤ) : Prop := Le v.a v.s a s ∧ Le a s v.b v.s
abbrev Ty.Addc (t : Ty) (d : ℕ) (v : Ty) : Prop := In ⟨t.s, t.L + d, t.R + d, t.a - K * d, t.b - K * d⟩ v
abbrev Ty.Shl (t : Ty) (m : ℕ) (v : Ty) : Prop := Pow m (v.s - t.s) ∧ In ⟨v.s, t.L * m, t.R * m, t.a * m, t.b * m⟩ v
abbrev Ty.Add (t u v : Ty) : Prop := u.s = t.s ∧ In ⟨t.s, t.L + u.L, t.R + u.R, t.a + u.a, t.b + u.b⟩ v
abbrev Ty.MulConst (t u v : Ty) : Prop := u.R = u.L ∧ u.Off 0 ∧ In ⟨t.s + u.s, t.L * u.L, t.R * u.L, t.a * u.L, t.b * u.L⟩ v
abbrev Ty.Umul (t u v : Ty) : Prop :=
  In ⟨t.s + u.s, t.L * u.L, t.R * u.R, 0, v.b⟩ v ∧ 0 ≤ t.a ∧ 0 ≤ u.a ∧ K * (t.R * u.b + u.R * t.b) + t.b * u.b ≤ K * v.b
abbrev Ty.Nonneg (t v : Ty) : Prop := In { t with L := v.L } v ∧ (v.L ≤ t.L ∨ K * v.L + t.b < K)
abbrev Ty.Divides (u t : Ty) (q : ℤ) : Prop := t.s = 0 ∧ t.Off (q * u.L) ∧ u.Plain ∧ (q = 0 ∨ u.L = u.R ∧ 0 < u.L)
abbrev Ty.Quotient (t u v : Ty) (q : ℤ) : Prop := In ⟨0, if u.L = 0 then 0 else t.L / u.R, t.R / max u.L 1, K * q, K * q⟩ v
abbrev Ty.Remainder (t u v : Ty) : Prop := In ⟨0, 0, v.R, 0, 0⟩ v ∧ (t.R ≤ v.R ∨ 0 < u.L ∧ u.R ≤ v.R + 1)

theorem Rep.nonneg (hx : Rep t X x) (h : 0 ≤ x) (c : t.Nonneg w) : Rep w X x := by
  have : 0 ≤ K * X + t.b := by exact_mod_cast le_trans (a := (0 : ℝ)) (by positivity) hx.b
  exact c.1.rep ⟨by have := hx.L; omega, hx.R⟩ hx.a hx.b

theorem Rep.divmod {q : ℤ} (hx : Rep t X i) (hy : Rep u Y j) (c : u.Divides t q) :
    i / j = (X / Y : ℕ) + q ∧ i % j = (X % Y : ℕ) := by
  obtain ⟨c0, c1, c2, c⟩ := c
  --> c0 : t.s = 0;  c1 : t.Off (q * ↑u.L);  c2 : u.Plain;  c : q = 0 ∨ u.L = u.R ∧ 0 < u.L
  obtain rfl : i = X + q * u.L := by rify; /-> ⊢ ↑i = ↑X + ↑q * ↑u.L -/ simpa [c0] using hx.eq c1
  --> ⊢ (↑X + q * ↑u.L) / j = ↑(X / Y) + q ∧ (↑X + q * ↑u.L) % j = ↑(X % Y)
  obtain rfl : j = Y := by rify; /-> ⊢ ↑j = ↑Y -/ simpa [c2.1] using hy.eq c2.2
  --> ⊢ (↑X + q * ↑u.L) / ↑Y = ↑(X / Y) + q ∧ (↑X + q * ↑u.L) % ↑Y = ↑(X % Y)
  obtain rfl | c := c
  --> c1 : t.Off (0 * ↑u.L);  hx : Rep t X ↑(↑X + 0 * ↑u.L)
  --> ⊢ (↑X + 0 * ↑u.L) / ↑Y = ↑(X / Y) + 0 ∧ (↑X + 0 * ↑u.L) % ↑Y = ↑(X % Y)
  · simp
  --> c : u.L = u.R ∧ 0 < u.L
  · obtain rfl : Y = u.L := by have := hy.L; have := hy.R; /-> this✝ : u.L ≤ Y;  this : Y ≤ u.R -/ omega
    --> ⊢ (↑X + q * ↑u.L) / ↑u.L = ↑(X / u.L) + q ∧ (↑X + q * ↑u.L) % ↑u.L = ↑(X % u.L)
    simp [Int.add_mul_ediv_right, c.2.ne']

/-- If the machine's test `C` is true then `p`, and otherwise `q`. -/
structure Cmp (C p q : Prop) : Prop where
  yes : C → p
  no : ¬C → q

theorem Cmp.half (h : C → p) : Cmp C p True := ⟨h, fun _ => trivial⟩
theorem Cmp.guess (X : ℕ) : Cmp (0 < X) True True := .half fun _ => trivial
theorem Cmp.valid (X r : ℕ) : Cmp (X ≤ r) True True := .half fun _ => trivial
theorem Cmp.not (h : Cmp C p q) : Cmp (¬C) q p := by grind [Cmp]
theorem Cmp.and (h : Cmp C p q) (h' : Cmp D p' q') : Cmp (C ∧ D) (p ∧ p') (q ∨ q') := by cases h; cases h'; /-> yes✝¹ : C → p;  no✝¹ : ¬C → q;  yes✝ : D → p';  no✝ : ¬D → q' -/ constructor <;> tauto
theorem Cmp.or (h : Cmp C p q) (h' : Cmp D p' q') : Cmp (C ∨ D) (p ∨ p') (q ∧ q') := by cases h; cases h'; constructor <;> tauto

namespace Rule

/-- States a rule with the side condition `c`. -/
local macro "rule " n:ident bs:bracketedBinder* " if " c:term " then " t:term " := " p:term : command =>
  `(protected theorem $n $bs* (c : decide $c = true) : $t := have $(Lean.mkIdent `c):ident := of_decide_eq_true c; $p)

local macro "same " n:ident " : " a:term " => " b:term : command => do
  let (t, X) := (Lean.mkIdent `t, Lean.mkIdent `Z)
  `(protected theorem $n (h : Rep $t $X $a) : Rep $t $X $b := by
      convert h using 1 <;> push_cast [Fx.prod, Fx.word, Int.floor_neg] <;> ring)

rule weaken (v : Ty) (hx : Rep t X x) if t.In v then Rep v X x := c.rep ⟨hx.L, hx.R⟩ hx.a hx.b

rule fold (n : ℕ) (hx : Rep t X x) if X = n then Rep t n x := c ▸ hx

rule const (v : Ty) (n : ℕ) (hx : Rep t X x) if v.L = n ∧ v.R = n ∧ Le v.lo v.s t.lo t.s ∧ Le t.hi t.s v.hi v.s
    then Rep v n x :=
  ⟨c.1.le, c.2.1.ge, by simpa [Ty.lo, c.1] using c.2.2.1.lo hx.lo, by simpa [Ty.hi, c.2.1] using c.2.2.2.hi hx.hi⟩

rule inR (t : Ty) (h : X ≤ r) if t.L = 0 ∧ r ≤ t.R ∧ t.a ≤ t.b then Rep t X (valR t X) := valR_rep (by omega) c.2.2

rule inZ (t : Ty) (h : X ≤ r) if t.L = 0 ∧ r ≤ t.R ∧ t.Whole then Rep t X (valZ t X) :=
  valZ_eq c.2.2 ▸ valR_rep (by omega) c.2.2.2.2

rule inN (t : Ty) (h : X ≤ r) if t.L = 0 ∧ r ≤ t.R ∧ t.Whole ∧ 0 ≤ t.lo then Rep t X (valN t X) :=
  valN_eq (X := X) (by omega) c.2.2 ▸ valR_rep (by omega) c.2.2.1.2.2

rule plain (t : Ty) (h : X ≤ r) if Ty.In ⟨0, 0, r, 0, 0⟩ t then Rep t X X := by apply c.rep <;> simp [h]

protected theorem field_le (W M m r : ℕ) : (fld W M m r) ≤ r := min_le_right ..

rule exact (v : Ty) (hx : Rep t X x) if v.L ≤ t.L ∧ t.R ≤ v.R ∧ v.a ≤ v.b then Rep v X (valR v X) :=
  valR_rep ⟨c.1.trans hx.L, hx.R.trans c.2.1⟩ c.2.2

rule exactZ (v : Ty) (hx : Rep t X x) if v.L ≤ t.L ∧ t.R ≤ v.R ∧ v.Whole then Rep v X (valZ v X) :=
  valZ_eq c.2.2 ▸ Rule.exact v hx (by simp [c])

rule exactN (v : Ty) (hx : Rep t X x) if v.L ≤ t.L ∧ t.R ≤ v.R ∧ v.Whole ∧ 0 ≤ v.lo then Rep v X (valN v X) :=
  valN_eq (c.1.trans hx.L) c.2.2 ▸ Rule.exact v hx (by simp [c])

rule addc (v : Ty) (d : ℕ) (hx : Rep t X x) if t.Addc d v then Rep v (X + d) x := by
  --> ⊢ Rep v (X + d) x
  cases hx; /-> L✝ : t.L ≤ X;  R✝ : X ≤ t.R;  a✝ : 1048576 * ↑X + ↑t.a ≤ 2 ^ t.s * (1048576 * x);  b✝ : 2 ^ t.s * (1048576 * x) ≤ 1048576 * ↑X + ↑t.b -/ apply c.rep (by omega) <;> push_cast <;> linarith

rule subc (v : Ty) (d : ℕ) (hx : Rep t X x) if d ≤ t.L ∧ Ty.In ⟨t.s, t.L - d, t.R - d, t.a + K * d, t.b + K * d⟩ v
    then Rep v (X - d) x := by
  --> ⊢ Rep v (X - d) x
  apply c.2.rep (by cases hx; omega) <;> push_cast [c.1.trans hx.L] <;> linarith [hx.all]

rule wrap (v : Ty) (m : ℕ) (hx : Rep t X x) if t.R < (t.L / m + 1) * m ∧
    Ty.In ⟨t.s, t.L - t.L / m * m, t.R - t.L / m * m, t.a + K * (t.L / m * m : ℕ), t.b + K * (t.L / m * m : ℕ)⟩ v
    then Rep v (X % m) x := by
  --> ⊢ Rep v (X % m) x
  rw [Nat.mod_eq_sub_div_mul, Nat.div_eq_of_lt_le ((Nat.div_mul_le_self ..).trans hx.L) (hx.R.trans_lt c.1)]
  --> ⊢ Rep v (X - t.L / m * m) x
  exact Rule.subc v _ hx (decide_eq_true ⟨Nat.div_mul_le_self .., c.2⟩)

rule neg (v : Ty) (d : ℕ) (hx : Rep t X x) if t.R ≤ d ∧ Ty.In ⟨t.s, d - t.R, d - t.L, -t.b - K * d, -t.a - K * d⟩ v
    then Rep v (d - X) (-x) := by
  --> ⊢ Rep v (d - X) (-x)
  apply c.2.rep (by cases hx; omega) <;> push_cast [hx.R.trans c.1] <;> linarith [hx.all]

rule shl (v : Ty) (m : ℕ) (hx : Rep t X x) if t.Shl m v then Rep v (X * m) x := by
  --> ⊢ Rep v (X * m) x
  cases hx
  --> L✝ : t.L ≤ X;  R✝ : X ≤ t.R;  a✝ : 1048576 * ↑X + ↑t.a ≤ 2 ^ t.s * (1048576 * x)
  --> b✝ : 2 ^ t.s * (1048576 * x) ≤ 1048576 * ↑X + ↑t.b
  apply c.2.rep (by constructor <;> gcongr) <;> push_cast [c.1.eq.2] <;> nlinarith [m.cast_nonneg (α := ℝ)]

rule shr (v : Ty) (m : ℕ) (hx : Rep t X x)
    if Pow m (t.s - v.s) ∧ v.L ≤ t.L / m ∧ t.R / m ≤ v.R ∧ v.a * m ≤ t.a ∧ t.b + K * (m - 1) ≤ v.b * m
    then Rep v (X / m) x := by
  --> ⊢ Rep v (X / m) x
  obtain ⟨hm, c1, c2, c⟩ := c
  --> hm : Pow m (t.s - v.s);  c1 : v.L ≤ t.L / m;  c2 : t.R / m ≤ v.R
  --> c : v.a * ↑m ≤ t.a ∧ t.b + 1048576 * (↑m - 1) ≤ v.b * ↑m
  have h := hm.eq.2 ▸ hx.all
  --> h : (↑t.L ≤ ↑X ∧ ↑X ≤ ↑t.R) ∧ 1048576 * ↑X + ↑t.a ≤ ↑m * 2 ^ v.s * (1048576 * x) ∧ ↑m * 2 ^ v.s * (1048576 * x) ≤ 1048576 * ↑X + ↑t.b
  rify at c
  --> c : ↑v.a * ↑m ≤ ↑t.a ∧ ↑t.b + 1048576 * (↑m - 1) ≤ ↑v.b * ↑m
  refine ⟨by grw [c1, hx.L], by grw [hx.R, c2], ?_, ?_⟩ <;>
    apply le_of_mul_le_mul_left _ (Nat.cast_pos.2 hm.eq.1) <;> linarith [split X hm.eq.1]

rule add (v : Ty) (hx : Rep t X x) (hy : Rep u Y y) if t.Add u v then Rep v (X + Y) (x + y) := by
  --> ⊢ Rep v (X + Y) (x + y)
  apply c.2.rep (by cases hx; cases hy; omega) <;> push_cast <;> linarith [hx.all, c.1 ▸ hy.all]

rule add_const (v : Ty) (hx : Rep t X x) (hy : Rep u Y y) if u.s = t.s ∧ Ty.In ⟨t.s, t.L, t.R, t.a + u.lo, t.b + u.hi⟩ v
    then Rep v X (x + y) := by
  --> ⊢ Rep v X (x + y)
  apply c.2.rep ⟨hx.L, hx.R⟩ <;> push_cast <;> linarith [hx.all, c.1 ▸ hy.lo, c.1 ▸ hy.hi]

rule const_add (v : Ty) (hy : Rep u Y y) (hx : Rep t X x) if u.s = t.s ∧ Ty.In ⟨t.s, t.L, t.R, t.a + u.lo, t.b + u.hi⟩ v
    then Rep v X (y + x) := add_comm x y ▸ Rule.add_const v hx hy (decide_eq_true c)

rule min_left (hx : Rep t X x) (hy : Rep u Y y) if Le t.hi t.s u.lo u.s then Rep t X (min x y) := by simpa [hx.below hy c]
rule min_right (hx : Rep t X x) (hy : Rep u Y y) if Le u.hi u.s t.lo t.s then Rep u Y (min x y) := by simpa [hy.below hx c]
rule max_left (hx : Rep t X x) (hy : Rep u Y y) if Le u.hi u.s t.lo t.s then Rep t X (max x y) := by simpa [hy.below hx c]
rule max_right (hx : Rep t X x) (hy : Rep u Y y) if Le t.hi t.s u.lo u.s then Rep u Y (max x y) := by simpa [hx.below hy c]

rule min (v : Ty) (hx : Rep t X x) (hy : Rep u Y y) if u.s = t.s ∧ Ty.In ⟨t.s, min t.L u.L, min t.R u.R, min t.a u.a, max t.b u.b⟩ v
    then Rep v (min X Y) (min x y) := by
  --> ⊢ Rep v (min X Y) (min x y)
  have := hx.all.2; have := c.1 ▸ hy.all.2
  --> this✝ : 1048576 * ↑X + ↑t.a ≤ 2 ^ t.s * (1048576 * x) ∧ 2 ^ t.s * (1048576 * x) ≤ 1048576 * ↑X + ↑t.b
  --> this : 1048576 * ↑Y + ↑u.a ≤ 2 ^ t.s * (1048576 * y) ∧ 2 ^ t.s * (1048576 * y) ≤ 1048576 * ↑Y + ↑u.b
  apply c.2.rep ⟨min_le_min hx.L hy.L, min_le_min hx.R hy.R⟩ <;>
    push_cast (disch := positivity) [mul_min_of_nonneg] <;> grind

rule max (v : Ty) (hx : Rep t X x) (hy : Rep u Y y) if u.s = t.s ∧ Ty.In ⟨t.s, max t.L u.L, max t.R u.R, min t.a u.a, max t.b u.b⟩ v
    then Rep v (max X Y) (max x y) := by
  --> ⊢ Rep v (max X Y) (max x y)
  have := hx.all.2; have := c.1 ▸ hy.all.2
  --> this✝ : 1048576 * ↑X + ↑t.a ≤ 2 ^ t.s * (1048576 * x) ∧ 2 ^ t.s * (1048576 * x) ≤ 1048576 * ↑X + ↑t.b
  --> this : 1048576 * ↑Y + ↑u.a ≤ 2 ^ t.s * (1048576 * y) ∧ 2 ^ t.s * (1048576 * y) ≤ 1048576 * ↑Y + ↑u.b
  apply c.2.rep ⟨max_le_max hx.L hy.L, max_le_max hx.R hy.R⟩ <;>
    push_cast (disch := positivity) [mul_max_of_nonneg] <;> grind

rule square (v : Ty) (hx : Rep t X (x * x)) if t.Nonneg v then Rep v X (x * x) := hx.nonneg (mul_self_nonneg x) c
rule abs (v : Ty) (hx : Rep t X (max x (-x))) if t.Nonneg v then Rep v X |x| := hx.nonneg (abs_nonneg x) c

rule tight (v : Ty) (hx : Rep t X x) (hy : Rep u Y x) if u.s = t.s ∧ Ty.In ⟨t.s, v.L, v.R, t.a, t.b⟩ v ∧
    (v.L ≤ t.L ∨ K * v.L + t.b < u.lo + K) ∧ (t.R ≤ v.R ∨ u.hi < K * v.R + t.a + K) then Rep v X x := by
  --> ⊢ Rep v X x
  have := And.intro ((c.1 ▸ hy.lo).trans hx.b) (hx.a.trans (c.1 ▸ hy.hi))
  --> this : ↑u.lo ≤ 1048576 * ↑X + ↑t.b ∧ 1048576 * ↑X + ↑t.a ≤ ↑u.hi
  have : u.lo ≤ K * X + t.b ∧ K * X + t.a ≤ u.hi := mod_cast this
  exact c.2.1.rep (by cases hx; omega) hx.a hx.b

rule upper (v : Ty) (hx : Rep t X x) (hy : Rep u Y y) (h : X + k ≤ Y) if Ty.In { t with R := u.R - k } v then Rep v X x :=
  c.rep ⟨hx.L, by cases hy; omega⟩ hx.a hx.b

rule lower (v : Ty) (hy : Rep u Y y) (hx : Rep t X x) (h : Y + k ≤ X) if Ty.In { t with L := u.L + k } v then Rep v X x :=
  c.rep ⟨by cases hy; omega, hx.R⟩ hx.a hx.b

/-! ### Products and quotients -/

rule imul (v : Ty) (s : ℤ) (hx : Rep t X x) (hy : Rep u Y y) if s = t.s + u.s + 20 ∧ v.L = 0 ∧
    v.Has s (t.lo * u.lo) ∧ v.Has s (t.lo * u.hi) ∧ v.Has s (t.hi * u.lo) ∧ v.Has s (t.hi * u.hi) then Rep v 0 (x * y) := by
  --> ⊢ Rep v 0 (x * y)
  obtain ⟨hs, c0, c1, c2, c3, c4⟩ := c
  --> hs : s = t.s + u.s + 20;  c0 : v.L = 0;  c1 : v.Has s (t.lo * u.lo);  c2 : v.Has s (t.lo * u.hi)
  --> c3 : v.Has s (t.hi * u.lo);  c4 : v.Has s (t.hi * u.hi)
  have f {a b : ℤ} (h : v.Has s (a * b)) : (a * b : ℝ) ∈ Set.Icc (v.a / 2 ^ v.s * 2 ^ s : ℝ) (v.b / 2 ^ v.s * 2 ^ s) := by
    grw [Set.mem_Icc, h.1.le, ← h.2.le]; /-> ⊢ ↑(a * b) / 2 ^ s * 2 ^ s ≤ ↑a * ↑b ∧ ↑a * ↑b ≤ ↑(a * b) / 2 ^ s * 2 ^ s -/ simp [zpow_ne_zero]
  have := mul_between inferInstance ⟨hx.lo, hx.hi⟩ ⟨hy.lo, hy.hi⟩ ⟨f c1, f c2, f c3, f c4⟩
  --> this : 2 ^ t.s * (1048576 * x) * (2 ^ u.s * (1048576 * y)) ∈ Set.Icc (↑v.a / 2 ^ v.s * 2 ^ s) (↑v.b / 2 ^ v.s * 2 ^ s)
  rw [show 2 ^ t.s * (K * x) * (2 ^ u.s * (K * y)) = K * (x * y) * 2 ^ s by norm_num [hs, zpow_add₀]; ring] at this
  --> this : 1048576 * (x * y) * 2 ^ s ∈ Set.Icc (↑v.a / 2 ^ v.s * 2 ^ s) (↑v.b / 2 ^ v.s * 2 ^ s)
  constructor <;> simp_all [zpow_pos, div_le_iff₀', le_div_iff₀']

rule umul (v : Ty) (hx : Rep t X x) (hy : Rep u Y y) if t.Umul u v then Rep v (X * Y) (x * y) := by
  --> ⊢ Rep v (X * Y) (x * y)
  obtain ⟨c, h⟩ := c
  --> c : { s := t.s + u.s, L := t.L * u.L, R := t.R * u.R, a := 0, b := v.b }.In v
  --> h : 0 ≤ t.a ∧ 0 ≤ u.a ∧ 1048576 * (↑t.R * u.b + ↑u.R * t.b) + t.b * u.b ≤ 1048576 * v.b
  rify at h
  --> h : 0 ≤ ↑t.a ∧ 0 ≤ ↑u.a ∧ 1048576 * (↑t.R * ↑u.b + ↑u.R * ↑t.b) + ↑t.b * ↑u.b ≤ 1048576 * ↑v.b
  have x0 : K * X ≤ 2 ^ t.s * (K * x) := by linarith [hx.a]
  have y0 : K * Y ≤ 2 ^ u.s * (K * y) := by linarith [hy.a]
  have f {a b c d : ℝ} (h : a ≤ b) (h' : c ≤ d) (ha : 0 ≤ a) (hc) := mul_le_mul h h' hc (ha.trans h)
  --> f : ∀ {a b c d : ℝ}, a ≤ b → c ≤ d → 0 ≤ a → 0 ≤ c → a * c ≤ b * d
  have X0 := X.cast_nonneg (α := ℝ); have Y0 := Y.cast_nonneg (α := ℝ)
  --> X0 : 0 ≤ ↑X;  Y0 : 0 ≤ ↑Y
  apply c.rep ⟨Nat.mul_le_mul hx.L hy.L, Nat.mul_le_mul hx.R hy.R⟩ <;> push_cast [zpow_add₀ (two_ne_zero' ℝ)]
  --> ⊢ 1048576 * (↑X * ↑Y) + 0 ≤ 2 ^ t.s * 2 ^ u.s * (1048576 * (x * y))
  · linarith [f x0 y0 (by linarith) (by linarith)]
  --> ⊢ 2 ^ t.s * 2 ^ u.s * (1048576 * (x * y)) ≤ 1048576 * (↑X * ↑Y) + ↑v.b
  · linarith [f hx.b hy.b (by linarith) (by linarith), f hx.all.1.2 (le_refl (u.b : ℝ)) X0 (by linarith [hy.b]),
      f hy.all.1.2 (le_refl (t.b : ℝ)) Y0 (by linarith [hx.b])]

rule high (v : Ty) (m : ℕ) (hx : Rep t X x) if Pow m (t.s - v.s) ∧ Ty.In ⟨v.s, t.L / m, t.R / m, 0, 0⟩ v
    then Rep v (X / m) (top t m X) := by
  --> ⊢ Rep v (X / m) (top t m X)
  have := c.1.eq.1
  --> this : 0 < m
  apply c.2.rep (by cases hx; constructor <;> gcongr) <;> rw [top, c.1.eq.2] <;> field_simp <;> simp

rule low (v : Ty) (m : ℕ) (hx : Rep t X x) if 0 < m ∧ Ty.In ⟨t.s, v.L, v.R, t.a, t.b⟩ v ∧
    (v.L = 0 ∧ m ≤ v.R + 1 ∨ t.R / m = t.L / m ∧ v.L ≤ t.L % m ∧ t.R % m ≤ v.R) then Rep v (X % m) (x - top t m X) := by
  --> ⊢ Rep v (X % m) (x - top t m X)
  have : 2 ^ t.s * top t m X = (X / m : ℕ) * m := by unfold top; /-> ⊢ 2 ^ t.s * (↑(X / m) * ↑m / 2 ^ t.s) = ↑(X / m) * ↑m -/ field_simp
  refine c.2.1.rep ?_ (by linarith [hx.a, split X c.1]) (by linarith [hx.b, split X c.1])
  --> ⊢ v.L ≤ X % m ∧ X % m ≤ v.R
  obtain h | h := c.2.2
  --> h : v.L = 0 ∧ m ≤ v.R + 1
  · have := X.mod_lt c.1; /-> this : X % m < m -/ omega
  --> h : t.R / m = t.L / m ∧ v.L ≤ t.L % m ∧ t.R % m ≤ v.R
  · have : X / m = t.L / m := le_antisymm (by grw [hx.R, h.1]) (by grw [hx.L])
    simp only [Nat.mod_def, this, h.1] at h ⊢; cases hx; /-> h : True ∧ v.L ≤ t.L - m * (t.L / m) ∧ t.R - m * (t.L / m) ≤ v.R;  L✝ : t.L ≤ X;  R✝ : X ≤ t.R;  a✝ : 1048576 * ↑X + ↑t.a ≤ 2 ^ t.s * (1048576 * x);  b✝ : 2 ^ t.s * (1048576 * x) ≤ 1048576 * ↑X + ↑t.b  ⊢ v.L ≤ X - m * (t.L / m) ∧ X - m * (t.L / m) ≤ v.R -/ omega

rule mul_const (v : Ty) (hx : Rep t X x) (hy : Rep u Y y) if t.MulConst u v then Rep v (X * Y) (x * y) := by
  --> ⊢ Rep v (X * Y) (x * y)
  obtain rfl : Y = u.L := by cases hy; /-> L✝ : u.L ≤ Y;  R✝ : Y ≤ u.R;  a✝ : 1048576 * ↑Y + ↑u.a ≤ 2 ^ u.s * (1048576 * y);  b✝ : 2 ^ u.s * (1048576 * y) ≤ 1048576 * ↑Y + ↑u.b -/ omega
  --> ⊢ Rep v (X * u.L) (x * y)
  have : 2 ^ (t.s + u.s) * (K * (x * y)) = 2 ^ t.s * (K * x) * (2 ^ u.s * y) := by rw [zpow_add₀ two_ne_zero]; /-> ⊢ 2 ^ t.s * 2 ^ u.s * (1048576 * (x * y)) = 2 ^ t.s * (1048576 * x) * (2 ^ u.s * y) -/ ring
  cases hx
  --> L✝ : t.L ≤ X;  R✝ : X ≤ t.R;  a✝ : 1048576 * ↑X + ↑t.a ≤ 2 ^ t.s * (1048576 * x)
  --> b✝ : 2 ^ t.s * (1048576 * x) ≤ 1048576 * ↑X + ↑t.b
  apply c.2.2.rep (by constructor <;> gcongr) <;> push_cast [this, hy.eq c.2.1] <;> nlinarith [u.L.cast_nonneg (α := ℝ)]

rule mul_one (v : Ty) (hx : Rep t X x) (hy : Rep u Y y) if Y = 1 ∧ u.Off 0 ∧ Ty.In { t with s := t.s + u.s } v
    then Rep v X (x * y) := by
  --> ⊢ Rep v X (x * y)
  have : 2 ^ (t.s + u.s) * (K * (x * y)) = 2 ^ t.s * (K * x) * (2 ^ u.s * y) := by rw [zpow_add₀ two_ne_zero]; ring
  apply c.2.2.rep ⟨hx.L, hx.R⟩ <;> simp [this, hy.eq c.2.1, c.1, hx.all]

rule div_one (v : Ty) (hx : Rep t X x) (hy : Rep u Y y) if Y = 1 ∧ u.Off 0 ∧ Ty.In { t with s := t.s - u.s } v
    then Rep v X (x / y) := by
  --> ⊢ Rep v X (x / y)
  have : 2 ^ (t.s - u.s) * (K * (x / y)) = 2 ^ t.s * (K * x) / (2 ^ u.s * y) := by rw [zpow_sub₀ two_ne_zero]; /-> ⊢ 2 ^ t.s / 2 ^ u.s * (1048576 * (x / y)) = 2 ^ t.s * (1048576 * x) / (2 ^ u.s * y) -/ ring
  apply c.2.2.rep ⟨hx.L, hx.R⟩ <;> simp [this, hy.eq c.2.1, c.1, hx.all]

rule word (v : Ty) (k : ℕ) (hx : Rep t X x) if Ty.In ⟨-k, t.L, t.R, 0, 0⟩ v then Rep v X (word k X) := by
  --> ⊢ Rep v X (word k X)
  apply c.rep ⟨hx.L, hx.R⟩ <;> simp [word, field]

rule mul (v : Ty) (e : ℤ) (hx : Rep t X x) (hy : Rep u Y y) (hz : Rep w Z (prod m n X Y))
    if Ty.In ⟨t.s + u.s + w.s, w.L, w.R, v.a, v.b⟩ v ∧ K * (t.size m * u.err n + u.size n * t.err m) + t.err m * u.err n ≤ K * e ∧
      Le (v.a - w.a) w.s (K * m * n - e) 0 ∧ Le (K * m * n + e) 0 (v.b - w.b) w.s then Rep v Z (x * y) := by
  --> ⊢ Rep v Z (x * y)
  obtain ⟨c, he, ca, cb⟩ := c
  --> c : { s := t.s + u.s + w.s, L := w.L, R := w.R, a := v.a, b := v.b }.In v
  --> he : 1048576 * (t.size m * u.err n + u.size n * t.err m) + t.err m * u.err n ≤ 1048576 * e
  --> ca : Le (v.a - w.a) w.s (1048576 * ↑m * ↑n - e) 0;  cb : Le (1048576 * ↑m * ↑n + e) 0 (v.b - w.b) w.s
  have f {a b c d : ℝ} (h : |a| ≤ b) (h' : |c| ≤ d) :=
    abs_le.1 ((abs_mul a c).trans_le (mul_le_mul h h' (abs_nonneg _) ((abs_nonneg _).trans h)))
  --> f : ∀ {a b c d : ℝ}, |a| ≤ b → |c| ≤ d → -(b * d) ≤ a * c ∧ a * c ≤ b * d
  have := f (hx.near m).1 (hy.near n).2; have := f (hx.near m).2 (hy.near n).1; have := f (hx.near m).2 (hy.near n).2
  --> this✝¹ : -(↑(t.size m) * ↑(u.err n)) ≤ (↑X - ↑m) * (2 ^ u.s * (1048576 * y) - 1048576 * (↑Y - ↑n)) ∧ (↑X - ↑m) * (2 ^ u.s * (1048576 * y) - 1048576 * (↑Y - ↑n)) ≤ ↑(t.size m) * ↑(u.err n)
  --> this✝ : -(↑(t.err m) * ↑(u.size n)) ≤ (2 ^ t.s * (1048576 * x) - 1048576 * (↑X - ↑m)) * (↑Y - ↑n) ∧ (2 ^ t.s * (1048576 * x) - 1048576 * (↑X - ↑m)) * (↑Y - ↑n) ≤ ↑(t.err m) * ↑(u.size n)
  --> this : -(↑(t.err m) * ↑(u.err n)) ≤ (2 ^ t.s * (1048576 * x) - 1048576 * (↑X - ↑m)) * (2 ^ u.s * (1048576 * y) - 1048576 * (↑Y - ↑n)) ∧ (2 ^ t.s * (1048576 * x) - 1048576 * (↑X - ↑m)) * (2 ^ u.s * (1048576 * y) - 1048576 * (↑Y - ↑n)) ≤ ↑(t.err m) * ↑(u.err n)
  rify at he
  --> he : 1048576 * (↑(t.size m) * ↑(u.err n) + ↑(u.size n) * ↑(t.err m)) + ↑(t.err m) * ↑(u.err n) ≤ 1048576 * ↑e
  have ha := ca.lo (x := K * (2 ^ t.s * x * 2 ^ u.s * y - prod m n X Y)) (by push_cast [prod, zpow_zero]; /-> ⊢ 1048576 * ↑m * ↑n - ↑e ≤ 1 * (1048576 * (2 ^ t.s * x * 2 ^ u.s * y - (↑X * ↑Y - ↑X * ↑n - ↑Y * ↑m))) -/ linarith)
  --> ha : ↑(v.a - w.a) ≤ 2 ^ w.s * (1048576 * (2 ^ t.s * x * 2 ^ u.s * y - prod m n X Y))
  have hb := cb.hi (x := K * (2 ^ t.s * x * 2 ^ u.s * y - prod m n X Y)) (by push_cast [prod, zpow_zero]; /-> ⊢ 1 * (1048576 * (2 ^ t.s * x * 2 ^ u.s * y - (↑X * ↑Y - ↑X * ↑n - ↑Y * ↑m))) ≤ 1048576 * ↑m * ↑n + ↑e -/ linarith)
  --> hb : 2 ^ w.s * (1048576 * (2 ^ t.s * x * 2 ^ u.s * y - prod m n X Y)) ≤ ↑(v.b - w.b)
  apply c.rep ⟨hz.L, hz.R⟩ <;> push_cast [zpow_add₀ (two_ne_zero' ℝ)] at ha hb ⊢ <;> linarith only [ha, hb, hz.a, hz.b]

rule udiv (v : Ty) (hx : Rep t X x) (hy : Rep u Y y) if Ty.In ⟨t.s - u.s, t.L / u.R, t.R / u.L, v.a, K - v.a⟩ v ∧ 0 < u.L ∧
    u.err 0 < K * u.L ∧ v.a ≤ 0 ∧ K * (t.err 0 + (v.R + 1) * u.err 0) ≤ -v.a * (K * u.L - u.err 0) then Rep v (X / Y) (x / y) := by
  --> ⊢ Rep v (X / Y) (x / y)
  obtain ⟨c, h0, h⟩ := c
  --> c : { s := t.s - u.s, L := t.L / u.R, R := t.R / u.L, a := v.a, b := 1048576 - v.a }.In v
  --> h0 : 0 < u.L
  --> h : u.err 0 < 1048576 * ↑u.L ∧ v.a ≤ 0 ∧ 1048576 * (t.err 0 + (↑v.R + 1) * u.err 0) ≤ -v.a * (1048576 * ↑u.L - u.err 0)
  have Y0 := h0.trans_le hy.L
  --> Y0 : 0 < Y
  have hR := Nat.div_le_div hx.R hy.L h0.ne'
  --> hR : X / Y ≤ t.R / u.L
  have hR' := hR.trans c.2.2.1
  --> hR' : X / Y ≤ v.R
  have f := Nat.floor_div_eq_div («K» := ℝ) X Y ▸ (Nat.floor_eq_iff (by positivity)).1 (Eq.refl ⌊(X / Y : ℝ)⌋₊)
  --> f : ↑(X / Y) ≤ ↑X / ↑Y ∧ ↑X / ↑Y < ↑(X / Y) + 1
  have q0 : (0 : ℝ) ≤ X / Y := by positivity
  have hq : (X : ℝ) = X / Y * Y := by field_simp
  have ex := abs_le.1 (hx.near 0).2; have ey := abs_le.1 (hy.near 0).2
  --> ex : -↑(t.err 0) ≤ 2 ^ t.s * (1048576 * x) - 1048576 * (↑X - ↑0) ∧ 2 ^ t.s * (1048576 * x) - 1048576 * (↑X - ↑0) ≤ ↑(t.err 0)
  --> ey : -↑(u.err 0) ≤ 2 ^ u.s * (1048576 * y) - 1048576 * (↑Y - ↑0) ∧ 2 ^ u.s * (1048576 * y) - 1048576 * (↑Y - ↑0) ≤ ↑(u.err 0)
  have e : 2 ^ (t.s - u.s) * (K * (x / y)) = K * (2 ^ t.s * (K * x)) / (2 ^ u.s * (K * y)) := by
    rw [zpow_sub₀ two_ne_zero]; /-> ⊢ 2 ^ t.s / 2 ^ u.s * (1048576 * (x / y)) = 1048576 * (2 ^ t.s * (1048576 * x)) / (2 ^ u.s * (1048576 * y)) -/ ring
  apply c.rep ⟨Nat.div_le_div hx.L hy.R Y0.ne', hR⟩
  --> ⊢ 1048576 * ↑(X / Y) + ↑v.a ≤ 2 ^ (t.s - u.s) * (1048576 * (x / y))
  all_goals
    rw [e]; generalize X / Y = Z, (X / Y : ℝ) = q, 2 ^ t.s * (K * x) = A, 2 ^ u.s * (K * y) = B at *
    rify at h hR' ex ey ⊢
    have hB : K * u.L - u.err 0 ≤ B := by linarith [hy.all.1]
    have := mul_le_mul_of_nonpos_left hB h.2.1
    have := mul_le_mul_of_nonneg_left ey.1 q0; have := mul_le_mul_of_nonneg_left ey.2 q0
    have : q * u.err 0 ≤ (v.R + 1) * u.err 0 := by gcongr <;> linarith
    have B0 : 0 < B := by linarith
    simp only [le_div_iff₀ B0, div_le_iff₀ B0]; linarith [mul_le_mul_of_nonneg_right f.1 B0.le, mul_lt_mul_of_pos_right f.2 B0]

theorem whole (hx : Rep t X x) (c : Pow m (t.s - 0) ∧ t.Off (i * m)) : x = X / m + i := by
  have := hx.eq c.2; have := c.1.eq.1
  --> this✝ : 2 ^ t.s * x = ↑X + ↑(i * ↑m);  this : 0 < m
  simp_all [c.1.eq.2, field, mul_comm]

rule floor (v : Ty) (m : ℕ) (q : ℤ) (hx : Rep t X x)
    if (Pow m (t.s - 0) ∧ t.Off (q * m)) ∧ Ty.In ⟨0, t.L / m, t.R / m, K * q, K * q⟩ v then Rep v (X / m) ⌊x⌋ := by
  --> ⊢ Rep v (X / m) ↑⌊x⌋
  have : ⌊x⌋ = (X / m : ℕ) + q := by simp [whole hx c.1, Int.floor_div_natCast]
  apply c.2.rep (by cases hx; constructor <;> gcongr) <;> generalize X / m = Z at * <;> simp [this, mul_add]

rule frac (v : Ty) (m : ℕ) (q : ℤ) (hx : Rep t X x)
    if (Pow m (t.s - 0) ∧ t.Off (q * m)) ∧ Ty.In ⟨t.s, 0, min t.R (m - 1), 0, 0⟩ v then Rep v (X % m) (Int.fract x) := by
  --> ⊢ Rep v (X % m) (Int.fract x)
  have h := c.1.1.eq.1; have := X.mod_lt h; have := X.mod_le m
  --> h : 0 < m;  this✝ : X % m < m;  this : X % m ≤ X
  apply c.2.rep (by cases hx; omega) <;> simp [whole hx c.1, Int.fract_div_natCast_eq_div_natCast_mod, c.1.1.eq.2, field]

rule idiv (v : Ty) (q : ℤ) (hx : Rep t X i) (hy : Rep u Y j)
    if u.Divides t q ∧ t.Quotient u v q then Rep v (X / Y) (i / j : ℤ) := by
  --> ⊢ Rep v (X / Y) ↑(i / j)
  rw [(hx.divmod hy c.1).1]
  --> ⊢ Rep v (X / Y) ↑(↑(X / Y) + q)
  apply c.2.rep
  --> ⊢ (if u.L = 0 then 0 else t.L / u.R) ≤ X / Y ∧ X / Y ≤ t.R / max u.L 1
  · split_ifs with h
    --> h : u.L = 0  ⊢ 0 ≤ X / Y ∧ X / Y ≤ t.R / max u.L 1
    · simpa [h] using (X.div_le_self Y).trans hx.R
    --> h : ¬u.L = 0  ⊢ t.L / u.R ≤ X / Y ∧ X / Y ≤ t.R / max u.L 1
    · exact ⟨Nat.div_le_div hx.L hy.R (by cases hy; omega), Nat.div_le_div hx.R (by cases hy; omega) (by omega)⟩
  --> ⊢ 1048576 * ↑(X / Y) + ↑(1048576 * q) ≤ 2 ^ 0 * (1048576 * ↑(↑(X / Y) + q))
  all_goals generalize X / Y = Z; simp [mul_add]

rule imod (v : Ty) (q : ℤ) (hx : Rep t X i) (hy : Rep u Y j)
    if u.Divides t q ∧ t.Remainder u v then Rep v (X % Y) (i % j : ℤ) := by
  --> ⊢ Rep v (X % Y) ↑(i % j)
  rw [(hx.divmod hy c.1).2]
  --> ⊢ Rep v (X % Y) ↑↑(X % Y)
  have := @Nat.mod_lt X Y; have := X.mod_le Y
  --> this✝ : 0 < Y → X % Y < Y;  this : X % Y ≤ X
  apply c.2.1.rep (by cases hx; cases hy; omega) <;> generalize X % Y = Z <;> simp

/-! ### Constants, and other ways to write the same number -/

rule literal (v : Ty) (n : ℕ) if Ty.In ⟨0, n, n, 0, 0⟩ v then Rep v n n := by apply c.rep <;> simp

abbrev Is (v : Ty) (i : ℤ) : Prop := Ty.In ⟨0, 0, 0, K * i, K * i⟩ v
theorem Is.rep (c : Is w i) (h : x = i) : Rep w 0 x := by apply Ty.In.rep c <;> simp [h]

rule litN (v : Ty) (n : ℕ) if Is v n then Rep v 0 (OfNat.ofNat n : ℕ) := c.rep rfl
rule litZ (v : Ty) (n : ℕ) if Is v n then Rep v 0 (OfNat.ofNat n : ℤ) := c.rep rfl
rule litZ_neg (v : Ty) (n : ℕ) if Is v (-n) then Rep v 0 (-OfNat.ofNat n : ℤ) := c.rep rfl
rule litR0 (v : Ty) (n : ℕ) if Is v 0 then Rep v 0 0 := c.rep (by simp)
rule litR1 (v : Ty) (n : ℕ) if Is v 1 then Rep v 0 1 := c.rep (by simp)
rule pow2 (v : Ty) (n : ℕ) if Is v (Nat.pow 2 n) then Rep v 0 (2 ^ n) := c.rep (by simp)

protected theorem litR (v : Ty) (n : ℕ) (c : Check (Is v n)) (h : Nat.ble 2 n = true) :
    Rep v 0 (haveI : n.AtLeastTwo := ⟨Nat.le_of_ble_eq_true h⟩; OfNat.ofNat n) := (of_decide_eq_true c).rep rfl

rule irrational (v : Ty) (h : Between x n k) if Ty.In ⟨k, 0, 0, K * n, K * n + K⟩ v then Rep v 0 x := by
  --> ⊢ Rep v 0 x
  apply c.rep (by simp) <;> push_cast [zpow_natCast] <;> linarith [h.1, h.2]

same comm : y * x => x * y
same dist : z * y + (x - z) * y => x * y
same mul_neg : -(x * -y) => x * y
same neg_mul : -(-x * y) => x * y
same div : x * (1 / y) => x / y
same sub : x + -y => x - y
same pow_two : x * x => x ^ 2
same prod : word 0 X * word 0 Y => prod 0 0 X Y
same prodA : word 0 X * word 0 Y + -word n X => prod 0 (2 ^ n) X Y
same prodB : word 0 X * word 0 Y + -word m Y => prod (2 ^ m) 0 X Y
same prodAB : word 0 X * word 0 Y + -(word n X + word m Y) => prod (2 ^ m) (2 ^ n) X Y
same castNZ : n => (n : ℤ)
same addN : m + n => (m + n : ℕ)
same mulN : m * n => (m * n : ℕ)
same minN : min (m : ℝ) n => (min m n : ℕ)
same maxN : max (m : ℝ) n => (max m n : ℕ)
same addZ : i + j => (i + j : ℤ)
same subZ : i - j => (i - j : ℤ)
same mulZ : i * j => (i * j : ℤ)
same negZ : -i => (-i : ℤ)
same absZ : |(i : ℝ)| => (|i| : ℤ)
same minZ : min (i : ℝ) j => (min i j : ℤ)
same maxZ : max (i : ℝ) j => (max i j : ℤ)
same ceil : (-⌊-x⌋ : ℤ) => ⌈x⌉

protected theorem idivN (h : Rep t X (m / n : ℤ)) : Rep t X (m / n : ℕ) := h
protected theorem imodN (h : Rep t X (m % n : ℤ)) : Rep t X (m % n : ℕ) := h
protected theorem subN (h : Rep t X (m - n : ℤ).toNat) : Rep t X (m - n : ℕ) := by simpa using h

rule pow_odd (n : ℕ) (h : Rep t X (x ^ k * x)) if n = k + 1 then Rep t X (x ^ n) := c ▸ h
rule pow_even (n : ℕ) (h : Rep t X (x ^ k * x ^ k)) if n = k + k then Rep t X (x ^ n) := by rwa [c, pow_add]

rule toNat (h : Rep t X i) if 0 ≤ t.lo then Rep t X i.toNat := by
  --> ⊢ Rep t X ↑i.toNat
  lift i to ℕ using by simpa [zpow_pos] using (Int.cast_nonneg c).trans h.lo
  --> i : ℕ;  h : Rep t X ↑↑i  ⊢ Rep t X ↑(↑i).toNat
  exact h

protected theorem aboutR (h : Rep t X x) (v : ℝ) (e : v = x) : Rep t X v := e ▸ h
protected theorem aboutZ (h : Rep t X i) (v : ℤ) (e : v = i) : Rep t X v := e ▸ h
protected theorem aboutN (h : Rep t X n) (v : ℕ) (e : v = n) : Rep t X v := e ▸ h

/-! ### What the words say about the numbers -/

rule le (hx : Rep t X x) (hy : Rep u Y y) if u.R < t.L ∨ u.s = t.s ∧ t.b ≤ u.a then X ≤ Y → x ≤ y := fun h => by
  --> ⊢ x ≤ y
  obtain ⟨e, c⟩ := c.resolve_left (by cases hx; cases hy; /-> L✝¹ : t.L ≤ X;  R✝¹ : X ≤ t.R;  a✝¹ : 1048576 * ↑X + ↑t.a ≤ 2 ^ t.s * (1048576 * x);  b✝¹ : 2 ^ t.s * (1048576 * x) ≤ 1048576 * ↑X + ↑t.b;  L✝ : u.L ≤ Y;  R✝ : Y ≤ u.R;  a✝ : 1048576 * ↑Y + ↑u.a ≤ 2 ^ u.s * (1048576 * y);  b✝ : 2 ^ u.s * (1048576 * y) ≤ 1048576 * ↑Y + ↑u.b  ⊢ ¬u.R < t.L -/ omega)
  --> e : u.s = t.s;  c : t.b ≤ u.a
  rify at h c
  --> h : ↑X ≤ ↑Y;  c : ↑t.b ≤ ↑u.a
  simpa [zpow_pos] using show 2 ^ t.s * (K * x) ≤ 2 ^ t.s * (K * y) by linarith [hx.b, e ▸ hy.a]

rule lt (hx : Rep t X x) (hy : Rep u Y y) if u.R ≤ t.L ∨ u.s = t.s ∧ t.b < u.a + K then X < Y → x < y := fun h => by
  --> ⊢ x < y
  obtain ⟨e, c⟩ := c.resolve_left (by cases hx; cases hy; /-> L✝¹ : t.L ≤ X;  R✝¹ : X ≤ t.R;  a✝¹ : 1048576 * ↑X + ↑t.a ≤ 2 ^ t.s * (1048576 * x);  b✝¹ : 2 ^ t.s * (1048576 * x) ≤ 1048576 * ↑X + ↑t.b;  L✝ : u.L ≤ Y;  R✝ : Y ≤ u.R;  a✝ : 1048576 * ↑Y + ↑u.a ≤ 2 ^ u.s * (1048576 * y);  b✝ : 2 ^ u.s * (1048576 * y) ≤ 1048576 * ↑Y + ↑u.b  ⊢ ¬u.R ≤ t.L -/ omega)
  --> e : u.s = t.s;  c : t.b < u.a + 1048576
  rify [Nat.lt_iff_add_one_le] at h c
  --> h : ↑X + 1 ≤ ↑Y;  c : ↑t.b < ↑u.a + 1048576
  simpa [zpow_pos] using show 2 ^ t.s * (K * x) < 2 ^ t.s * (K * y) by linarith [hx.b, e ▸ hy.a]

rule not_lt (hy : Rep u Y y) (hx : Rep t X x) if u.R < t.L ∨ u.s = t.s ∧ t.b ≤ u.a then ¬Y < X → x ≤ y :=
  fun h => Rule.le hx hy (decide_eq_true c) (by omega)

rule not_le (hy : Rep u Y y) (hx : Rep t X x) if u.R ≤ t.L ∨ u.s = t.s ∧ t.b < u.a + K then ¬Y ≤ X → x < y :=
  fun h => Rule.lt hx hy (decide_eq_true c) (by omega)

rule eq (hx : Rep t X x) (hy : Rep u Y y) if u.R < t.L ∨ u.s = t.s ∧ t.b ≤ u.a ∧ u.b ≤ t.a then X = Y → x = y := fun h =>
  have := hx.L; have := hy.R
  le_antisymm (Rule.le hx hy (by grind) h.le) (Rule.le hy hx (by grind) h.ge)

rule not_eq (hx : Rep t X x) (hy : Rep u Y y) if u.s = t.s ∧ (t.b ≤ u.a ∧ u.b ≤ t.a ∨ t.hi < u.lo ∨ u.hi < t.lo)
    then ¬X = Y → x ≠ y := by
  --> ⊢ ¬X = Y → x ≠ y
  obtain ⟨e, c⟩ := c
  --> e : u.s = t.s;  c : t.b ≤ u.a ∧ u.b ≤ t.a ∨ t.hi < u.lo ∨ u.hi < t.lo
  refine mt fun h => ?_
  --> h : x = y  ⊢ X = Y
  rify [Ty.lo, Ty.hi] at c ⊢
  --> c : ↑t.b ≤ ↑u.a ∧ ↑u.b ≤ ↑t.a ∨ 1048576 * ↑t.R + ↑t.b < 1048576 * ↑u.L + ↑u.a ∨ 1048576 * ↑u.R + ↑u.b < 1048576 * ↑t.L + ↑t.a
  --> ⊢ ↑X = ↑Y
  rcases c with c | c | c <;> linarith [h ▸ hx.all, e ▸ hy.all]

protected theorem ltN (h : C → (m : ℝ) < n) : C → m < n := mod_cast h
protected theorem leN (h : C → (m : ℝ) ≤ n) : C → m ≤ n := mod_cast h
protected theorem eqN (h : C → (m : ℝ) = n) : C → m = n := mod_cast h
protected theorem neN (h : C → (m : ℝ) ≠ n) : C → m ≠ n := mod_cast h
protected theorem ltZ (h : C → (i : ℝ) < j) : C → i < j := mod_cast h
protected theorem leZ (h : C → (i : ℝ) ≤ j) : C → i ≤ j := mod_cast h
protected theorem eqZ (h : C → (i : ℝ) = j) : C → i = j := mod_cast h
protected theorem neZ (h : C → (i : ℝ) ≠ j) : C → i ≠ j := mod_cast h

rule rounded (hx : Rep t X x) (hy : Rep u X y) if u.s = t.s ∧ t.b ≤ u.a then x ≤ y := Rule.le hx hy (by simp [c]) le_rfl

rule ball (hx : Rep t X x) (hy : Rep u X y) (he : Rep w Z e) if u.s = t.s ∧ Le (t.b - u.a) t.s w.lo w.s ∧ Le (u.b - t.a) t.s w.lo w.s
    then |x - y| ≤ e := by
  --> ⊢ |x - y| ≤ e
  have := And.intro (c.2.1.lo he.lo) (c.2.2.lo he.lo)
  --> this : ↑(t.b - u.a) ≤ 2 ^ t.s * (1048576 * e) ∧ ↑(u.b - t.a) ≤ 2 ^ t.s * (1048576 * e)
  push_cast at this
  --> this : ↑t.b - ↑u.a ≤ 2 ^ t.s * (1048576 * e) ∧ ↑u.b - ↑t.a ≤ 2 ^ t.s * (1048576 * e)
  refine abs_le.2 ⟨?_, ?_⟩ <;> apply le_of_mul_le_mul_left _ (zpow_pos two_pos t.s) <;> linarith [hx.all, c.1 ▸ hy.all]

rule near (v : Ty) (hx : Rep t X x) (he : Rep w Z e) (h : |y - x| ≤ e)
    if Ty.In ⟨t.s, t.L, t.R, v.a, v.b⟩ v ∧ Le w.hi w.s (t.a - v.a) t.s ∧ Le w.hi w.s (v.b - t.b) t.s then Rep v X y := by
  --> ⊢ Rep v X y
  have := And.intro (c.2.1.hi he.hi) (c.2.2.hi he.hi)
  --> this : 2 ^ t.s * (1048576 * e) ≤ ↑(t.a - v.a) ∧ 2 ^ t.s * (1048576 * e) ≤ ↑(v.b - t.b)
  push_cast at this
  --> this : 2 ^ t.s * (1048576 * e) ≤ ↑t.a - ↑v.a ∧ 2 ^ t.s * (1048576 * e) ≤ ↑v.b - ↑t.b
  apply c.1.rep ⟨hx.L, hx.R⟩ <;> nlinarith [hx.a, hx.b, abs_le.1 h, zpow_pos (two_pos (α := ℝ)) t.s]

variable {α : Type}

rule congrR {f g : ℝ → α} (h : f = g) (hx : Rep t X x) if t.a = t.b then f (valR t X) = g x :=
  congr h (Rule.eq (valR_rep ⟨hx.L, hx.R⟩ c.le) hx (by simp [c]) rfl)

rule congrZ {f g : ℤ → α} (h : f = g) (hx : Rep t X i) if t.a = t.b ∧ t.Whole then f (valZ t X) = g i :=
  congr h (mod_cast (valZ_eq c.2).trans (Rule.congrR (f := (·)) rfl hx (decide_eq_true c.1)))

rule congrN {f g : ℕ → α} (h : f = g) (hx : Rep t X n) if t.a = t.b ∧ t.Whole then f (valN t X) = g n :=
  congr h (Rule.congrZ (f := Int.toNat) (i := n) rfl hx (decide_eq_true c))

rule word_eq (hx : Rep t X n) if t.Plain then X = n := by simpa [c.1] using (hx.eq c.2).symm

rule read {f g : ℕ → α} (h : f = g) (hx : Rep t X n) if t.Plain then f X = g n := congr h (Rule.word_eq hx (decide_eq_true c))

rule clamp (v : Ty) (r : ℕ) (hx : Rep t X n) if t.Plain ∧ Ty.In ⟨0, 0, r, 0, 0⟩ v then Rep v (min X r) (min n r : ℕ) :=
  Rule.word_eq hx (decide_eq_true c.1) ▸ Rule.plain v (min_le_right ..) (decide_eq_true c.2)

rule limited (v : Ty) (r : ℕ) (hx : Rep t X x) if t.R ≤ r ∧ t.In v then Rep v (min X r) x := by
  --> ⊢ Rep v (min X r) x
  simpa [hx.R.trans c.1] using Rule.weaken v hx (decide_eq_true c.2)

rule inside (_v : Ty) (r : ℕ) (hx : Rep t X n) if t.Plain ∧ t.R ≤ r then Rep t X (min n r : ℕ) := by
  --> ⊢ Rep t X ↑(min n r)
  rwa [min_eq_left (Rule.word_eq hx (decide_eq_true c.1) ▸ hx.R.trans c.2)]

rule unclamp (f : ℕ → ℕ) (r : ℕ) (h : X < n) if n ≤ r + 1 then f (min X r) = f X := by rw [min_eq_left (by omega)]

protected theorem position_lt (h : X < n) (h' : A < M) : X * M + A < n * M := by linarith [Nat.mul_le_mul_right M (show X + 1 ≤ n from h)]

rule size (h : k < n) (hx : Rep t X n) if t.Plain then k < X := h.trans_eq (Rule.word_eq hx (decide_eq_true c)).symm

rule index (v : Ty) (h : k < n) (hx : Rep t X n) if t.Plain ∧ Ty.In ⟨0, 0, t.R - 1, 0, 0⟩ v then Rep v k k :=
  Rule.plain v (Nat.le_sub_one_of_lt ((Rule.size h hx (decide_eq_true c.1)).trans_le hx.R)) (decide_eq_true c.2)

def _root_.Fx.lookup [Inhabited α] (l : List (ℕ × α)) (n : ℕ) : α := l.rec default fun p _ x => (n.beq p.1).rec x p.2

opaque hidden (x : α) : {y // y = x} := ⟨x, rfl⟩

/-- Stops the kernel from evaluating a table. -/
def _root_.Fx.hide (α : Type) (g : ℕ → ℕ → ℕ → α) := (hidden g).1

protected theorem entry {f : ℕ → ℕ → ℕ → α} {x : α} (h : x = f k m n) (g) (e : f = hide α g) : x = g k m n := by rw [h, e, hide, (hidden g).2]

theorem batch_lt {i n : ℕ} (h : i < n) (m : ℕ) (c : n.ble m = true) : i < m := h.trans_le (Nat.le_of_ble_eq_true c)
theorem batch_earlier {i n : ℕ} (h : max i n ≤ 0) : i ≤ 0 := le_of_max_le_left h
theorem batch_last {i n : ℕ} (h : max i n ≤ 0) : n ≤ 0 := le_of_max_le_right h
theorem batch_holds {p : Prop} {d : Decidable p} (h : @ite ℕ p d 0 1 ≤ 0) : p := by by_contra c; /-> c : ¬p  ⊢ False -/ simp [c] at h
theorem batch_inside {i n : ℕ} {p : Prop} (h : n ≤ i ∨ p) (c : i < n) : p := h.resolve_left (not_le.2 c)

theorem _root_.Fx.tabulated {p q : ℝ} (h : X ≤ r ∧ |y * z - (p - q) - X| ≤ 0.51) (hx : Rep t (fld X 1 m r) x)
    (c : r < m ∧ 2 ^ t.s = z ∧ t.a = K * (p - q) ∧ t.b = K * (p - q) ∧ 0.51 ≤ z * e) : |y - x| ≤ e := by
  rw [Nat.div_one, Nat.mod_eq_of_lt (h.1.trans_lt c.1), min_eq_left h.1] at hx
  --> hx : Rep t X x
  obtain ⟨-, rfl, c⟩ := c
  --> h : X ≤ r ∧ |y * 2 ^ t.s - (p - q) - ↑X| ≤ 0.51
  --> c : ↑t.a = 1048576 * (p - q) ∧ ↑t.b = 1048576 * (p - q) ∧ 0.51 ≤ 2 ^ t.s * e
  refine abs_le.2 ⟨?_, ?_⟩ <;> apply le_of_mul_le_mul_left _ (zpow_pos two_pos t.s) <;> linarith [hx.all, abs_le.1 h.2]

/-! ### The unchecked operations of tools/fx/emit.py -/

def Linear (f : ℕ → ℕ → ℕ) (k M m : ℕ) := ∀ ⦃a b⦄, a < M → b < m → f a b = a + b * k
def Product (f : ℕ → ℕ → ℕ) (M m : ℕ) := ∀ ⦃a b⦄, a < M → b < m → f a b = a * b

variable {f g plus : ℕ → ℕ → ℕ}

protected theorem copies (e : ∀ a b, f a b = b) (m : ℕ) : Linear f 1 1 m := by grind [Linear]
protected theorem muls (e : ∀ a b, f a b = a % M * (b % m)) : Product f M m := by simp +contextual [Product, e, Nat.mod_eq_of_lt]

rule adds (e : ∀ a b, f a b = r - (r - b % m - a % m)) if 2 * m ≤ r + 2 then Linear f 1 m m := fun a b ha hb => by
  --> ⊢ f a b = a + b * 1
  rw [e, Nat.mod_eq_of_lt ha, Nat.mod_eq_of_lt hb]; /-> ⊢ r - (r - b - a) = a + b * 1 -/ omega

rule puts (e : ∀ a b, f a b = r - (r - g 0 (plus (b % m) (b % m)) - a % M)) (hg : Linear g k k M') (hp : Linear plus 1 n n)
    if M = 2 * k ∧ 2 * m ≤ M' ∧ m ≤ n ∧ M * m ≤ r + 1 then Linear f M M m := fun a b ha hb => by
  --> ⊢ f a b = a + b * M
  have : a + b * M ≤ r := by nlinarith
  rw [e, Nat.mod_eq_of_lt ha, Nat.mod_eq_of_lt hb, hp, hg, show (b + b * 1) * k = b * M by grind] <;> omega

rule add_fast (v : Ty) (hx : Rep t X x) (hy : Rep u Y y) (h : Linear f 1 m m) if t.R < m ∧ u.R < m ∧ t.Add u v
    then Rep v (f X Y) (x + y) := by
  --> ⊢ Rep v (f X Y) (x + y)
  simpa [h (hx.R.trans_lt c.1) (hy.R.trans_lt c.2.1)] using Rule.add v hx hy (decide_eq_true c.2.2)

rule addc_fast (v : Ty) (d : ℕ) (hx : Rep t X x) (h : Linear f 1 m m) if t.R < m ∧ d < m ∧ t.Addc d v then Rep v (f X d) x := by
  --> ⊢ Rep v (f X d) x
  simpa [h (hx.R.trans_lt c.1) c.2.1] using Rule.addc v d hx (decide_eq_true c.2.2)

rule shl_fast (v : Ty) (m : ℕ) (hx : Rep t X x) (h : Linear f m m M) if t.R < M ∧ t.Shl m v then Rep v (f 0 X) x := by
  --> ⊢ Rep v (f 0 X) x
  simpa [h c.2.1.eq.1 (hx.R.trans_lt c.1)] using Rule.shl v m hx (decide_eq_true c.2)

rule umul_fast (v : Ty) (hx : Rep t X x) (hy : Rep u Y y) (h : Product f M m) if t.R < M ∧ u.R < m ∧ t.Umul u v
    then Rep v (f X Y) (x * y) := h (hx.R.trans_lt c.1) (hy.R.trans_lt c.2.1) ▸ Rule.umul v hx hy (decide_eq_true c.2.2)

rule mul_const_fast (v : Ty) (hx : Rep t X x) (hy : Rep u Y y) (h : Product f M m) if t.R < M ∧ u.R < m ∧ t.MulConst u v
    then Rep v (f X Y) (x * y) := h (hx.R.trans_lt c.1) (hy.R.trans_lt c.2.1) ▸ Rule.mul_const v hx hy (decide_eq_true c.2.2)

abbrev Magic (t : Ty) (d c M : ℕ) : Prop := t.R < M ∧ c < M ∧ d < M ∧ M ≤ c * d ∧ t.R * (c * d - M) < M

theorem Magic.eq (c : Magic t Y k M) (hx : X ≤ t.R) (h : Product f M M) : f X k / M = X / Y ∧ f (f X k % M) Y / M = X % Y := by
  obtain ⟨hR, hk, hY, c, he⟩ := c
  --> hR : t.R < M;  hk : k < M;  hY : Y < M;  c : M ≤ k * Y;  he : t.R * (k * Y - M) < M
  obtain ⟨e, c⟩ := Nat.exists_eq_add_of_le c
  --> e : ℕ;  c : k * Y = M + e
  have he : X * e < M := by grw [hx]; /-> ⊢ t.R * e < M -/ simpa [c] using he
  have : X * k * Y / M = X := by rw [mul_assoc, c]; /-> ⊢ X * (M + e) / M = X -/ apply Nat.div_eq_of_lt_le <;> grind
  rw [h (hx.trans_lt hR) hk, h (Nat.mod_lt _ hk.pos) hY, ← Nat.mul_mod_mul_right, Nat.mod_mul_right_div_self,
    ← Nat.mul_div_mul_right (X * k) M (show 0 < Y by grind), ← Nat.div_div_eq_div_mul, this]
  --> ⊢ X / Y = X / Y ∧ X % Y = X % Y
  simp

rule idiv_fast (v : Ty) (q : ℤ) (hx : Rep t X i) (hy : Rep u Y j) (k : ℕ) (h : Product f M M)
    if Magic t Y k M ∧ u.Divides t q ∧ t.Quotient u v q then Rep v (f X k / M) (i / j : ℤ) :=
  (c.1.eq hx.R h).1 ▸ Rule.idiv v q hx hy (decide_eq_true c.2)

rule imod_fast (v : Ty) (q : ℤ) (hx : Rep t X i) (hy : Rep u Y j) (k : ℕ) (h : Product f M M)
    if Magic t Y k M ∧ u.Divides t q ∧ t.Remainder u v then Rep v (f (f X k % M) Y / M) (i % j : ℤ) :=
  (c.1.eq hx.R h).2 ▸ Rule.imod v q hx hy (decide_eq_true c.2)

/-! ### Packing -/

rule single (m r : ℕ) (hx : Rep t X x) if t.R ≤ r ∧ (m = 0 ∨ r < m) then Rep t (fld X 1 m r) x := by
  --> ⊢ Rep t (fld X 1m r) x
  have := hx.R.trans c.1
  --> this : X ≤ r
  obtain h | h := c.2
  --> h : m = 0
  · simpa [h, this]
  --> h : r < m
  · simpa [Nat.mod_eq_of_lt (this.trans_lt h), this]

rule pack0 (m : ℕ) (hx : Rep t X x) if t.R < m then X < m := hx.R.trans_lt c

rule pack1 (r : ℕ) (hf : Linear f M M m) (h : A < M) (hx : Rep t X x) if t.R < m ∧ M + t.R * M ≤ r then f A X < r := by
  --> ⊢ f A X < r
  grw [hf h (hx.R.trans_lt c.1), hx.R]; /-> ⊢ A + t.R * M < r -/ omega

rule unput (hf : Linear f M M m) (e : W = f A X) (h : A < M) (hx : Rep t X x) if t.R < m then W = A + X * M :=
  e.trans (hf h (hx.R.trans_lt c))

rule pack_low (e : W % M' = A + X * M) (h : A < M) if M' % M = 0 then W % M = A := by
  --> ⊢ W % M = A
  simp [← Nat.mod_mod_of_dvd W (Nat.dvd_of_mod_eq_zero c), e, Nat.mod_eq_of_lt h]

rule pack_high (m r : ℕ) (e : W % M' = A + X * M) (h : A < M) (hx : Rep t X x) if M * m = M' ∧ t.R ≤ r
    then Rep t (fld W M m r) x := by
  --> ⊢ Rep t (fld W M m r) x
  simpa [← Nat.mod_mul_right_div_self, c.1, e, Nat.add_mul_div_right _ _ h.pos, Nat.div_eq_of_lt h, hx.R.trans c.2]

rule pack_last (r : ℕ) (e : W % m = X) (hx : Rep t X x) if t.R ≤ r then Rep t (fld W 1 m r) x := by simpa [e, hx.R.trans c]

protected theorem index_div (e : W = X * M + A) (h : A < M) : W / M = X := Nat.div_eq_of_lt_le (by omega) (by linarith)
protected theorem index_mod (e : W = X * M + A) (h : A < M) : W % M = A := e ▸ Nat.mul_add_mod_of_lt h

/-! ### Control flow -/

variable {d : Decidable C}

protected theorem named (h : Rep t X x) (e : Y = X) : Rep t Y x := e ▸ h
protected theorem named_lt (h : X < m) (e : Y = X) : Y < m := e ▸ h
protected theorem unnamed (h : Rep t X x) (e : X = Y) : Rep t Y x := e ▸ h
protected theorem in_field (h : Rep t (fld X M m r) x) (e : Y = X) : Rep t (fld Y M m r) x := e ▸ h
protected theorem trans (h : Y = Z) (e : X = Y) : X = Z := e.trans h
protected theorem symm (e : X = Y) : Y = X := e.symm
protected theorem ne_symm (e : ¬X = Y) : ¬Y = X := Ne.symm e
protected theorem unpad (e : X = Y - 0) : X = Y := e
protected theorem unhide (e : X = Y + 1 - 1) : X = Y := e
protected theorem of_lt (h : X < Y) : X + 1 ≤ Y := h
protected theorem of_le (h : X ≤ Y) : X + 0 ≤ Y := h
protected theorem neither (h : ¬(C ∨ D)) : ¬C ∧ ¬D := not_or.1 h
protected theorem yes (e : W = @ite _ C d X Y) (h : C) : W = X := by grind
protected theorem no (e : W = @ite _ C d X Y) (h : ¬C) : W = Y := by grind
protected theorem flag_in (h : C) (e : W = @ite _ C d 1 0) : 0 < W := by grind
protected theorem flag_out (h : 0 < W) (e : W = @ite _ C d 1 0) : C := by grind
protected theorem flag_not (h : ¬0 < W) (e : W = @ite _ C d 1 0) : ¬C := by grind
protected theorem tail (e : W = X) (h : W ≤ r) : X ≤ r := e ▸ h
protected theorem forth (e : C = D) (h : C) : D := e.mp h
protected theorem back (e : C = D) (h : D) : C := e.mpr h
protected theorem cases (yes : C → G) (no : ¬C → G) : G := (em C).elim yes no
protected theorem induction (P : ℕ → Prop) (h : ∀ n, (∀ m, m < n → P m) → P n) (n) : P n := n.strong_induction_on h
protected theorem smaller (h : 0 < n ∧ 0 < m) : n - m < n := by omega
protected theorem both {d' : Decidable D} (e : W = @ite _ (C ∧ D) (@instDecidableAnd C D d d') X Y) (h : C) : W = @ite _ D d' X Y := by grind

protected theorem excl_lt (_ : Preorder α) {a b : α} (_ : Cmp C (a < b) (b ≤ a)) : ¬(a < b ∧ b ≤ a) := fun h => h.1.not_ge h.2
protected theorem excl_le (_ : Preorder α) {a b : α} (_ : Cmp C (a ≤ b) (b < a)) : ¬(a ≤ b ∧ b < a) := fun h => h.2.not_ge h.1
protected theorem excl_eq (_ : Preorder α) {a b : α} (_ : Cmp C (a = b) (a ≠ b)) : ¬(a = b ∧ a ≠ b) := fun h => h.2 h.1
protected theorem excl_not (h : ¬(p ∧ q)) : ¬(q ∧ p) := by tauto
protected theorem excl_and (h : ¬(p ∧ q)) (h' : ¬(p' ∧ q')) : ¬((p ∧ p') ∧ (q ∨ q')) := by tauto
protected theorem excl_or (h : ¬(p ∧ q)) (h' : ¬(p' ∧ q')) : ¬((p ∨ p') ∧ q ∧ q') := by tauto
protected theorem excluded (h : ¬(p ∧ q)) (h' : q) : ¬p := by tauto
protected theorem ite_fst (α : Type) (c d a b x) (h : c) (e : x = a) : x = @ite α c d a b := by simp [*]
protected theorem ite_snd (α : Type) (c d a b x) (h : ¬c) (e : x = b) : x = @ite α c d a b := by simp [*]

rule passed (e : W = @ite _ C d X Y) (h : W ≤ r) if r < Y then C := by grind
rule other {d} (e : W = @ite _ (n = m) d X Y) (h : n = k) if m < k then W = Y := by grind
rule ne_lt (hx : Rep t X x) (hy : Rep u Y y) (h : ¬X = Y) if t.R ≤ u.L then X < Y := by cases hx; cases hy; /-> L✝¹ : t.L ≤ X;  R✝¹ : X ≤ t.R;  a✝¹ : 1048576 * ↑X + ↑t.a ≤ 2 ^ t.s * (1048576 * x);  b✝¹ : 2 ^ t.s * (1048576 * x) ≤ 1048576 * ↑X + ↑t.b;  L✝ : u.L ≤ Y;  R✝ : Y ≤ u.R;  a✝ : 1048576 * ↑Y + ↑u.a ≤ 2 ^ u.s * (1048576 * y);  b✝ : 2 ^ u.s * (1048576 * y) ≤ 1048576 * ↑Y + ↑u.b  ⊢ X < Y -/ omega
rule is_lt (m n : ℕ) if m < n then m < n := c
rule is_le (m n : ℕ) if m ≤ n then m ≤ n := c
rule is_eq (m n : ℕ) if m = n then m = n := c
rule is_not_lt (m n : ℕ) if ¬m < n then ¬m < n := c
rule is_not_le (m n : ℕ) if ¬m ≤ n then ¬m ≤ n := c
rule is_not_eq (m n : ℕ) if ¬m = n then ¬m = n := c

end Rule

/-! Certificates build terms by expanding these. -/

def Term.same (X Y : ℕ) := X = Y
def Term.position (X M A : ℕ) := X * M + A
def Term.field (W M m r : ℕ) := fld W M m r
def Term.least (X Y : ℕ) := min X Y
def Term.less (X Y : ℕ) := X < Y
def Term.at_most (X Y : ℕ) := X ≤ Y
def Term.castN (n : ℕ) : ℝ := n
def Term.castZ (n : ℤ) : ℝ := n
def Term.castR (x : ℝ) := x
def Term.prop := Prop
abbrev Term.orderN : Preorder ℕ := inferInstance
abbrev Term.orderZ : Preorder ℤ := inferInstance
abbrev Term.orderR : Preorder ℝ := inferInstance

end
end Fx
end

section -- Fx.Link
/-! `fx_theorem name "certificate"` assembles a proof term, which the kernel checks. It never calls the elaborator or `isDefEq`:
implicit arguments are read off syntactically. The certificates are S-expressions from tools/fx/lean.py. -/

namespace Fx.Link
open Lean Meta

inductive Sexp | atom (s : String) | list (xs : List Sexp) deriving Inhabited

def Sexp.name : Sexp → String | atom s => s | _ => ""

def parse (text : String) : Sexp := List.head! <| List.head! <| text.splitOn.foldr (init := [[]]) fun
  | ")", stack => [] :: stack
  | "(", xs :: top :: stack => (.list xs :: top) :: stack
  | s, stack => (.atom s :: stack.head!) :: stack.tail

/-- A term and its type. Types keep their free variables, but a proof's are abstracted as soon as it is put under a binder. -/
abbrev Typed := Expr × Expr

structure State where
  vars : Array Expr := #[]
  binders : Array (Expr → Expr) := #[]
  known : Std.HashMap String Typed := {}

abbrev M := StateRefT State MetaM

def nat := mkConst ``Nat
def eq (α a b : Expr) := mkApp3 (.const ``Eq [1]) α a b
def refl (α a : Expr) := mkApp2 (.const ``Eq.refl [1]) α a
def var (name : String) := Expr.fvar ⟨.mkSimple name⟩
def int : ℤ → Expr | .ofNat n => .app (mkConst ``Int.ofNat) (mkRawNatLit n) | .negSucc n => .app (mkConst ``Int.negSucc) (mkRawNatLit n)

def learn (name : String) (x : Typed) : M Unit := modify fun s => { s with known := s.known.insert name x }

def push (name : String) (type : Expr) (value : Option Expr := none) : M Unit := do
  learn name (var name, type)
  modify fun s =>
    let t := type.abstract s.vars
    let binder := match value.map (·.abstract s.vars) with
      | some v => (Expr.letE (.mkSimple name) t v · false)
      | none => (Expr.lam (.mkSimple name) t · .default)
    { s with vars := s.vars.push (var name), binders := s.binders.push binder }

def scope (k : M Typed) : M Typed := do
  let n ← modifyGet fun s => (s.vars.size, s)
  let (e, type) ← k
  modifyGet fun s => ((s.binders.foldr (· ·) (e.abstract s.vars) (stop := n), type),
    { s with vars := s.vars.shrink n, binders := s.binders.shrink n })

def bind (binder : Name → Expr → Expr → BinderInfo → Expr) (xs : List (String × Expr)) (e : Expr) : Expr :=
  xs.foldr (fun (x, t) e => binder (.mkSimple x) t (e.abstract #[var x]) (if x.front == 'i' then .implicit else .default)) e

def constant (name : String) : M Typed := do
  if let some n := name.toNat? then return (mkNatLit n, nat)
  if name.front == '#' then return (mkRawNatLit (name.drop 1).toNat!, nat)
  if name.front == '~' then return (int (name.drop 1).toInt!, mkConst ``Int)
  for space in [`Fx.Term, `Fx.Rule, `Fx, .anonymous] do
    if let some c := (← getEnv).find? (space ++ name.toName) then
      let levels := c.levelParams.map fun _ => 1
      return (if space == `Fx.Term then c.value! else .const c.name levels, c.instantiateTypeLevelParams levels)
  throwError "unknown name {name}"

def find (name : String) : M Typed := do
  if let some x := (← get).known[name]? then return x
  let x ← constant name
  learn name x; return x

def expand (e : Expr) : M Expr := do
  let e := e.consumeMData.headBeta
  let some (.defnInfo c) := e.getAppFn.constName?.bind (← getEnv).find? | return e
  return c.value.beta e.getAppArgs

def hole := Expr.mvar ⟨.anonymous⟩

partial def read (p e : Expr) (depth : ℕ) (xs : Array Expr) : Array Expr :=
  if p.looseBVarRange ≤ depth then xs else
  match p.consumeMData, e.consumeMData with
  | .bvar i, e => xs.modify (xs.size + depth - i - 1) fun x => if x.isMVar then e else x
  | .app f x, .app g y => read f g depth (read x y depth xs)
  | .forallE _ d b _, .forallE _ d' b' _ => read b b' (depth + 1) (read d d' depth xs)
  | _, _ => xs

def instanceOf (type : Expr) : Expr := match type.getAppFn.constName! with
  | ``Env => mkConst `XY.env
  | ``Fact => var "facts"
  | ok => .app (mkConst (ok ++ `holds)) (var "facts")

/-- Substitutes the inner functions, copies of parameters and ballast that tools/turbo.py has added. -/
partial def strip (e : Expr) : Expr := match e.consumeMData with
  | .lam n t b i => .lam n t (strip b) i
  | .letE n t v b d => if n.toString.startsWith "tb" then strip (b.instantiate1 v) else .letE n t v (strip b) d
  | e => if e.isApp && e.getAppFn.isLambda then strip e.headBeta else e

/-- From `x = f args` to `x = body`. The kernel compares `f` only with a `fun`, so it can't start evaluating. -/
def unfold (h : Typed) : M Typed := do
  let some (α, x, call) := h.2.eq? | throwError "{h.2} is not an equation"
  let (f, args) := (call.consumeMData.getAppFn, call.consumeMData.getAppArgs)
  let (value, type) ← match f with
    | .const n _ =>
      if let some n ← getUnfoldEqnFor? n then
        let body := (← getConstInfo n).type.getForallBody.appArg!.instantiateRev args
        return (mkApp6 (.const ``Eq.trans [1]) α x call body h.1 (mkAppN (mkConst n) args), eq α x body)
      let c ← getConstInfo n
      pure (c.value!, c.type)
    | _ => let e := (← find (f.fvarId!.name.getString! ++ "=")).2; pure (e.appArg!, e.getArg! 0)
  return (mkApp6 (.const ``Eq.subst [1]) type (.lam `f type (eq α x (mkAppN (.bvar 0) args)) .default) f value (refl type f) h.1,
    eq α x ((strip value).beta args))

/-- Brings the program's assignments into scope, each `x` with its equation `x=`. -/
partial def enter (xs : Array Expr) (e : Expr) : M Expr := do
  let .letE n t v b _ := e.consumeMData | return e.instantiateRev xs
  let x := n.getString!
  unless (← get).known.contains x do
    let v := v.instantiateRev xs
    push x t v; learn (x ++ "=") (refl t (var x), eq t (var x) v)
  enter (xs.push (var x)) b

mutual

partial def apply (f type : Expr) (xs : Array Expr) (args : List Sexp) : M Typed := do
  if let .forallE _ d b info := type.consumeMData then
    if info.isInstImplicit then return ← apply f b (xs.push (instanceOf d)) args
    if !info.isExplicit then return ← apply f b (xs.push hole) args
    if d.isApp && d.appArg!.isConstOf ``true then return ← apply f b (xs.push reflBoolTrue) args
    if let arg :: args := args then
      let (x, t) ← eval arg
      return ← apply f b ((read d t 0 xs).push x) args
  let xs := xs.popWhile (·.isMVar)
  if xs.any (·.isMVar) then throwError "can't infer the arguments of {f}: {xs}"
  return (f.beta xs, mkAppN hole xs)

partial def call (f : Typed) (args : List Sexp) : M Typed := do
  let type ← expand f.2
  let (e, xs) ← apply f.1 type #[] args
  return (e, ((type.getForallBodyMaxDepth xs.getAppNumArgs).instantiateRev xs.getAppArgs).headBeta)

partial def declare (k : String → Expr → M Unit) (xs : List Sexp) : M (List (String × Expr)) := xs.mapM fun x => do
  let .list [.atom x, t] := x | throwError "bad binder"
  let t := (← eval t).1
  k x t; return (x, t)

/-- Proves a disjunction of conjunctions that end in equations. -/
partial def pick (p : Expr) (args : List Sexp) : M Expr := do
  match p.consumeMData.getAppFnArgs, args with
  | (``Or, #[a, b]), side :: args =>
    if side.name == "fst" then mkApp3 (mkConst ``Or.inl) a b <$> pick a args else mkApp3 (mkConst ``Or.inr) a b <$> pick b args
  | (``And, #[a, b]), h :: args => return mkApp4 (mkConst ``And.intro) a b (← eval h).1 (← pick b args)
  | (``And, #[a, b]), [] => return mkApp4 (mkConst ``And.intro) a b (← pick a []) (← pick b [])
  | (``Eq, #[α, a, _]), _ => return refl α a
  | _, _ => return mkConst ``True.intro

/-- Proves a conjunction of equations `x = if ..`. -/
partial def ites (p : Expr) (args : List Sexp) : M Expr := do
  match p.consumeMData.getAppFnArgs, args with
  | (``And, #[a, b]), _ => return mkApp4 (mkConst ``And.intro) a b (← ites a args) (← ites b args)
  | (``Eq, #[α, x, v]), .atom side :: h :: args =>
    let v := v.consumeMData.getAppArgs
    return mkAppN (← find ("ite_" ++ side)).1 (v ++ #[x, (← eval h).1, ← ites (eq α x v[if side == "fst" then 3 else 4]!) args])
  | _, _ => pick p []

partial def eval (e : Sexp) : M Typed := do
  let .list (head :: args) := e | find e.name
  match head.name, args with
  | "let", [.list xs, body] => scope do
    for x in xs do
      let .list [.atom x, v] := x | throwError "bad let"
      let (v, t) ← eval v
      if t.getForallBody.isSort then learn x (v, t) else push x t v
    eval body
  | "lam", [.list xs, body] => scope do
    let xs ← declare (push · ·) xs
    let (e, t) ← eval body
    return (e, bind .forallE xs t)
  | "pi", [.list xs, body] | "fun", [.list xs, body] =>
    let xs ← declare (fun x t => learn x (var x, t)) xs
    let (e, t) ← eval body
    return if head.name == "pi" then (bind .forallE xs e, t) else (bind .lam xs e, bind .forallE xs t)
  | "intro", [p, .list xs, body] => scope do
    let p := (← eval p).1
    discard <| xs.foldlM (init := ← expand p) fun t x => do push x.name t.bindingDomain!; return t.bindingBody!.instantiate1 (var x.name)
    return ((← eval body).1, p)
  | "open", [.list hs, .list xs, body] =>
    let hs ← hs.mapM eval
    let (e, t) ← scope do
      let ts ← hs.mapM fun h => h.2.appFn!.app <$> enter #[] h.2.appArg!
      for (x, t) in xs.zip ts do push x.name t
      eval body
    return (hs.foldl (·.app ·.1) e, t)
  | "path", h :: args => (·, hole) <$> args.foldlM (init := (← eval h).1) fun
    | h, .atom "fst" => return .proj ``And 0 h
    | h, .atom "snd" => return .proj ``And 1 h
    | h, x => return h.app (← eval x).1
  | "pick", p :: args => let p := (← eval p).1; return (← pick (← expand p) args, p)
  | "ites", p :: args => let p := (← eval p).1; return (← ites (← expand p) args, p)
  | "fst", [h] | "snd", [h] =>
    let ((h, t), i) := (← eval h, if head.name == "fst" then 0 else 1)
    return (.proj ``And i h, (← expand t).getArg! i)
  | "refl", [x] => let (x, t) ← eval x; return (refl t x, eq t x x)
  | "ideal", [.atom "R", h] => return ((← eval h).2.appArg!, mkConst ``Real)
  | "ideal", [sort, h] => return ((← eval h).2.appArg!.appArg!, if sort.name == "N" then nat else mkConst ``Int)
  | "rhs", [h] => return ((← eval h).2.appArg!, nat)
  | "test", [h] => return ((← eval h).2.getArg! 0, .sort 0)
  | "unfold", [h] => unfold (← eval h)
  | _, _ => call (← eval head) args

end

elab "fx_theorem " name:ident text:str : command => Elab.Command.liftTermElabM do
  let facts := Expr.app (mkConst ``Fact) ((← getConstInfo `XY.Given).value!)
  let (value, type) ← (scope do push "facts" facts; learn "given" (.proj ``Fact 0 (var "facts"), facts.appArg!); eval (parse text.getString)).run' {}
  addDecl <| .thmDecl { name := name.getId, levelParams := [], type := .forallE `facts facts type .instImplicit, value }

end Fx.Link
end

section -- Fx.Packed
/-! Undoes tools/pack.py. Five digits in base 60 say how many literal bytes follow, and which earlier bytes to repeat after them. -/

namespace Fx.Packed

partial def unpack (s : ByteArray) (i : ℕ) (out : ByteArray) : ByteArray :=
  if s.size ≤ i then out else
  let digit (k : ℕ) := s[i + k]!.toNat % 60
  let (n, distance) := (digit 0 + 60 * digit 1, digit 2 + 60 * digit 3 + 3600 * digit 4)
  let next := i + 5 + n % 15
  let out := out ++ s.extract (i + 5) next
  let start := out.size - distance
  unpack s next (out ++ out.extract start (start + n / 15))

macro "fx_packed " name:ident text:str : command =>
  `(fx_theorem $name $(Lean.quote (String.fromUTF8! (unpack text.getString.toUTF8 0 .empty))))

end Fx.Packed
end

section -- Fx.Turbo
/-! Gives the definitions that tools/turbo.py has rewritten their old names. The kernel's own become plain definitions again.
The others become opaque, with an `eq_def` unless they are hidden. Evaluating a program would be fatal, so all terms that a kernel
must compare are identical after beta and zeta at the head. -/

namespace Fx.Turbo
open Lean Meta
open Link (eq refl strip)

/-- `proof : fast = slow`, where `fast` is a constant applied to its unused arguments. -/
structure Same where (type fast slow proof : Expr) deriving Inhabited

abbrev M := StateRefT (NameMap Same) MetaM

def subst (α motive a b h p : Expr) := mkApp6 (.const ``Eq.subst [1]) α (.lam `f α motive .default) a b h p

def addTheorem (name : Name) (type value : Expr) : M Expr := do
  addDecl (.thmDecl { name, levelParams := [], type, value }); return mkConst name

def define (name : Name) (type value : Expr) (hints : Option ReducibilityHints := none) : M DefinitionVal := do
  let c := { name, levelParams := [], type, value, safety := .safe, hints := hints.getD (.regular (getMaxHeight (← getEnv) value + 1)) }
  addDecl (.defnDecl c); modifyEnv (addNoncomputable · name); enableRealizationsForConst name; return c

/-- Proves `c = c.value`. Constants of equal height are unfolded together. -/
def delta (c : DefinitionVal) : M Expr := do
  let h (c : DefinitionVal) := refl c.type (mkConst c.name)
  if c.value.isLambda then return h c
  let d ← define (c.name ++ `thunk) (mkSimpleThunkType c.type) (mkSimpleThunk c.value) c.hints
  return subst d.type (eq c.type (mkConst c.name) (.app (.bvar 0) (mkConst ``Unit.unit))) (mkConst d.name) d.value (h d) (h c)

/-- Restates `h : p` with the old names. -/
def restate (p h : Expr) : M (Expr × Expr) := do
  let used := p.getUsedConstants.filterMap (← get).find?
  let xs := used.toList.mapIdx fun i s => (s!"f{i}", s.type)
  let vars := Std.HashMap.ofList (used.toList.zipWith (fun s x => (s.fast, Link.var x.1)) xs)
  let (P, type) := (Link.bind .lam xs (p.replace (vars[·]?)), Link.bind .forallE xs (.sort 0))
  let (_, a, b, e) := used.foldl (init := (type, P, P, refl type P)) fun (t, a, b, e) s =>
    (t.bindingBody!, a.app s.fast, b.app s.slow, mkApp8 (.const ``congr [1, 1]) s.type t.bindingBody! a b s.fast s.slow e s.proof)
  return (b.headBeta, mkApp4 (.const ``Eq.mp [0]) a b e h)

def unbox (name : Name) (p h : Expr) : MetaM (Expr × Expr) := do
  let some (.defnInfo c) := (← getEnv).find? name | return (p, h)
  (restate p h).run' (NameMap.insert {} name ⟨c.type, mkConst name, c.value, refl c.type (mkConst name)⟩)

def binders (binder : Name → Expr → Expr → BinderInfo → Expr) (k : Expr → Expr → Expr) (f : Expr) : Expr → Expr
  | .lam n t b i | .forallE n t b i => binder n t (binders binder k (.app (f.liftLooseBVars 0 1) (.bvar 0)) b) i
  | e => k f e

/-- From `h : ∀ xs, f xs = ..`, removes the test round a loop. -/
def unwrap (p h : Expr) : Expr × Expr := Id.run do
  let some (α, f, .letE `tbpart _ v b _) := p.getForallBody.eq? | (p, h)
  let e@(mkApp5 _ _ c d x y) := (b.instantiate1 v).consumeMData | (p, h)
  let taken := mkApp6 (.const ``if_pos [1]) c d (mkConst ``Nat.zero_ne_one) α x y
  (binders .forallE (fun _ _ => eq α f x.headBeta) h p, binders .lam (fun h _ => mkApp6 (.const ``Eq.trans [1]) α f e x h taken) h p)

def link (kind : String) (fast slow : Name) (unused : ℕ) : M Unit := do
  let (c, zs) := (← getConstInfoDefn fast, Array.replicate unused (mkConst `Numerics.tb0))
  let (f, g, type, v) := (mkAppN (mkConst fast) zs, mkConst slow, c.type.getForallBodyMaxDepth unused, strip (c.value.beta zs))
  let same (h) : M Unit := do modify (·.insert fast ⟨type, f, g, ← addTheorem (fast ++ `same) (eq type f g) h⟩)
  let unfold := return subst c.type (eq type f (mkAppN (.bvar 0) zs)) (mkConst fast) c.value (← delta c) (refl type f)
  match kind with
  | "reader" => same (← restate (eq type f v) (← unfold)).2
  | "plain" =>
    let (p, h) ← restate (eq type f v) (← unfold)
    let back := mkApp4 (.const ``Eq.symm [1]) type g p.appArg! (← delta (← define slow type p.appArg!))
    same (subst type (eq type f (.bvar 0)) p.appArg! g back h)
  | _ =>
    let (box, args) := (slow ++ `box, #[type, (eq type f g).appFn!])
    addDecl <| .opaqueDecl ⟨⟨box, [], mkAppN (.const ``Subtype [1]) args⟩, mkAppN (.const ``Subtype.mk [1]) (args ++ #[f, refl type f]), false, [box]⟩
    discard <| define slow type (.proj ``Subtype 0 (mkConst box))
    same (.proj ``Subtype 1 (mkConst box))
    if kind == "hidden" then return
    let α := type.getForallBody
    let (p, h) ← match ← getUnfoldEqnFor? fast with
      | some e =>
        let (p, h) ← unbox (fast ++ `tbbox) (((← getConstInfo e).type.getForallBodyMaxDepth unused).instantiateRev zs) (mkAppN (mkConst e) zs)
        let (p, h) := unwrap p h
        restate (binders .forallE (fun x e => eq α x (strip e.appArg!)) f p) h
      | none =>
        let motive := binders .forallE (fun y _ => eq α (mkAppN f y.getAppArgs) y) (.bvar 0) type
        restate (binders .forallE (eq α) f v) (subst type motive f v (← unfold) (binders .lam (fun x _ => refl α x) f type))
    discard <| addTheorem (slow ++ `eq_def) p h

theorem tbmin : (fun a b : ℕ => if a ≤ b then a else b - 0) = min := rfl
theorem tbmax : (fun a b : ℕ => if a ≤ b then b else a - 0) = max := rfl

def linkAll (text : String) : M Unit := do
  modifyEnv (LibrarySuggestions.nameDenyListExt.addEntry · "Numerics") -- Indexing these huge equations for premise search is slow.
  for (f, h) in [(`Numerics.tbmin, ``tbmin), (`Numerics.tbmax, ``tbmax)] do
    let (type, _, g) := (← getConstInfo h).type.eq?.get!
    modify (·.insert f ⟨type, mkConst f, g, ← addTheorem (f ++ `same) (eq type (mkConst f) g) (mkConst h)⟩)
  for line in text.splitOn "," do
    let [kind, fast, slow, unused] := line.splitOn | throwError "bad line {line}"
    link kind fast.toName slow.toName unused.toNat!

elab "turbo_link " text:str : command => Elab.Command.liftTermElabM ((linkAll text.getString).run' {})

end Fx.Turbo
end

section -- RF.Defs
/-! The objects and interfaces of docs/SPEC.md, sections 1 and 3. Angles are in tiles: a turn is 384. -/

namespace XY
noncomputable section
open Finset

def cs (x : ℝ) : ℝ := Real.cos (Real.pi / 192 * x)

def sn (x : ℝ) : ℝ := Real.sin (Real.pi / 192 * x)

def act (g : ℕ) (t : ℝ) : ℝ := (if g < 3 then t else -t) + 128 * (g % 3 : ℕ)

def look (a g : ℕ) (V : ℝ → ℝ) : ℝ → ℝ := fun t => cs (t - 128 * a) + V (act g t)

def bond (f : ℝ → ℝ) : ℝ → ℝ := fun t => ⨆ s, f s + cs (t - s)

def F (f W : ℝ → ℝ) : ℝ := ⨆ t, f t + W t

/-- `t` maximises `f + W`. -/
def IsMaxAt (f W : ℝ → ℝ) (t : ℝ) : Prop := ∀ s, f s + W s ≤ f t + W t

structure Nice (f : ℝ → ℝ) : Prop where
  cont : Continuous f
  per : Function.Periodic f 384

/-- `act g (128 a)` is `128 * dir a g`, modulo a turn. -/
def dir (a g : ℕ) : ℕ := ((if g < 3 then a else 2 * a) + g) % 3

/-- Cells are `j < n` and edges are `e < 3 n`. The edges into `j` are `[first j, first (j + 1))`. -/
structure Auto where
  n : ℕ
  (src tgt a g first : ℕ → ℕ)

namespace Auto
variable (A : Auto)

/-- The kernel checks this. -/
structure OK : Prop where
  src_lt : ∀ e < 3 * A.n, A.src e < A.n
  tgt_lt : ∀ e < 3 * A.n, A.tgt e < A.n
  a_lt : ∀ e < 3 * A.n, A.a e < 3
  g_lt : ∀ e < 3 * A.n, A.g e < 6
  into : ∀ j < A.n, ∀ e, A.first j ≤ e ∧ e < A.first (j + 1) ↔ e < 3 * A.n ∧ A.tgt e = j
  deg : ∀ j < A.n, A.first j < A.first (j + 1) ∧ A.first (j + 1) ≤ A.first j + 16
  out : ∀ j < A.n, ∀ w < 3, ∃ e < 3 * A.n, A.src e = j ∧ dir (A.a e) (A.g e) = w

def step (e : ℕ) (V : ℝ → ℝ) : ℝ → ℝ := bond (look (A.a e) (A.g e) V)

/-- `V` arrives in cell `j` along the `k` edges given by the hex digits of `p`, from a function
in the tube of the last one's source. -/
def Reach (Tube : ℕ → (ℝ → ℝ) → Prop) : (k j p : ℕ) → (ℝ → ℝ) → Prop
  | 0, j, _, V => Tube j V
  | k + 1, j, p, V => A.first j + p % 16 < A.first (j + 1) ∧
      ∃ V', Reach Tube k (A.src (A.first j + p % 16)) (p / 16) V' ∧ V = A.step (A.first j + p % 16) V'

/-- T2 and T3. Tubes are `k < nT`, and tube `k` covers the EDGES `[lo k, hi k)`. -/
structure Tubes (Tube : ℕ → (ℝ → ℝ) → Prop) (nT : ℕ) (lo hi : ℕ → ℕ) : Prop where
  nice : ∀ j < A.n, ∀ V, Tube j V → Nice V
  T2 : ∀ e < 3 * A.n, ∀ V, Tube (A.src e) V → Tube (A.tgt e) (A.step e V)
  T3 : ∀ k < nT, ∀ e < 3 * A.n, lo k ≤ e → e < hi k → ∀ V, Tube (A.tgt e) V → Tube k V

/-- T1'. Atoms need not lie in the tubes. The bound only multiplies the error of the masses, so it can be raised. -/
structure Atoms (Tube : ℕ → (ℝ → ℝ) → Prop) (U : ℕ → ℝ → ℝ) : Prop where
  inhabited : ∀ j < A.n, ∃ V, Tube j V
  nice : ∀ j < A.n, Nice (U j)
  abs_le : ∀ j < A.n, ∀ t, |U j t| ≤ 32

def P (U : ℕ → ℝ → ℝ) (c : ℕ → ℝ) (e : ℕ) : ℝ → ℝ := fun t => A.step e (U (A.src e)) t - c e

def M (U : ℕ → ℝ → ℝ) (e : ℕ) : ℝ → ℝ := U (A.tgt e)

/-- `side` is 0 for the lower bound and 1 for the upper. -/
def Pos (U : ℕ → ℝ → ℝ) (c : ℕ → ℝ) (side : ℕ) : ℕ → ℝ → ℝ := if side = 0 then A.P U c else A.M U

def Neg (U : ℕ → ℝ → ℝ) (c : ℕ → ℝ) (side : ℕ) : ℕ → ℝ → ℝ := if side = 0 then A.M U else A.P U c

end Auto

/-! `In t J` says that the word `J` is well formed and contains the angle `t`. The kernel treats it,
like `Tube`, as abstract. -/

section interfaces
variable (A : Auto) (Left Tube : ℕ → (ℝ → ℝ) → Prop) (In : ℝ → ℕ → Prop) (Pos Neg : ℕ → ℝ → ℝ)

def Z (e : ℕ) (W : ℝ → ℝ) : ℝ := F (Pos e) W - F (Neg e) W

/-- Left tubes are a family of their own, and need only contain `Neg e` for the edges that they cover. -/
def T5 (nL : ℕ) (lo hi : ℕ → ℕ) : Prop :=
  ∀ k < nL, ∀ e < 3 * A.n, lo k ≤ e → e < hi k → Left k (Neg e)

def S1 (nL nT : ℕ) (refine : (kL kR a g J : ℕ) → ℕ) : Prop :=
  ∀ kL < nL, ∀ kR < nT, ∀ a < 3, ∀ g < 6, ∀ J f V t, Left kL f → Tube kR V →
    IsMaxAt f (look a g V) t → In t J → In t (refine kL kR a g J)

/-- What the records may assume about the real masses `m` of the edges. -/
structure Masses (m : ℕ → ℝ) (cum : ℕ → ℕ) : Prop where
  pos : ∀ e < 3 * A.n, 0 < m e
  cum_le : ∀ e ≤ 3 * A.n, cum e < 2 ^ 62
  close : ∀ x y, x ≤ y → y ≤ 3 * A.n → |2 ^ 62 * ∑ e ∈ Ico x y, m e - (cum y - cum x)| < 1

def S2 (m : ℕ → ℝ) (bound : (l0 l1 J : ℕ) → ℕ) : Prop :=
  ∀ l0 l1, l0 < l1 → l1 ≤ 3 * A.n → ∀ (J : ℕ) (t : (ℝ → ℝ) → ℝ), (∀ f, In (t f) J) →
    (2 ^ 59 - bound l0 l1 J) / 2 ^ 74 ≤ ∑ e ∈ Ico l0 l1, m e * (Pos e (t (Neg e)) - Neg e (t (Neg e)))

/-- Weaker than `S2`, and all that the kernel needs. -/
def S2' (m : ℕ → ℝ) (bound : (l0 l1 J : ℕ) → ℕ) : Prop :=
  ∀ l0 l1, l0 < l1 → l1 ≤ 3 * A.n → ∀ a < 3, ∀ g < 6, ∀ j < A.n, ∀ J V, Tube j V →
    (∀ e ∈ Ico l0 l1, ∀ t, IsMaxAt (Neg e) (look a g V) t → In t J) →
    (2 ^ 59 - bound l0 l1 J) / 2 ^ 74 ≤ ∑ e ∈ Ico l0 l1, m e * Z Pos Neg e (look a g V)

/-- The solver may take further hints (`tol`, ..). This must hold for all their values. -/
def S3 (m : ℕ → ℝ) (low : ℕ → ℕ) (solve : (l0 l1 a g j k p0 p1 p2 J : ℕ) → ℕ) : Prop :=
  ∀ l0 l1, l0 < l1 → l1 ≤ 3 * A.n → ∀ a < 3, ∀ g < 6, ∀ j < A.n, ∀ k ≤ 48, ∀ p0 < 2 ^ 64, ∀ p1 < 2 ^ 64, ∀ p2 < 2 ^ 64,
    ∀ J V, A.Reach Tube k j (p0 + 2 ^ 64 * p1 + 2 ^ 128 * p2) V →
    (∀ e ∈ Ico l0 l1, ∀ t, IsMaxAt (Neg e) (look a g V) t → In t J) →
    ∀ z < 2 ^ 60, z = solve l0 l1 a g j k p0 p1 p2 J → low z < 2 ^ 62 →
    (2 ^ 59 - low z) / 2 ^ 74 ≤ ∑ e ∈ Ico l0 l1, m e * Z Pos Neg e (look a g V)

end interfaces

/-! ### Basic lemmas -/

variable {f V W : ℝ → ℝ} {c t : ℝ}

@[simp] theorem cs_neg (x : ℝ) : cs (-x) = cs x := by simp [cs]

theorem cs_sub_comm (x y : ℝ) : cs (x - y) = cs (y - x) := by rw [← cs_neg, neg_sub]

theorem abs_cs_le (x : ℝ) : |cs x| ≤ 1 := Real.abs_cos_le_one _

@[fun_prop] theorem cs_continuous : Continuous cs := by unfold cs; /-> ⊢ Continuous fun x => Real.cos (Real.pi / 192 * x) -/ fun_prop

theorem cs_periodic : Function.Periodic cs 384 := fun x => by
  --> ⊢ cs (x + 384) = cs x
  rw [cs, cs, ← Real.cos_add_two_pi (_ * x)]; /-> ⊢ Real.cos (Real.pi / 192 * (x + 384)) = Real.cos (Real.pi / 192 * x + 2 * Real.pi) -/ ring_nf

theorem Nice.const (c : ℝ) : Nice fun _ => c := ⟨continuous_const, fun _ => rfl⟩

theorem Nice.add (hf : Nice f) (hW : Nice W) : Nice fun t => f t + W t :=
  ⟨hf.cont.add hW.cont, hf.per.add hW.per⟩

theorem nice_cs_sub (x : ℝ) : Nice fun t => cs (t - x) := ⟨by fun_prop, cs_periodic.sub_const x⟩

theorem nice_sub_cs (x : ℝ) : Nice fun t => cs (x - t) := ⟨by fun_prop, cs_periodic.const_sub x⟩

theorem Nice.act (hV : Nice V) (g : ℕ) : Nice fun t => V (act g t) := by
  have := hV.cont
  --> this : Continuous V
  unfold XY.act; split_ifs
  --> h✝ : g < 3  ⊢ Nice fun t => V (t + 128 * ↑(g % 3))
  · exact ⟨by fun_prop, hV.per.add_const _⟩
  --> h✝ : ¬g < 3  ⊢ Nice fun t => V (-t + 128 * ↑(g % 3))
  · simp only [neg_add_eq_sub]; /-> ⊢ Nice fun t => V (128 * ↑(g % 3) - t) -/ exact ⟨by fun_prop, hV.per.const_sub _⟩

theorem Nice.look (hV : Nice V) (a g : ℕ) : Nice (look a g V) := (nice_cs_sub _).add (hV.act g)

theorem Nice.exists_max (hf : Nice f) : ∃ t, ∀ s, f s ≤ f t := by
  obtain ⟨_, ⟨t, rfl⟩, h⟩ :=
    (hf.per.compact_of_continuous (by norm_num) hf.cont).exists_isGreatest (Set.range_nonempty f)
  --> t : ℝ;  h : f t ∈ upperBounds (Set.range f)
  exact ⟨t, fun s => h ⟨s, rfl⟩⟩

theorem Nice.bdd (hf : Nice f) : RF.Bdd f := let ⟨_, h⟩ := hf.exists_max; ⟨_, h⟩

theorem exists_isMaxAt (hf : Nice f) (hW : Nice W) : ∃ t, IsMaxAt f W t := (hf.add hW).exists_max

theorem le_F (hf : Nice f) (hW : Nice W) (t : ℝ) : f t + W t ≤ F f W := (hf.add hW).bdd.le_iSup t

theorem F_le (h : ∀ t, f t + W t ≤ c) : F f W ≤ c := ciSup_le h

theorem IsMaxAt.F_eq (h : IsMaxAt f W t) : F f W = f t + W t :=
  le_antisymm (F_le h) (RF.Bdd.le_iSup ⟨_, h⟩ t)

theorem IsMaxAt.le_sub (h : IsMaxAt V W t) (hf : Nice f) (hW : Nice W) :
    f t - V t ≤ F f W - F V W := by linarith [h.F_eq, le_F hf hW t]

theorem bond_eq_F (f : ℝ → ℝ) (t : ℝ) : bond f t = F f fun s => cs (t - s) := rfl

theorem le_bond (hf : Nice f) (s t : ℝ) : f s + cs (t - s) ≤ bond f t := le_F hf (nice_sub_cs t) s

theorem bond_le (h : ∀ s, f s + cs (t - s) ≤ c) : bond f t ≤ c := ciSup_le h

theorem bond_attained (hf : Nice f) (t : ℝ) : ∃ s, bond f t = f s + cs (t - s) :=
  (exists_isMaxAt hf (nice_sub_cs t)).imp fun _ h => h.F_eq

theorem bond_le_add (hf : Nice f) (x y : ℝ) : bond f x ≤ bond f y + Real.pi / 192 * |x - y| :=
  bond_le fun s => by
    --> ⊢ f s + cs (x - s) ≤ bond f y + Real.pi / 192 * |x - y|
    have : cs (x - s) - cs (y - s) ≤ _ := (abs_le.1 (Real.abs_cos_sub_cos_le _ _)).2
    --> this : cs (x - s) - cs (y - s) ≤ |Real.pi / 192 * (x - s) - Real.pi / 192 * (y - s)|
    rw [← mul_sub, sub_sub_sub_cancel_right, abs_mul, abs_of_pos (by positivity)] at this
    --> this : cs (x - s) - cs (y - s) ≤ Real.pi / 192 * |x - y|
    linarith [le_bond hf s y]

theorem Nice.bond (hf : Nice f) : Nice (bond f) :=
  ⟨(LipschitzWith.of_le_add_mul' _ (bond_le_add hf)).continuous, fun x => by
    --> ⊢ XY.bond f (x + 384) = XY.bond f x
    simp only [XY.bond, add_sub_right_comm x, cs_periodic _]⟩

theorem Nice.step (hV : Nice V) (A : Auto) (e : ℕ) : Nice (A.step e V) := (hV.look _ _).bond

section model
variable {A : Auto} {Tube : ℕ → (ℝ → ℝ) → Prop} {nT : ℕ} {lo hi : ℕ → ℕ} {U : ℕ → ℝ → ℝ} {e : ℕ}

theorem Auto.Reach.tube (hA : A.OK) (hT : A.Tubes Tube nT lo hi) {k j p : ℕ} (hj : j < A.n)
    (h : A.Reach Tube k j p V) : Tube j V := by
  induction k generalizing j p V with
  --> h : A.Reach Tube 0 j p V
  | zero => exact h
  | succ k ih =>
    --> ih : ∀ {V : ℝ → ℝ} {j p : ℕ}, j < A.n → A.Reach Tube k j p V → Tube j V
    --> h : A.Reach Tube (k + 1) j p V
    obtain ⟨h, V', hV, rfl⟩ := h
    --> h : A.first j + p % 16 < A.first (j + 1);  V' : ℝ → ℝ
    --> hV : A.Reach Tube k (A.src (A.first j + p % 16)) (p / 16) V'
    --> ⊢ Tube j (A.step (A.first j + p % 16) V')
    obtain ⟨he, hj⟩ := (hA.into j hj _).1 ⟨by omega, h⟩
    --> he : A.first j + p % 16 < 3 * A.n;  hj : A.tgt (A.first j + p % 16) = j
    simpa only [hj] using hT.T2 _ he _ (ih (hA.src_lt _ he) hV)

theorem Auto.Atoms.nice_sides (hU : A.Atoms Tube U) (hA : A.OK) (c : ℕ → ℝ) (side : ℕ) (he : e < 3 * A.n) :
    Nice (A.Pos U c side e) ∧ Nice (A.Neg U c side e) := by
  have hM := hU.nice _ (hA.tgt_lt e he)
  --> hM : Nice (U (A.tgt e))
  have hP := ((hU.nice _ (hA.src_lt e he)).step A e).add (.const (-c e))
  --> hP : Nice fun t => A.step e (U (A.src e)) t + -c e
  unfold Pos Neg; split_ifs
  --> h✝ : side = 0  ⊢ Nice (A.P U c e) ∧ Nice (A.M U e)
  exacts [⟨hP, hM⟩, ⟨hM, hP⟩]

theorem S2.weaken {In c side m bound} (h : S2 A In (A.Pos U c side) (A.Neg U c side) m bound)
    (hA : A.OK) (hT : A.Tubes Tube nT lo hi) (hU : A.Atoms Tube U) (hm : ∀ e < 3 * A.n, 0 < m e) :
    S2' A Tube In (A.Pos U c side) (A.Neg U c side) m bound := by
  intro l0 l1 h0 h1 a _ g _ j hj J V hV hJ
  --> l0 l1 : ℕ;  h0 : l0 < l1;  h1 : l1 ≤ 3 * A.n;  a : ℕ;  a✝¹ : a < 3;  g : ℕ;  a✝ : g < 6;  j : ℕ
  --> hj : j < A.n;  J : ℕ;  V : ℝ → ℝ;  hV : Tube j V
  --> hJ : ∀ e ∈ Ico l0 l1, ∀ (t : ℝ), IsMaxAt (A.Neg U c side e) (look a g V) t → In t J
  --> ⊢ (2 ^ 59 - ↑(bound l0 l1 J)) / 2 ^ 74 ≤ ∑ e ∈ Ico l0 l1, m e * Z (A.Pos U c side) (A.Neg U c side) e (look a g V)
  have hW := (hT.nice j hj V hV).look a g
  --> hW : Nice (look a g V)
  have lt (e) (he : e ∈ Ico l0 l1) : e < 3 * A.n := (mem_Ico.1 he).2.trans_le h1
  have n (e he) := hU.nice_sides hA c side (lt e he)
  --> n : ∀ e ∈ Ico l0 l1, Nice (A.Pos U c side e) ∧ Nice (A.Neg U c side e)
  choose! t ht using fun e he => exists_isMaxAt (n e he).2 hW
  --> t : ℕ → ℝ;  ht : ∀ e ∈ Ico l0 l1, IsMaxAt (A.Neg U c side e) (look a g V) (t e)
  have (f : ℝ → ℝ) : ∃ t, In t J ∧ ∀ e ∈ Ico l0 l1, A.Neg U c side e = f → IsMaxAt f (look a g V) t := by
    by_cases! h : ∃ e ∈ Ico l0 l1, A.Neg U c side e = f
    --> h : ∃ e ∈ Ico l0 l1, A.Neg U c side e = f
    · obtain ⟨e, he, eq⟩ := h; /-> h : S2 A In (A.Pos U c side) (A.Neg U c side) m bound;  e : ℕ;  he : e ∈ Ico l0 l1;  eq : A.Neg U c side e = f -/ exact ⟨t e, hJ e he _ (ht e he), fun _ _ _ => eq ▸ ht e he⟩
    --> h : ∀ e ∈ Ico l0 l1, A.Neg U c side e ≠ f
    · have he := left_mem_Ico.2 h0; /-> he : l0 ∈ Ico l0 l1 -/ exact ⟨t l0, hJ _ he _ (ht _ he), fun e he eq => absurd eq (h e he)⟩
  choose t mem ht using this
  --> ht✝ : ∀ e ∈ Ico l0 l1, IsMaxAt (A.Neg U c side e) (look a g V) (t✝ e);  t : (ℝ → ℝ) → ℝ
  --> mem : ∀ (f : ℝ → ℝ), In (t f) J
  --> ht : ∀ (f : ℝ → ℝ), ∀ e ∈ Ico l0 l1, A.Neg U c side e = f → IsMaxAt f (look a g V) (t f)
  exact (h l0 l1 h0 h1 J t mem).trans <| sum_le_sum fun e he =>
    mul_le_mul_of_nonneg_left ((ht _ e he rfl).le_sub (n e he).1 hW) (hm e (lt e he)).le

end model

end
end XY
end

section -- RF.Arcs
/-! Sets of angles: src/arcs.py. `J0 J1 J2 J3` are the fields of a `Set`. -/

namespace XY
open Set
variable {t : ℝ} {J0 J1 J2 J3 a0 b0 a1 b1 a b i y next : ℕ}

/-- `1024 t` is in `[a0, b1]` less `(b0, a1)`, said in the language of `omega`. -/
def arcs.Within (t : ℝ) (a0 b0 a1 b1 : ℕ) : Prop :=
  a0 ≤ ⌊1024 * t⌋ ∧ ⌈1024 * t⌉ ≤ b1 ∧ (⌈1024 * t⌉ ≤ b0 ∨ a1 ≤ ⌊1024 * t⌋)

theorem arcs.within_iff : Within t a0 b0 a1 b1 ↔ a0 ≤ 1024 * t ∧ 1024 * t ≤ b1 ∧ (1024 * t ≤ b0 ∨ a1 ≤ 1024 * t) := by
  simp only [Within, Int.le_floor, Int.ceil_le, Int.cast_natCast]

theorem arcs.turn_eq (t : ℝ) (m : ℤ) : 1024 * (t + 384 * m) = 1024 * t + (393216 * m : ℤ) := by push_cast; /-> ⊢ 1024 * (t + 384 * ↑m) = 1024 * t + 393216 * ↑m -/ ring

def arcs.Part (t : ℝ) (y a b : ℕ) : Prop := ∃ u ∈ Icc 0 1, t = y + u ∧ 1024 * u ∈ Icc (a : ℝ) b

theorem arcs.Part.le : Part t y a b → a ≤ b
  | ⟨_, _, _, h⟩ => mod_cast h.1.trans h.2

theorem arcs.Part.within : Part t y a b → Within t (1024 * y + a) (1024 * y + b) (1024 * y + b) (1024 * y + b)
  | ⟨_, _, e, h⟩ => by simp [within_iff, e, mul_add, h.1, h.2]

variable [Fx.Env]

/-- `t` itself, not a whole number of turns away, is in `J`, at position `i` or later. -/
def arcs.From (i : ℕ) (t : ℝ) (J0 J1 J2 J3 : ℕ) : Prop :=
  ∀ ⦃a0 b0 a1 b1⦄, ends J0 J1 J2 J3 a0 b0 a1 b1 → Within t i b0 a1 b1

def In (t : ℝ) (J0 J1 J2 J3 : ℕ) : Prop := ∃ m : ℤ, arcs.From J0 (t + 384 * m) J0 J1 J2 J3

open arcs

theorem In.turn (k : ℤ) : In t J0 J1 J2 J3 → In (t + 384 * k) J0 J1 J2 J3
  | ⟨m, h⟩ => ⟨m - k, by simpa [mul_sub]⟩

theorem In.unturn {k : ℤ} (h : In (t + 384 * k) J0 J1 J2 J3) : In t J0 J1 J2 J3 := by simpa using h.turn (-k)

theorem In.all : In t i 393216 4095 0 := by
  refine ⟨-((⌊1024 * t⌋ - i) / 393216), fun _ _ _ _ h => ?_⟩
  --> h : ends i 393216 4095 0 x✝³ x✝² x✝¹ x✝
  --> ⊢ Within (t + 384 * ↑(-((⌊1024 * t⌋ - ↑i) / 393216))) i x✝² x✝¹ x✝
  have := Int.ceil_le_floor_add_one (1024 * t)
  --> this : ⌈1024 * t⌉ ≤ ⌊1024 * t⌋ + 1
  simp only [Within, turn_eq, Int.floor_add_intCast, Int.ceil_add_intCast]
  --> ⊢ ↑i ≤ ⌊1024 * t⌋ + 393216 * -((⌊1024 * t⌋ - ↑i) / 393216) ∧ ⌈1024 * t⌉ + 393216 * -((⌊1024 * t⌋ - ↑i) / 393216) ≤ ↑x✝ ∧ (⌈1024 * t⌉ + 393216 * -((⌊1024 * t⌋ - ↑i) / 393216) ≤ ↑x✝² ∨ ↑x✝¹ ≤ ⌊1024 * t⌋ + 393216 * -((⌊1024 * t⌋ - ↑i) / 393216))
  run h; /-> J_start_in : i < 524288;  J_span_in : 393216 < 524288;  J_head_in : 4095 < 4096;  J_tail_in : 0 < 4096;  b1 : ℕ;  hb1 : b1 = i + 393216;  b0 : ℤ;  hb0 : b0 = min (↑i + max (↑4095) (256 * (↑4095 - 2040))) ↑b1;  h_nat : 0 ≤ b0;  h_nat_2 : 0 ≤ max (↑b1 - max (↑0) (256 * (↑0 - 2040))) b0  ⊢ … ∧ … ≤ ↑b1 ∧ (… ≤ ↑b0.toNat ∨ ↑(max (↑b1 - max (↑0) (256 * (↑0 - 2040))) b0).toNat ≤ …) -/ omega

theorem arcs.ends.spec (h : ends J0 J1 J2 J3 a0 b0 a1 b1) : a0 = J0 ∧ a0 ≤ b0 ∧ b0 ≤ a1 ∧ a1 ≤ b1 ∧ b1 = J0 + J1 ∧ b1 < 1048575 := by
  run h; omega

theorem In.ends (h : In t J0 J1 J2 J3) (e : ends J0 J1 J2 J3 a0 b0 a1 b1) : ∃ m : ℤ, Within (t + 384 * m) a0 b0 a1 b1 :=
  e.spec.1 ▸ h.imp fun _ h => h e

/-- For `fold_arcs`. -/
theorem In.arcs (h : In t J0 J1 J2 J3) (e : arcs.ends J0 J1 J2 J3 a0 b0 a1 b1) : ∃ m : ℤ,
    t + 384 * m ∈ Icc (a0 / 1024 : ℝ) (b0 / 1024) ∨ b0 < b1 ∧ t + 384 * m ∈ Icc (a1 / 1024 : ℝ) (b1 / 1024) :=
  (h.ends e).imp fun _ h => by rw [within_iff] at h; rify; /-> h : ↑a0 ≤ 1024 * (t + 384 * ↑x✝) ∧ 1024 * (t + 384 * ↑x✝) ≤ ↑b1 ∧ (1024 * (t + 384 * ↑x✝) ≤ ↑b0 ∨ ↑a1 ≤ 1024 * (t + 384 * ↑x✝))  ⊢ t + 384 * ↑x✝ ∈ Icc (↑a0 / 1024) (↑b0 / 1024) ∨ ↑b0 < ↑b1 ∧ t + 384 * ↑x✝ ∈ Icc (↑a1 / 1024) (↑b1 / 1024) -/ grind

theorem arcs.arc.spec (h : arc a b J0 J1) (ht : Within t a b0 a1 b) : In t J0 J1 4095 0 := by
  refine ⟨-(a / 393216), fun _ _ _ _ e => ?_⟩
  --> e : ends J0 J1 4095 0 x✝³ x✝² x✝¹ x✝  ⊢ Within (t + 384 * ↑(-(↑a / 393216))) J0 x✝² x✝¹ x✝
  simp only [Within, turn_eq, Int.floor_add_intCast, Int.ceil_add_intCast] at ht ⊢
  --> ht : ↑a ≤ ⌊1024 * t⌋ ∧ ⌈1024 * t⌉ ≤ ↑b ∧ (⌈1024 * t⌉ ≤ ↑b0 ∨ ↑a1 ≤ ⌊1024 * t⌋)
  --> ⊢ ↑J0 ≤ ⌊1024 * t⌋ + 393216 * -(↑a / 393216) ∧ ⌈1024 * t⌉ + 393216 * -(↑a / 393216) ≤ ↑x✝ ∧ (⌈1024 * t⌉ + 393216 * -(↑a / 393216) ≤ ↑x✝² ∨ ↑x✝¹ ≤ ⌊1024 * t⌋ + 393216 * -(↑a / 393216))
  run h; run e; grind

theorem arcs.make_set.spec (h : make_set a0 b0 a1 b1 J0 J1 J2 J3) (ht : Within t a0 b0 a1 b1) : In t J0 J1 J2 J3 := by
  run h; /-> a0_in : a0 < 1048576;  b0_in : b0 < 1048576;  a1_in : a1 < 1048576;  b1_in : b1 < 1048576;  J_start J_span : ℕ;  h_arc : arc a0 b1 J_start J_span  ⊢ In t J_start J_span 4095 0 -/ exact h_arc.spec ht
  --> a0_in : a0 < 1048576;  b0_in : b0 < 1048576;  a1_in : a1 < 1048576;  b1_in : b1 < 1048576
  --> J_start J_span : ℕ;  h_arc : arc a0 b1 J_start J_span;  J_head J_tail : ℕ;  J_head_in : J_head < 4096
  --> J_tail_in : J_tail < 4096;  r_a0 r_b0 r_a1 r_b1 : ℕ
  --> h_ends : ends J_start J_span J_head J_tail r_a0 r_b0 r_a1 r_b1;  turns : ℕ
  --> hturns : turns = a0 / 393216 * 393216;  make_set : r_a1 ≤ r_b0 ∨ b0 ≤ r_b0 + turns ∧ r_a1 + turns ≤ a1
  --> ⊢ In t J_start J_span J_head J_tail
  refine ⟨-(a0 / 393216), fun _ b a _ e => ?_⟩
  --> b a : ℕ;  e : ends J_start J_span J_head J_tail x✝¹ b a x✝
  --> ⊢ Within (t + 384 * ↑(-(↑a0 / 393216))) J_start b a x✝
  have := Int.ceil_le_floor_add_one (1024 * t)
  --> this : ⌈1024 * t⌉ ≤ ⌊1024 * t⌋ + 1
  simp only [Within, turn_eq, Int.floor_add_intCast, Int.ceil_add_intCast] at ht ⊢
  --> ht : ↑a0 ≤ ⌊1024 * t⌋ ∧ ⌈1024 * t⌉ ≤ ↑b1 ∧ (⌈1024 * t⌉ ≤ ↑b0 ∨ ↑a1 ≤ ⌊1024 * t⌋)
  --> ⊢ ↑J_start ≤ ⌊1024 * t⌋ + 393216 * -(↑a0 / 393216) ∧ ⌈1024 * t⌉ + 393216 * -(↑a0 / 393216) ≤ ↑x✝ ∧ (⌈1024 * t⌉ + 393216 * -(↑a0 / 393216) ≤ ↑b ∨ ↑a ≤ ⌊1024 * t⌋ + 393216 * -(↑a0 / 393216))
  have : b = r_b0 ∧ a = r_a1 := by run e; run h_ends; subst_vars; exact ⟨rfl, rfl⟩
  have := e.spec
  --> this : x✝¹ = J_start ∧ x✝¹ ≤ b ∧ b ≤ a ∧ a ≤ x✝ ∧ x✝ = J_start + J_span ∧ x✝ < 1048575
  run h_arc; /-> a_in : a0 < 1048576;  b_in : b1 < 1048576;  h_nat : 0 ≤ max (↑b1 - ↑a0) 0;  h_ends : ends (a0 % 393216) (max (↑b1 - ↑a0) 0).toNat J_head J_tail r_a0 r_b0 r_a1 r_b1;  e : ends (a0 % 393216) (max (↑b1 - ↑a0) 0).toNat J_head J_tail x✝¹ b a x✝;  this : x✝¹ = a0 % 393216 ∧ x✝¹ ≤ b ∧ b ≤ a ∧ a ≤ x✝ ∧ x✝ = a0 % 393216 + (max (↑b1 - ↑a0) 0).toNat ∧ x✝ < 1048575  ⊢ ↑(a0 % 393216) ≤ … ∧ … -/ omega

theorem arcs.piece.spec (h : piece J0 J1 J2 J3 i y a b next) (ht : From i t J0 J1 J2 J3) :
    Part t y a b ∨ next ≠ 1048575 ∧ From next t J0 J1 J2 J3 := by
  have : (1024 * y + a ≤ ⌊1024 * t⌋ ∧ ⌈1024 * t⌉ ≤ 1024 * y + b) ∧ b ≤ 1024 ∨ next ≠ 1048575 ∧ next ≤ ⌊1024 * t⌋ := by
    have := Int.ceil_le_floor_add_one (1024 * t); have := Int.floor_le_ceil (1024 * t)
    --> this✝ : ⌈1024 * t⌉ ≤ ⌊1024 * t⌋ + 1;  this : ⌊1024 * t⌋ ≤ ⌈1024 * t⌉
    run h
    --> J_start_in : J0 < 524288;  J_span_in : J1 < 524288;  J_head_in : J2 < 4096;  J_tail_in : J3 < 4096
    --> at_2_in : i < 1048576;  r_a0 r_b0 r_a1 r_b1 : ℕ;  h_ends : ends J0 J1 J2 J3 r_a0 r_b0 r_a1 r_b1
    --> y' : ℕ;  hy : y' = i / 1024;  r : ℕ;  hr : r = if i < r_a1 then r_b0 else r_b1;  b' : ℤ
    --> hb : b' = min (max (↑r - 1024 * ↑y') 0) 1024;  end_2 : ℤ;  hend_2 : end_2 = 1024 * ↑y' + b';  r_3 : ℤ
    --> h_join : if1 r_b0 r_a1 r_b1 end_2 r_3;  h_nat : 0 ≤ b';  h_nat_2 : 0 ≤ r_3
    --> ⊢ (1024 * ↑y' + ↑(i % 1024) ≤ ⌊1024 * t⌋ ∧ ⌈1024 * t⌉ ≤ 1024 * ↑y' + ↑b'.toNat) ∧ b'.toNat ≤ 1024 ∨ r_3.toNat ≠ 1048575 ∧ ↑r_3.toNat ≤ ⌊1024 * t⌋
    obtain ⟨_, _⟩ := ht h_ends; have := h_ends.spec.2.2.2.2.2
    --> left✝ : ↑i ≤ ⌊1024 * t⌋;  right✝ : ⌈1024 * t⌉ ≤ ↑r_b1 ∧ (⌈1024 * t⌉ ≤ ↑r_b0 ∨ ↑r_a1 ≤ ⌊1024 * t⌋)
    --> this : r_b1 < 1048575
    run h_join <;> grind
  refine this.imp (fun ⟨h, hb⟩ => ⟨t - y, ?_⟩) (.imp_right fun le _ _ _ _ e => ⟨le, (ht e).2⟩)
  --> x✝ : (1024 * ↑y + ↑a ≤ ⌊1024 * t⌋ ∧ ⌈1024 * t⌉ ≤ 1024 * ↑y + ↑b) ∧ b ≤ 1024
  --> h : 1024 * ↑y + ↑a ≤ ⌊1024 * t⌋ ∧ ⌈1024 * t⌉ ≤ 1024 * ↑y + ↑b;  hb : b ≤ 1024
  --> ⊢ t - ↑y ∈ Icc 0 1 ∧ t = ↑y + (t - ↑y) ∧ 1024 * (t - ↑y) ∈ Icc ↑a ↑b
  rw [Int.le_floor, Int.ceil_le] at h
  --> h : ↑(1024 * ↑y + ↑a) ≤ 1024 * t ∧ 1024 * t ≤ ↑(1024 * ↑y + ↑b)
  rify at h hb
  --> h : 1024 * ↑y + ↑a ≤ 1024 * t ∧ 1024 * t ≤ 1024 * ↑y + ↑b;  hb : ↑b ≤ 1024
  have := a.cast_nonneg (α := ℝ)
  --> this : 0 ≤ ↑a
  grind

/-- One round of `fold_pieces`. `P` and `Q` say that the old and the new state have dealt with `t`. -/
theorem arcs.piece.step {P Q : Prop} (h : piece J0 J1 J2 J3 i y a b next) (inv : From i t J0 J1 J2 J3 ∨ P)
    (visit : P ∨ Part t y a b → Q) : next ≠ 1048575 ∧ From next t J0 J1 J2 J3 ∨ Q := by
  have := h.spec (t := t); /-> this : From i t J0 J1 J2 J3 → Part t y a b ∨ next ≠ 1048575 ∧ From next t J0 J1 J2 J3 -/ tauto

end XY
end

section -- RF.Slopes
/-! What a tube is, and the calculus behind it. Nothing here mentions the code. -/

namespace XY
noncomputable section
open Set Filter Topology

scoped notation "OM" => (Real.pi / 192)

variable {V W f g : ℝ → ℝ} {a b c d p q s t u v x y : ℝ}

/-! ### Sines -/

theorem om_pos : 0 < OM := by positivity

theorem hasDerivAt_cs (t : ℝ) : HasDerivAt cs (OM * -sn t) t :=
  ((hasDerivAt_id' t).const_mul OM).cos.congr_deriv (by unfold sn; /-> ⊢ -Real.sin (Real.pi / 192 * t) * (Real.pi / 192 * 1) = Real.pi / 192 * -Real.sin (Real.pi / 192 * t) -/ ring)

theorem hasDerivAt_sn (t : ℝ) : HasDerivAt sn (OM * cs t) t :=
  ((hasDerivAt_id' t).const_mul OM).sin.congr_deriv (by unfold cs; /-> ⊢ Real.cos (Real.pi / 192 * t) * (Real.pi / 192 * 1) = Real.pi / 192 * Real.cos (Real.pi / 192 * t) -/ ring)

theorem nice_cs : Nice cs := ⟨cs_continuous, cs_periodic⟩

theorem cs_sub_96 (t : ℝ) : cs (t - 96) = sn t := by rw [cs, sn, ← Real.cos_sub_pi_div_two]; /-> ⊢ Real.cos (Real.pi / 192 * (t - 96)) = Real.cos (Real.pi / 192 * t - Real.pi / 2) -/ ring_nf

theorem sn_sub_96 (t : ℝ) : sn (t - 96) = -cs t := by rw [cs, sn, ← Real.sin_sub_pi_div_two]; /-> ⊢ Real.sin (Real.pi / 192 * (t - 96)) = Real.sin (Real.pi / 192 * t - Real.pi / 2) -/ ring_nf

theorem nice_sn : Nice sn := by simpa only [cs_sub_96] using nice_cs_sub 96

theorem sn_sub_comm (s t : ℝ) : sn (s - t) = -sn (t - s) := by rw [sn, sn, ← Real.sin_neg]; /-> ⊢ Real.sin (Real.pi / 192 * (s - t)) = Real.sin (-(Real.pi / 192 * (t - s))) -/ ring_nf

theorem Nice.congr (h : Nice V) (k : ℤ) (hk : k % 384 = 0 := by omega)
    (e : s = t + k := by push_cast; ring) : V s = V t := by
  obtain ⟨m, rfl⟩ := Int.dvd_of_emod_eq_zero hk
  --> m : ℤ;  hk : 384 * m % 384 = 0;  e : s = t + ↑(384 * m)
  rw [e, ← h.per.int_mul m t]; push_cast; /-> ⊢ V (t + 384 * ↑m) = V (t + ↑m * 384) -/ ring_nf

theorem taylor_step (n : ℕ) (h : ∀ z, |g z| ≤ (OM * |z|) ^ n / n.factorial) (h0 : f 0 = 0)
    (hf : ∀ z, HasDerivAt f (OM * g z) z) (z : ℝ) : |f z| ≤ (OM * |z|) ^ (n + 1) / (n + 1).factorial := by
  have d (u : ℝ) := (hf (u * z)).comp u (hasDerivAt_mul_const z)
  --> d : ∀ (u : ℝ), HasDerivAt (f ∘ fun x => x * z) (Real.pi / 192 * g (u * z) * z) u
  have := image_norm_le_of_norm_deriv_right_le_deriv_boundary (a := 0) (b := 1)
    (fun u _ => (d u).continuousAt.continuousWithinAt) (fun u _ => (d u).hasDerivWithinAt) (by simp [h0])
    (fun u => (hasDerivAt_pow (n + 1) u).mul_const ((OM * |z|) ^ (n + 1) / (n + 1).factorial))
    (fun u hu => ?_) (right_mem_Icc.2 zero_le_one)
  --> this : ‖(f ∘ fun x => x * z) 1‖ ≤ 1 ^ (n + 1) * ((Real.pi / 192 * |z|) ^ (n + 1) / ↑(n + 1).factorial)
  · simpa using this
  --> u : ℝ;  hu : u ∈ Ico 0 1
  --> ⊢ ‖Real.pi / 192 * g (u * z) * z‖ ≤ ↑(n + 1) * u ^ (n + 1 - 1) * ((Real.pi / 192 * |z|) ^ (n + 1) / ↑(n + 1).factorial)
  · grw [Real.norm_eq_abs, abs_mul, abs_mul, h, abs_mul, abs_of_pos om_pos, abs_of_nonneg hu.1]
    --> ⊢ Real.pi / 192 * ((Real.pi / 192 * (u * |z|)) ^ n / ↑n.factorial) * |z| ≤ …
    simp only [Nat.factorial_succ, Nat.cast_mul, Nat.add_sub_cancel, mul_pow, pow_succ]
    --> ⊢ Real.pi / 192 * ((Real.pi / 192) ^ n * (u ^ n * |z| ^ n) / ↑n.factorial) * |z| ≤ ↑(n + 1) * u ^ n * ((Real.pi / 192) ^ n * |z| ^ n * (Real.pi / 192 * |z|) / (↑(n + 1) * ↑n.factorial))
    exact le_of_eq (by field_simp)

theorem cs_linear (k z : ℝ) : |cs (k + z) - (cs k - OM * sn k * z)| ≤ (OM * |z|) ^ 2 / 2 := by
  have := taylor_step (f := fun z => sn k - sn (k + z)) (g := fun z => -cs (k + z)) 0 (by simp [abs_cs_le]) (by simp)
    fun z => (((hasDerivAt_sn _).comp_const_add k z).const_sub _).congr_deriv (by ring)
  --> this : ∀ (z : ℝ), |sn k - sn (k + z)| ≤ (Real.pi / 192 * |z|) ^ (0 + 1) / ↑(0 + 1).factorial
  exact taylor_step (f := fun z => cs (k + z) - (cs k - OM * sn k * z)) 1 this (by simp) (fun z =>
    (((hasDerivAt_cs _).comp_const_add k z).sub (((hasDerivAt_id' z).const_mul _).const_sub _)).congr_deriv (by ring)) z

theorem sn_linear (k z : ℝ) : |sn (k + z) - (sn k + OM * cs k * z)| ≤ (OM * |z|) ^ 2 / 2 := by
  simpa [sub_add_eq_add_sub, cs_sub_96, sn_sub_96] using cs_linear (k - 96) z

theorem sn_quadratic (k z : ℝ) :
    |sn (k + z) - (sn k + OM * cs k * z - OM ^ 2 / 2 * sn k * z ^ 2)| ≤ (OM * |z|) ^ 3 / 6 :=
  taylor_step (f := fun z => sn (k + z) - (sn k + OM * cs k * z - OM ^ 2 / 2 * sn k * z ^ 2)) 2 (cs_linear k) (by simp)
    (fun z => (((hasDerivAt_sn _).comp_const_add k z).sub ((((hasDerivAt_id' z).const_mul _).const_add _).sub
      ((hasDerivAt_pow 2 z).const_mul _))).congr_deriv (by push_cast; ring)) z

/-! ### Functions with no concave corner -/

/-- A function with derivative `p` touches `V` from below at `t`. -/
def Touch (V : ℝ → ℝ) (p t : ℝ) : Prop := ∃ φ, HasDerivAt φ p t ∧ ∀ᶠ s in 𝓝 t, φ s - φ t ≤ V s - V t

theorem _root_.HasDerivAt.touch (h : HasDerivAt V p t) : Touch V p t := ⟨V, h, by simp⟩

theorem Touch.add : Touch V p t → Touch W q t → Touch (fun s => V s + W s) (p + q) t
  | ⟨_, d, h⟩, ⟨_, d', h'⟩ => ⟨_, d.fun_add d', by filter_upwards [h, h'] with s _ _; /-> s : ℝ;  a✝¹ : w✝¹ s - w✝¹ t ≤ V s - V t;  a✝ : w✝ s - w✝ t ≤ W s - W t  ⊢ w✝¹ s + w✝ s - (w✝¹ t + w✝ t) ≤ V s + W s - (V t + W t) -/ linarith⟩

theorem Touch.comp (d : HasDerivAt f q t) : Touch V p (f t) → Touch (fun s => V (f s)) (p * q) t
  | ⟨_, d', h⟩ => ⟨_, d'.comp t d, d.continuousAt.eventually h⟩

theorem IsMaxAt.symm (h : IsMaxAt V W t) : IsMaxAt W V t := fun s => by linarith [h s]

theorem IsMaxAt.of_touch (h : IsMaxAt V W t) : Touch V p t → Touch W q t → HasDerivAt W (-p) t := by
  rintro ⟨φ, dφ, hφ⟩ ⟨ψ, dψ, hψ⟩
  --> φ : ℝ → ℝ;  dφ : HasDerivAt φ p t;  hφ : ∀ᶠ (s : ℝ) in 𝓝 t, φ s - φ t ≤ V s - V t;  ψ : ℝ → ℝ
  --> dψ : HasDerivAt ψ q t;  hψ : ∀ᶠ (s : ℝ) in 𝓝 t, ψ s - ψ t ≤ W s - W t
  obtain rfl : -p = q := neg_eq_of_add_eq_zero_right <|
    IsLocalMax.hasDerivAt_eq_zero (by filter_upwards [hφ, hψ] with s _ _; linarith [h s]) (dφ.fun_add dψ)
  simp only [hasDerivAt_iff_isLittleO, Asymptotics.isLittleO_iff, Real.norm_eq_abs, abs_le, smul_eq_mul] at *
  --> dφ : ∀ ⦃c : ℝ⦄, 0 < c → ∀ᶠ (x : ℝ) in 𝓝 t, -(c * |x - t|) ≤ φ x - φ t - (x - t) * p ∧ φ x - φ t - (x - t) * p ≤ c * |x - t|
  --> dψ : ∀ ⦃c : ℝ⦄, 0 < c → ∀ᶠ (x : ℝ) in 𝓝 t, -(c * |x - t|) ≤ ψ x - ψ t - (x - t) * -p ∧ ψ x - ψ t - (x - t) * -p ≤ c * |x - t|
  --> ⊢ ∀ ⦃c : ℝ⦄, 0 < c → ∀ᶠ (x : ℝ) in 𝓝 t, -(c * |x - t|) ≤ W x - W t - (x - t) * -p ∧ W x - W t - (x - t) * -p ≤ c * |x - t|
  intro c hc
  --> c : ℝ;  hc : 0 < c
  filter_upwards [hφ, hψ, dφ hc, dψ hc] with s _ _ _ _
  --> s : ℝ;  a✝³ : φ s - φ t ≤ V s - V t;  a✝² : ψ s - ψ t ≤ W s - W t
  --> a✝¹ : -(c * |s - t|) ≤ φ s - φ t - (s - t) * p ∧ φ s - φ t - (s - t) * p ≤ c * |s - t|
  --> a✝ : -(c * |s - t|) ≤ ψ s - ψ t - (s - t) * -p ∧ ψ s - ψ t - (s - t) * -p ≤ c * |s - t|
  --> ⊢ -(c * |s - t|) ≤ W s - W t - (s - t) * -p ∧ W s - W t - (s - t) * -p ≤ c * |s - t|
  constructor <;> linarith [h s]

theorem le_of_touch (hV : Continuous V) (hab : a ≤ b) (h : ∀ t ∈ Ioo a b, ∃ p, Touch V p t ∧ 0 ≤ p) : V a ≤ V b := by
  obtain rfl | hab := hab.eq_or_lt
  --> hab : a ≤ a;  h : ∀ t ∈ Ioo a a, ∃ p, Touch V p t ∧ 0 ≤ p  ⊢ V a ≤ V a
  · rfl
  --> hab : a < b
  refine closure_minimal (s := Ioo a b) (fun c hc => ?_) (isClosed_le hV continuous_const) (by simp [hab.ne, hab.le])
  --> c : ℝ;  hc : c ∈ Ioo a b  ⊢ c ∈ {b_1 | V b_1 ≤ V b}
  refine neg_le_neg_iff.1 <| image_le_of_liminf_slope_right_le_deriv_boundary (f := fun t => -V t) (by fun_prop) le_rfl
    continuousOn_const (fun t _ => hasDerivWithinAt_const t _ (-V c)) (fun t ht r hr => ?_) (right_mem_Icc.2 hc.2.le)
  --> t : ℝ;  ht : t ∈ Ico c b;  r : ℝ;  hr : 0 < r  ⊢ ∃ᶠ (z : ℝ) in 𝓝[>] t, slope (fun t => -V t) t z < r
  obtain ⟨p, ⟨φ, d, hφ⟩, hp⟩ := h t ⟨hc.1.trans_le ht.1, ht.2⟩
  --> p : ℝ;  hp : 0 ≤ p;  φ : ℝ → ℝ;  d : HasDerivAt φ p t;  hφ : ∀ᶠ (s : ℝ) in 𝓝 t, φ s - φ t ≤ V s - V t
  apply Eventually.frequently
  --> ⊢ ∀ᶠ (x : ℝ) in 𝓝[>] t, slope (fun t => -V t) t x < r
  filter_upwards [(hasDerivAt_iff_tendsto_slope_left_right.1 d.fun_neg).2.eventually_lt_const (u := r) (by linarith),
    nhdsWithin_le_nhds hφ, self_mem_nhdsWithin] with s h1 (h2 : _ - _ ≤ _) (h3 : t < s)
  --> s : ℝ;  h1 : slope (fun i => -φ i) t s < r;  h2 : φ s - φ t ≤ V s - V t;  h3 : t < s
  --> ⊢ slope (fun t => -V t) t s < r
  rw [slope_def_field, div_lt_iff₀ (sub_pos.2 h3)] at *
  --> h1 : -φ s - -φ t < r * (s - t)  ⊢ -V s - -V t < r * (s - t)
  linarith

theorem ge_of_touch (hV : Continuous V) (hab : a ≤ b) (h : ∀ t ∈ Ioo a b, ∃ p, Touch V p t ∧ p ≤ 0) : V b ≤ V a := by
  simpa using le_of_touch (V := fun t => V (-t)) (by fun_prop) (neg_le_neg hab) fun t ht =>
    let ⟨p, h, hp⟩ := h (-t) (by grind); ⟨_, h.comp (hasDerivAt_neg t), by simpa⟩

structure Soft (V : ℝ → ℝ) : Prop extends Nice V where
  touch : ∀ t, ∃ p, Touch V p t

theorem Soft.const (c : ℝ) : Soft fun _ => c := ⟨.const c, fun t => ⟨_, (hasDerivAt_const t c).touch⟩⟩

theorem soft_cs : Soft cs := ⟨nice_cs, fun t => ⟨_, (hasDerivAt_cs t).touch⟩⟩

theorem Soft.add (hV : Soft V) (hW : Soft W) : Soft fun t => V t + W t :=
  ⟨hV.1.add hW.1, fun t => let ⟨_, h⟩ := hV.touch t; let ⟨_, h'⟩ := hW.touch t; ⟨_, h.add h'⟩⟩

theorem Soft.move (hV : Soft V) (c : ℝ) : Soft fun t => V (t - c) :=
  ⟨⟨hV.cont.comp (by fun_prop), hV.per.sub_const c⟩,
    fun t => let ⟨_, h⟩ := hV.touch (t - c); ⟨_, h.comp ((hasDerivAt_id' t).sub_const c)⟩⟩

theorem Soft.act (hV : Soft V) (g : ℕ) : Soft fun t => V (act g t) :=
  have d : Differentiable ℝ (XY.act g) := by unfold XY.act; /-> ⊢ Differentiable ℝ fun t => (if g < 3 then t else -t) + 128 * ↑(g % 3) -/ split_ifs <;> fun_prop
  ⟨hV.1.act g, fun t => let ⟨_, h⟩ := hV.touch (XY.act g t); ⟨_, h.comp (d t).hasDerivAt⟩⟩

theorem Soft.look (hV : Soft V) (a g : ℕ) : Soft (look a g V) := (soft_cs.move _).add (hV.act g)

/-- Stationarity. -/
theorem IsMaxAt.hasDerivAt (h : IsMaxAt f W t) (d : HasDerivAt f p t) (hW : Soft W) : HasDerivAt W (-p) t :=
  h.of_touch d.touch (hW.touch t).choose_spec

/-- `s` attains `bond f t`. -/
def Attains (f : ℝ → ℝ) (t s : ℝ) : Prop := IsMaxAt (fun s => cs (s - t)) f s

theorem Attains.eq (h : Attains f t s) : bond f t = f s + cs (t - s) := by
  simpa only [bond_eq_F, cs_sub_comm t] using (IsMaxAt.symm h).F_eq

theorem Nice.attains (hf : Nice f) (h : XY.bond f t = f s + cs (t - s)) : Attains f t s := fun r => by
  --> ⊢ (fun s => cs (s - t)) r + f r ≤ (fun s => cs (s - t)) s + f s
  simpa only [h, cs_sub_comm t, add_comm] using le_bond hf r t

theorem Nice.exists_attains (hf : Nice f) (t : ℝ) : ∃ s, Attains f t s := exists_isMaxAt (nice_cs_sub t) hf

theorem IsMaxAt.turn (h : IsMaxAt f W t) (hf : Nice f) (hW : Nice W) (m : ℤ) : IsMaxAt f W (t + 384 * m) :=
  fun s => (h s).trans ((hf.add hW).congr (384 * m)).ge

theorem Attains.turn (h : Attains f t s) (hf : Nice f) (k m : ℤ) : Attains f (t + 384 * k) (s + 384 * m) := by
  have (r : ℝ) : cs (r - t) = cs (r - (t + 384 * k)) := nice_cs.congr (384 * k)
  simpa only [this, Attains] using IsMaxAt.turn h (nice_cs_sub t) hf m

theorem Attains.hasDerivAt (h : Attains f t s) (hf : Soft f) : HasDerivAt f (OM * sn (s - t)) s := by
  simpa using IsMaxAt.hasDerivAt h ((hasDerivAt_cs _).comp_sub_const s t) hf

theorem Attains.touch (h : Attains f t s) (hf : Nice f) : Touch (bond f) (OM * sn (s - t)) t :=
  ⟨_, ((hasDerivAt_cs _).comp_sub_const t s).congr_deriv (by rw [sn_sub_comm s]),
    .of_forall fun r => by linarith [h.eq, le_bond hf s r]⟩

/-! ### One tile -/

def lerp (a b u : ℝ) : ℝ := a + (b - a) * u

/-- The integral of `lerp a b` from 0 to `u`, in radians. -/
def along (a b u : ℝ) : ℝ := OM * (u * (a + (b - a) * u / 2))

theorem lerp_mono (h0 : a ≤ c) (h1 : b ≤ d) (hu : u ∈ Icc 0 1) : lerp a b u ≤ lerp c d u := by
  unfold lerp; /-> ⊢ a + (b - a) * u ≤ c + (d - c) * u -/ nlinarith [hu.1, hu.2]

theorem along_sub : along a b v - along a b u = OM * (v - u) * lerp a b ((u + v) / 2) := by unfold along lerp; /-> ⊢ Real.pi / 192 * (v * (a + (b - a) * v / 2)) - Real.pi / 192 * (u * (a + (b - a) * u / 2)) = Real.pi / 192 * (v - u) * (a + (b - a) * ((u + v) / 2)) -/ ring

theorem hasDerivAt_along : HasDerivAt (along a b) (OM * lerp a b u) u :=
  (((hasDerivAt_id' u).mul ((((hasDerivAt_id' u).const_mul _).div_const _).const_add _)).const_mul _).congr_deriv
    (by unfold lerp; /-> ⊢ Real.pi / 192 * (1 * (a + (b - a) * u / 2) + u * ((b - a) * 1 / 2)) = Real.pi / 192 * (a + (b - a) * u) -/ ring)

structure Lines where (lo0 lo1 hi0 hi1 : ℝ) deriving Inhabited

namespace Lines
variable (l m : Lines)

def Has (u p : ℝ) : Prop := lerp l.lo0 l.lo1 u ≤ p ∧ p ≤ lerp l.hi0 l.hi1 u

def add : Lines := ⟨l.lo0 + m.lo0, l.lo1 + m.lo1, l.hi0 + m.hi0, l.hi1 + m.hi1⟩

def mirror : Lines := ⟨-l.hi1, -l.hi0, -l.lo1, -l.lo0⟩

/-- `l ≤ m` is `contains(m, l)`, and `l ⊔ m` is `join(l, m)`. -/
instance semilatticeSup : SemilatticeSup Lines where
  le l m := m.lo0 ≤ l.lo0 ∧ m.lo1 ≤ l.lo1 ∧ l.hi0 ≤ m.hi0 ∧ l.hi1 ≤ m.hi1
  sup l m := ⟨min l.lo0 m.lo0, min l.lo1 m.lo1, max l.hi0 m.hi0, max l.hi1 m.hi1⟩
  le_refl := by simp
  le_trans := by grind
  le_antisymm | ⟨_, _, _, _⟩, ⟨_, _, _, _⟩ => by grind
  le_sup_left := by simp
  le_sup_right := by simp
  sup_le := by simp +contextual

end Lines

variable {l m : Lines}

theorem Lines.Has.mono (h : l.Has u p) (hu : u ∈ Icc 0 1) (le : l ≤ m) : m.Has u p :=
  ⟨(lerp_mono le.1 le.2.1 hu).trans h.1, h.2.trans (lerp_mono le.2.2.1 le.2.2.2 hu)⟩

/-- On `[x, x + 1]`, the slope of `V` per radian lies between the lines. -/
def Slopes (V : ℝ → ℝ) (x : ℝ) (l : Lines) : Prop := ∀ u v, 0 ≤ u → u ≤ v → v ≤ 1 →
  along l.lo0 l.lo1 v - along l.lo0 l.lo1 u ≤ V (x + v) - V (x + u) ∧
  V (x + v) - V (x + u) ≤ along l.hi0 l.hi1 v - along l.hi0 l.hi1 u

theorem Slopes.of_touch (hV : Continuous V) (h : ∀ u ∈ Ioo 0 1, ∃ p, Touch V (OM * p) (x + u) ∧ l.Has u p) :
    Slopes V x l := by
  intro u v h0 huv h1
  --> u v : ℝ;  h0 : 0 ≤ u;  huv : u ≤ v;  h1 : v ≤ 1
  --> ⊢ along l.lo0 l.lo1 v - along l.lo0 l.lo1 u ≤ V (x + v) - V (x + u) ∧ V (x + v) - V (x + u) ≤ along l.hi0 l.hi1 v - along l.hi0 l.hi1 u
  have c (a b) : Continuous fun u => V (x + u) + -along a b u := by unfold along; /-> ⊢ Continuous fun u => V (x + u) + -(Real.pi / 192 * (u * (a + (b - a) * u / 2))) -/ fun_prop
  have d {a b u p} (h : Touch V p (x + u)) :=
    (h.comp ((hasDerivAt_id' u).const_add x)).add (hasDerivAt_along (a := a) (b := b)).fun_neg.touch
  --> d : ∀ {a b u p : ℝ}, Touch V p (x + u) → Touch (fun s => V (x + s) + -along a b s) (p * 1 + -(Real.pi / 192 * lerp a b u)) u
  choose p hp hl using fun w hw => h w (Ioo_subset_Ioo h0 h1 hw)
  --> p : (w : ℝ) → w ∈ Ioo u v → ℝ
  --> hp : ∀ (w : ℝ) (hw : w ∈ Ioo u v), Touch V (Real.pi / 192 * p w hw) (x + w)
  --> hl : ∀ (w : ℝ) (hw : w ∈ Ioo u v), l.Has w (p w hw)
  have lo := le_of_touch (c l.lo0 l.lo1) huv fun w hw => ⟨_, d (hp w hw), by grw [(hl w hw).1]; /-> w : ℝ;  hw : w ∈ Ioo u v  ⊢ 0 ≤ Real.pi / 192 * p w hw * 1 + -(Real.pi / 192 * p w hw) -/ simp⟩
  --> lo : V (x + u) + -along l.lo0 l.lo1 u ≤ V (x + v) + -along l.lo0 l.lo1 v
  have hi := ge_of_touch (c l.hi0 l.hi1) huv fun w hw => ⟨_, d (hp w hw), by grw [(hl w hw).2]; /-> w : ℝ;  hw : w ∈ Ioo u v  ⊢ Real.pi / 192 * lerp l.hi0 l.hi1 w * 1 + -(Real.pi / 192 * lerp l.hi0 l.hi1 w) ≤ 0 -/ simp⟩
  --> hi : V (x + v) + -along l.hi0 l.hi1 v ≤ V (x + u) + -along l.hi0 l.hi1 u
  constructor <;> linarith

namespace Slopes
variable (h : Slopes V x l)
include h

theorem mono (le : l ≤ m) : Slopes V x m := fun u v h0 huv h1 => by
  --> ⊢ along m.lo0 m.lo1 v - along m.lo0 m.lo1 u ≤ V (x + v) - V (x + u) ∧ V (x + v) - V (x + u) ≤ along m.hi0 m.hi1 v - along m.hi0 m.hi1 u
  have hw : (u + v) / 2 ∈ Icc 0 1 := by constructor <;> linarith
  have := sub_nonneg.2 huv
  --> this : 0 ≤ v - u
  refine (h u v h0 huv h1).imp (le_trans ?_) (le_trans · ?_) <;> rw [along_sub, along_sub] <;> gcongr 1
  --> ⊢ lerp m.lo0 m.lo1 ((u + v) / 2) ≤ lerp l.lo0 l.lo1 ((u + v) / 2)
  exacts [lerp_mono le.1 le.2.1 hw, lerp_mono le.2.2.1 le.2.2.2 hw]

theorem add (h' : Slopes W x m) : Slopes (fun t => V t + W t) x (l.add m) := fun u v h0 huv h1 => by
  --> ⊢ along (l.add m).lo0 (l.add m).lo1 v - along (l.add m).lo0 (l.add m).lo1 u ≤ (fun t => V t + W t) (x + v) - (fun t => V t + W t) (x + u) ∧ (fun t => V t + W t) (x + v) - (fun t => V t + W t) (x + u) ≤ along (l.add m).hi0 (l.add m).hi1 v - along (l.add m).hi0 (l.add m).hi1 u
  have h := h u v h0 huv h1; have h' := h' u v h0 huv h1
  --> h : along l.lo0 l.lo1 v - along l.lo0 l.lo1 u ≤ V (x + v) - V (x + u) ∧ V (x + v) - V (x + u) ≤ along l.hi0 l.hi1 v - along l.hi0 l.hi1 u
  --> h' : along m.lo0 m.lo1 v - along m.lo0 m.lo1 u ≤ W (x + v) - W (x + u) ∧ W (x + v) - W (x + u) ≤ along m.hi0 m.hi1 v - along m.hi0 m.hi1 u
  simp only [along, Lines.add] at h h' ⊢
  --> h : Real.pi / 192 * (v * (l.lo0 + (l.lo1 - l.lo0) * v / 2)) - Real.pi / 192 * (u * (l.lo0 + (l.lo1 - l.lo0) * u / 2)) ≤ V (x + v) - V (x + u) ∧ V (x + v) - V (x + u) ≤ Real.pi / 192 * (v * (l.hi0 + (l.hi1 - l.hi0) * v / 2)) - Real.pi / 192 * (u * (l.hi0 + (l.hi1 - l.hi0) * u / 2))
  --> h' : Real.pi / 192 * (v * (m.lo0 + (m.lo1 - m.lo0) * v / 2)) - Real.pi / 192 * (u * (m.lo0 + (m.lo1 - m.lo0) * u / 2)) ≤ W (x + v) - W (x + u) ∧ W (x + v) - W (x + u) ≤ Real.pi / 192 * (v * (m.hi0 + (m.hi1 - m.hi0) * v / 2)) - Real.pi / 192 * (u * (m.hi0 + (m.hi1 - m.hi0) * u / 2))
  --> ⊢ (long)
  constructor <;> linarith

theorem congr (e : ∀ u, W (y + u) = V (x + u)) : Slopes W y l := by simpa only [Slopes, e] using h

theorem mirror (e : ∀ u, W (y + u) = V (x + (1 - u))) : Slopes W y l.mirror := fun u v h0 huv h1 => by
  --> ⊢ along l.mirror.lo0 l.mirror.lo1 v - along l.mirror.lo0 l.mirror.lo1 u ≤ W (y + v) - W (y + u) ∧ W (y + v) - W (y + u) ≤ along l.mirror.hi0 l.mirror.hi1 v - along l.mirror.hi0 l.mirror.hi1 u
  have h := h (1 - v) (1 - u) (by linarith) (by linarith) (by linarith)
  --> h : along l.lo0 l.lo1 (1 - u) - along l.lo0 l.lo1 (1 - v) ≤ V (x + (1 - u)) - V (x + (1 - v)) ∧ V (x + (1 - u)) - V (x + (1 - v)) ≤ along l.hi0 l.hi1 (1 - u) - along l.hi0 l.hi1 (1 - v)
  simp only [along, Lines.mirror, e] at h ⊢
  --> h : Real.pi / 192 * ((1 - u) * (l.lo0 + (l.lo1 - l.lo0) * (1 - u) / 2)) - Real.pi / 192 * ((1 - v) * (l.lo0 + (l.lo1 - l.lo0) * (1 - v) / 2)) ≤ V (x + (1 - u)) - V (x + (1 - v)) ∧ V (x + (1 - u)) - V (x + (1 - v)) ≤ Real.pi / 192 * ((1 - u) * (l.hi0 + (l.hi1 - l.hi0) * (1 - u) / 2)) - Real.pi / 192 * ((1 - v) * (l.hi0 + (l.hi1 - l.hi0) * (1 - v) / 2))
  --> ⊢ Real.pi / 192 * (v * (-l.hi1 + (-l.hi0 - -l.hi1) * v / 2)) - Real.pi / 192 * (u * (-l.hi1 + (-l.hi0 - -l.hi1) * u / 2)) ≤ V (x + (1 - v)) - V (x + (1 - u)) ∧ V (x + (1 - v)) - V (x + (1 - u)) ≤ Real.pi / 192 * (v * (-l.lo1 + (-l.lo0 - -l.lo1) * v / 2)) - Real.pi / 192 * (u * (-l.lo1 + (-l.lo0 - -l.lo1) * u / 2))
  constructor <;> linarith

theorem left (hu : u ∈ Icc 0 1) : V x + along l.lo0 l.lo1 u ≤ V (x + u) ∧ V (x + u) ≤ V x + along l.hi0 l.hi1 u := by
  simpa [along, le_sub_iff_add_le', add_comm (V x)] using h 0 u le_rfl hu.1 hu.2

theorem right (hu : u ∈ Icc 0 1) :
    V (x + 1) + along (-l.hi1) (-l.hi0) u ≤ V (x + (1 - u)) ∧ V (x + (1 - u)) ≤ V (x + 1) + along (-l.lo1) (-l.lo0) u := by
  simpa [Lines.mirror] using (h.mirror (W := fun u => V (x + (1 - u))) (y := 0) (by simp)).left hu

theorem step : V (x + 1) - V x ∈ Icc (OM / 2 * (l.lo0 + l.lo1)) (OM / 2 * (l.hi0 + l.hi1)) := by
  have := h.left (u := 1) (by simp)
  --> this : V x + along l.lo0 l.lo1 1 ≤ V (x + 1) ∧ V (x + 1) ≤ V x + along l.hi0 l.hi1 1
  unfold along at this
  --> this : V x + Real.pi / 192 * (1 * (l.lo0 + (l.lo1 - l.lo0) * 1 / 2)) ≤ V (x + 1) ∧ V (x + 1) ≤ V x + Real.pi / 192 * (1 * (l.hi0 + (l.hi1 - l.hi0) * 1 / 2))
  constructor <;> linarith

theorem has (hu : u ∈ Icc 0 1) (d : HasDerivAt V (OM * p) (x + u)) : l.Has u p := by
  have acc := (uniqueDiffOn_Icc_zero_one u hu).accPt
  --> acc : AccPt u (𝓟 (Icc 0 1))
  have d := d.comp_const_add x u
  --> d : HasDerivAt (fun x_1 => V (x + x_1)) (Real.pi / 192 * p) u
  refine ⟨le_of_mul_le_mul_left (sub_nonneg.1 ?_) om_pos, le_of_mul_le_mul_left (sub_nonneg.1 ?_) om_pos⟩
  --> ⊢ 0 ≤ Real.pi / 192 * p - Real.pi / 192 * lerp l.lo0 l.lo1 u
  · exact (d.fun_sub hasDerivAt_along).hasDerivWithinAt.nonneg_of_monotoneOn acc
      fun u hu v hv huv => by linarith [h u v hu.1 huv hv.2]
  --> ⊢ 0 ≤ Real.pi / 192 * lerp l.hi0 l.hi1 u - Real.pi / 192 * p
  · exact (hasDerivAt_along.fun_sub d).hasDerivWithinAt.nonneg_of_monotoneOn acc
      fun u hu v hv huv => by linarith [h u v hu.1 huv hv.2]

end Slopes

/-! ### Tubes. A family is a function `ℕ → Row`. -/

structure Row where
  lines : ℕ → Lines
  (lo hi : ℕ → ℝ)

structure Fits (R : Row) (V : ℝ → ℝ) : Prop extends Soft V where
  tile : ∀ x : ℕ, x < 384 → Slopes V x (R.lines x)
  zero : R.lo 0 = 0 ∧ R.hi 0 = 0
  step : ∀ x : ℕ, x < 384 → V (x + 1) - V x ∈ Icc (R.lo (x + 1) - R.lo x) (R.hi (x + 1) - R.hi x)

namespace Fits
variable {R R' : Row} (h : Fits R V)
include h

theorem add_const (c : ℝ) : Fits R fun t => V t + c :=
  ⟨h.1.add (.const c), by simpa only [Slopes, add_sub_add_right_eq_sub] using h.tile, h.zero,
    by simpa only [add_sub_add_right_eq_sub] using h.step⟩

theorem copy (e : ∀ x < 384, R'.lines x = R.lines x) (e' : ∀ x < 385, R'.lo x = R.lo x ∧ R'.hi x = R.hi x) : Fits R' V :=
  ⟨h.1, fun x hx => e x hx ▸ h.tile x hx, by simpa [e'] using h.zero,
    fun x hx => by simpa only [e' x (by omega), e' (x + 1) (by omega)] using h.step x hx⟩

theorem moved {x : ℕ} (y k : ℤ) (hx : x = (y - k) % 384) : Slopes (fun t => V (t - k)) y (R.lines x) :=
  (h.tile x (by omega)).congr fun _ => h.congr (y - k - x)

theorem acted {x g : ℕ} {y : ℤ} (hg : g < 6) (hx : x = ((if g < 3 then y else -y) + 128 * (g % 3 : ℕ) - (g / 3 : ℕ)) % 384) :
    Slopes (fun t => V (act g t)) y (if g < 3 then R.lines x else (R.lines x).mirror) := by
  have := h.tile x (by omega)
  --> this : Slopes V (↑x) (R.lines x)
  unfold act
  --> ⊢ Slopes (fun t => V ((if g < 3 then t else -t) + 128 * ↑(g % 3))) (↑y) …
  generalize g % 3 = k at *
  --> k : ℕ;  hx : ↑x = ((if g < 3 then y else -y) + 128 * ↑k - ↑(g / 3)) % 384
  --> ⊢ Slopes (fun t => V ((if g < 3 then t else -t) + 128 * ↑k)) (↑y) …
  split_ifs at *
  --> h✝ : g < 3;  hx : ↑x = (y + 128 * ↑k - ↑(g / 3)) % 384
  --> ⊢ Slopes (fun t => V (t + 128 * ↑k)) (↑y) (R.lines x)
  exacts [this.congr fun _ => h.congr (y + 128 * k - x), this.mirror fun _ => h.congr (128 * k - y - 1 - x)]

theorem sub {x y : ℕ} (le : x ≤ y) (hy : y ≤ 384) : R.lo y - R.lo x ≤ V y - V x ∧ V y - V x ≤ R.hi y - R.hi x := by
  induction y, le using Nat.le_induction with
  --> hy : x ≤ 384  ⊢ R.lo x - R.lo x ≤ V ↑x - V ↑x ∧ V ↑x - V ↑x ≤ R.hi x - R.hi x
  | base => simp
  --> ih : y ≤ 384 → R.lo y - R.lo x ≤ V ↑y - V ↑x ∧ V ↑y - V ↑x ≤ R.hi y - R.hi x;  hy : y + 1 ≤ 384
  --> ⊢ R.lo (y + 1) - R.lo x ≤ V ↑(y + 1) - V ↑x ∧ V ↑(y + 1) - V ↑x ≤ R.hi (y + 1) - R.hi x
  | succ y _ ih => have ⟨_, _⟩ := h.step y hy; have := ih (by omega); push_cast; /-> left✝ : R.lo (y + 1) - R.lo y ≤ V (↑y + 1) - V ↑y;  right✝ : V (↑y + 1) - V ↑y ≤ R.hi (y + 1) - R.hi y;  this : R.lo y - R.lo x ≤ V ↑y - V ↑x ∧ V ↑y - V ↑x ≤ R.hi y - R.hi x  ⊢ R.lo (y + 1) - R.lo x ≤ V (↑y + 1) - V ↑x ∧ V (↑y + 1) - V ↑x ≤ R.hi (y + 1) - R.hi x -/ constructor <;> linarith

theorem rise {y c : ℕ} (hy : y < 384) (hc : c < 384) : V y - V c ≤
    min (R.hi y - R.hi c + if y < c then R.hi 384 else 0) (R.lo y - R.lo c - if y < c then 0 else R.lo 384) := by
  have e : V (384 : ℕ) = V (0 : ℕ) := h.congr 384
  have z := h.zero
  --> z : R.lo 0 = 0 ∧ R.hi 0 = 0
  split_ifs with le
  --> le : y < c  ⊢ V ↑y - V ↑c ≤ min (R.hi y - R.hi c + R.hi 384) (R.lo y - R.lo c - 0)
  · exact le_min (by linarith [h.sub y.zero_le hy.le, h.sub hc.le le_rfl]) (by linarith [h.sub le.le hc.le])
  --> le : ¬y < c  ⊢ V ↑y - V ↑c ≤ min (R.hi y - R.hi c + 0) (R.lo y - R.lo c - R.lo 384)
  · exact le_min (by linarith [h.sub (not_lt.1 le) hy.le]) (by linarith [h.sub c.zero_le hc.le, h.sub hy.le le_rfl])

end Fits

end
end XY
end

section -- RF.Spline
/-! The atoms `U j`, as maxima of pieces of one quintic spline. -/

namespace XY.model
noncomputable section
open Set Filter Topology

variable {P : ℕ → ℝ → ℝ} {b d i j k : ℕ} {x : ℤ} {t u y z : ℝ}

def glue (P : ℕ → ℝ → ℝ) (z : ℝ) : ℝ := P ⌊z⌋₊ (z - ⌊z⌋₊)

theorem glue_eq (h : P (i + 1) 0 = P i 1) (hz : z ∈ Icc (i : ℝ) (i + 1)) : glue P z = P i (z - i) := by
  obtain rfl | lt := hz.2.eq_or_lt
  --> hz : ↑i + 1 ∈ Icc (↑i) (↑i + 1)  ⊢ glue P (↑i + 1) = P i (↑i + 1 - ↑i)
  · simpa [glue, Nat.floor_add_one]
  --> lt : z < ↑i + 1
  · rw [glue, Nat.floor_eq_on_Ico i z ⟨hz.1, lt⟩]

theorem of_tiles {p : Filter ℝ → Prop} (mono : ∀ l m, l ≤ m → p m → p l) (sup : ∀ l m, p l → p m → p (l ⊔ m))
    (h : ∀ x : ℤ, t ∈ Icc (x : ℝ) (x + 1) → p (𝓝[Icc (x : ℝ) (x + 1)] t)) : p (𝓝 t) := by
  have l : t ∈ Ioc ((⌈t⌉ - 1 : ℤ) : ℝ) ((⌈t⌉ - 1 : ℤ) + 1) := by simpa using Int.ceil_eq_iff.1 (Eq.refl ⌈t⌉)
  have r : t ∈ Ico (⌊t⌋ : ℝ) (⌊t⌋ + 1) := Int.floor_eq_iff.1 rfl
  exact nhdsLE_sup_nhdsGE t ▸ sup _ _
    (mono _ _ (nhdsWithin_le_of_mem (Icc_mem_nhdsLE_of_mem l)) (h _ (Ioc_subset_Icc_self l)))
    (mono _ _ (nhdsWithin_le_of_mem (Icc_mem_nhdsGE_of_mem r)) (h _ (Ico_subset_Icc_self r)))

variable [Fx.Env]

def auto : Auto := ⟨n, src, tgt, fun _ => 0, sym, first⟩

def poly (i : ℕ) : ℕ → ℝ
  | 0 => coef i + coef (i + 4) + 26 * (coef (i + 1) + coef (i + 3)) + 66 * coef (i + 2)
  | 1 => 5 * (coef (i + 4) - coef i) + 50 * (coef (i + 3) - coef (i + 1))
  | 2 => 10 * (coef i + coef (i + 4)) + 20 * (coef (i + 1) + coef (i + 3)) - 60 * coef (i + 2)
  | 3 => 10 * (coef (i + 4) - coef i) - 20 * (coef (i + 3) - coef (i + 1))
  | 4 => 5 * (coef i + coef (i + 4)) - 20 * (coef (i + 1) + coef (i + 3)) + 30 * coef (i + 2)
  | _ => coef (i + 5) - coef i - 5 * (coef (i + 4) - coef (i + 1)) + 10 * (coef (i + 3) - coef (i + 2))

def sheet (i : ℕ) (u : ℝ) : ℝ :=
  poly i 0 + u * (poly i 1 + u * (poly i 2 + u * (poly i 3 + u * (poly i 4 + u * poly i 5))))

def sheet' (i : ℕ) (u : ℝ) : ℝ :=
  poly i 1 + u * (2 * poly i 2 + u * (3 * poly i 3 + u * (4 * poly i 4 + u * (5 * poly i 5))))

def spline : ℝ → ℝ := glue sheet

theorem sheet_succ : sheet (i + 1) u = sheet i (u + 1) + (poly (i + 1) 5 - poly i 5) * u ^ 5 := by
  simp only [sheet, poly, Nat.add_assoc, Nat.reduceAdd]; ring

theorem sheet_succ_zero : sheet (i + 1) 0 = sheet i 1 := by simp [sheet_succ]

theorem spline_eq (hu : u ∈ Icc 0 1) : spline (i + u) = sheet i u := by
  rw [spline, glue_eq (i := i) sheet_succ_zero (by simpa), add_sub_cancel_left]

theorem hasDerivAt_sheet (i u) : HasDerivAt (sheet i) (sheet' i u) u :=
  have h {f : ℝ → ℝ} {p c} (h : HasDerivAt f p u) := ((hasDerivAt_id' u).fun_mul h).const_add c
  (h <| h <| h <| h <| h <| hasDerivAt_const u _).congr_deriv (by unfold sheet'; /-> ⊢ 1 * (poly i 1 + u * (poly i 2 + u * (poly i 3 + u * (poly i 4 + u * poly i 5)))) + u * (1 * (poly i 2 + u * (poly i 3 + u * (poly i 4 + u * poly i 5))) + u * (1 * (poly i 3 + u * (poly i 4 + u * poly i 5)) + u * (1 * (poly i 4 + u * poly i 5) + u * (1 * poly i 5 + u * 0)))) = poly i 1 + u * (2 * poly i 2 + u * (3 * poly i 3 + u * (4 * poly i 4 + u * (5 * poly i 5)))) -/ ring)

theorem hasDerivAt_spline (hz : 0 < z) : HasDerivAt spline (glue sheet' z) z := by
  refine hasDerivAt_iff_isLittleO.2 <| of_tiles (p := fun l => _ =o[l] _) (fun _ _ le h => h.mono le)
    (fun _ _ => .sup) fun x hx => hasDerivWithinAt_iff_isLittleO.1 ?_
  --> x : ℤ;  hx : z ∈ Icc (↑x) (↑x + 1)  ⊢ HasDerivWithinAt spline (glue sheet' z) (Icc (↑x) (↑x + 1)) z
  lift x to ℕ using Int.lt_add_one_iff.1 (by exact_mod_cast hz.trans_le hx.2)
  --> x : ℕ;  hx : z ∈ Icc (↑↑x) (↑↑x + 1)
  --> ⊢ HasDerivWithinAt spline (glue sheet' z) (Icc (↑↑x) (↑↑x + 1)) z
  rw [glue_eq (by simp only [sheet', poly, Nat.add_assoc, Nat.reduceAdd]; ring) hx]
  --> ⊢ HasDerivWithinAt spline (sheet' x (z - ↑x)) (Icc (↑↑x) (↑↑x + 1)) z
  exact ((hasDerivAt_sheet x _).comp_sub_const z x).hasDerivWithinAt.congr_of_mem (fun _ => glue_eq sheet_succ_zero) hx

theorem exists_weights (hu : u ∈ Icc 0 1) : ∃ w : Fin 6 → ℝ, (∀ k, 0 ≤ w k) ∧ ∑ k, w k = 120 ∧
    ∀ i, sheet i u = ∑ k, w k * coef (i + k) := by
  obtain ⟨v, hv, e⟩ : ∃ v, 0 ≤ v ∧ v = 1 - u := ⟨_, sub_nonneg.2 hu.2, rfl⟩
  have := hu.1
  --> this : 0 ≤ u
  let a (u v : ℝ) := 1 + 5 * u + 10 * u ^ 2 + 10 * u ^ 3 + 5 * u ^ 4 * v
  let b (u v : ℝ) := 26 + 40 * u + 10 * u * v * (1 + 3 * u + u ^ 2 * v)
  refine ⟨![v ^ 5, a v u, b v u, b u v, a u v, u ^ 5], fun k => by fin_cases k <;> dsimp [a, b] <;> positivity, ?_, fun i => ?_⟩ <;>
    simp [Fin.sum_univ_six, a, b, e, sheet, poly] <;> ring

theorem sheet_mono (h : ∀ l < 6, coef (i + l) ≤ coef (k + l)) (hu : u ∈ Icc 0 1) : sheet i u ≤ sheet k u := by
  obtain ⟨w, pos, -, e⟩ := exists_weights hu
  --> w : Fin 6 → ℝ;  pos : ∀ (k : Fin 6), 0 ≤ w k;  e : ∀ (i : ℕ), sheet i u = ∑ k, w k * coef (i + ↑k)
  rw [e, e]; gcongr with l
  --> l : Fin 6;  a✝ : l ∈ Finset.univ  ⊢ 0 ≤ w l
  exacts [pos l, h l l.2]

theorem abs_sheet_le (h : ∀ l < 6, |coef (i + l)| ≤ y) (hu : u ∈ Icc 0 1) : |sheet i u| ≤ 120 * y := by
  obtain ⟨w, pos, sum, e⟩ := exists_weights hu
  --> w : Fin 6 → ℝ;  pos : ∀ (k : Fin 6), 0 ≤ w k;  sum : ∑ k, w k = 120
  --> e : ∀ (i : ℕ), sheet i u = ∑ k, w k * coef (i + ↑k)
  grw [e, Finset.abs_sum_le_sum_abs, ← sum, Finset.sum_mul]; gcongr with l
  --> l : Fin 6;  a✝ : l ∈ Finset.univ  ⊢ |w l * coef (i + ↑l)| ≤ w l * y
  rw [abs_mul, abs_of_nonneg (pos l)]; /-> ⊢ w l * |coef (i + ↑l)| ≤ w l * y -/ exact mul_le_mul_of_nonneg_left (h l l.2) (pos l)

/-- The sheets of atom `j` on tile `x` that are at least `d` tiles from the ends of their branch. -/
def sheets (d j : ℕ) (x : ℤ) : Set ℕ := {i | ∃ b ∈ Ico (bptr j) (bptr (j + 1)),
  branch.off b + d ≤ i ∧ i + d < branch.off b + branch.len b ∧ (branch.x0 b + (i - branch.off b) - x) % 384 = 0}

def upper (j : ℕ) (x : ℤ) (u : ℝ) : ℝ := sSup ((sheet · u) '' sheets 0 j x)

def U (j : ℕ) (t : ℝ) : ℝ := upper j ⌊t⌋ (Int.fract t)

theorem sheets_finite (j x) : (sheets 0 j x).Finite :=
  ((finite_Ico _ _).biUnion fun b _ => finite_Iio (branch.off b + branch.len b)).subset
    fun _ ⟨_, hb, h⟩ => mem_biUnion hb h.2.1

theorem sheets_congr (x' : ℤ) (h : (x - x') % 384 = 0 := by omega) : sheets d j x = sheets d j x' := by
  unfold sheets; congr! 7; /-> ⊢ (↑(branch.x0 x✝) + (↑x✝¹ - ↑(branch.off x✝)) - x) % 384 = 0 ↔ (↑(branch.x0 x✝) + (↑x✝¹ - ↑(branch.off x✝)) - x') % 384 = 0 -/ omega

theorem le_upper (h : i ∈ sheets 0 j x) : sheet i u ≤ upper j x u :=
  le_csSup ((sheets_finite j x).image _).bddAbove ⟨i, h, rfl⟩

theorem U_periodic (j) : Function.Periodic (U j) 384 := fun t => by
  --> ⊢ U j (t + 384) = U j t
  rw [U, Int.floor_add_ofNat, Int.fract_add_ofNat, upper, sheets_congr ⌊t⌋]; /-> ⊢ sSup ((fun x => sheet x (Int.fract t)) '' sheets 0 j ⌊t⌋) = U j t -/ rfl

/-- What the checker verifies about an atom: `atomtube.isAtom`. -/
structure IsAtom (j : ℕ) : Prop where
  len : ∀ b ∈ Ico (bptr j) (bptr (j + 1)), 2 ≤ branch.len b ∧ branch.len b < 512
  nonempty : ∀ x, (sheets 0 j x).Nonempty
  inner : ∀ x, ∀ i ∈ sheets 0 j x, ∃ k ∈ sheets 1 j x, ∀ u ∈ Icc 0 1, sheet i u ≤ sheet k u

namespace IsAtom
variable (h : IsAtom j)
include h

theorem exists_sheet (x) (hu : u ∈ Icc 0 1) : ∃ i ∈ sheets 1 j x, upper j x u = sheet i u := by
  obtain ⟨i, hi, e⟩ := ((h.nonempty x).image (sheet · u)).csSup_mem ((sheets_finite j x).image _)
  --> i : ℕ;  hi : i ∈ sheets 0 j x
  --> e : (fun x => sheet x u) i = sSup ((fun x => sheet x u) '' sheets 0 j x)
  obtain ⟨k, ⟨b, hb, hk⟩, le⟩ := h.inner x i hi
  --> k : ℕ;  le : ∀ u ∈ Icc 0 1, sheet i u ≤ sheet k u;  b : ℕ;  hb : b ∈ Ico (bptr j) (bptr (j + 1))
  --> hk : branch.off b + 1 ≤ k ∧ k + 1 < branch.off b + branch.len b ∧ (↑(branch.x0 b) + (↑k - ↑(branch.off b)) - x) % 384 = 0
  exact ⟨k, ⟨b, hb, hk⟩, (e.ge.trans (le u hu)).antisymm (le_upper ⟨b, hb, by omega⟩)⟩

theorem U_eq (x : ℤ) (hu : u ∈ Icc 0 1) : U j (x + u) = upper j x u := by
  obtain rfl | lt := hu.2.eq_or_lt
  --> hu : 1 ∈ Icc 0 1  ⊢ U j (↑x + 1) = upper j x 1
  · suffices upper j (x + 1) 0 = upper j x 1 by simpa [U]
    obtain ⟨i, ⟨b, hb, _⟩, e⟩ := h.exists_sheet x hu
    --> i : ℕ;  e : upper j x 1 = sheet i 1;  b : ℕ;  hb : b ∈ Ico (bptr j) (bptr (j + 1))
    --> right✝ : branch.off b + 1 ≤ i ∧ i + 1 < branch.off b + branch.len b ∧ (↑(branch.x0 b) + (↑i - ↑(branch.off b)) - x) % 384 = 0
    obtain ⟨_ | k, ⟨c, hc, _⟩, e'⟩ := h.exists_sheet (x + 1) (u := 0) (by simp)
    --> e' : upper j (x + 1) 0 = sheet 0 0;  c : ℕ;  hc : c ∈ Ico (bptr j) (bptr (j + 1))
    --> right✝ : branch.off c + 1 ≤ 0 ∧ 0 + 1 < branch.off c + branch.len c ∧ (↑(branch.x0 c) + (↑0 - ↑(branch.off c)) - (x + 1)) % 384 = 0
    · omega
    --> k : ℕ;  e' : upper j (x + 1) 0 = sheet (k + 1) 0;  c : ℕ;  hc : c ∈ Ico (bptr j) (bptr (j + 1))
    --> right✝ : branch.off c + 1 ≤ k + 1 ∧ k + 1 + 1 < branch.off c + branch.len c ∧ (↑(branch.x0 c) + (↑(k + 1) - ↑(branch.off c)) - (x + 1)) % 384 = 0
    exact le_antisymm (by rw [e', sheet_succ_zero]; /-> ⊢ sheet k 1 ≤ upper j x 1 -/ exact le_upper ⟨c, hc, by omega⟩)
      (by rw [e, ← sheet_succ_zero]; /-> ⊢ sheet (i + 1) 0 ≤ upper j (x + 1) 0 -/ exact le_upper ⟨b, hb, by omega⟩)
  --> lt : u < 1
  · simp [U, Int.floor_eq_zero_iff.2 ⟨hu.1, lt⟩, Int.fract_eq_self.2 ⟨hu.1, lt⟩]

theorem sheet_le (hi : i ∈ sheets 0 j x) (hu : u ∈ Icc 0 1) : sheet i u ≤ U j (x + u) := h.U_eq x hu ▸ le_upper hi

theorem sheet_eq (x : ℤ) (hu : u ∈ Icc 0 1) : ∃ i ∈ sheets 0 j x, U j (x + u) = sheet i u :=
  let ⟨i, ⟨b, hb, _⟩, e⟩ := h.exists_sheet x hu; ⟨i, ⟨b, hb, by omega⟩, (h.U_eq x hu).trans e⟩

theorem spline_le (hb : b ∈ Ico (bptr j) (bptr (j + 1))) (h0 : 0 ≤ y) (h1 : y ≤ branch.len b) :
    spline (branch.off b + y) ≤ U j (branch.x0 b + y) := by
  obtain ⟨k, hk, hu⟩ : ∃ k < branch.len b, y - k ∈ Icc 0 1 := by
    obtain rfl | lt := h1.eq_or_lt
    --> h0 : 0 ≤ ↑(branch.len b);  h1 : ↑(branch.len b) ≤ ↑(branch.len b)
    --> ⊢ ∃ k < branch.len b, ↑(branch.len b) - ↑k ∈ Icc 0 1
    · have : 1 ≤ branch.len b := by linarith [h.len b hb]
      exact ⟨branch.len b - 1, by omega, by simp [this]⟩
    --> lt : y < ↑(branch.len b)
    · exact ⟨⌊y⌋₊, (Nat.floor_lt h0).2 lt, by linarith [Nat.floor_le h0], by linarith [Nat.lt_floor_add_one y]⟩
  simpa [← spline_eq hu] using h.sheet_le (i := branch.off b + k) (x := branch.x0 b + k) ⟨b, hb, by omega⟩ hu

theorem attained (t : ℝ) : ∃ b ∈ Ico (bptr j) (bptr (j + 1)), ∃ (y : ℝ) (m : ℤ),
    1 ≤ y ∧ y + 1 ≤ branch.len b ∧ t = branch.x0 b + y + 384 * m ∧ U j t = spline (branch.off b + y) := by
  have hu : t - ⌊t⌋ ∈ Icc 0 1 := ⟨Int.fract_nonneg t, (Int.fract_lt_one t).le⟩
  obtain ⟨i, ⟨b, hb, h0, h1, hm⟩, e⟩ := h.exists_sheet ⌊t⌋ hu
  --> i : ℕ;  e : upper j ⌊t⌋ (t - ↑⌊t⌋) = sheet i (t - ↑⌊t⌋);  b : ℕ;  hb : b ∈ Ico (bptr j) (bptr (j + 1))
  --> h0 : branch.off b + 1 ≤ i;  h1 : i + 1 < branch.off b + branch.len b
  --> hm : (↑(branch.x0 b) + (↑i - ↑(branch.off b)) - ⌊t⌋) % 384 = 0
  obtain ⟨m, hm⟩ := Int.dvd_of_emod_eq_zero hm
  --> m : ℤ;  hm : ↑(branch.x0 b) + (↑i - ↑(branch.off b)) - ⌊t⌋ = 384 * m
  rw [← h.U_eq _ hu, ← spline_eq hu] at e
  --> e : U j (↑⌊t⌋ + (t - ↑⌊t⌋)) = spline (↑i + (t - ↑⌊t⌋))
  rw [← Nat.add_one_le_iff] at h1
  --> h1 : i + 1 + 1 ≤ branch.off b + branch.len b
  rify at h0 h1 hm
  --> h0 : ↑(branch.off b) + 1 ≤ ↑i;  h1 : ↑i + 1 + 1 ≤ ↑(branch.off b) + ↑(branch.len b)
  --> hm : ↑(branch.x0 b) + (↑i - ↑(branch.off b)) - ↑⌊t⌋ = 384 * ↑m
  exact ⟨b, hb, i + (t - ⌊t⌋) - branch.off b, -m, by linarith [hu.1], by linarith [hu.2], by push_cast; linarith, by simpa using e⟩

theorem nice : Nice (U j) := by
  refine ⟨continuous_iff_continuousAt.2 fun t => of_tiles (p := (Tendsto _ · _)) (fun _ _ le h => h.mono_left le)
    (fun _ _ => .sup) fun x hx => ?_, U_periodic j⟩
  --> t : ℝ;  x : ℤ;  hx : t ∈ Icc (↑x) (↑x + 1)  ⊢ Tendsto (U j) (𝓝[Icc (↑x) (↑x + 1)] t) (𝓝 (U j t))
  have ne := (sheets_finite j x).toFinset_nonempty.2 (h.nonempty x)
  --> ne : ⋯.toFinset.Nonempty
  refine (Continuous.finset_sup'_apply (f := fun i t => sheet i (t - x)) ne fun _ _ => by unfold sheet; /-> x✝ : x✝¹ ∈ ⋯.toFinset  ⊢ Continuous fun t => poly x✝¹ 0 + (t - ↑x) * (poly x✝¹ 1 + (t - ↑x) * (poly x✝¹ 2 + (t - ↑x) * (poly x✝¹ 3 + (t - ↑x) * (poly x✝¹ 4 + (t - ↑x) * poly x✝¹ 5)))) -/ fun_prop)
    |>.continuousWithinAt.congr_of_mem (fun s hs => ?_) hx
  --> s : ℝ;  hs : s ∈ Icc (↑x) (↑x + 1)  ⊢ U j s = ⋯.toFinset.sup' ne fun x_1 => sheet x_1 (s - ↑x)
  simpa [Finset.sup'_eq_csSup_image, upper] using h.U_eq x (u := s - x) (by grind)

theorem soft : Soft (U j) := by
  refine ⟨h.nice, fun t => ?_⟩
  --> t : ℝ  ⊢ ∃ p, Touch (U j) p t
  obtain ⟨b, hb, y, m, h0, h1, ht, e⟩ := h.attained t
  --> b : ℕ;  hb : b ∈ Ico (bptr j) (bptr (j + 1));  y : ℝ;  m : ℤ;  h0 : 1 ≤ y
  --> h1 : y + 1 ≤ ↑(branch.len b);  ht : t = ↑(branch.x0 b) + y + 384 * ↑m
  --> e : U j t = spline (↑(branch.off b) + y)
  refine ⟨_, _, ((hasDerivAt_spline (by rw [sub_self]; positivity)).comp_const_add (branch.off b + y) _).comp_sub_const t t, ?_⟩
  --> ⊢ ∀ᶠ (s : ℝ) in 𝓝 t, spline (↑(branch.off b) + y + (s - t)) - spline (↑(branch.off b) + y + (t - t)) ≤ U j s - U j t
  filter_upwards [Icc_mem_nhds (sub_one_lt t) (lt_add_one t)] with s ⟨_, _⟩
  --> s : ℝ;  left✝ : t - 1 ≤ s;  right✝ : s ≤ t + 1
  grw [sub_self, add_zero, e, add_assoc, h.spline_le hb (by linarith) (by linarith),
    h.nice.congr (s := s) (t := branch.x0 b + (y + (s - t))) (384 * m) (by omega) (by push_cast; /-> ⊢ s = ↑(branch.x0 b) + (y + (s - t)) + 384 * ↑m -/ linarith)]

end IsAtom

end
end XY.model
end

section -- RF.Atom
/-! The facts of src/model.py. -/

namespace XY.model
open Set
variable [Fx.Env] {i j x r : ℕ}

def Hidden (j : ℕ) (x : ℤ) (i : ℕ) : Prop := ∃ k ∈ sheets 1 j x, ∀ u ∈ Icc 0 1, sheet i u ≤ sheet k u

theorem hidden.spec (h : hidden j x i r) (hr : r ≠ 0) : Hidden j x i := by
  run h; swap; /-> j_in : j < 1048576;  x_in : x < 1024;  at_2_in : i < 2147483648;  i_from : ℕ;  hi_from : i_from = 2 * bptr j;  i_to : ℕ;  hi_to : i_to = max i_from (2 * bptr (j + 1));  exit : ℕ;  h_loop : loop1 x i i_from i_to i_from exit;  exit_in : exit < 2;  h_if_4 : exit = 0;  hr : 0 ≠ 0 -/ contradiction
  --> j_in : j < 1048576;  x_in : x < 1024;  at_2_in : i < 2147483648;  i_from : ℕ
  --> hi_from : i_from = 2 * bptr j;  i_to : ℕ;  hi_to : i_to = max i_from (2 * bptr (j + 1));  exit : ℕ
  --> h_loop : loop1 x i i_from i_to i_from exit;  exit_in : exit < 2;  h_if_4 : exit ≠ 0;  hr : 1 ≠ 0
  run h_loop fun _ => True
  --> ⊢ True
  all_goals try trivial
  --> i' : ℕ;  inv : True;  h_if : i' < i_to;  h_i : i_from ≤ i';  b_x0 : ℕ
  --> hb_x0 : b_x0 = branch.x0 (i' / 2);  b_x0_in : b_x0 < 384;  b_len : ℕ
  --> hb_len : b_len = branch.len (i' / 2);  b_len_in : b_len < 512;  b_off : ℕ
  --> hb_off : b_off = branch.off (i' / 2);  b_off_in : b_off < 1073741824
  --> h_nat : 0 ≤ (↑x - ↑b_x0) % 384 + 384 * ↑(i' % 2);  y : ℕ
  --> hy : y = ((↑x - ↑b_x0) % 384 + 384 * ↑(i' % 2)).toNat;  h_if_2 : 0 < y ∧ ↑y < ↑b_len - 1
  --> h_if_3 : max (max (max (max (max (coef i - coef (b_off + y)) (coef (i + 1) - coef (b_off + y + 1))) (coef (i + 2) - coef (b_off + y + 2))) (coef (i + 3) - coef (b_off + y + 3))) (coef (i + 4) - coef (b_off + y + 4))) (coef (i + 5) - coef (b_off + y + 5)) ≤ 0
  --> exit_in : 1 < 2;  h_if_4 : 1 ≠ 0
  refine ⟨b_off + y, ⟨i' / 2, ⟨by omega, by omega⟩, by omega⟩, fun u => sheet_mono ?_⟩
  --> u : ℝ  ⊢ ∀ l < 6, coef (i + l) ≤ coef (b_off + y + l)
  simp only [Nat.forall_lt_succ_right]
  --> ⊢ ((((((∀ m < 0, coef (i + m) ≤ coef (b_off + y + m)) ∧ coef (i + 0) ≤ coef (b_off + y + 0)) ∧ coef (i + 1) ≤ coef (b_off + y + 1)) ∧ coef (i + 2) ≤ coef (b_off + y + 2)) ∧ coef (i + 3) ≤ coef (b_off + y + 3)) ∧ coef (i + 4) ≤ coef (b_off + y + 4)) ∧ coef (i + 5) ≤ coef (b_off + y + 5)
  simpa using h_if_3

structure Joined (j b : ℕ) : Prop where
  len : 2 ≤ branch.len b ∧ branch.len b < 512
  left : Hidden j (branch.x0 b) (branch.off b)
  right : Hidden j (branch.x0 b + branch.len b - 1 : ℕ) (branch.off b + branch.len b - 1)
  small : ∀ i < branch.off b + branch.len b + 5, |coef i| ≤ 1 / 4

variable [ok : Ok]

theorem joined.spec (hj : j < n) : bptr j < bptr (j + 1) ∧ ∀ b ∈ Ico (bptr j) (bptr (j + 1)), Joined j b := by
  run (ok.joined j hj)
  --> j_in : j < n;  no_branch : bptr j < bptr (j + 1);  i_from : ℕ;  hi_from : i_from = bptr j
  --> i_from_in : i_from < 4194304;  i_to : ℕ;  hi_to : i_to = max i_from (bptr (j + 1))
  --> h_loop : loop1 j i_from i_to i_from
  run h_loop fun i => ∀ b ∈ Ico (bptr j) i, Joined j b
  --> ⊢ ∀ b ∈ Ico (bptr j) i_from, Joined j b
  case init | no => grind
  --> i : ℕ;  inv : ∀ b ∈ Ico (bptr j) i, Joined j b;  h_if : i < i_to;  h_i : i_from ≤ i;  b_x0 : ℕ
  --> hb_x0 : b_x0 = branch.x0 i;  b_x0_in : b_x0 < 384;  b_len : ℕ;  hb_len : b_len = branch.len i
  --> b_len_in : b_len < 512;  b_off : ℕ;  hb_off : b_off = branch.off i;  b_off_in : b_off < 1073741824
  --> loose_end : 2 ≤ b_len;  r : ℕ;  h_hidden : hidden j b_x0 b_off r;  r_in : r < 2;  loose_end_2 : r ≠ 0
  --> h_nat : 1 ≤ b_x0 + b_len;  h_nat_2 : 1 ≤ b_off + b_len;  r_2 : ℕ
  --> h_hidden_2 : hidden j (b_x0 + b_len - 1) (b_off + b_len - 1) r_2;  r_2_in : r_2 < 2
  --> loose_end_3 : r_2 ≠ 0;  overrun : b_off + b_len + 5 ≤ coefs  ⊢ ∀ b ∈ Ico (bptr j) (i + 1), Joined j b
  suffices Joined j i by grind
  subst_vars
  --> i_from_in : bptr j < 4194304;  h_i : bptr j ≤ i;  h_if : i < max (bptr j) (bptr (j + 1))
  --> b_x0_in : branch.x0 i < 384;  b_len_in : branch.len i < 512;  loose_end : 2 ≤ branch.len i
  --> h_nat : 1 ≤ branch.x0 i + branch.len i;  b_off_in : branch.off i < 1073741824
  --> h_hidden : hidden j (branch.x0 i) (branch.off i) r;  h_nat_2 : 1 ≤ branch.off i + branch.len i
  --> overrun : branch.off i + branch.len i + 5 ≤ coefs
  --> h_hidden_2 : hidden j (branch.x0 i + branch.len i - 1) (branch.off i + branch.len i - 1) r_2
  exact ⟨by omega, h_hidden.spec ‹_›, h_hidden_2.spec ‹_›, fun k hk => by run (ok.small k (by omega)); /-> k : ℕ;  hk : k < branch.off i + branch.len i + 5;  i_in : k < coefs;  h_ok : |coef k| ≤ 1 / 4  ⊢ |coef k| ≤ 1 / 4 -/ assumption⟩

theorem isAtom (hj : j < n) : IsAtom j := by
  obtain ⟨lt, h⟩ := joined.spec hj
  --> lt : bptr j < bptr (j + 1);  h : ∀ b ∈ Ico (bptr j) (bptr (j + 1)), Joined j b
  have inner (x : ℤ) : ∀ i ∈ sheets 0 j x, Hidden j x i := by
    rintro i ⟨b, hb, hi⟩
    --> i b : ℕ;  hb : b ∈ Ico (bptr j) (bptr (j + 1))
    --> hi : branch.off b + 0 ≤ i ∧ i + 0 < branch.off b + branch.len b ∧ (↑(branch.x0 b) + (↑i - ↑(branch.off b)) - x) % 384 = 0
    obtain ⟨-, h0, h1, -⟩ := h b hb
    --> h0 : Hidden j (↑(branch.x0 b)) (branch.off b)
    --> h1 : Hidden j (↑(branch.x0 b + branch.len b - 1)) (branch.off b + branch.len b - 1)
    by_cases e0 : i = branch.off b
    --> e0 : i = branch.off b
    · rwa [Hidden, sheets_congr x, ← e0] at h0
    --> e0 : ¬i = branch.off b
    by_cases e1 : i = branch.off b + branch.len b - 1
    --> e1 : i = branch.off b + branch.len b - 1
    · rwa [Hidden, sheets_congr x, ← e1] at h1
    --> e1 : ¬i = branch.off b + branch.len b - 1
    exact ⟨i, ⟨b, hb, by omega⟩, fun _ _ => le_rfl⟩
  refine ⟨fun b hb => (h b hb).len, fun x => ?_, inner⟩
  --> x : ℤ  ⊢ (sheets 0 j x).Nonempty
  induction x using Int.inductionOn' (b := branch.x0 (bptr j)) with
  --> ⊢ (sheets 0 j ↑(branch.x0 (bptr j))).Nonempty
  | zero => exact ⟨branch.off (bptr j), _, ⟨le_rfl, lt⟩, by have := (h _ ⟨le_rfl, lt⟩).1; /-> this : 2 ≤ branch.len (bptr j) ∧ branch.len (bptr j) < 512  ⊢ branch.off (bptr j) + 0 ≤ branch.off (bptr j) ∧ branch.off (bptr j) + 0 < branch.off (bptr j) + branch.len (bptr j) ∧ (↑(branch.x0 (bptr j)) + (↑(branch.off (bptr j)) - ↑(branch.off (bptr j))) - ↑(branch.x0 (bptr j))) % 384 = 0 -/ omega⟩
  --> a✝ : ↑(branch.x0 (bptr j)) ≤ x;  ih : (sheets 0 j x).Nonempty  ⊢ (sheets 0 j (x + 1)).Nonempty
  | succ x _ ih => obtain ⟨k, ⟨b, hb, _⟩, -⟩ := inner x _ ih.some_mem; /-> k b : ℕ;  hb : b ∈ Ico (bptr j) (bptr (j + 1));  right✝ : branch.off b + 1 ≤ k ∧ k + 1 < branch.off b + branch.len b ∧ (↑(branch.x0 b) + (↑k - ↑(branch.off b)) - x) % 384 = 0 -/ exact ⟨k + 1, b, hb, by omega⟩
  --> a✝ : x ≤ ↑(branch.x0 (bptr j));  ih : (sheets 0 j x).Nonempty  ⊢ (sheets 0 j (x - 1)).Nonempty
  | pred x _ ih => obtain ⟨k, ⟨b, hb, _⟩, -⟩ := inner x _ ih.some_mem; exact ⟨k - 1, b, hb, by omega⟩

theorem abs_U_le (hj : j < n) (t : ℝ) : |U j t| ≤ 32 := by
  have hu : Int.fract t ∈ Icc 0 1 := ⟨Int.fract_nonneg t, (Int.fract_lt_one t).le⟩
  obtain ⟨i, ⟨b, hb, _⟩, e⟩ := (isAtom hj).sheet_eq ⌊t⌋ hu
  --> i : ℕ;  e : U j (↑⌊t⌋ + Int.fract t) = sheet i (Int.fract t);  b : ℕ
  --> hb : b ∈ Ico (bptr j) (bptr (j + 1))
  --> right✝ : branch.off b + 0 ≤ i ∧ i + 0 < branch.off b + branch.len b ∧ (↑(branch.x0 b) + (↑i - ↑(branch.off b)) - ⌊t⌋) % 384 = 0
  grw [← Int.floor_add_fract t, e, abs_sheet_le (fun l _ => ((joined.spec hj).2 b hb).small _ (by omega)) hu]
  --> ⊢ 120 * (1 / 4) ≤ 32
  norm_num

end XY.model
end

section -- RF.Tube
/-! src/tube.py. `P lo hi` are the tables of a `Family`. -/

namespace XY
noncomputable section
open Set
variable {V : ℝ → ℝ} {P : ℕ → ℕ → ℕ} {lo hi : ℕ → ℕ → ℝ} {g i j i' j' k p w x y hull : ℕ} {a b c d a' b' c' d' e q r s t u z z0 z1 : ℝ}

theorem Nice.int_congr (h : Nice V) {x y : ℤ} (e : (x - y) % 384 = 0) : V x = V y := h.congr (x - y) e

theorem Nice.toNat_mod (h : Nice V) (k : ℤ) : V (k % 384).toNat = V k := mod_cast h.int_congr (x := (k % 384).toNat) (y := k) (by omega)

theorem Nice.nat_mod (h : Nice V) (k : ℕ) : V (k % 384 : ℕ) = V k := mod_cast h.toNat_mod k

theorem Lines.Has.range (h : Has ⟨a, b, c, d⟩ u q) (hu : u ∈ Icc 0 1) : min a b ≤ q ∧ q ≤ max c d := by
  simpa [Has, lerp] using h.mono (m := ⟨_, _, _, _⟩) hu ⟨min_le_left a b, min_le_right a b, le_max_left c d, le_max_right c d⟩

theorem Lines.Has.not_sloped (h : Has ⟨a, b, c, d⟩ u 0) (hu : u ∈ Icc 0 1) : ¬ (max c d < 0 ∨ 0 < min a b) :=
  (·.elim (h.range hu).2.not_gt (h.range hu).1.not_gt)

namespace tube
variable [Fx.Env]

def lines (p : ℕ) : Lines := Classical.epsilon fun l => unpack p l.lo0 l.lo1 l.hi0 l.hi1

def family (P : ℕ → ℕ → ℕ) (lo hi : ℕ → ℕ → ℝ) (k : ℕ) : Row := ⟨fun x => lines (P k x), lo k, hi k⟩

def cosines : ℕ → Row := family COS_LINES summed1.SUMS_lo summed1.SUMS_hi

/-- What `Fits` asks of one tile. -/
def Tile (V : ℝ → ℝ) (x p : ℕ) (lo hi : ℝ) : Prop := Slopes V x (lines p) ∧ V (x + 1) - V x ∈ Icc lo hi

def Holds (hull : ℕ) (u q : ℝ) : Prop := hull ≠ 0 ∧ (lines hull).Has u q

theorem _root_.XY.Fits.at (h : Fits (family P lo hi k) V) (hx : x < 384) :
    Tile V x (P k x) (lo k (x + 1) - lo k x) (hi k (x + 1) - hi k x) := ⟨h.tile x hx, h.step x hx⟩

theorem fits_of_tiles (hV : Soft V) (zero : lo k 0 = 0 ∧ hi k 0 = 0)
    (h : ∀ x < 384, Tile V x (P k x) (lo k (x + 1) - lo k x) (hi k (x + 1) - hi k x)) : Fits (family P lo hi k) V :=
  ⟨hV, fun x hx => (h x hx).1, zero, fun x hx => (h x hx).2⟩

theorem summed.Ok.zero {E : summed} (ok : E.Ok) (hk : k < E.rows) : E.SUMS_lo k 0 = 0 ∧ E.SUMS_hi k 0 = 0 := by
  run (ok.SUMS k hk 0 (by omega)) <;> trivial

theorem summed.Ok.fits {E : summed} (ok : E.Ok) (hk : k < E.rows) (hV : Soft V)
    (h : ∀ x < 384, Tile V x (P k x) (E.steps_of_lo k x) (E.steps_of_hi k x)) : Fits (family P E.SUMS_lo E.SUMS_hi k) V :=
  fits_of_tiles hV (ok.zero hk) fun x hx => by
    --> ⊢ Tile V x (P k x) (E.SUMS_lo k (x + 1) - E.SUMS_lo k x) (E.SUMS_hi k (x + 1) - E.SUMS_hi k x)
    run (ok.SUMS k hk (x + 1) (by omega)); /-> k_in : k < E.rows;  x_in : x + 1 < 385;  h_if : x + 1 = 0;  hout_lo : E.SUMS_lo k (x + 1) = 0;  hout_hi : E.SUMS_hi k (x + 1) = 0 -/ omega
    --> k_in : k < E.rows;  x_in : x + 1 < 385;  h_if : x + 1 ≠ 0;  h_nat h_nat_2 : 1 ≤ x + 1
    --> hout_lo : E.SUMS_lo k (x + 1) = E.SUMS_lo k (x + 1 - 1) + E.steps_of_lo k (x + 1 - 1)
    --> hout_hi : E.SUMS_hi k (x + 1) = E.SUMS_hi k (x + 1 - 1) + E.steps_of_hi k (x + 1 - 1)
    simpa [hout_lo, hout_hi] using h x hx

theorem unpack.eq (h : unpack p a b c d) : lines p = ⟨a, b, c, d⟩ := by
  suffices ∀ l : Lines, unpack p l.lo0 l.lo1 l.hi0 l.hi1 → l = ⟨a, b, c, d⟩ from
    this _ (Classical.epsilon_spec (p := fun l : Lines => unpack p l.lo0 l.lo1 l.hi0 l.hi1) ⟨⟨a, b, c, d⟩, h⟩)
  --> ⊢ ∀ (l : Lines), unpack p l.lo0 l.lo1 l.hi0 l.hi1 → l = { lo0 := a, lo1 := b, hi0 := c, hi1 := d }
  rintro ⟨a', b', c', d'⟩ (h' : unpack p a' b' c' d')
  --> a' b' c' d' : ℝ;  h' : unpack p a' b' c' d'
  --> ⊢ { lo0 := a', lo1 := b', hi0 := c', hi1 := d' } = { lo0 := a, lo1 := b, hi0 := c, hi1 := d }
  run h; run h'; subst_vars; /-> p_in p_in' : p < 18446744073709551616  ⊢ (long) -/ rfl

theorem outwards.spec (h : outwards a b c d a' b' c' d') : Lines.mk a b c d ≤ ⟨a', b', c', d'⟩ := by
  run h; /-> d'' : ℝ;  hd : d'' ≤ a;  d_2 : ℝ;  hd_2 : d_2 ≤ b;  u : ℝ;  hu : c ≤ u;  u_2 : ℝ;  hu_2 : d ≤ u_2  ⊢ { lo0 := a, lo1 := b, hi0 := c, hi1 := d } ≤ { lo0 := d'', lo1 := d_2, hi0 := u, hi1 := u_2 } -/ exact ⟨‹_›, ‹_›, ‹_›, ‹_›⟩

theorem integral.spec (h : integral a b c d s t) (hV : Slopes V z ⟨a, b, c, d⟩) : V (z + 1) - V z ∈ Icc s t := by
  run h; /-> d' : ℝ;  hd : d' ≤ Real.pi / 192 / 2 * (a + b);  u : ℝ;  hu : Real.pi / 192 / 2 * (c + d) ≤ u  ⊢ V (z + 1) - V z ∈ Icc d' u -/ exact Icc_subset_Icc hd hu hV.step

theorem widen.spec (h : widen hull a b c d p) : p ≠ 0 ∧ ⟨a, b, c, d⟩ ≤ lines p ∧ (hull ≠ 0 → lines hull ≤ lines p) := by
  run h; rw [h_unpack_2.eq]; run h_join
  --> hull_in : hull < 18446744073709551616;  p' : ℕ;  p_in : p' < 18446744073709551616;  pack : p' ≠ 0
  --> r_lo0_2 r_lo1_2 r_hi0_2 r_hi1_2 : ℝ;  h_unpack_2 : unpack p' r_lo0_2 r_lo1_2 r_hi0_2 r_hi1_2
  --> h_if : hull ≠ 0;  r_lo0 r_lo1 r_hi0 r_hi1 : ℝ;  h_unpack : unpack hull r_lo0 r_lo1 r_hi0 r_hi1
  --> l_lo0 : ℝ;  hl_lo0 : l_lo0 = min a r_lo0;  l_lo1 : ℝ;  hl_lo1 : l_lo1 = min b r_lo1;  l_hi0 : ℝ
  --> hl_hi0 : l_hi0 = max c r_hi0;  l_hi1 : ℝ;  hl_hi1 : l_hi1 = max d r_hi1
  --> pack_2 : r_lo0_2 ≤ l_lo0 ∧ r_lo1_2 ≤ l_lo1 ∧ l_hi0 ≤ r_hi0_2 ∧ l_hi1 ≤ r_hi1_2
  --> ⊢ p' ≠ 0 ∧ … ≤ { lo0 := r_lo0_2, lo1 := r_lo1_2, hi0 := r_hi0_2, hi1 := r_hi1_2 } ∧ (hull ≠ 0 → lines hull ≤ { lo0 := r_lo0_2, lo1 := r_lo1_2, hi0 := r_hi0_2, hi1 := r_hi1_2 })
  · subst_vars
    --> pack_2 : r_lo0_2 ≤ min a r_lo0 ∧ r_lo1_2 ≤ min b r_lo1 ∧ max c r_hi0 ≤ r_hi0_2 ∧ max d r_hi1 ≤ r_hi1_2
    exact ⟨pack, (sup_le_iff.1 (by rw [h_unpack.eq]; exact pack_2 : _ ⊔ lines hull ≤ _)).imp_right fun h _ => h⟩
  --> hull_in : hull < 18446744073709551616;  p' : ℕ;  p_in : p' < 18446744073709551616;  pack : p' ≠ 0
  --> r_lo0_2 r_lo1_2 r_hi0_2 r_hi1_2 : ℝ;  h_unpack_2 : unpack p' r_lo0_2 r_lo1_2 r_hi0_2 r_hi1_2
  --> h_if : hull = 0;  pack_2 : r_lo0_2 ≤ a ∧ r_lo1_2 ≤ b ∧ c ≤ r_hi0_2 ∧ d ≤ r_hi1_2
  --> ⊢ p' ≠ 0 ∧ … ≤ { lo0 := r_lo0_2, lo1 := r_lo1_2, hi0 := r_hi0_2, hi1 := r_hi1_2 } ∧ (hull ≠ 0 → lines hull ≤ { lo0 := r_lo0_2, lo1 := r_lo1_2, hi0 := r_hi0_2, hi1 := r_hi1_2 })
  · exact ⟨pack, pack_2, absurd h_if⟩

theorem widen.holds (h : widen hull a b c d p) (hu : u ∈ Icc 0 1) : Holds hull u q ∨ Lines.Has ⟨a, b, c, d⟩ u q → Holds p u q
  | .inl old => ⟨h.spec.1, old.2.mono hu (h.spec.2.2 old.1)⟩
  | .inr new => ⟨h.spec.1, new.mono hu h.spec.2.1⟩

theorem unpack.moved {y m : ℤ} (h : unpack (P k ((y - m) % 384).toNat) a b c d) (hV : Fits (family P lo hi k) V) :
    Slopes (fun t => V (t - m)) y ⟨a, b, c, d⟩ := h.eq ▸ hV.moved (x := ((y - m) % 384).toNat) y m (by omega)

theorem seen.spec (h : seen (P k x) g a b c d) (hx : act_tile g y x) (hg : g < 6) (hV : Fits (family P lo hi k) V) :
    Slopes (fun t => V (act g t)) y ⟨a, b, c, d⟩ := by
  have := hV.acted (x := x) (y := y) hg (by run hx; rw [← hr]; /-> r : ℤ;  hr : r = if g < 3 then ↑y else -↑y;  h_nat : 0 ≤ (r + 128 * ↑(g % 3) - ↑(g / 3)) % 384;  h : seen (P k ((r + 128 * ↑(g % 3) - ↑(g / 3)) % 384).toNat) g a b c d  ⊢ ↑((r + 128 * ↑(g % 3) - ↑(g / 3)) % 384).toNat = (r + 128 * ↑(g % 3) - ↑(g / 3)) % 384 -/ omega)
  --> this : Slopes (fun t => V (act g t)) (↑↑y) (if g < 3 then (family P lo hi k).lines x else ((family P lo hi k).lines x).mirror)
  run h
  --> p_in : P k x < 18446744073709551616;  l_lo0 l_lo1 l_hi0 l_hi1 : ℝ
  --> h_unpack : unpack (P k x) l_lo0 l_lo1 l_hi0 l_hi1;  h_if : g < 3
  --> ⊢ Slopes (fun t => V (act g t)) ↑y { lo0 := l_lo0, lo1 := l_lo1, hi0 := l_hi0, hi1 := l_hi1 }
  · simpa [h_if, family, h_unpack.eq] using this
  --> p_in : P k x < 18446744073709551616;  l_lo0 l_lo1 l_hi0 l_hi1 : ℝ
  --> h_unpack : unpack (P k x) l_lo0 l_lo1 l_hi0 l_hi1;  h_if : 3 ≤ g
  --> ⊢ Slopes (fun t => V (act g t)) ↑y { lo0 := -l_hi1, lo1 := -l_hi0, hi0 := -l_lo1, hi1 := -l_lo0 }
  · simpa [h_if.not_gt, family, h_unpack.eq, Lines.mirror] using this

theorem better_way.spec (h : better_way x y (lo k x) (hi k x) (lo k y) (hi k y) (lo k 384) (hi k 384) r)
    (hV : Fits (family P lo hi k) V) (hx : x < 384) (hy : y < 384) : V x - V y ≤ r := by
  run h; subst_vars; /-> ⊢ V ↑x - V ↑y ≤ min (hi k x - hi k y + if x < y then hi k 384 else 0) (lo k x - lo k y - if x < y then 0 else lo k 384) -/ exact hV.rise hx hy

theorem gain.spec (h : gain a b r) (hu : u ∈ Icc 0 1) : along a b u ≤ r := by
  obtain ⟨h0, h1⟩ := hu
  --> h0 : 0 ≤ u;  h1 : u ≤ 1
  run h
  --> r' : ℝ;  hr : r' = if 1 / 2 ^ 19 ≤ a ∧ b ≤ 0 then min (a * a / (a - b)) a else max (a + max b 0) 0
  --> u' : ℝ;  hu : Real.pi / 192 / 2 * r' ≤ u'  ⊢ along a b u ≤ u'
  suffices a * (2 * u - u ^ 2) + b * u ^ 2 ≤ r' by grw [← hu, ← this]; unfold along; /-> this : a * (2 * u - u ^ 2) + b * u ^ 2 ≤ r'  ⊢ Real.pi / 192 * (u * (a + (b - a) * u / 2)) ≤ Real.pi / 192 / 2 * (a * (2 * u - u ^ 2) + b * u ^ 2) -/ linarith
  split_ifs at hr with h <;> subst hr
  --> h : 1 / 2 ^ 19 ≤ a ∧ b ≤ 0;  hu : Real.pi / 192 / 2 * min (a * a / (a - b)) a ≤ u'
  --> ⊢ a * (2 * u - u ^ 2) + b * u ^ 2 ≤ min (a * a / (a - b)) a
  · exact le_min ((le_div_iff₀ (by linarith)).2 (by linarith [sq_nonneg (a - (a - b) * u)])) (by nlinarith [sq_nonneg (1 - u)])
  --> h : ¬(1 / 2 ^ 19 ≤ a ∧ b ≤ 0);  hu : Real.pi / 192 / 2 * max (a + max b 0) 0 ≤ u'
  --> ⊢ a * (2 * u - u ^ 2) + b * u ^ 2 ≤ max (a + max b 0) 0
  · have : 0 ≤ u * (1 - u) := by nlinarith
    have hb := le_max_left b 0; have hb' := le_max_right b 0; generalize max b 0 = p at *
    --> p : ℝ;  hu : Real.pi / 192 / 2 * max (a + p) 0 ≤ u';  hb : b ≤ p;  hb' : 0 ≤ p
    --> ⊢ a * (2 * u - u ^ 2) + b * u ^ 2 ≤ max (a + p) 0
    have hm := le_max_left (a + p) 0; have hm' := le_max_right (a + p) 0; generalize max (a + p) 0 = m at *
    --> m : ℝ;  hu : Real.pi / 192 / 2 * m ≤ u';  hm : a + p ≤ m;  hm' : 0 ≤ m
    --> ⊢ a * (2 * u - u ^ 2) + b * u ^ 2 ≤ m
    clear hu; nlinarith [sq_nonneg (1 - u)]

theorem negative_part.spec {n} (h : negative_part a b n) (hu : 0 ≤ u) (pos : 0 ≤ a + (b - a) * u) : n ≤ ⌊1024 * u⌋ := by
  run h
  --> h_if : a ≤ -(1 / 2 ^ 19) ∧ 0 ≤ b;  d : ℝ;  hd : d ≤ 1024 * -a / (b - a)  ⊢ ⌊d⌋ ≤ ⌊1024 * u⌋
  · exact Int.floor_le_floor (hd.trans ((div_le_iff₀ (by linarith)).2 (by linarith)))
  --> h_if : -(1 / 2 ^ 19) < a ∨ b < 0  ⊢ 0 ≤ ⌊1024 * u⌋
  · positivity

theorem flat_part.spec (h : flat_part a b c d i j i' j') (hu : u ∈ Icc 0 1) (flat : Lines.Has ⟨a, b, c, d⟩ u 0) :
    1024 * u ∈ Icc (i : ℝ) j → 1024 * u ∈ Icc (i' : ℝ) j' := by
  have iff (i j : ℕ) : 1024 * u ∈ Icc (i : ℝ) j ↔ i ≤ ⌊1024 * u⌋ ∧ 1024 - j ≤ ⌊1024 * (1 - u)⌋ := by
    simp only [Int.le_floor]; push_cast; /-> ⊢ 1024 * u ∈ Icc ↑i ↑j ↔ ↑i ≤ 1024 * u ∧ 1024 - ↑j ≤ 1024 * (1 - u) -/ grind
  have h0 := hu.1; have h1 := sub_nonneg.2 hu.2
  --> h0 : 0 ≤ u;  h1 : 0 ≤ 1 - u
  simp only [Lines.Has, lerp] at flat
  --> flat : a + (b - a) * u ≤ 0 ∧ 0 ≤ c + (d - c) * u
  rw [iff, iff]; run h
  --> part_a_in : i < 1025;  part_b_in : j < 1025;  r : ℤ;  h_negative_part : negative_part c d r;  r_2 : ℤ
  --> h_negative_part_2 : negative_part (-a) (-b) r_2;  r_3 : ℤ;  h_negative_part_3 : negative_part d c r_3
  --> r_4 : ℤ;  h_negative_part_4 : negative_part (-b) (-a) r_4;  left : ℤ;  hleft : left = max r r_2
  --> right : ℤ;  hright : right = max r_3 r_4;  h_nat : 0 ≤ max (↑i) (min left 1023)
  --> h_nat_2 : 0 ≤ min (↑j) (max (1024 - right) 1)
  --> ⊢ ↑i ≤ ⌊1024 * u⌋ ∧ 1024 - ↑j ≤ ⌊1024 * (1 - u)⌋ → ↑(max (↑i) (min left 1023)).toNat ≤ ⌊1024 * u⌋ ∧ 1024 - ↑(min (↑j) (max (1024 - right) 1)).toNat ≤ ⌊1024 * (1 - u)⌋
  have := h_negative_part.spec h0 (by linarith); have := h_negative_part_2.spec h0 (by linarith)
  --> this✝ : r ≤ ⌊1024 * u⌋;  this : r_2 ≤ ⌊1024 * u⌋
  have := h_negative_part_3.spec h1 (by linarith); have := h_negative_part_4.spec h1 (by linarith)
  --> this✝ : r_3 ≤ ⌊1024 * (1 - u)⌋;  this : r_4 ≤ ⌊1024 * (1 - u)⌋
  exact .imp (by omega) (by omega)

theorem sine.spec {k} (h : sine k z0 z1 s c e) (hz : z ∈ Icc z0 z1) (small : |z| ≤ 1) : |sn (k + z) - (s + c * z)| ≤ e := by
  have chord : |(z - z0) * (z1 - z) - (z1 - z0) ^ 2 / 8| ≤ |(z1 - z0) ^ 2 / 8| :=
    abs_le_abs (by linarith [sq_nonneg (2 * z - z0 - z1)]) (by nlinarith [hz.1, hz.2])
  run h
  --> h_nat : 0 ≤ k % 384;  c' : ℝ;  hc : c' = cs ↑(k % 384).toNat;  s' : ℝ;  hs : s' = sn ↑(k % 384).toNat
  --> bend : ℝ;  hbend : bend = (Real.pi / 192) ^ 2 / 2 * s';  sag : ℝ
  --> hsag : sag = bend * (z1 - z0) ^ 2 / 8
  --> ⊢ |sn (↑k + z) - (s' + bend * (z0 * z1) + sag + (Real.pi / 192 * c' - bend * (z0 + z1)) * z)| ≤ |sag| + (Real.pi / 192) ^ 3 * (43 / 256)
  rw [nice_cs.toNat_mod] at hc; rw [nice_sn.toNat_mod] at hs
  --> hc : c' = cs ↑k;  hs : s' = sn ↑k
  grw [abs_sub_le _ (sn k + OM * cs k * z - OM ^ 2 / 2 * sn k * z ^ 2), sn_quadratic, small, add_comm]
  --> ⊢ |sn ↑k + Real.pi / 192 * cs ↑k * z - (Real.pi / 192) ^ 2 / 2 * sn ↑k * z ^ 2 - …| + (Real.pi / 192 * 1) ^ 3 / 6 ≤ …
  refine add_le_add ?_ (by linarith [pow_pos om_pos 3])
  --> ⊢ … ≤ |sag|
  grw [hsag, mul_div_assoc, abs_mul, ← chord, ← abs_mul]
  --> ⊢ |… - (s' + bend * (z0 * z1) + bend * ((z1 - z0) ^ 2 / 8) + …)| ≤ |bend * ((z - z0) * (z1 - z) - (z1 - z0) ^ 2 / 8)|
  subst_vars; /-> ⊢ |… - (sn ↑k + (Real.pi / 192) ^ 2 / 2 * sn ↑k * (z0 * z1) + (Real.pi / 192) ^ 2 / 2 * sn ↑k * ((z1 - z0) ^ 2 / 8) + (Real.pi / 192 * cs ↑k - (Real.pi / 192) ^ 2 / 2 * sn ↑k * (z0 + z1)) * z)| ≤ |(Real.pi / 192) ^ 2 / 2 * sn ↑k * …| -/ exact (congrArg _ (by ring)).le

theorem widen_cosine.spec {x z0} (h : widen_cosine hull x i z0 p) : p ≠ 0 ∧ (hull ≠ 0 → lines hull ≤ lines p) ∧
    ∃ s c e, sine x z0 1 s c e ∧ ∀ u ∈ Icc 0 1, ∀ q, |q - (s + c * (u - i))| ≤ e → (lines p).Has u (-q) := by
  run h
  --> hull_in : hull < 18446744073709551616;  x_in : -512 ≤ x ∧ x < 512;  t_in : i < 2
  --> z0_in : -1 ≤ z0 ∧ z0 < 1;  b_s b_c b_e : ℝ;  h_sine : sine x (↑z0) 1 b_s b_c b_e;  left : ℝ
  --> hleft : left = b_c * ↑i - b_s;  right : ℝ;  hright : right = b_c * (↑↑i - 1) - b_s
  --> r_lo0 r_lo1 r_hi0 r_hi1 : ℝ
  --> h_outwards : outwards (left - b_e) (right - b_e) (left + b_e) (right + b_e) r_lo0 r_lo1 r_hi0 r_hi1
  --> r : ℕ;  h_widen : widen hull r_lo0 r_lo1 r_hi0 r_hi1 r;  r_in : r < 18446744073709551616
  --> ⊢ r ≠ 0 ∧ (hull ≠ 0 → lines hull ≤ lines r) ∧ ∃ s c e, sine x (↑z0) 1 s c e ∧ ∀ u ∈ Icc 0 1, ∀ (q : ℝ), |q - (s + c * (u - ↑i))| ≤ e → (lines r).Has u (-q)
  refine ⟨h_widen.spec.1, h_widen.spec.2.2, _, _, _, h_sine, fun u hu q h => .mono ?_ hu (h_outwards.spec.trans h_widen.spec.2.1)⟩
  --> u : ℝ;  hu : u ∈ Icc 0 1;  q : ℝ;  h : |q - (b_s + b_c * (u - ↑i))| ≤ b_e
  --> ⊢ { lo0 := left - b_e, lo1 := right - b_e, hi0 := left + b_e, hi1 := right + b_e }.Has u (-q)
  rw [abs_le] at h
  --> h : -b_e ≤ q - (b_s + b_c * (u - ↑i)) ∧ q - (b_s + b_c * (u - ↑i)) ≤ b_e
  simp only [Lines.Has, lerp, hleft, hright, Int.cast_natCast]
  --> ⊢ b_c * ↑i - b_s - b_e + (b_c * (↑i - 1) - b_s - b_e - (b_c * ↑i - b_s - b_e)) * u ≤ -q ∧ -q ≤ b_c * ↑i - b_s + b_e + (b_c * (↑i - 1) - b_s + b_e - (b_c * ↑i - b_s + b_e)) * u
  constructor <;> linarith

variable [ok : Ok]

theorem cos_holds (hw : w < 65) (hx : x < 384) (hu : u ∈ Icc 0 1) (ht : t ∈ Icc 0 (w : ℝ)) :
    Holds (COS_LINES w x) u (-sn (x + u - t)) := by
  induction w using Nat.strong_induction_on with | _ w ih
  --> ih : ∀ m < w, m < 65 → t ∈ Icc 0 ↑m → Holds (COS_LINES m x) u (-sn (↑x + u - t))
  run (ok.COS_LINES w hw x hx) <;> rw [hout] <;> obtain ⟨ne, le, s, c, e, hs, h⟩ := h_widen_cosine.spec
  --> w_in : w < 65;  x_in : x < 384;  h_if : w = 0;  r : ℕ;  h_widen_cosine : widen_cosine 0 (↑x) 0 0 r
  --> r_in : r < 18446744073709551616;  hout : COS_LINES w x = r;  ne : r ≠ 0
  --> le : 0 ≠ 0 → lines 0 ≤ lines r;  s c e : ℝ;  hs : sine (↑x) (↑0) 1 s c e
  --> h : ∀ u ∈ Icc 0 1, ∀ (q : ℝ), |q - (s + c * (u - ↑0))| ≤ e → (lines r).Has u (-q)
  --> ⊢ Holds r u (-sn (↑x + u - t))
  · obtain rfl : t = 0 := by simpa [h_if] using ht
    --> ⊢ Holds r u (-sn (↑x + u - 0))
    exact ⟨ne, h u hu _ (by simpa using hs.spec (z := u) (by simpa) (by grind))⟩
  --> w_in : w < 65;  x_in : x < 384;  h_if : w ≠ 0;  h_nat : 1 ≤ w;  r : ℕ
  --> h_widen_cosine : widen_cosine (COS_LINES (w - 1) x) (↑x - ↑w + 1) 0 (-1) r
  --> r_in : r < 18446744073709551616;  r_2 : ℕ;  h_widen_cosine_2 : widen_cosine r (↑x - ↑w + 1) 1 (-1) r_2
  --> r_2_in : r_2 < 18446744073709551616;  hout : COS_LINES w x = r_2;  ne : r ≠ 0
  --> le : COS_LINES (w - 1) x ≠ 0 → lines (COS_LINES (w - 1) x) ≤ lines r;  s c e : ℝ
  --> hs : sine (↑x - ↑w + 1) (↑(-1)) 1 s c e
  --> h : ∀ u ∈ Icc 0 1, ∀ (q : ℝ), |q - (s + c * (u - ↑0))| ≤ e → (lines r).Has u (-q)
  --> ⊢ Holds r_2 u (-sn (↑x + u - t))
  obtain ⟨ne', le', s', c', e', hs', h'⟩ := h_widen_cosine_2.spec
  --> ne' : r_2 ≠ 0;  le' : r ≠ 0 → lines r ≤ lines r_2;  s' c' e' : ℝ
  --> hs' : sine (↑x - ↑w + 1) (↑(-1)) 1 s' c' e'
  --> h' : ∀ u ∈ Icc 0 1, ∀ (q : ℝ), |q - (s' + c' * (u - ↑1))| ≤ e' → (lines r_2).Has u (-q)
  use ne'
  --> ⊢ (lines r_2).Has u (-sn (↑x + u - t))
  by_cases old : t ≤ (w - 1 : ℕ)
  --> old : t ≤ ↑(w - 1)
  · have := ih (w - 1) (by omega) (by omega) ⟨ht.1, old⟩
    --> this : Holds (COS_LINES (w - 1) x) u (-sn (↑x + u - t))
    exact this.2.mono hu ((le this.1).trans (le' ne))
  --> old : ¬t ≤ ↑(w - 1)
  obtain ⟨rfl, rfl, rfl⟩ : s = s' ∧ c = c' ∧ e = e' := by run hs; run hs'; subst_vars; /-> h_nat' h_nat'' : 0 ≤ (↑x - ↑w + 1) % 384;  h_widen_cosine_2 : widen_cosine r (↑x - ↑w + 1) 1 (-1) (COS_LINES w x);  r_2_in : COS_LINES w x < 18446744073709551616;  ne' : COS_LINES w x ≠ 0;  le' : r ≠ 0 → lines r ≤ lines (COS_LINES w x)  ⊢ (long) -/ trivial
  obtain ⟨v, hv, rfl⟩ : ∃ v ∈ Icc 0 1, t = w - 1 + v := ⟨t - (w - 1), by push_cast [h_nat] at old; /-> old : ¬t ≤ ↑w - 1  ⊢ t - (↑w - 1) ∈ Icc 0 1 ∧ t = ↑w - 1 + (t - (↑w - 1)) -/ grind⟩
  --> ⊢ (lines r_2).Has u (-sn (↑x + u - (↑w - 1 + v)))
  have band := hs.spec (z := u - v) (by push_cast; grind) (by grind)
  --> band : |sn (↑(↑x - ↑w + 1) + (u - v)) - (s + c * (u - v))| ≤ e
  rw [show (x - w + 1 : ℤ) + (u - v) = x + u - (w - 1 + v) by push_cast; ring] at band
  --> band : |sn (↑x + u - (↑w - 1 + v)) - (s + c * (u - v))| ≤ e
  generalize sn _ = q at *
  --> q : ℝ;  ih : ∀ m < w, m < 65 → ↑w - 1 + v ∈ Icc 0 ↑m → Holds (COS_LINES m x) u (-q)
  --> band : |q - (s + c * (u - v))| ≤ e  ⊢ (lines r_2).Has u (-q)
  have h := (h u hu (q + c * v) (by convert band using 2; push_cast; ring)).mono hu (le' ne)
  --> h : (lines r_2).Has u (-(q + c * v))
  have h' := h' u hu (q + c * (v - 1)) (by convert band using 2; push_cast; /-> ⊢ q + c * (v - 1) - (s + c * (u - 1)) = q - (s + c * (u - v)) -/ ring)
  --> h' : (lines r_2).Has u (-(q + c * (v - 1)))
  convert convex_Icc _ _ h h' (sub_nonneg.2 hv.2) hv.1 (by ring) using 0
  --> ⊢ (lines r_2).Has u (-q) ↔ (1 - v) • -(q + c * v) + v • -(q + c * (v - 1)) ∈ Icc (lerp (lines r_2).lo0 (lines r_2).lo1 u) (lerp (lines r_2).hi0 (lines r_2).hi1 u)
  simp only [Lines.Has, mem_Icc, smul_eq_mul]; /-> ⊢ lerp (lines r_2).lo0 (lines r_2).lo1 u ≤ -q ∧ -q ≤ lerp (lines r_2).hi0 (lines r_2).hi1 u ↔ lerp (lines r_2).lo0 (lines r_2).lo1 u ≤ (1 - v) * -(q + c * v) + v * -(q + c * (v - 1)) ∧ (1 - v) * -(q + c * v) + v * -(q + c * (v - 1)) ≤ lerp (lines r_2).hi0 (lines r_2).hi1 u -/ ring_nf

theorem fits_cosines (hw : w < 65) (ht : t ∈ Icc 0 (w : ℝ)) : Fits (cosines w) fun s => cs (s - t) := by
  refine ok.summed1.fits hw (soft_cs.move t) fun x hx => ?_
  --> x : ℕ;  hx : x < 384
  --> ⊢ Tile (fun s => cs (s - t)) x (COS_LINES w x) (summed1.steps_of_lo w x) (summed1.steps_of_hi w x)
  have : Slopes (fun s => cs (s - t)) x (lines (COS_LINES w x)) := .of_touch (by fun_prop) fun u hu =>
    ⟨_, ((hasDerivAt_cs _).comp_sub_const _ t).touch, (cos_holds hw hx (Ioo_subset_Icc_self hu) ht).2⟩
  use this
  --> ⊢ (fun s => cs (s - t)) (↑x + 1) - (fun s => cs (s - t)) ↑x ∈ Icc (summed1.steps_of_lo w x) (summed1.steps_of_hi w x)
  run (ok.COS_STEPS w hw x hx) <;> simp only [hout_lo, hout_hi]
  --> w_in : w < 65;  x_in : x < 384;  change : ℝ;  hchange : change = cs ↑((x + 1) % 384) - cs ↑x
  --> h_if : w = 0;  d : ℝ;  hd : d ≤ change;  u : ℝ;  hu : change ≤ u;  hout_lo : COS_STEPS.lo w x = d
  --> hout_hi : COS_STEPS.hi w x = u  ⊢ cs (↑x + 1 - t) - cs (↑x - t) ∈ Icc d u
  · obtain rfl : t = 0 := by simpa [h_if] using ht
    --> ⊢ cs (↑x + 1 - 0) - cs (↑x - 0) ∈ Icc d u
    simpa [hchange, nice_cs.nat_mod] using And.intro hd hu
  --> w_in : w < 65;  x_in : x < 384;  change : ℝ;  hchange : change = cs ↑((x + 1) % 384) - cs ↑x
  --> h_if : w ≠ 0;  r_lo0 r_lo1 r_hi0 r_hi1 : ℝ;  h_unpack : unpack (COS_LINES w x) r_lo0 r_lo1 r_hi0 r_hi1
  --> r_lo r_hi : ℝ;  h_integral : integral r_lo0 r_lo1 r_hi0 r_hi1 r_lo r_hi
  --> hout_lo : COS_STEPS.lo w x = r_lo;  hout_hi : COS_STEPS.hi w x = r_hi
  --> ⊢ cs (↑x + 1 - t) - cs (↑x - t) ∈ Icc r_lo r_hi
  · exact h_integral.spec (h_unpack.eq ▸ this)

theorem fits_cs : Fits (cosines 0) cs := by simpa using fits_cosines (w := 0) (t := 0) (by simp) (by simp)

theorem unpack.cosine (h : unpack (COS_LINES 0 ((y - 128 * i : ℤ) % 384).toNat) a b c d) :
    Slopes (fun t => cs (t - 128 * i)) y ⟨a, b, c, d⟩ := by simpa using h.moved fits_cs

theorem unpack.look (h : unpack (COS_LINES 0 ((y - 128 * i : ℤ) % 384).toNat) a b c d) (h' : seen (P k x) g a' b' c' d')
    (hx : act_tile g y x) (hg : g < 6) (hV : Fits (family P lo hi k) V) : Slopes (XY.look i g V) y ⟨a + a', b + b', c + c', d + d'⟩ :=
  h.cosine.add (h'.spec hx hg hV)

end tube
end
end XY
end

section -- RF.Atomtube
/-! src/atomtube.py: `U j` fits row `j` of `ATOMS`. -/

namespace XY
noncomputable section
open Set model tube
variable [Fx.Env] {i j k x r top hull out : ℕ} {q u v : ℝ}

/-- Round `k` of `fold_sheets` on tile `x` visits sheet `i`. -/
def model.Visit (x k i : ℕ) : Prop :=
  i = branch.off (k / 2) + ((x - branch.x0 (k / 2) : ℤ) % 384 + 384 * (k % 2 : ℕ)) ∧ i < branch.off (k / 2) + branch.len (k / 2)

theorem model.Visit.mem (h : Visit x k i) (hk : 2 * bptr j ≤ k ∧ k < 2 * bptr (j + 1)) : i ∈ sheets 0 j x :=
  ⟨k / 2, ⟨by omega, by omega⟩, by unfold Visit at h; /-> h : ↑i = ↑(branch.off (k / 2)) + ((↑x - ↑(branch.x0 (k / 2))) % 384 + 384 * ↑(k % 2)) ∧ i < branch.off (k / 2) + branch.len (k / 2)  ⊢ branch.off (k / 2) + 0 ≤ i ∧ i + 0 < branch.off (k / 2) + branch.len (k / 2) ∧ (↑(branch.x0 (k / 2)) + (↑i - ↑(branch.off (k / 2))) - ↑x) % 384 = 0 -/ omega⟩

theorem model.IsAtom.visit (h : IsAtom j) : i ∈ sheets 0 j x → ∃ k, (2 * bptr j ≤ k ∧ k < 2 * bptr (j + 1)) ∧ Visit x k i
  | ⟨b, hb, hi⟩ => by
    --> ⊢ ∃ k, (2 * bptr j ≤ k ∧ k < 2 * bptr (j + 1)) ∧ Visit x k i
    have := h.len b hb
    --> this : 2 ≤ branch.len b ∧ branch.len b < 512
    obtain ⟨_, _⟩ := hb
    --> left✝ : bptr j ≤ b;  right✝ : b < bptr (j + 1)
    refine ⟨2 * b + (i - branch.off b) / 384, by omega, ?_⟩
    --> ⊢ Visit x (2 * b + (i - branch.off b) / 384) i
    rw [Visit, show (2 * b + (i - branch.off b) / 384) / 2 = b by omega]; /-> ⊢ ↑i = ↑(branch.off b) + ((↑x - ↑(branch.x0 b)) % 384 + 384 * ↑((2 * b + (i - branch.off b) / 384) % 2)) ∧ i < branch.off b + branch.len b -/ omega

theorem model.IsAtom.only (h : IsAtom j) (only : ∀ i ∈ sheets 0 j x, i = top) (hv : v ∈ Icc 0 3) :
    spline ((top - 1 : ℕ) + v) = U j (x - 1 + v) := by
  obtain ⟨k, hk, hu⟩ : ∃ k : ℕ, k < 3 ∧ v - k ∈ Icc 0 1 := by simp only [Nat.exists_lt_succ_right]; push_cast; /-> ⊢ (((∃ m < 0, v - ↑m ∈ Icc 0 1) ∨ v - 0 ∈ Icc 0 1) ∨ v - 1 ∈ Icc 0 1) ∨ v - 2 ∈ Icc 0 1 -/ grind
  obtain ⟨i, ⟨b, hb, _⟩, e⟩ := h.exists_sheet (x - 1 + k) hu
  --> i : ℕ;  e : upper j (↑x - 1 + ↑k) (v - ↑k) = sheet i (v - ↑k);  b : ℕ
  --> hb : b ∈ Ico (bptr j) (bptr (j + 1))
  --> right✝ : branch.off b + 1 ≤ i ∧ i + 1 < branch.off b + branch.len b ∧ (↑(branch.x0 b) + (↑i - ↑(branch.off b)) - (↑x - 1 + ↑k)) % 384 = 0
  obtain ⟨i', ⟨b', hb', _⟩, -⟩ := h.exists_sheet x hu
  --> i' b' : ℕ;  hb' : b' ∈ Ico (bptr j) (bptr (j + 1))
  --> right✝ : branch.off b' + 1 ≤ i' ∧ i' + 1 < branch.off b' + branch.len b' ∧ (↑(branch.x0 b') + (↑i' - ↑(branch.off b')) - ↑x) % 384 = 0
  obtain rfl : i = top - 1 + k := by have := only (i + 1 - k) ⟨b, hb, by omega⟩; have := only i' ⟨b', hb', by omega⟩; /-> this✝ : i + 1 - k = top;  this : i' = top -/ omega
  rw [← h.U_eq _ hu, ← spline_eq hu] at e
  --> e : U j (↑(↑x - 1 + ↑k) + (v - ↑k)) = spline (↑(top - 1 + k) + (v - ↑k))
  simpa using e.symm

namespace atomtube

def atoms : ℕ → Row := family ATOM_LINES ATOM_SUMS.lo ATOM_SUMS.hi

theorem sheet_value.spec (h : sheet_value i v) : |sheet i 0 - v| ≤ 1 / 2 ^ 28 ∧ -8 < v := by
  run h; subst_vars; /-> v' : ℝ;  sheet_value : |coef i + coef (i + 4) + 26 * (coef (i + 1) + coef (i + 3)) + 66 * coef (i + 2) - v'| ≤ 1 / 2 ^ 28 ∧ -8 < v'  ⊢ |sheet i 0 - v'| ≤ 1 / 2 ^ 28 ∧ -8 < v' -/ rwa [sheet, zero_mul, add_zero]

theorem TOP.rel.spec {s} (h : TOP.rel j x v top r) (hj : model.IsAtom j) (mem : s ∈ sheets 0 j x) :
    (top ∈ sheets 0 j x ∧ v - sheet top 0 ≤ 1 / 2 ^ 28) ∧ sheet s 0 - v ≤ 1 / 2 ^ 28 ∧ (r ≠ 0 → s = top) := by
  obtain ⟨k, hk, visit⟩ := hj.visit mem
  --> k : ℕ;  hk : 2 * bptr j ≤ k ∧ k < 2 * bptr (j + 1);  visit : Visit x k s
  run h
  --> j_in : j < n;  x_in : x < 384;  i_from : ℕ;  hi_from : i_from = 2 * bptr j;  i_to : ℕ
  --> hi_to : i_to = max i_from (2 * bptr (j + 1));  state_value_4 : ℝ;  state_at_4 state_alone_3 : ℕ
  --> h_loop : loop1 x i_from i_to i_from (-8) 0 0 state_value_4 state_at_4 state_alone_3
  --> state_at_4_in : state_at_4 < 2147483648;  state_alone_3_in : state_alone_3 < 2
  --> ⊢ (state_at_4 ∈ sheets 0 j ↑x ∧ state_value_4 - sheet state_at_4 0 ≤ 1 / 2 ^ 28) ∧ sheet s 0 - state_value_4 ≤ 1 / 2 ^ 28 ∧ (state_alone_3 ≠ 0 → s = state_at_4)
  run h_loop fun i v top r => (-8 < v → top ∈ sheets 0 j x ∧ v - sheet top 0 ≤ 1 / 2 ^ 28) ∧
    (k < i → -8 < v ∧ sheet s 0 - v ≤ 1 / 2 ^ 28 ∧ (r ≠ 0 → s = top))
  --> ⊢ (-8 < -8 → 0 ∈ sheets 0 j ↑x ∧ -8 - sheet 0 0 ≤ 1 / 2 ^ 28) ∧ (k < i_from → -8 < -8 ∧ sheet s 0 - -8 ≤ 1 / 2 ^ 28 ∧ (0 ≠ 0 → s = 0))
  case init => exact ⟨by simp, by omega⟩
  case no => exact (inv.2 (by omega)).imp_left inv.1
  --> i : ℕ;  state_value : ℝ;  state_at state_alone : ℕ
  --> inv : (-8 < state_value → state_at ∈ sheets 0 j ↑x ∧ state_value - sheet state_at 0 ≤ 1 / 2 ^ 28) ∧ (k < i → -8 < state_value ∧ sheet s 0 - state_value ≤ 1 / 2 ^ 28 ∧ (state_alone ≠ 0 → s = state_at))
  --> state_at_in : state_at < 2147483648;  state_alone_in : state_alone < 2;  h_if : i < i_to
  --> h_i : i_from ≤ i;  b_x0 : ℕ;  hb_x0 : b_x0 = branch.x0 (i / 2);  b_x0_in : b_x0 < 384;  b_len : ℕ
  --> hb_len : b_len = branch.len (i / 2);  b_len_in : b_len < 512;  b_off : ℕ
  --> hb_off : b_off = branch.off (i / 2);  b_off_in : b_off < 1073741824;  y : ℤ
  --> hy : y = (↑x - ↑b_x0) % 384 + 384 * ↑(i % 2);  state_value_3 : ℝ;  state_at_3 state_alone_2 : ℕ
  --> h_join : if1 state_value state_at state_alone b_len b_off y state_value_3 state_at_3 state_alone_2
  --> ⊢ (-8 < state_value_3 → state_at_3 ∈ sheets 0 j ↑x ∧ state_value_3 - sheet state_at_3 0 ≤ 1 / 2 ^ 28) ∧ (k < i + 1 → -8 < state_value_3 ∧ sheet s 0 - state_value_3 ≤ 1 / 2 ^ 28 ∧ (state_alone_2 ≠ 0 → s = state_at_3))
  have now (s : ℕ) : Visit x i s ↔ s = b_off + y ∧ y < b_len := by rw [Visit, ← hb_x0, ← hy]; /-> ⊢ ↑s = ↑(branch.off (i / 2)) + y ∧ s < branch.off (i / 2) + branch.len (i / 2) ↔ ↑s = ↑b_off + y ∧ y < ↑b_len -/ omega
  run h_join; swap
  --> h_if_2 : ↑b_len ≤ y
  --> ⊢ (-8 < state_value → state_at ∈ sheets 0 j ↑x ∧ state_value - sheet state_at 0 ≤ 1 / 2 ^ 28) ∧ (k < i + 1 → -8 < state_value ∧ sheet s 0 - state_value ≤ 1 / 2 ^ 28 ∧ (state_alone ≠ 0 → s = state_at))
  · exact ⟨inv.1, by rintro (_ | old); exacts [absurd ((now _).1 visit).2 h_if_2.not_gt, inv.2 old]⟩
  --> h_if_2 : y < ↑b_len;  at_2 : ℤ;  hat_2 : at_2 = ↑b_off + y;  h_nat : 0 ≤ at_2
  --> h_sheet_value : sheet_value at_2.toNat v;  r : ℤ
  --> hr : r = if state_value < v then at_2 else ↑state_at;  state_value_2 : ℝ
  --> hstate_value_2 : state_value_2 = max state_value v;  h_nat_2 : 0 ≤ r;  state_at_2 : ℕ
  --> hstate_at_2 : state_at_2 = r.toNat;  state_at_2_in : state_at_2 < 2147483648;  r_2 : ℕ
  --> hr_2 : r_2 = if state_value ≤ -8 then 1 else 0
  --> ⊢ (-8 < state_value_2 → state_at_2 ∈ sheets 0 j ↑x ∧ state_value_2 - sheet state_at_2 0 ≤ 1 / 2 ^ 28) ∧ (k < i + 1 → -8 < state_value_2 ∧ sheet s 0 - state_value_2 ≤ 1 / 2 ^ 28 ∧ (r_2 ≠ 0 → s = state_at_2))
  lift at_2 to ℕ using h_nat
  --> at_2 : ℕ;  hat_2 : ↑at_2 = ↑b_off + y;  h_sheet_value : sheet_value (↑at_2).toNat v
  --> hr : r = if state_value < v then ↑at_2 else ↑state_at
  have ⟨new, gt⟩ := h_sheet_value.spec.imp_left abs_sub_le_iff.1
  --> new : sheet (↑at_2).toNat 0 - v ≤ 1 / 2 ^ 28 ∧ v - sheet (↑at_2).toNat 0 ≤ 1 / 2 ^ 28;  gt : -8 < v
  constructor
  --> ⊢ -8 < state_value_2 → state_at_2 ∈ sheets 0 j ↑x ∧ state_value_2 - sheet state_at_2 0 ≤ 1 / 2 ^ 28
  · rw [hstate_value_2, hstate_at_2, hr, max_def_lt]; split_ifs
    --> h✝ : state_value < v
    --> ⊢ -8 < v → (↑at_2).toNat ∈ sheets 0 j ↑x ∧ v - sheet (↑at_2).toNat 0 ≤ 1 / 2 ^ 28
    exacts [fun _ => ⟨((now _).2 ⟨hat_2, h_if_2⟩).mem (by omega), new.2⟩, inv.1]
  --> ⊢ k < i + 1 → -8 < state_value_2 ∧ sheet s 0 - state_value_2 ≤ 1 / 2 ^ 28 ∧ (r_2 ≠ 0 → s = state_at_2)
  · rw [hstate_value_2, hr_2, ite_ne_right_iff]
    --> ⊢ k < i + 1 → -8 < max state_value v ∧ sheet s 0 - max state_value v ≤ 1 / 2 ^ 28 ∧ (state_value ≤ -8 ∧ 1 ≠ 0 → s = state_at_2)
    rintro (_ | old)
    --> inv : (-8 < state_value → state_at ∈ sheets 0 j ↑x ∧ state_value - sheet state_at 0 ≤ 1 / 2 ^ 28) ∧ (k < k → -8 < state_value ∧ sheet s 0 - state_value ≤ 1 / 2 ^ 28 ∧ (state_alone ≠ 0 → s = state_at))
    --> h_if : k < i_to;  h_i : i_from ≤ k;  hb_x0 : b_x0 = branch.x0 (k / 2)
    --> hb_len : b_len = branch.len (k / 2);  hb_off : b_off = branch.off (k / 2)
    --> hy : y = (↑x - ↑b_x0) % 384 + 384 * ↑(k % 2)
    --> now : ∀ (s : ℕ), Visit x k s ↔ ↑s = ↑b_off + y ∧ y < ↑b_len
    · obtain rfl : s = at_2 := mod_cast ((now _).1 visit).1.trans hat_2.symm
      grw [← le_max_right]; /-> ⊢ -8 < v ∧ sheet s 0 - v ≤ 1 / 2 ^ 28 ∧ (state_value ≤ -8 ∧ 1 ≠ 0 → s = state_at_2) -/ exact ⟨gt, new.1, fun h => by simp [hstate_at_2, hr, h.1.trans_lt gt]⟩
    --> old : k.succ.le i
    · have ⟨gt, le, _⟩ := inv.2 old
      --> gt : -8 < state_value;  le : sheet s 0 - state_value ≤ 1 / 2 ^ 28
      --> right✝ : state_alone ≠ 0 → s = state_at
      grw [← le_max_left]; /-> ⊢ -8 < state_value ∧ sheet s 0 - state_value ≤ 1 / 2 ^ 28 ∧ (state_value ≤ -8 ∧ 1 ≠ 0 → s = state_at_2) -/ exact ⟨gt, le, fun h => absurd h.1 gt.not_ge⟩

theorem is_below.spec (h : is_below i k r) (hr : r ≠ 0) (hu : u ∈ Icc 0 1) : sheet i u < sheet k u := by
  have horner {a b c : ℝ} (n) (h : a - b ≤ c) : poly i n + u * a - (poly k n + u * b) ≤ poly i n - poly k n + max c 0 := by
    nlinarith [hu.1, hu.2, le_max_left c 0, le_max_right c 0]
  run h; subst_vars
  --> at_2_in : i < 2147483648;  other_in : k < 2147483648;  u' : ℝ;  hr : (if u' < 0 then 1 else 0) ≠ 0
  exact sub_neg.1 <| (horner 0 <| horner 1 <| horner 2 <| horner 3 <| horner 4 le_rfl).trans_lt (hu'.trans_lt (by simpa using hr))

theorem widen_sheet.spec (h : widen_sheet hull i out) (hu : u ∈ Icc 0 1) (old : Holds hull u q ∨ q = 1 / OM * sheet' i u) : Holds out u q := by
  run h
  --> hull_in : hull < 18446744073709551616;  at_2_in : i < 2147483648;  a : ℝ;  ha : a = coef i;  b : ℝ
  --> hb : b = coef (i + 1);  c : ℝ;  hc : c = coef (i + 2);  d : ℝ;  hd : d = coef (i + 3);  e : ℝ
  --> he : e = coef (i + 4);  f : ℝ;  hf : f = coef (i + 5);  p1 : ℝ;  hp1 : p1 = 5 * (e - a) + 50 * (d - b)
  --> p2 : ℝ;  hp2 : p2 = 10 * (a + e) + 20 * (b + d) - 60 * c;  p3 : ℝ
  --> hp3 : p3 = 10 * (e - a) - 20 * (d - b);  p4 : ℝ;  hp4 : p4 = 5 * (a + e) - 20 * (b + d) + 30 * c
  --> p5 : ℝ;  hp5 : p5 = f - a - 5 * (e - b) + 10 * (d - c);  q' : ℝ;  hq : q' = 3 * p3 + 6 * p4 + 10 * p5
  --> r : ℝ;  hr : r = 2 * |p4| + 5 * |p5|;  right : ℝ
  --> hright : right = p1 + 2 * p2 + 3 * p3 + 4 * p4 + 5 * p5;  below : ℝ
  --> hbelow : below = max (r + q') 0 / 4;  above : ℝ;  habove : above = max (r - q') 0 / 4;  s : ℝ
  --> hs : s = p1 - below;  s_2 : ℝ;  hs_2 : s_2 = right - below;  s_3 : ℝ;  hs_3 : s_3 = p1 + above
  --> s_4 : ℝ;  hs_4 : s_4 = right + above;  r_lo0 r_lo1 r_hi0 r_hi1 : ℝ
  --> h_outwards : outwards (1 / (Real.pi / 192) * s) (1 / (Real.pi / 192) * s_2) (1 / (Real.pi / 192) * s_3) (1 / (Real.pi / 192) * s_4) r_lo0 r_lo1 r_hi0 r_hi1
  --> r_2 : ℕ;  h_widen : widen hull r_lo0 r_lo1 r_hi0 r_hi1 r_2;  r_2_in : r_2 < 18446744073709551616
  --> ⊢ Holds r_2 u q
  refine h_widen.holds hu (old.imp_right fun new => .mono ?_ hu h_outwards.spec)
  --> new : q = 1 / (Real.pi / 192) * sheet' i u
  --> ⊢ { lo0 := 1 / (Real.pi / 192) * s, lo1 := 1 / (Real.pi / 192) * s_2, hi0 := 1 / (Real.pi / 192) * s_3, hi1 := 1 / (Real.pi / 192) * s_4 }.Has u q
  obtain ⟨h0, h1⟩ := hu
  --> h0 : 0 ≤ u;  h1 : u ≤ 1
  let z := (4 * u - 2) * p4 + 5 * (u + u ^ 2 - 1) * p5
  have eq : sheet' i u = lerp p1 right u - (q' + z) * (u * (1 - u)) := by
    simp only [sheet', poly, ← ha, ← hb, ← hc, ← hd, ← he, ← hf, ← hp1, ← hp2, ← hp3, ← hp4, ← hp5]
    --> ⊢ p1 + u * (2 * p2 + u * (3 * p3 + u * (4 * p4 + u * (5 * p5)))) = lerp p1 right u - (q' + z) * (u * (1 - u))
    simp only [lerp, z, hright, hq]; /-> ⊢ … = p1 + (p1 + 2 * p2 + 3 * p3 + 4 * p4 + 5 * p5 - p1) * u - (3 * p3 + 6 * p4 + 10 * p5 + ((4 * u - 2) * p4 + 5 * (u + u ^ 2 - 1) * p5)) * (u * (1 - u)) -/ ring
  have hz : |z| ≤ r := by
    grw [hr, abs_add_le, abs_mul, abs_mul _ p5]
    --> ⊢ |4 * u - 2| * |p4| + |5 * (u + u ^ 2 - 1)| * |p5| ≤ 2 * |p4| + 5 * |p5|
    gcongr ?_ * _ + ?_ * _ <;> rw [abs_le] <;> constructor <;> nlinarith only [h0, h1]
  have bump {a b : ℝ} (h : a ≤ b) : a * (u * (1 - u)) ≤ max b 0 / 4 :=
    (mul_le_mul (le_max_of_le_left h) (by linarith only [sq_nonneg (2 * u - 1)]) (by nlinarith only [h0, h1]) (le_max_right ..)).trans (mul_one_div ..).le
  have scale (c a b : ℝ) : lerp (c * a) (c * b) u = c * lerp a b u := by unfold lerp; /-> ⊢ c * a + (c * b - c * a) * u = c * (a + (b - a) * u) -/ ring
  rw [abs_le] at hz
  --> hz : -r ≤ z ∧ z ≤ r
  simp only [Lines.Has, new, scale, mul_le_mul_iff_right₀ (one_div_pos.2 om_pos)]
  --> ⊢ lerp s s_2 u ≤ sheet' i u ∧ sheet' i u ≤ lerp s_3 s_4 u
  simp only [eq, lerp, hs, hs_2, hs_3, hs_4]
  --> ⊢ p1 - below + (right - below - (p1 - below)) * u ≤ p1 + (right - p1) * u - (q' + z) * (u * (1 - u)) ∧ p1 + (right - p1) * u - (q' + z) * (u * (1 - u)) ≤ p1 + above + (right + above - (p1 + above)) * u
  exact ⟨by linarith only [hbelow, @bump (q' + z) (r + q') (by linarith only [hz])],
    by linarith only [habove, @bump (-(q' + z)) (r - q') (by linarith only [hz])]⟩

variable [ok : Ok]

theorem TOP.spec (hj : j < n) (hx : x < 384) : |U j x - TOP.value j x| ≤ 1 / 2 ^ 28 := by
  have zero : (0 : ℝ) ∈ Icc 0 1 := by simp
  obtain ⟨s, mem, e⟩ := (isAtom hj).sheet_eq x zero
  --> s : ℕ;  mem : s ∈ sheets 0 j ↑x;  e : U j (↑↑x + 0) = sheet s 0
  have ⟨⟨mem, lo⟩, hi, _⟩ := (ok.TOP j hj x hx).spec (isAtom hj) mem
  --> mem : «at» j x ∈ sheets 0 j ↑x;  lo : value j x - sheet («at» j x) 0 ≤ 1 / 2 ^ 28
  --> hi : sheet s 0 - value j x ≤ 1 / 2 ^ 28;  right✝ : alone j x ≠ 0 → s = «at» j x
  exact add_zero (x : ℝ) ▸ abs_sub_le_iff.2 ⟨e ▸ hi, (sub_le_sub_left ((isAtom hj).sheet_le mem zero) _).trans lo⟩

theorem ATOM_LINES.rel.spec (h : ATOM_LINES.rel j x out) (hj : model.IsAtom j) (hu : u ∈ Icc 0 1) (mem : i ∈ sheets 0 j x)
    (e : U j (x + u) = sheet i u) : Holds out u (1 / OM * sheet' i u) := by
  obtain ⟨k, hk, visit⟩ := hj.visit mem
  --> k : ℕ;  hk : 2 * bptr j ≤ k ∧ k < 2 * bptr (j + 1);  visit : Visit x k i
  run h <;> have ⟨⟨top, _⟩, _, only⟩ := htop ▸ (ok.TOP j j_in x x_in).spec hj mem
  --> j_in : j < n;  x_in : x < 384;  htop : top✝ = TOP.at j x;  top_in : top✝ < 2147483648
  --> h_if : TOP.alone j x ≠ 0;  r : ℕ;  h_widen_sheet : widen_sheet 0 top✝ r
  --> r_in : r < 18446744073709551616;  top : top✝ ∈ sheets 0 j ↑x
  --> right✝ : TOP.value j x - sheet top✝ 0 ≤ 1 / 2 ^ 28;  left✝ : sheet i 0 - TOP.value j x ≤ 1 / 2 ^ 28
  --> only : TOP.alone j x ≠ 0 → i = top✝  ⊢ Holds r u (1 / (Real.pi / 192) * sheet' i u)
  · exact h_widen_sheet.spec hu (.inr (only h_if ▸ rfl))
  --> j_in : j < n;  x_in : x < 384;  htop : top✝ = TOP.at j x;  top_in : top✝ < 2147483648
  --> h_if : TOP.alone j x = 0;  i_from : ℕ;  hi_from : i_from = 2 * bptr j;  i_to : ℕ
  --> hi_to : i_to = max i_from (2 * bptr (j + 1));  state_4 : ℕ
  --> h_loop : loop1 x top✝ i_from i_to i_from 0 state_4;  state_4_in : state_4 < 18446744073709551616
  --> top : top✝ ∈ sheets 0 j ↑x;  right✝ : TOP.value j x - sheet top✝ 0 ≤ 1 / 2 ^ 28
  --> left✝ : sheet i 0 - TOP.value j x ≤ 1 / 2 ^ 28;  only : TOP.alone j x ≠ 0 → i = top✝
  --> ⊢ Holds state_4 u (1 / (Real.pi / 192) * sheet' i u)
  have := e ▸ hj.sheet_le top hu
  --> this : sheet top✝ u ≤ sheet i u
  run h_loop fun n hull => k < n → Holds hull u (1 / OM * sheet' i u)
  --> ⊢ k < i_from → Holds 0 u (1 / (Real.pi / 192) * sheet' i u)
  case init => omega
  case no => exact inv (by omega)
  --> i' state : ℕ;  inv : k < i' → Holds state u (1 / (Real.pi / 192) * sheet' i u)
  --> state_in : state < 18446744073709551616;  h_if_2 : i' < i_to;  h_i : i_from ≤ i';  b_x0 : ℕ
  --> hb_x0 : b_x0 = branch.x0 (i' / 2);  b_x0_in : b_x0 < 384;  b_len : ℕ
  --> hb_len : b_len = branch.len (i' / 2);  b_len_in : b_len < 512;  b_off : ℕ
  --> hb_off : b_off = branch.off (i' / 2);  b_off_in : b_off < 1073741824;  y : ℤ
  --> hy : y = (↑x - ↑b_x0) % 384 + 384 * ↑(i' % 2);  state_3 : ℕ
  --> h_join_3 : if1 top✝ state b_len b_off y state_3
  --> ⊢ k < i' + 1 → Holds state_3 u (1 / (Real.pi / 192) * sheet' i u)
  rintro (_ | old)
  --> inv : k < k → Holds state u (1 / (Real.pi / 192) * sheet' i u);  h_if_2 : k < i_to;  h_i : i_from ≤ k
  --> hb_x0 : b_x0 = branch.x0 (k / 2);  hb_len : b_len = branch.len (k / 2)
  --> hb_off : b_off = branch.off (k / 2);  hy : y = (↑x - ↑b_x0) % 384 + 384 * ↑(k % 2)
  · rw [Visit, ← hb_x0, ← hy, ← hb_off] at visit
    --> visit : ↑i = ↑b_off + y ∧ i < b_off + branch.len (k / 2)
    run h_join_3; swap; /-> h_if_3 : ↑b_len ≤ y  ⊢ Holds state u (1 / (Real.pi / 192) * sheet' i u) -/ omega
    --> h_if_3 : y < ↑b_len;  r_2 : ℕ;  h_join : if2 top✝ b_off y r_2;  state_2 : ℕ
    --> h_join_2 : if3 state b_off y r_2 state_2  ⊢ Holds state_2 u (1 / (Real.pi / 192) * sheet' i u)
    run h_join_2; swap; /-> h_if_6 : r_2 = 0;  h_nat_2 : 0 ≤ ↑b_off + y;  r_3 : ℕ;  h_widen_sheet : widen_sheet state (↑b_off + y).toNat r_3;  r_3_in : r_3 < 18446744073709551616  ⊢ Holds r_3 u (1 / (Real.pi / 192) * sheet' i u) -/ exact h_widen_sheet.spec hu (.inr (visit.1 ▸ rfl))
    --> h_if_6 : r_2 ≠ 0  ⊢ Holds state u (1 / (Real.pi / 192) * sheet' i u)
    run h_join <;> try contradiction
    --> h_if_4 : ↑b_off + y ≠ ↑top✝;  h_nat : 0 ≤ ↑b_off + y;  r : ℕ
    --> h_is_below : is_below (↑b_off + y).toNat top✝ r;  r_in : r < 2;  h_if_5 : r ≠ 0;  h_if_6 : 1 ≠ 0
    cases this.not_gt ((visit.1 ▸ h_is_below).spec h_if_5 hu)
  --> old : k.succ.le i'
  · run h_join_3; run h_join_2
    --> h_if_3 : y < ↑b_len;  r_2 : ℕ;  h_join : if2 top✝ b_off y r_2;  h_if_6 : r_2 ≠ 0
    --> ⊢ Holds state u (1 / (Real.pi / 192) * sheet' i u)
    exacts [inv old, h_widen_sheet.spec hu (.inl (inv old)), inv old]

theorem sums_spec (hj : j < n) (hx : x < 385) : ∃ v, |U j x - U j 0 - v| ≤ 1 / 2 ^ 27 ∧
    ATOM_SUMS.lo j x = v - x * (1 / 2 ^ 26) ∧ ATOM_SUMS.hi j x = v + x * (1 / 2 ^ 26) := by
  run (ok.ATOM_SUMS j hj x hx)
  --> j_in : j < n;  x_in : x < 385;  h_if : x = 0;  hout_lo : ATOM_SUMS.lo j x = 0
  --> hout_hi : ATOM_SUMS.hi j x = 0
  · exact ⟨0, by simp_all⟩
  --> j_in : j < n;  x_in : x < 385;  h_if : x ≠ 0;  v : ℝ;  hv : v = TOP.value j (x % 384) - TOP.value j 0
  --> hout_lo : ATOM_SUMS.lo j x = v - ↑x * (1 / 2 ^ 26)
  --> hout_hi : ATOM_SUMS.hi j x = v + ↑x * (1 / 2 ^ 26)
  have a := TOP.spec (x := x % 384) hj (by omega); have b := TOP.spec (x := 0) hj (by omega)
  --> a : |U j ↑(x % 384) - TOP.value j (x % 384)| ≤ 1 / 2 ^ 28;  b : |U j ↑0 - TOP.value j 0| ≤ 1 / 2 ^ 28
  simp only [(isAtom hj).nice.nat_mod, Nat.cast_zero, abs_le] at a b ⊢
  --> a : -(1 / 2 ^ 28) ≤ U j ↑x - TOP.value j (x % 384) ∧ U j ↑x - TOP.value j (x % 384) ≤ 1 / 2 ^ 28
  --> b : -(1 / 2 ^ 28) ≤ U j 0 - TOP.value j 0 ∧ U j 0 - TOP.value j 0 ≤ 1 / 2 ^ 28
  --> ⊢ ∃ v, (-(1 / 2 ^ 27) ≤ U j ↑x - U j 0 - v ∧ U j ↑x - U j 0 - v ≤ 1 / 2 ^ 27) ∧ …
  exact ⟨v, by constructor <;> linarith only [a, b, hv], hout_lo, hout_hi⟩

theorem fits_atoms (hj : j < n) : Fits (atoms j) (U j) := by
  have h := isAtom hj
  --> h : model.IsAtom j
  refine fits_of_tiles h.soft (by run (ok.ATOM_SUMS j hj 0 (by omega)) <;> trivial) fun x hx => ⟨.of_touch h.nice.cont fun u hu => ?_, ?_⟩
  --> x : ℕ;  hx : x < 384;  u : ℝ;  hu : u ∈ Ioo 0 1
  --> ⊢ ∃ p, Touch (U j) (Real.pi / 192 * p) (↑x + u) ∧ (lines (ATOM_LINES j x)).Has u p
  · have hu' := Ioo_subset_Icc_self hu
    --> hu' : u ∈ Icc 0 1
    obtain ⟨i, mem, e⟩ := h.sheet_eq x hu'
    --> i : ℕ;  mem : i ∈ sheets 0 j ↑x;  e : U j (↑↑x + u) = sheet i u
    refine ⟨_, ⟨_, ((hasDerivAt_sheet i _).comp_sub_const _ (x : ℝ)).congr_deriv ?_, ?_⟩, ((ok.ATOM_LINES j hj x hx).spec h hu' mem e).2⟩
    --> ⊢ sheet' i (↑x + u - ↑x) = Real.pi / 192 * (1 / (Real.pi / 192) * sheet' i u)
    · rw [add_sub_cancel_left]; /-> ⊢ sheet' i u = Real.pi / 192 * (1 / (Real.pi / 192) * sheet' i u) -/ field_simp
    --> ⊢ ∀ᶠ (s : ℝ) in nhds (↑x + u), sheet i (s - ↑x) - sheet i (↑x + u - ↑x) ≤ U j s - U j (↑x + u)
    filter_upwards [Icc_mem_nhds (add_lt_add_right hu.1 (x : ℝ)) (add_lt_add_right hu.2 _)] with s hs
    --> s : ℝ;  hs : s ∈ Icc (↑x + 0) (↑x + 1)
    grw [add_sub_cancel_left, ← e, h.sheet_le mem (by grind)]; /-> ⊢ U j (↑↑x + (s - ↑x)) - U j (↑↑x + u) ≤ U j s - U j (↑x + u) -/ simp
  --> x : ℕ;  hx : x < 384
  --> ⊢ U j (↑x + 1) - U j ↑x ∈ Icc (ATOM_SUMS.lo j (x + 1) - ATOM_SUMS.lo j x) (ATOM_SUMS.hi j (x + 1) - ATOM_SUMS.hi j x)
  · obtain ⟨_, a, _⟩ := sums_spec hj (x := x) (by omega); obtain ⟨_, b, _⟩ := sums_spec hj (x := x + 1) (by omega)
    --> w✝¹ : ℝ;  a : |U j ↑x - U j 0 - w✝¹| ≤ 1 / 2 ^ 27
    --> right✝¹ : ATOM_SUMS.lo j x = w✝¹ - ↑x * (1 / 2 ^ 26) ∧ ATOM_SUMS.hi j x = w✝¹ + ↑x * (1 / 2 ^ 26)
    --> w✝ : ℝ;  b : |U j ↑(x + 1) - U j 0 - w✝| ≤ 1 / 2 ^ 27
    --> right✝ : ATOM_SUMS.lo j (x + 1) = w✝ - ↑(x + 1) * (1 / 2 ^ 26) ∧ ATOM_SUMS.hi j (x + 1) = w✝ + ↑(x + 1) * (1 / 2 ^ 26)
    rw [abs_le] at a b; push_cast at *
    --> a : -(1 / 2 ^ 27) ≤ U j ↑x - U j 0 - w✝¹ ∧ U j ↑x - U j 0 - w✝¹ ≤ 1 / 2 ^ 27
    --> b : -(1 / 2 ^ 27) ≤ U j (↑x + 1) - U j 0 - w✝ ∧ U j (↑x + 1) - U j 0 - w✝ ≤ 1 / 2 ^ 27
    --> right✝ : ATOM_SUMS.lo j (x + 1) = w✝ - (↑x + 1) * (1 / 2 ^ 26) ∧ ATOM_SUMS.hi j (x + 1) = w✝ + (↑x + 1) * (1 / 2 ^ 26)
    constructor <;> linarith

end atomtube
end
end XY
end

section -- RF.Grid
theorem XY.grid_spec [Fx.Env] [T : tube.Tabulated] {k c s} (h : tube.grid k c s) :
    |cs k - c| ≤ 1 / 2 ^ 31 ∧ |sn k - s| ≤ 1 / 2 ^ 31 := by
  run h
  --> k_in : k < 384  ⊢ |cs ↑k - tube.GRID (k + 96)| ≤ 1 / 2 ^ 31 ∧ |sn ↑k - tube.GRID k| ≤ 1 / 2 ^ 31
  have table (i hi) := (T.GRID i hi).trans (c := 1 / 2 ^ 31) (by norm_num)
  --> table : ∀ i < 480, |Real.sin (Real.pi / 192 * ↑i) - tube.GRID i| ≤ 1 / 2 ^ 31
  refine ⟨?_, table k (by omega)⟩
  --> ⊢ |cs ↑k - tube.GRID (k + 96)| ≤ 1 / 2 ^ 31
  rw [cs, ← Real.sin_add_pi_div_two]
  --> ⊢ |Real.sin (Real.pi / 192 * ↑k + Real.pi / 2) - tube.GRID (k + 96)| ≤ 1 / 2 ^ 31
  convert table (k + 96) (by omega) using 4 <;> grind
end

section -- RF.Identity
/-! `value` is a finite sum plus the mean of the dipole energies, for nearly stationary masses. -/

namespace XY
noncomputable section
open Finset

variable {f V W : ℝ → ℝ}

/-! ### Symmetry -/

@[simp] theorem act_zero (t : ℝ) : act 0 t = t := by simp [act]

theorem act_surjective (g : ℕ) : (act g).Surjective := fun y => by
  --> ⊢ ∃ a, act g a = y
  unfold act; split_ifs
  --> h✝ : g < 3  ⊢ ∃ a, a + 128 * ↑(g % 3) = y
  exacts [⟨_, sub_add_cancel ..⟩, ⟨-_, by rw [neg_neg, sub_add_cancel]⟩]

theorem cs_act_sub (g : ℕ) (t s : ℝ) : cs (act g t - act g s) = cs (t - s) := by
  unfold act; split_ifs
  --> h✝ : g < 3  ⊢ cs (t + 128 * ↑(g % 3) - (s + 128 * ↑(g % 3))) = cs (t - s)
  · ring_nf
  --> h✝ : ¬g < 3  ⊢ cs (-t + 128 * ↑(g % 3) - (-s + 128 * ↑(g % 3))) = cs (t - s)
  · rw [← cs_neg]; /-> ⊢ cs (-(-t + 128 * ↑(g % 3) - (-s + 128 * ↑(g % 3)))) = cs (t - s) -/ ring_nf

theorem per_third (hV : V.Periodic 384) {x y : ℝ} (k : ℤ) (h : x = y + 128 * k) (hk : 3 ∣ k) :
    V x = V y := by
  obtain ⟨k, rfl⟩ := hk
  --> h : x = y + 128 * ↑(3 * k)
  rw [h, ← hV.int_mul k y]; push_cast; /-> ⊢ V (y + 128 * (3 * ↑k)) = V (y + ↑k * 384) -/ ring_nf

def actComp (g h : ℕ) : ℕ := dir h g + if (g < 3 ↔ h < 3) then 0 else 3

theorem act_act (hV : V.Periodic 384) (g h : ℕ) (t : ℝ) :
    V (act g (act h t)) = V (act (actComp g h) t) := by
  have e : actComp g h < 3 ↔ (g < 3 ↔ h < 3) := by unfold actComp dir; /-> ⊢ (((if g < 3 then h else 2 * h) + g) % 3 + if g < 3 ↔ h < 3 then 0 else 3) < 3 ↔ (g < 3 ↔ h < 3) -/ split_ifs <;> omega
  refine per_third hV ((if g < 3 then 1 else -1) * (h % 3 : ℕ) + (g % 3 : ℕ) - (actComp g h % 3 : ℕ)) ?_
    (by unfold actComp dir; /-> ⊢ 3 ∣ (if g < 3 then 1 else -1) * ↑(h % 3) + ↑(g % 3) - ↑((((if g < 3 then h else 2 * h) + g) % 3 + if g < 3 ↔ h < 3 then 0 else 3) % 3) -/ split_ifs <;> omega)
  --> ⊢ act g (act h t) = act (actComp g h) t + 128 * ↑((if g < 3 then 1 else -1) * ↑(h % 3) + ↑(g % 3) - ↑(actComp g h % 3))
  simp only [act, e]
  --> ⊢ (if g < 3 then (if h < 3 then t else -t) + 128 * ↑(h % 3) else -((if h < 3 then t else -t) + 128 * ↑(h % 3))) + 128 * ↑(g % 3) = (if g < 3 ↔ h < 3 then t else -t) + 128 * ↑(actComp g h % 3) + …
  generalize h % 3 = x, g % 3 = y, actComp g h % 3 = z
  --> x y z : ℕ
  --> ⊢ (if g < 3 then (if h < 3 then t else -t) + 128 * ↑x else -((if h < 3 then t else -t) + 128 * ↑x)) + 128 * ↑y = (if g < 3 ↔ h < 3 then t else -t) + 128 * ↑z + 128 * ↑((if g < 3 then 1 else -1) * ↑x + ↑y - ↑z)
  by_cases a : g < 3 <;> by_cases b : h < 3 <;> simp [a, b] <;> ring

theorem look_eq (a g : ℕ) (V : ℝ → ℝ) : look a g V = fun t => look (dir a g) 0 V (act g t) := by
  funext t
  --> t : ℝ  ⊢ look a g V t = look (dir a g) 0 V (act g t)
  simp only [look, act_zero, ← cs_act_sub g t, add_left_inj]
  --> ⊢ cs (act g t - act g (128 * ↑a)) = cs (act g t - 128 * ↑(dir a g))
  refine per_third cs_periodic (dir a g - (if g < 3 then 1 else -1) * a - (g % 3 : ℕ)) ?_
    (by unfold dir; /-> ⊢ 3 ∣ ↑(((if g < 3 then a else 2 * a) + g) % 3) - (if g < 3 then 1 else -1) * ↑a - ↑(g % 3) -/ split_ifs <;> omega)
  --> ⊢ act g t - act g (128 * ↑a) = act g t - 128 * ↑(dir a g) + 128 * ↑(↑(dir a g) - (if g < 3 then 1 else -1) * ↑a - ↑(g % 3))
  unfold act
  --> ⊢ (if g < 3 then t else -t) + 128 * ↑(g % 3) - ((if g < 3 then 128 * ↑a else -(128 * ↑a)) + 128 * ↑(g % 3)) = (if g < 3 then t else -t) + 128 * ↑(g % 3) - 128 * ↑(dir a g) + …
  generalize g % 3 = y
  --> y : ℕ
  --> ⊢ (if g < 3 then t else -t) + 128 * ↑y - (… + 128 * ↑y) = (if g < 3 then t else -t) + 128 * ↑y - 128 * ↑(dir a g) + 128 * ↑(… - ↑y)
  split_ifs <;> push_cast <;> ring

theorem F_act (g : ℕ) (f W : ℝ → ℝ) : F (fun t => f (act g t)) (fun t => W (act g t)) = F f W :=
  (act_surjective g).iSup_comp fun t => f t + W t

theorem bond_act (g : ℕ) (f : ℝ → ℝ) : bond (fun t => f (act g t)) = fun t => bond f (act g t) := by
  funext t; /-> t : ℝ  ⊢ bond (fun t => f (act g t)) t = bond f (act g t) -/ simp only [bond_eq_F, ← F_act g f, cs_act_sub]

theorem F_comm (f W : ℝ → ℝ) : F f W = F W f := by simp only [F, add_comm]

theorem F_bond (hf : Nice f) (hW : Nice W) : F (bond f) W = F f (bond W) := by
  have le {f W} (hf : Nice f) (hW : Nice W) : F (bond f) W ≤ F f (bond W) := F_le fun t => by
    --> hf✝ : Nice f✝;  hW✝ : Nice W✝;  t : ℝ  ⊢ bond f t + W t ≤ F f (bond W)
    obtain ⟨s, hs⟩ := bond_attained hf t
    --> s : ℝ;  hs : bond f t = f s + cs (t - s)
    linarith [le_F hf hW.bond s, le_bond hW t s, cs_sub_comm s t]
  exact (le hf hW).antisymm (by simpa only [F_comm] using le hW hf)

theorem F_sub_const (hf : Nice f) (hW : Nice W) (c : ℝ) : F (fun t => f t - c) W = F f W - c := by
  simp only [F, sub_add_eq_add_sub, ciSup_sub (hf.add hW).bdd.bddAbove]

namespace Ident

/-- `H` is invariant under the six symmetries. -/
def Sym (H : (ℝ → ℝ) → ℝ) : Prop := ∀ V, Nice V → ∀ g < 6, H (fun t => V (act g t)) = H V

theorem Sym.step {H} (hH : Sym H) (hV : Nice V) {A : Auto} (hA : A.OK) {e} (he : e < 3 * A.n) :
    H (A.step e V) = H (bond (look (dir (A.a e) (A.g e)) 0 V)) := by
  rw [Auto.step, look_eq, bond_act, hH _ (hV.look _ _).bond _ (hA.g_lt e he)]

def Tbar (H : (ℝ → ℝ) → ℝ) (V : ℝ → ℝ) : ℝ := (∑ w ∈ range 3, H (bond (look w 0 V))) / 3

def G (f W : ℝ → ℝ) : ℝ := ∑ g ∈ range 6, F f fun t => W (act g t)

def B (f V : ℝ → ℝ) : ℝ := (∑ a ∈ range 3, ∑ g ∈ range 6, F f (look a g V)) / 18

theorem sum_actComp (φ : ℕ → ℝ) {h : ℕ} (hh : h < 6) :
    ∑ g ∈ range 6, φ (actComp h g) = ∑ g ∈ range 6, φ g ∧
    ∑ g ∈ range 6, φ (actComp g h) = ∑ g ∈ range 6, φ g := by
  interval_cases h <;> simp only [sum_range_succ] <;> simp [actComp, dir] <;> constructor <;> ring

theorem B_left (f V : ℝ → ℝ) : B f V = (∑ a ∈ range 3, G (look a 0 f) V) / 18 := by
  simp only [B, G, F, look, act_zero, add_assoc, add_left_comm]

theorem B_right (f V : ℝ → ℝ) : B f V = (∑ a ∈ range 3, G f (look a 0 V)) / 18 := by
  have (φ : ℕ → ℕ → ℝ) : ∑ a ∈ range 3, ∑ g ∈ range 6, φ (dir a g) g =
      ∑ a ∈ range 3, ∑ g ∈ range 6, φ a g := by simp [sum_range_succ, dir]; /-> ⊢ φ 0 0 + φ 1 1 + φ 2 2 + φ 0 3 + φ 1 4 + φ 2 5 + (φ 1 0 + φ 2 1 + φ 0 2 + φ 2 3 + φ 0 4 + φ 1 5) + (φ 2 0 + φ 0 1 + φ 1 2 + φ 1 3 + φ 2 4 + φ 0 5) = φ 0 0 + φ 0 1 + φ 0 2 + φ 0 3 + φ 0 4 + φ 0 5 + (φ 1 0 + φ 1 1 + φ 1 2 + φ 1 3 + φ 1 4 + φ 1 5) + (φ 2 0 + φ 2 1 + φ 2 2 + φ 2 3 + φ 2 4 + φ 2 5) -/ ring
  simp only [B, G, ← this fun a g => F f fun t => look a 0 V (act g t), ← look_eq]

theorem B_sym_right (f : ℝ → ℝ) : Sym (B f) := fun V hV h hh => by
  --> ⊢ (B f fun t => V (act h t)) = B f V
  simp only [B_left, G, act_act hV.per, fun f => (sum_actComp (fun g => F f (V <| act g ·)) hh).1]

theorem B_sym_left (hV : Nice V) : Sym (B · V) := fun f _ h hh => by
  --> ⊢ ((fun x => B x V) fun t => f (act h t)) = (fun x => B x V) f
  simp only [B_right, G, ← F_act h f, act_act (hV.look _ _).per,
    fun f (W : ℝ → ℝ) => (sum_actComp (fun g => F f (W <| act g ·)) hh).2]

theorem B_adjoint (hf : Nice f) (hV : Nice V) : Tbar (B f) V = Tbar (B · V) f := by
  simp only [Tbar, B_left f, B_right _ V, G, ← sum_div, F_bond (hf.look _ _) ((hV.look _ _).act _),
    bond_act]
  --> ⊢ (∑ i ∈ range 3, ∑ a ∈ range 3, ∑ g ∈ range 6, F (look a 0 f) fun t => bond (look i 0 V) (act g t)) / 18 / 3 = (∑ i ∈ range 3, ∑ a ∈ range 3, ∑ x ∈ range 6, F (look i 0 f) fun t => bond (look a 0 V) (act x t)) / 18 / 3
  rw [sum_comm]

theorem B_sub_const (hf : Nice f) (hV : Nice V) (c : ℝ) : B (fun t => f t - c) V = B f V - c := by
  simp [B, F_sub_const hf (hV.look _ _)]; /-> ⊢ (∑ x ∈ range 3, ∑ x_1 ∈ range 6, F f (look x x_1 V) - 3 * (6 * c)) / 18 = (∑ a ∈ range 3, ∑ g ∈ range 6, F f (look a g V)) / 18 - c -/ ring

def Mild (V : ℝ → ℝ) : Prop := Nice V ∧ ∀ t, |V t - V 0| ≤ 64

theorem mild_bond (hf : Nice f) : Mild (bond f) := by
  have le (x y) : bond f x - bond f y ≤ 64 := sub_le_iff_le_add.2 <| bond_le fun s => by
    --> x y s : ℝ  ⊢ f s + cs (x - s) ≤ 64 + bond f y
    linarith [le_bond hf s y, abs_le.1 (abs_cs_le (x - s)), abs_le.1 (abs_cs_le (y - s))]
  exact ⟨hf.bond, fun t => abs_sub_le_iff.2 ⟨le .., le ..⟩⟩

theorem abs_F_sub {c a b : ℝ} (hf : ∀ t, |f t| ≤ a) (hW : ∀ t, |W t - c| ≤ b) :
    |F f W - c| ≤ a + b := by
  simp only [abs_le] at *
  --> hf : ∀ (t : ℝ), -a ≤ f t ∧ f t ≤ a;  hW : ∀ (t : ℝ), -b ≤ W t - c ∧ W t - c ≤ b
  --> ⊢ -(a + b) ≤ F f W - c ∧ F f W - c ≤ a + b
  have h (t) : f t + W t ≤ c + a + b := by linarith [hf t, hW t]
  have : _ ≤ F f W := RF.Bdd.le_iSup ⟨_, h⟩ 0
  --> this : f 0 + W 0 ≤ F f W
  constructor <;> linarith [F_le h, hf 0, hW 0]

theorem abs_look_sub {c b : ℝ} (h : ∀ t, |V t - c| ≤ b) (a g t) : |look a g V t - c| ≤ 1 + b := by
  grw [look, add_sub_assoc, abs_add_le, abs_cs_le, h]

theorem abs_wsum {s : Finset ℕ} {p x : ℕ → ℝ} {c C : ℝ} (h : ∀ i ∈ s, 0 ≤ p i ∧ |x i - c| ≤ C) :
    |∑ i ∈ s, p i * x i - (∑ i ∈ s, p i) * c| ≤ (∑ i ∈ s, p i) * C := by
  simp only [sum_mul, ← sum_sub_distrib, ← mul_sub]
  --> ⊢ |∑ x_1 ∈ s, p x_1 * (x x_1 - c)| ≤ ∑ i ∈ s, p i * C
  exact (abs_sum_le_sum_abs ..).trans <| sum_le_sum fun i hi => by
    --> i : ℕ;  hi : i ∈ s  ⊢ |p i * (x i - c)| ≤ p i * C
    obtain ⟨a, b⟩ := h i hi; /-> a : 0 ≤ p i;  b : |x i - c| ≤ C -/ grw [abs_mul, abs_of_nonneg a, b]

theorem abs_B_sub {C : ℝ} (hf : ∀ t, |f t| ≤ C) (hV : Mild V) : |B f V - V 0| ≤ C + 65 := by
  have := abs_wsum (s := range 3) fun a _ => ⟨zero_le_one, abs_wsum (s := range 6) fun g _ =>
    ⟨zero_le_one, abs_F_sub hf (abs_look_sub hV.2 a g)⟩⟩
  --> this : |∑ i ∈ range 3, 1 * ∑ i_1 ∈ range 6, 1 * F f (look i i_1 V) - (∑ i ∈ range 3, 1) * ((∑ i ∈ range 6, 1) * V 0)| ≤ (∑ i ∈ range 3, 1) * ((∑ i ∈ range 6, 1) * (C + (1 + 64)))
  simp [abs_le] at this
  --> this : 3 * (6 * V 0) ≤ ∑ x ∈ range 3, ∑ x_1 ∈ range 6, F f (look x x_1 V) + 3 * (6 * (C + (1 + 64))) ∧ ∑ x ∈ range 3, ∑ x_1 ∈ range 6, F f (look x x_1 V) ≤ 3 * (6 * (C + (1 + 64))) + 3 * (6 * V 0)
  rw [B, abs_le]; /-> ⊢ -(C + 65) ≤ (∑ a ∈ range 3, ∑ g ∈ range 6, F f (look a g V)) / 18 - V 0 ∧ (∑ a ∈ range 3, ∑ g ∈ range 6, F f (look a g V)) / 18 - V 0 ≤ C + 65 -/ constructor <;> linarith

/-! ### The finite-horizon value function, in tiles -/

def Φ (K : ℕ) (V : ℝ → ℝ) : ℝ := RF.Phi K fun x => V (192 / Real.pi * x)

theorem Φ_succ (K : ℕ) (V : ℝ → ℝ) : Φ (K + 1) V = Tbar (Φ K) V := by
  simp only [Φ, RF.Phi_succ, Tbar, sum_range]
  --> ⊢ (∑ w, RF.Phi K (RF.T w fun x => V (192 / Real.pi * x))) / 3 = (∑ i, RF.Phi K fun x => bond (look (↑i) 0 V) (192 / Real.pi * x)) / 3
  congr! 3 with w
  --> w : Fin 3;  a✝ : w ∈ univ
  --> ⊢ (RF.T w fun x => V (192 / Real.pi * x)) = fun x => bond (look (↑w) 0 V) (192 / Real.pi * x)
  funext x
  --> x : ℝ  ⊢ RF.T w (fun x => V (192 / Real.pi * x)) x = bond (look (↑w) 0 V) (192 / Real.pi * x)
  rw [bond, ← (mul_left_surjective₀ (a := 192 / Real.pi) (by positivity)).iSup_comp]
  --> ⊢ … = ⨆ x_1, look (↑w) 0 V (192 / Real.pi * x_1) + cs (192 / Real.pi * x - 192 / Real.pi * x_1)
  refine iSup_congr fun t => ?_
  --> t : ℝ
  --> ⊢ (fun x => V (192 / Real.pi * x)) t + Real.cos (t - RF.phi w) + Real.cos (x - t) = look (↑w) 0 V (192 / Real.pi * t) + cs (192 / Real.pi * x - 192 / Real.pi * t)
  simp only [look, act_zero, cs, RF.phi, add_comm (V _)]
  --> ⊢ Real.cos (t - 2 * Real.pi * ↑↑w / 3) + V (192 / Real.pi * t) + Real.cos (x - t) = Real.cos (Real.pi / 192 * (192 / Real.pi * t - 128 * ↑↑w)) + V (192 / Real.pi * t) + Real.cos (Real.pi / 192 * …)
  congr 2 <;> (try congr 1) <;> field_simp; /-> ⊢ (t * 3 - 2 * Real.pi * ↑↑w) * 192 = 3 * (t * 192 - Real.pi * ↑↑w * 128) -/ ring

theorem Φ_sym (K : ℕ) : Sym (Φ K) := fun V _ g _ => by
  --> ⊢ (Φ K fun t => V (act g t)) = Φ K V
  rw [Φ, Φ, ← RF.Phi_rot ⟨g % 3, by omega⟩ K fun x => V (_ * x)]
  --> ⊢ (RF.Phi K fun x => V (act g (192 / Real.pi * x))) = RF.Phi K fun t => V (192 / Real.pi * (t + RF.phi ⟨g % 3, ⋯⟩))
  unfold act RF.phi; split_ifs
  on_goal 2 => rw [← RF.Phi_refl]
  --> h✝ : g < 3
  --> ⊢ (RF.Phi K fun x => V (192 / Real.pi * x + 128 * ↑(g % 3))) = RF.Phi K fun t => V (192 / Real.pi * (t + 2 * Real.pi * ↑↑⟨g % 3, ⋯⟩ / 3))
  all_goals congr! 3; field_simp; ring

theorem abs_Φ_sub (K : ℕ) (hV : Mild V) : |Φ K V - V 0 - Problem.meanBest K| ≤ 64 := by
  obtain ⟨C, hC⟩ := hV.1.bdd
  --> C : ℝ;  hC : ∀ (t : ℝ), V t ≤ C
  rw [Φ, sub_eq_add_neg _ (V 0), ← RF.Phi_add_const ⟨C, fun _ => hC _⟩]
  --> ⊢ |(RF.Phi K fun t => V (192 / Real.pi * t) + -V 0) - Problem.meanBest K| ≤ 64
  exact RF.abs_Phi_sub_meanBest (fun _ => hV.2 _) K

end Ident

/-! ### The coupled law -/

structure Model extends Auto where
  (U start : ℕ → ℝ → ℝ)
  m : ℕ → ℝ
  ok : toAuto.OK
  m_pos : ∀ e < 3 * n, 0 < m e
  mild : ∀ j < n, Ident.Mild (start j)

namespace Model
variable (A : Model)

def mass (x y : ℕ) : ℝ := ∑ e ∈ Ico x y, A.m e

def mc (j : ℕ) : ℝ := A.mass (A.first j) (A.first (j + 1))

/-- The conditional mean over the functions in cell `j`, started `N` steps ago. -/
def Ex : ℕ → ℕ → ((ℝ → ℝ) → ℝ) →ₗ[ℝ] ℝ
  | 0, j => LinearMap.proj (A.start j)
  | N + 1, j => (A.mc j)⁻¹ • ∑ e ∈ Ico (A.first j) (A.first (j + 1)),
      A.m e • Ex N (A.src e) ∘ₗ LinearMap.funLeft ℝ ℝ (A.step e)

/-- The integral over the functions that arrive by the edges `[x, y)`. -/
def R (N x y : ℕ) : ((ℝ → ℝ) → ℝ) →ₗ[ℝ] ℝ :=
  ∑ e ∈ Ico x y, A.m e • A.Ex N (A.src e) ∘ₗ LinearMap.funLeft ℝ ℝ (A.step e)

theorem R_apply (N x y h) :
    A.R N x y h = ∑ e ∈ Ico x y, A.m e * A.Ex N (A.src e) fun V => h (A.step e V) :=
  LinearMap.sum_apply ..

variable {A} {j : ℕ}

theorem mem_into (hj : j < A.n) {e} :
    e ∈ Ico (A.first j) (A.first (j + 1)) ↔ e < 3 * A.n ∧ A.tgt e = j :=
  mem_Ico.trans (A.ok.into j hj e)

theorem mc_pos (hj : j < A.n) : 0 < A.mc j :=
  sum_pos (fun e he => A.m_pos e ((mem_into hj).1 he).1) (nonempty_Ico.2 (A.ok.deg j hj).1)

theorem Ex_succ (hj : j < A.n) (N h) :
    A.mc j * A.Ex (N + 1) j h = A.R N (A.first j) (A.first (j + 1)) h :=
  mul_inv_cancel_left₀ (mc_pos hj).ne' _

/-- `P` holds at the start and is preserved by the edges. -/
def Closed (A : Model) (P : ℕ → (ℝ → ℝ) → Prop) : Prop :=
  (∀ j < A.n, P j (A.start j)) ∧ ∀ e < 3 * A.n, ∀ V, P (A.src e) V → P (A.tgt e) (A.step e V)

theorem le_Ex {P h c} (hP : A.Closed P) (N) (hj : j < A.n) (H : ∀ V, P j V → c ≤ h V) :
    c ≤ A.Ex N j h := by
  induction N generalizing j h with
  --> ⊢ c ≤ (A.Ex 0 j) h
  | zero => exact H _ (hP.1 j hj)
  | succ N ih =>
    --> ih : ∀ {j : ℕ} {h : (ℝ → ℝ) → ℝ}, j < A.n → (∀ (V : ℝ → ℝ), P j V → c ≤ h V) → c ≤ (A.Ex N j) h
    --> ⊢ c ≤ (A.Ex (N + 1) j) h
    rw [← mul_le_mul_iff_right₀ (mc_pos hj), Ex_succ hj, R_apply, mc, mass, sum_mul]
    --> ⊢ ∑ i ∈ Ico (A.first j) (A.first (j + 1)), A.m i * c ≤ ∑ e ∈ Ico (A.first j) (A.first (j + 1)), A.m e * (A.Ex N (A.src e)) fun V => h (A.step e V)
    refine sum_le_sum fun e h' => ?_
    --> e : ℕ;  h' : e ∈ Ico (A.first j) (A.first (j + 1))
    --> ⊢ A.m e * c ≤ A.m e * (A.Ex N (A.src e)) fun V => h (A.step e V)
    obtain ⟨he, rfl⟩ := (mem_into hj).1 h'
    --> he : e < 3 * A.n;  hj : A.tgt e < A.n;  H : ∀ (V : ℝ → ℝ), P (A.tgt e) V → c ≤ h V
    --> h' : e ∈ Ico (A.first (A.tgt e)) (A.first (A.tgt e + 1))
    exact mul_le_mul_of_nonneg_left (ih (A.ok.src_lt e he) fun V hV => H _ (hP.2 e he V hV))
      (A.m_pos e he).le

theorem abs_Ex {P h c C} (hP : A.Closed P) (N) (hj : j < A.n) (H : ∀ V, P j V → |h V - c| ≤ C) :
    |A.Ex N j h - c| ≤ C := by
  simp only [abs_le] at *
  --> H : ∀ (V : ℝ → ℝ), P j V → -C ≤ h V - c ∧ h V - c ≤ C  ⊢ -C ≤ (A.Ex N j) h - c ∧ (A.Ex N j) h - c ≤ C
  have a := le_Ex (h := h) (c := c - C) hP N hj fun V hV => by linarith [H V hV]
  --> a : c - C ≤ (A.Ex N j) h
  have b := le_Ex (h := -h) (c := -c - C) hP N hj fun V hV => by dsimp; /-> V : ℝ → ℝ;  hV : P j V  ⊢ -c - C ≤ -h V -/ linarith [H V hV]
  --> b : -c - C ≤ (A.Ex N j) (-h)
  rw [map_neg] at b
  --> b : -c - C ≤ -(A.Ex N j) h
  constructor <;> linarith

variable (A)

theorem sum_in (φ : ℕ → ℝ) :
    ∑ j ∈ range A.n, ∑ e ∈ Ico (A.first j) (A.first (j + 1)), φ e = ∑ e ∈ range (3 * A.n), φ e := by
  rw [← sum_fiberwise_of_maps_to fun e he => mem_range.2 (A.ok.tgt_lt e (mem_range.1 he))]
  --> ⊢ … = ∑ j ∈ range A.n, ∑ i ∈ range (3 * A.n) with A.tgt i = j, φ i
  exact sum_congr rfl fun j hj => by congr 1; ext e; /-> j : ℕ;  hj : j ∈ range A.n;  e : ℕ  ⊢ e ∈ Ico (A.first j) (A.first (j + 1)) ↔ e ∈ {i ∈ range (3 * A.n) | A.tgt i = j} -/ simp [mem_into (mem_range.1 hj), -mem_Ico]

theorem sum_out (φ : ℕ → ℕ → ℝ) : ∑ e ∈ range (3 * A.n), φ (A.src e) (dir (A.a e) (A.g e)) =
    ∑ j ∈ range A.n, ∑ w ∈ range 3, φ j w := by
  have h : range A.n ×ˢ range 3 ⊆ (range (3 * A.n)).image fun e => (A.src e, dir (A.a e) (A.g e)) :=
    fun ⟨j, w⟩ h => by simp at h ⊢; /-> x✝ : ℕ × ℕ;  j w : ℕ;  h : j < A.n ∧ w < 3  ⊢ ∃ a < 3 * A.n, A.src a = j ∧ dir (A.a a) (A.g a) = w -/ exact A.ok.out j h.1 w h.2
  have h := eq_of_subset_of_card_le h (card_image_le.trans (by simp [mul_comm]))
  --> h : range A.n ×ˢ range 3 = image (fun e => (A.src e, dir (A.a e) (A.g e))) (range (3 * A.n))
  rw [← sum_product', h, sum_image (injOn_of_card_image_eq (by rw [← h]; /-> ⊢ #(range A.n ×ˢ range 3) = #(range (3 * A.n)) -/ simp [mul_comm]))]

def ρ (N : ℕ) : ((ℝ → ℝ) → ℝ) →ₗ[ℝ] ℝ := ∑ j ∈ range A.n, A.mc j • A.Ex N j

theorem ρ_apply (N h) : A.ρ N h = ∑ j ∈ range A.n, A.mc j * A.Ex N j h := LinearMap.sum_apply ..

theorem ρ_succ (N h) : A.ρ (N + 1) h = A.R N 0 (3 * A.n) h := by
  rw [ρ_apply, sum_congr rfl fun j hj => Ex_succ (mem_range.1 hj) N h]
  --> ⊢ ∑ j ∈ range A.n, (A.R N (A.first j) (A.first (j + 1))) h = (A.R N 0 (3 * A.n)) h
  simp only [R_apply, sum_in, Nat.Ico_zero_eq_range]

def total : ℝ := ∑ e ∈ range (3 * A.n), A.m e

theorem sum_mc : ∑ j ∈ range A.n, A.mc j = A.total := A.sum_in _

/-- How far the masses are from stationary. -/
def defect : ℝ := ∑ e ∈ range (3 * A.n), |A.m e - A.mc (A.src e) / 3|

theorem near {φ : ℕ → ℕ → ℝ} {c C : ℝ} (h : ∀ j < A.n, ∀ w, |φ j w - c| ≤ C) :
    |∑ e ∈ range (3 * A.n), A.m e * φ (A.src e) (dir (A.a e) (A.g e)) -
      ∑ j ∈ range A.n, A.mc j * ((∑ w ∈ range 3, φ j w) / 3)| ≤ A.defect * C := by
  have a := A.sum_out fun j w => A.mc j / 3 * (φ j w - c)
  --> a : ∑ e ∈ range (3 * A.n), A.mc (A.src e) / 3 * (φ (A.src e) (dir (A.a e) (A.g e)) - c) = ∑ j ∈ range A.n, ∑ w ∈ range 3, A.mc j / 3 * (φ j w - c)
  have b (j) : ∑ w ∈ range 3, A.mc j / 3 * (φ j w - c) =
      A.mc j * ((∑ w ∈ range 3, φ j w) / 3) - A.mc j * c := by simp [sum_range_succ]; /-> ⊢ A.mc j / 3 * (φ j 0 - c) + A.mc j / 3 * (φ j 1 - c) + A.mc j / 3 * (φ j 2 - c) = A.mc j * ((φ j 0 + φ j 1 + φ j 2) / 3) - A.mc j * c -/ ring
  simp only [b, sum_sub_distrib, ← sum_mul, sum_mc, total] at a
  --> a : … = ∑ x ∈ range A.n, A.mc x * ((∑ w ∈ range 3, φ x w) / 3) - (∑ e ∈ range (3 * A.n), A.m e) * c
  calc _ = |∑ e ∈ range (3 * A.n), (A.m e - A.mc (A.src e) / 3) *
        (φ (A.src e) (dir (A.a e) (A.g e)) - c)| := by
        simp only [sub_mul, sum_sub_distrib, a]; /-> ⊢ … = |∑ x ∈ range (3 * A.n), A.m x * (φ (A.src x) (dir (A.a x) (A.g x)) - c) - (∑ j ∈ range A.n, A.mc j * ((∑ w ∈ range 3, φ j w) / 3) - (∑ e ∈ range (3 * A.n), A.m e) * c)| -/ simp [mul_sub, sum_mul]
    _ ≤ _ := by
      grw [abs_sum_le_sum_abs, defect, sum_mul]
      --> ⊢ ∑ i ∈ range (3 * A.n), |(A.m i - A.mc (A.src i) / 3) * (φ (A.src i) (dir (A.a i) (A.g i)) - c)| ≤ ∑ i ∈ range (3 * A.n), |A.m i - A.mc (A.src i) / 3| * C
      gcongr with e he
      --> e : ℕ;  he : e ∈ range (3 * A.n)
      --> ⊢ |(A.m e - A.mc (A.src e) / 3) * (φ (A.src e) (dir (A.a e) (A.g e)) - c)| ≤ |A.m e - A.mc (A.src e) / 3| * C
      grw [abs_mul, h _ (A.ok.src_lt e (mem_range.1 he))]

open Ident

/-- The approximate corrector. -/
def corr (V : ℝ → ℝ) : ℝ := ∑ j ∈ range A.n, A.mc j * B (A.U j) V

def dip (c : ℕ → ℝ) (V : ℝ → ℝ) : ℝ :=
  ∑ e ∈ range (3 * A.n), A.m e * (B (A.P A.U c e) V - B (A.M A.U e) V)

def sign (side : ℕ) : ℝ := if side = 0 then 1 else -1

variable {A} (hU : ∀ j < A.n, Nice (A.U j) ∧ ∀ t, |A.U j t| ≤ 32)

theorem closed_mild : A.Closed fun _ => Mild := ⟨A.mild, fun _ _ _ h => mild_bond (h.1.look _ _)⟩

theorem abs_ρ {c C} (N h) (H : ∀ V, Mild V → |h V - c| ≤ C) :
    |A.ρ N h - A.total * c| ≤ A.total * C := by
  rw [ρ_apply, ← sum_mc]
  --> ⊢ |∑ j ∈ range A.n, A.mc j * (A.Ex N j) h - (∑ j ∈ range A.n, A.mc j) * c| ≤ (∑ j ∈ range A.n, A.mc j) * C
  exact abs_wsum fun j hj => ⟨(mc_pos (mem_range.1 hj)).le, abs_Ex closed_mild N (mem_range.1 hj) H⟩

theorem stationary {h c C} (hs : Ident.Sym h) (H : ∀ V, Mild V → |h V - c| ≤ C) (N) :
    |A.ρ (N + 1) h - A.ρ N (Tbar h)| ≤ A.defect * C := by
  convert A.near (φ := fun j w => A.Ex N j fun V => h (bond (look w 0 V))) fun j hj w =>
    abs_Ex closed_mild N hj fun V hV => H _ (mild_bond (hV.1.look _ _)) using 3
  --> ⊢ (A.ρ (N + 1)) h = ∑ e ∈ range (3 * A.n), A.m e * (A.Ex N (A.src e)) fun V => h (bond (look (dir (A.a e) (A.g e)) 0 V))
  · rw [ρ_succ, R_apply, Nat.Ico_zero_eq_range]
    --> ⊢ (∑ e ∈ range (3 * A.n), A.m e * (A.Ex N (A.src e)) fun V => h (A.step e V)) = …
    refine sum_congr rfl fun e he => congrArg _ ?_
    --> e : ℕ;  he : e ∈ range (3 * A.n)  ⊢ ((A.Ex N (A.src e)) fun V => h (A.step e V)) = …
    rw [mem_range] at he
    --> he : e < 3 * A.n
    rw [← sub_eq_zero, ← map_sub, ← sub_eq_zero, ← abs_nonpos_iff]
    --> ⊢ |(A.Ex N (A.src e)) ((fun V => h (A.step e V)) - fun V => h (bond (look (dir (A.a e) (A.g e)) 0 V))) - 0| ≤ 0
    exact abs_Ex closed_mild N (A.ok.src_lt e he) fun V hV => by simp [hs.step hV.1 A.ok he]
  --> ⊢ (A.ρ N) (Tbar h) = ∑ j ∈ range A.n, A.mc j * ((∑ w ∈ range 3, (A.Ex N j) fun V => h (bond (look w 0 V))) / 3)
  · simp only [ρ_apply, ← map_sum, div_eq_inv_mul, ← smul_eq_mul (3⁻¹ : ℝ), ← map_smul]
    --> ⊢ ∑ j ∈ range A.n, A.mc j * (A.Ex N j) (Tbar h) = ∑ x ∈ range A.n, A.mc x * (A.Ex N x) (3⁻¹ • ∑ x ∈ range 3, fun V => h (bond (look x 0 V)))
    congr! 3; ext V; /-> a✝ : x✝ ∈ range A.n;  V : ℝ → ℝ  ⊢ Tbar h V = (3⁻¹ • ∑ x ∈ range 3, fun V => h (bond (look x 0 V))) V -/ simp [Tbar, div_eq_inv_mul]

include hU

theorem residual (c : ℕ → ℝ) (hV : Mild V) :
    |∑ e ∈ range (3 * A.n), A.m e * c e + A.dip c V + A.corr V - Tbar A.corr V| ≤ A.defect * 99 := by
  convert A.near (φ := fun j w => B (bond (look w 0 (A.U j))) V) fun j hj w =>
    abs_B_sub (C := 1 + (1 + 32)) (fun t => by
      --> j : ℕ;  hj : j < A.n;  w : ℕ;  t : ℝ  ⊢ |bond (look w 0 (A.U j)) t| ≤ 1 + (1 + 32)
      rw [bond_eq_F, F_comm, ← sub_zero (F ..)]
      --> ⊢ |F (fun s => cs (t - s)) (look w 0 (A.U j)) - 0| ≤ 1 + (1 + 32)
      exact abs_F_sub (fun _ => abs_cs_le _) (abs_look_sub (by simpa using (hU j hj).2) _ _)) hV using 2
  on_goal 2 => norm_num
  --> ⊢ … = ∑ e ∈ range (3 * A.n), A.m e * B (bond (look (dir (A.a e) (A.g e)) 0 (A.U (A.src e)))) V - ∑ j ∈ range A.n, A.mc j * ((∑ w ∈ range 3, B (bond (look w 0 (A.U j))) V) / 3)
  congr 1
  --> ⊢ ∑ e ∈ range (3 * A.n), A.m e * c e + A.dip c V + A.corr V = ∑ e ∈ range (3 * A.n), A.m e * B (bond (look (dir (A.a e) (A.g e)) 0 (A.U (A.src e)))) V
  · have : A.corr V = ∑ e ∈ range (3 * A.n), A.m e * B (A.M A.U e) V := by
      simp only [← sum_in, corr, mc, mass, sum_mul, Auto.M]
      --> ⊢ ∑ j ∈ range A.n, ∑ i ∈ Ico (A.first j) (A.first (j + 1)), A.m i * B (A.U j) V = ∑ j ∈ range A.n, ∑ e ∈ Ico (A.first j) (A.first (j + 1)), A.m e * B (A.U (A.tgt e)) V
      congr! 5 with j hj e he
      --> j : ℕ;  hj : j ∈ range A.n;  e : ℕ;  he : e ∈ Ico (A.first j) (A.first (j + 1))  ⊢ j = A.tgt e
      exact ((mem_into (mem_range.1 hj)).1 he).2.symm
    simp only [this, dip, ← sum_add_distrib]
    --> ⊢ ∑ x ∈ range (3 * A.n), (A.m x * c x + A.m x * (B (A.P A.U c x) V - B (A.M A.U x) V) + A.m x * B (A.M A.U x) V) = …
    refine sum_congr rfl fun e he => ?_
    --> e : ℕ;  he : e ∈ range (3 * A.n)
    --> ⊢ A.m e * c e + A.m e * (B (A.P A.U c e) V - B (A.M A.U e) V) + A.m e * B (A.M A.U e) V = …
    rw [mem_range] at he
    --> he : e < 3 * A.n
    have n := (hU _ (A.ok.src_lt e he)).1
    --> n : Nice (A.U (A.src e))
    have b : B (A.P A.U c e) V = _ := B_sub_const (n.step _ e) hV.1 (c e)
    --> b : B (A.P A.U c e) V = B (A.step e (A.U (A.src e))) V - c e
    linear_combination A.m e * (b + (B_sym_left hV.1).step n A.ok he)
  --> ⊢ Tbar A.corr V = ∑ j ∈ range A.n, A.mc j * ((∑ w ∈ range 3, B (bond (look w 0 (A.U j))) V) / 3)
  · rw [Tbar]; simp only [corr]; rw [sum_comm, sum_div]
    --> ⊢ ∑ i ∈ range A.n, (∑ x ∈ range 3, A.mc i * B (A.U i) (bond (look x 0 V))) / 3 = …
    refine sum_congr rfl fun j hj => ?_
    --> j : ℕ;  hj : j ∈ range A.n  ⊢ (∑ x ∈ range 3, A.mc j * B (A.U j) (bond (look x 0 V))) / 3 = …
    rw [← mul_sum, mul_div_assoc]
    --> ⊢ A.mc j * ((∑ i ∈ range 3, B (A.U j) (bond (look i 0 V))) / 3) = …
    exact congrArg _ (B_adjoint (hU j (mem_range.1 hj)).1 hV.1)

theorem identity (hM : 0 < A.total) {c : ℕ → ℝ} {side N₀ : ℕ} {L : ℝ}
    (H : ∀ N ≥ N₀, 18 * L ≤ ∑ a ∈ range 3, ∑ g ∈ range 6, A.R N 0 (3 * A.n) fun V =>
      ∑ e ∈ Ico 0 (3 * A.n), A.m e * Z (A.Pos A.U c side) (A.Neg A.U c side) e (look a g V)) :
    A.total * (sign side * ∑ e ∈ range (3 * A.n), A.m e * c e - 260 * A.defect) + L ≤
      A.total ^ 2 * (sign side * value) := by
  have H (N) (hN : N₀ < N) : L ≤ sign side * A.ρ N (A.dip c) := by
    obtain _ | N := N
    --> hN : N₀ < 0  ⊢ L ≤ sign side * (A.ρ 0) (A.dip c)
    · omega
    --> hN : N₀ < N + 1  ⊢ L ≤ sign side * (A.ρ (N + 1)) (A.dip c)
    refine le_of_mul_le_mul_left ((H N (by omega)).trans_eq ?_) (by norm_num)
    --> ⊢ (∑ a ∈ range 3, ∑ g ∈ range 6, (A.R N 0 (3 * A.n)) fun V => ∑ e ∈ Ico 0 (3 * A.n), A.m e * Z (A.Pos A.U c side) (A.Neg A.U c side) e (look a g V)) = 18 * (sign side * (A.ρ (N + 1)) (A.dip c))
    simp only [ρ_succ, ← map_sum, ← smul_eq_mul (sign side), ← smul_eq_mul (18 : ℝ), ← map_smul]
    --> ⊢ (A.R N 0 (3 * A.n)) (∑ x ∈ range 3, ∑ x_1 ∈ range 6, fun V => ∑ e ∈ Ico 0 (3 * A.n), A.m e * Z (A.Pos A.U c side) (A.Neg A.U c side) e (look x x_1 V)) = (A.R N 0 (3 * A.n)) (18 • sign side • A.dip c)
    congr 1; ext V
    --> V : ℝ → ℝ  ⊢ … V = (18 • sign side • A.dip c) V
    simp only [Finset.sum_apply, Pi.smul_apply, dip, smul_sum, Nat.Ico_zero_eq_range,
      sum_comm (t := range (3 * A.n)), ← mul_sum, Z, sum_sub_distrib, B, sign, Auto.Pos, Auto.Neg]
    refine sum_congr rfl fun e _ => ?_
    --> e : ℕ;  x✝ : e ∈ range (3 * A.n)
    --> ⊢ A.m e * (∑ x ∈ range 3, ∑ x_1 ∈ range 6, F ((if side = 0 then A.P A.U c else A.M A.U) e) (look x x_1 V) - ∑ x ∈ range 3, ∑ x_1 ∈ range 6, F ((if side = 0 then A.M A.U else A.P A.U c) e) (look x x_1 V)) = 18 • (if side = 0 then 1 else -1) • (A.m e * ((∑ a ∈ range 3, ∑ g ∈ range 6, F (A.P A.U c e) (look a g V)) / 18 - (∑ a ∈ range 3, ∑ g ∈ range 6, F (A.M A.U e) (look a g V)) / 18))
    split_ifs <;> simp only [smul_eq_mul] <;> ring
  let h (K V) := A.total * Φ K V - A.corr V
  have hs (K) : Ident.Sym (h K) := fun V hV g hg => by
    --> K : ℕ;  V : ℝ → ℝ;  hV : Nice V;  g : ℕ;  hg : g < 6  ⊢ (h K fun t => V (act g t)) = h K V
    simp only [h, corr, Φ_sym K V hV g hg, B_sym_right _ V hV g hg]
  have hb (K V) (hV : Mild V) : |h K V - A.total * Problem.meanBest K| ≤ 161 * A.total := by
    have a := abs_wsum (s := range A.n) fun j hj =>
      ⟨(mc_pos (mem_range.1 hj)).le, abs_B_sub (hU j (mem_range.1 hj)).2 hV⟩
    --> a : |∑ i ∈ range A.n, A.mc i * B (A.U i) V - (∑ i ∈ range A.n, A.mc i) * V 0| ≤ (∑ i ∈ range A.n, A.mc i) * (32 + 65)
    have b := abs_Φ_sub K hV
    --> b : |Φ K V - V 0 - Problem.meanBest K| ≤ 64
    simp only [abs_le, sum_mc, h, corr] at a b ⊢
    --> a : -(A.total * (32 + 65)) ≤ … - A.total * V 0 ∧ ∑ i ∈ range A.n, A.mc i * B (A.U i) V - A.total * V 0 ≤ A.total * (32 + 65)
    --> b : -64 ≤ Φ K V - V 0 - Problem.meanBest K ∧ Φ K V - V 0 - Problem.meanBest K ≤ 64
    --> ⊢ -(161 * A.total) ≤ A.total * Φ K V - ∑ j ∈ range A.n, A.mc j * B (A.U j) V - A.total * Problem.meanBest K ∧ A.total * Φ K V - ∑ j ∈ range A.n, A.mc j * B (A.U j) V - A.total * Problem.meanBest K ≤ 161 * A.total
    constructor <;> nlinarith
  generalize hx : A.total * (_ - _) + L = x
  --> x : ℝ;  hx : A.total * (sign side * ∑ e ∈ range (3 * A.n), A.m e * c e - 260 * A.defect) + L = x
  --> ⊢ x ≤ A.total ^ 2 * (sign side * value)
  have flip {a b : ℝ} (h : |a| ≤ b) : -b ≤ sign side * a ∧ sign side * a ≤ b := by
    rw [abs_le] at h; unfold sign; /-> h : -b ≤ a ∧ a ≤ b  ⊢ -b ≤ (if side = 0 then 1 else -1) * a ∧ (if side = 0 then 1 else -1) * a ≤ b -/ split_ifs <;> constructor <;> linarith
  have grow (K : ℕ) : ∀ N > N₀, K * x - 161 * A.total ^ 2 ≤ sign side * A.ρ N (h K) := by
    induction K with intro N hN
    | zero =>
      --> N : ℕ;  hN : N > N₀  ⊢ ↑0 * x - 161 * A.total ^ 2 ≤ sign side * (A.ρ N) (h 0)
      have := flip (A.abs_ρ N _ (hb 0))
      --> this : -(A.total * (161 * A.total)) ≤ sign side * ((A.ρ N) (h 0) - A.total * (A.total * Problem.meanBest 0)) ∧ sign side * ((A.ρ N) (h 0) - A.total * (A.total * Problem.meanBest 0)) ≤ A.total * (161 * A.total)
      rw [show Problem.meanBest 0 = 0 by simp [Problem.meanBest, Problem.gain]] at this
      --> this : -(A.total * (161 * A.total)) ≤ sign side * ((A.ρ N) (h 0) - A.total * (A.total * 0)) ∧ sign side * ((A.ρ N) (h 0) - A.total * (A.total * 0)) ≤ A.total * (161 * A.total)
      push_cast; /-> ⊢ 0 * x - 161 * A.total ^ 2 ≤ sign side * (A.ρ N) (h 0) -/ linarith
    | succ K ih =>
      --> ih : ∀ N > N₀, ↑K * x - 161 * A.total ^ 2 ≤ sign side * (A.ρ N) (h K);  N : ℕ;  hN : N > N₀
      --> ⊢ ↑(K + 1) * x - 161 * A.total ^ 2 ≤ sign side * (A.ρ N) (h (K + 1))
      have r := flip <| A.abs_ρ (c := -∑ e ∈ range (3 * A.n), A.m e * c e) N
        (A.dip c + Tbar (h K) - h (K + 1)) fun V hV => le_of_eq_of_le (congrArg _ <| by
          --> V : ℝ → ℝ;  hV : Mild V
          --> ⊢ (A.dip c + Tbar (h K) - h (K + 1)) V - -∑ e ∈ range (3 * A.n), A.m e * c e = ∑ e ∈ range (3 * A.n), A.m e * c e + A.dip c V + A.corr V - Tbar A.corr V
          simp [h, Φ_succ, Tbar, ← mul_sum]; ring) (residual hU c hV)
      --> r : -(A.total * (A.defect * 99)) ≤ sign side * ((A.ρ N) (A.dip c + Tbar (h K) - h (K + 1)) - A.total * -∑ e ∈ range (3 * A.n), A.m e * c e) ∧ sign side * ((A.ρ N) (A.dip c + Tbar (h K) - h (K + 1)) - A.total * -∑ e ∈ range (3 * A.n), A.m e * c e) ≤ A.total * (A.defect * 99)
      rw [map_sub, map_add] at r
      --> r : -(A.total * (A.defect * 99)) ≤ sign side * ((A.ρ N) (A.dip c) + (A.ρ N) (Tbar (h K)) - (A.ρ N) (h (K + 1)) - …) ∧ sign side * ((A.ρ N) (A.dip c) + (A.ρ N) (Tbar (h K)) - (A.ρ N) (h (K + 1)) - …) ≤ A.total * (A.defect * 99)
      push_cast
      --> ⊢ (↑K + 1) * x - 161 * A.total ^ 2 ≤ sign side * (A.ρ N) (h (K + 1))
      linarith [ih (N + 1) (by omega), flip (A.stationary (hs K) (hb K) N), H N hN]
  have key (K : ℕ) : K * (x / A.total ^ 2) - 322 ≤ sign side * Problem.meanBest K := by
    field_simp
    --> ⊢ ↑K * x - A.total ^ 2 * 322 ≤ A.total ^ 2 * sign side * Problem.meanBest K
    linarith [grow K _ N₀.lt_add_one, flip (A.abs_ρ (N₀ + 1) _ (hb K))]
  rw [← div_le_iff₀' (by positivity)]
  --> ⊢ x / A.total ^ 2 ≤ sign side * value
  unfold sign at key ⊢; split_ifs at key ⊢
  --> h✝ : side = 0;  key : ∀ (K : ℕ), ↑K * (x / A.total ^ 2) - 322 ≤ 1 * Problem.meanBest K
  --> ⊢ x / A.total ^ 2 ≤ 1 * value
  · rw [one_mul]; /-> ⊢ x / A.total ^ 2 ≤ value -/ exact RF.le_value_of_meanBest (C := -322) (.of_forall fun K => by linarith [key K])
  --> h✝ : ¬side = 0;  key : ∀ (K : ℕ), ↑K * (x / A.total ^ 2) - 322 ≤ -1 * Problem.meanBest K
  --> ⊢ x / A.total ^ 2 ≤ -1 * value
  · rw [neg_one_mul, le_neg]
    --> ⊢ value ≤ -(x / A.total ^ 2)
    exact RF.value_le_of_meanBest (C := 322) (.of_forall fun K => by linarith [key K])

end Model
end
end XY
end

section -- RF.Sieve
/-! src/sieve.py: `refine` keeps every maximiser. -/
namespace XY.sieve
noncomputable section
open Set arcs tube
variable {f V : ℝ → ℝ} {kf kV a g k y i j back x J0 J1 J2 J3 K0 K1 K2 K3 x0 x1 y0 y1 : ℕ} {c p q p' q' r t u : ℝ}

def total (f V : ℝ → ℝ) (a g k : ℕ) (t : ℝ) : ℝ := f (t - k) + look a g V t

abbrev Best (f V : ℝ → ℝ) (a g k : ℕ) : ℝ → Prop := IsMaxAt (fun t => f (t - k)) (look a g V)

variable [Fx.Env] {E : sieve}

def sieve.left (E : sieve) : ℕ → Row := family E.F_packed E.F_sums_lo E.F_sums_hi

def sieve.right (E : sieve) : ℕ → Row := family E.V_packed E.V_sums_lo E.V_sums_hi

theorem point.spec (h : point y a g k i j c) (hf : Nice f) (hV : Nice V) :
    total f V a g k y = f i + V j + c ∧ i < 384 ∧ j < 384 := by
  run h
  --> r : ℤ;  hr : r = if g < 3 then ↑y else -↑y;  h_nat : 0 ≤ (↑y - 128 * ↑a) % 384
  --> h_nat_2 : 0 ≤ (↑y - ↑k) % 384;  h_nat_3 : 0 ≤ (r + 128 * ↑(g % 3)) % 384
  --> ⊢ total f V a g k ↑y = f ↑((↑y - ↑k) % 384).toNat + V ↑((r + 128 * ↑(g % 3)) % 384).toNat + cs ↑((↑y - 128 * ↑a) % 384).toNat ∧ ((↑y - ↑k) % 384).toNat < 384 ∧ ((r + 128 * ↑(g % 3)) % 384).toNat < 384
  refine ⟨?_, by omega, by omega⟩
  --> ⊢ total f V a g k ↑y = f ↑((↑y - ↑k) % 384).toNat + V ↑((r + 128 * ↑(g % 3)) % 384).toNat + cs ↑((↑y - 128 * ↑a) % 384).toNat
  rw [hf.toNat_mod, hV.toNat_mod, nice_cs.toNat_mod, hr, total, look, act]
  --> ⊢ f (↑y - ↑k) + (cs (↑y - 128 * ↑a) + V ((if g < 3 then ↑y else -↑y) + 128 * ↑(g % 3))) = f ↑(↑y - ↑k) + V ↑((if g < 3 then ↑y else -↑y) + 128 * ↑(g % 3)) + cs ↑(↑y - 128 * ↑a)
  generalize g % 3 = m
  --> m : ℕ
  --> ⊢ f (↑y - ↑k) + (cs (↑y - 128 * ↑a) + V ((if g < 3 then ↑y else -↑y) + 128 * ↑m)) = f ↑(↑y - ↑k) + V ↑((if g < 3 then ↑y else -↑y) + 128 * ↑m) + cs ↑(↑y - 128 * ↑a)
  push_cast; /-> ⊢ … = f (↑y - ↑k) + V … + cs (↑y - 128 * ↑a) -/ ring

theorem rival_at.spec (h : rival_at a g k y p q i j c) (hf : Nice f) (hV : Nice V) :
    ∃ u ∈ Icc 0 1, f i + V j + c ≤ total f V a g k y + along p q u := by
  run h; run h_sure_gain
  --> S_a_in : a < 3;  S_g_in : g < 6;  S_shift_in : k < 512;  y_in : y < 2048;  f' v : ℕ;  field : ℝ
  --> h_point : point y a g k f' v field;  d : ℝ;  g' : ℕ;  g_in : g' < 257;  k' : ℕ;  hk : k' = g'
  --> k_in : k' < 257;  hd : d ≤ field + Real.pi / 192 * (↑k' / 256) * (p + (q - p) * (↑k' / 256) / 2)
  --> ⊢ ∃ u ∈ Icc 0 1, f ↑f' + V ↑v + d ≤ total f V a g k ↑y + along p q u
  exact ⟨k' / 256, ⟨by positivity, by grw [Nat.le_of_lt_succ k_in]; simp⟩, by unfold along; /-> ⊢ f ↑f' + V ↑v + d ≤ total f V a g k ↑y + Real.pi / 192 * (↑k' / 256 * (p + (q - p) * (↑k' / 256) / 2)) -/ linarith [(h_point.spec hf hV).1]⟩

theorem enclose.spec (h : enclose J0 J1 J2 J3 K0 K1 K2 K3) (ht : Within t J0 J1 J2 J3) : In t K0 K1 K2 K3 := by
  run h; /-> r_a0_in : J0 < 1048576;  r_b0_in : J1 < 1048576;  r_a1_in : J2 < 1048576;  r_b1_in : J3 < 1048576;  r_start r_span : ℕ;  h_arc : arc J0 J3 r_start r_span  ⊢ In t r_start r_span 4095 0 -/ exact h_arc.spec ht
  --> r_a0_in : J0 < 1048576;  r_b0_in : J1 < 1048576;  r_a1_in : J2 < 1048576;  r_b1_in : J3 < 1048576
  --> a0 b1 r_start r_span r_head r_tail : ℕ
  --> h_make_set : make_set (min a0 J0) J1 J2 (max b1 J3) r_start r_span r_head r_tail
  --> r_start_in : r_start < 524288;  r_span_in : r_span < 524288;  r_head_in : r_head < 4096
  --> r_tail_in : r_tail < 4096  ⊢ In t r_start r_span r_head r_tail
  apply h_make_set.spec; clear * - ht; unfold Within at *; /-> ht : ↑J0 ≤ ⌊1024 * t⌋ ∧ ⌈1024 * t⌉ ≤ ↑J3 ∧ (⌈1024 * t⌉ ≤ ↑J1 ∨ ↑J2 ≤ ⌊1024 * t⌋)  ⊢ ↑(min a0 J0) ≤ ⌊1024 * t⌋ ∧ ⌈1024 * t⌉ ≤ ↑(max b1 J3) ∧ (⌈1024 * t⌉ ≤ ↑J1 ∨ ↑J2 ≤ ⌊1024 * t⌋) -/ omega

theorem unite.spec (h : unite J0 J1 J2 J3 x0 x1 K0 K1 K2 K3) (ht : Within t J0 J1 J2 J3 ∨ Within t x0 x1 x1 x1) : In t K0 K1 K2 K3 := by
  run h; apply h_enclose.spec; clear * - ht hb0; unfold Within at *; /-> ht : ↑J0 ≤ ⌊1024 * t⌋ ∧ ⌈1024 * t⌉ ≤ ↑J3 ∧ (⌈1024 * t⌉ ≤ ↑J1 ∨ ↑J2 ≤ ⌊1024 * t⌋) ∨ ↑x0 ≤ ⌊1024 * t⌋ ∧ ⌈1024 * t⌉ ≤ ↑x1 ∧ (⌈1024 * t⌉ ≤ ↑x1 ∨ ↑x1 ≤ ⌊1024 * t⌋);  b0 a1 : ℕ;  hb0 : b0 = J1 ∧ a1 = min J2 x0 ∨ b0 = J3 ∧ a1 = x0  ⊢ ↑(min J0 x0) ≤ ⌊1024 * t⌋ ∧ ⌈1024 * t⌉ ≤ ↑(max J3 x1) ∧ (⌈1024 * t⌉ ≤ ↑b0 ∨ ↑a1 ≤ ⌊1024 * t⌋) -/ omega

theorem ends_within.spec (h : ends_within J0 J1 J2 J3 K0 K1 K2 K3) (ht : In t J0 J1 J2 J3) : ∃ m : ℤ, Within (t + 384 * m) K0 K1 K2 K3 ∧ K3 < 1048575 := by
  run h
  --> J_start_in : J0 < 524288;  J_span_in : J1 < 524288;  J_head_in : J2 < 4096;  J_tail_in : J3 < 4096
  --> turn : ℕ;  turn_in : turn < 2;  end_2 end_3 end_4 end_5 : ℕ
  --> h_ends : ends J0 J1 J2 J3 end_2 end_3 end_4 end_5;  r_a0 : ℕ;  hr_a0 : r_a0 = end_2 + 393216 * turn
  --> r_b0 : ℕ;  hr_b0 : r_b0 = end_3 + 393216 * turn;  r_a1 : ℕ;  hr_a1 : r_a1 = end_4 + 393216 * turn
  --> r_b1 : ℕ;  hr_b1 : r_b1 = end_5 + 393216 * turn;  h_ok : r_b1 < 1048575
  --> ⊢ ∃ m, Within (t + 384 * ↑m) r_a0 r_b0 r_a1 r_b1 ∧ r_b1 < 1048575
  obtain ⟨m, hm⟩ := ht.ends h_ends
  --> m : ℤ;  hm : Within (t + 384 * ↑m) end_2 end_3 end_4 end_5
  refine ⟨m + turn, ?_, h_ok⟩
  --> ⊢ Within (t + 384 * ↑(m + ↑turn)) r_a0 r_b0 r_a1 r_b1
  clear * - hm hr_a0 hr_b0 hr_a1 hr_b1
  simp only [Within, turn_eq, Int.floor_add_intCast, Int.ceil_add_intCast] at hm ⊢; /-> hm : ↑end_2 ≤ ⌊1024 * t⌋ + 393216 * m ∧ ⌈1024 * t⌉ + 393216 * m ≤ ↑end_5 ∧ (⌈1024 * t⌉ + 393216 * m ≤ ↑end_3 ∨ ↑end_4 ≤ ⌊1024 * t⌋ + 393216 * m)  ⊢ ↑r_a0 ≤ ⌊1024 * t⌋ + 393216 * (m + ↑turn) ∧ ⌈1024 * t⌉ + 393216 * (m + ↑turn) ≤ ↑r_b1 ∧ (⌈1024 * t⌉ + 393216 * (m + ↑turn) ≤ ↑r_b0 ∨ ↑r_a1 ≤ ⌊1024 * t⌋ + 393216 * (m + ↑turn)) -/ omega

theorem FIELD.spec [ok : Ok] (hy : y < 2048) (ha : a < 3) (hi : i = y + 256 * a) :
    Slopes (fun t => cs (t - 128 * a)) y ⟨FIELD.f0 i, FIELD.f1 i, FIELD.f0 i + 1 / 2 ^ 14, FIELD.f1 i + 1 / 2 ^ 14⟩ := by
  run (ok.FIELD i (by omega)); subst hout0 hout1
  --> y_in : i < 2560;  l_hi0 l_hi1 : ℝ
  --> h_unpack : unpack (COS_LINES 0 (i % 384)) (f0 i) (f1 i) l_hi0 l_hi1
  --> h_ok : l_hi0 ≤ f0 i + 1 / 2 ^ 14 ∧ l_hi1 ≤ f1 i + 1 / 2 ^ 14
  rw [show i % 384 = ((y - 128 * a : ℤ) % 384).toNat by omega] at h_unpack
  --> h_unpack : unpack (COS_LINES 0 ((↑y - 128 * ↑a) % 384).toNat) (f0 i) (f1 i) l_hi0 l_hi1
  exact h_unpack.cosine.mono ⟨le_rfl, le_rfl, h_ok⟩

namespace sieve
variable (hf : Fits (E.left kf) f) (hV : Fits (E.right kV) V)
include hf hV

theorem over.spec (h : E.over kf kV a g k y i j c p q r) (hu : u ∈ Icc 0 1) :
    total f V a g k y + along p q u ≤ f i + V j + c + r := by
  run h
  --> S_f_in : kf < 4194304;  S_V_in : kV < 4194304;  S_a_in : a < 3;  S_g_in : g < 6;  S_shift_in : k < 512
  --> y_in : y < 4096;  z_f_in : i < 384;  z_V_in : j < 384;  f' v : ℕ;  field : ℝ
  --> h_point : point y a g k f' v field;  r' : ℝ
  --> h_better_way : better_way f' i (E.F_sums_lo kf f') (E.F_sums_hi kf f') (E.F_sums_lo kf i) (E.F_sums_hi kf i) (E.F_sums_lo kf 384) (E.F_sums_hi kf 384) r'
  --> r_2 : ℝ
  --> h_better_way_2 : better_way v j (E.V_sums_lo kV v) (E.V_sums_hi kV v) (E.V_sums_lo kV j) (E.V_sums_hi kV j) (E.V_sums_lo kV 384) (E.V_sums_hi kV 384) r_2
  --> r_3 : ℝ;  h_gain : gain p q r_3;  u' : ℝ;  hu' : r' + r_2 + field - c + r_3 ≤ u'
  --> ⊢ total f V a g k ↑y + along p q u ≤ f ↑i + V ↑j + c + u'
  obtain ⟨e, hi, hj⟩ := h_point.spec hf.toNice hV.toNice
  --> e : total f V a g k ↑y = f ↑f' + V ↑v + field;  hi : f' < 384;  hj : v < 384
  linarith only [e, hu', h_better_way.spec hf hi ‹_›, h_better_way_2.spec hV hj ‹_›, h_gain.spec hu]

theorem over.left (h : E.over kf kV a g k y i j c p' q' r) (l : Slopes (total f V a g k) y ⟨p, q, p', q'⟩)
    (hu : u ∈ Icc 0 1) : total f V a g k (y + u) ≤ f i + V j + c + r := (l.left hu).2.trans (h.spec hf hV hu)

theorem over.right (h : E.over kf kV a g k (y + 1) i j c (-q) (-p) r) (l : Slopes (total f V a g k) y ⟨p, q, p', q'⟩)
    (hu : u ∈ Icc 0 1) : total f V a g k (y + u) ≤ f i + V j + c + r := by
  grw [← h.spec hf hV (Icc.one_sub_mem hu)]
  --> ⊢ total f V a g k (↑y + u) ≤ total f V a g k ↑(y + 1) + along (-q) (-p) (1 - u)
  simpa using (l.right (Icc.one_sub_mem hu)).2

theorem flat {l} (best : Best f V a g k (y + u)) (hu : u ∈ Icc 0 1) (h : Slopes (total f V a g k) y l) : l.Has u 0 := h.has hu <|
  (IsMaxAt.hasDerivAt (fun s => add_le_add le_rfl (best s)) (hasDerivAt_const _ 0) ((hf.move k).add (hV.look a g))).congr_deriv (by simp)

variable [XY.sieve.Ok]

theorem slopes.spec (h : E.slopes kf kV a g k y p q p' q') : Slopes (total f V a g k) y ⟨p, q, p', q'⟩ := by
  run h; subst_vars
  --> S_f_in : kf < 4194304;  S_V_in : kV < 4194304;  S_a_in : a < 3;  S_g_in : g < 6;  S_shift_in : k < 512
  --> y_in : y < 2048;  h_nat : 0 ≤ (↑y - ↑k) % 384;  r_lo0 r_lo1 r_hi0 r_hi1 : ℝ
  --> h_unpack : unpack (E.F_packed kf ((↑y - ↑k) % 384).toNat) r_lo0 r_lo1 r_hi0 r_hi1;  r : ℕ
  --> h_act_tile : act_tile g y r;  r_lo0_2 r_lo1_2 r_hi0_2 r_hi1_2 : ℝ
  --> h_seen : seen (E.V_packed kV r) g r_lo0_2 r_lo1_2 r_hi0_2 r_hi1_2
  --> ⊢ Slopes (total f V a g k) ↑y { lo0 := r_lo0 + (FIELD.f0 (y + 256 * a) + r_lo0_2), lo1 := r_lo1 + (FIELD.f1 (y + 256 * a) + r_lo1_2), hi0 := r_hi0 + (FIELD.f0 (y + 256 * a) + 1 / 2 ^ 14 + r_hi0_2), hi1 := r_hi1 + (FIELD.f1 (y + 256 * a) + 1 / 2 ^ 14 + r_hi1_2) }
  exact (h_unpack.moved hf).add ((FIELD.spec y_in S_a_in rfl).add (h_seen.spec h_act_tile S_g_in hV))

theorem rival.spec (h : E.rival kf kV a g k i j c) : ∃ s, f i + V j + c ≤ total f V a g k s := by
  run h <;> have l := h_slopes.spec hf hV <;> obtain ⟨u, hu, h⟩ := h_rival_at.spec hf.toNice hV.toNice
  --> S_f_in : kf < 4194304;  S_V_in : kV < 4194304;  S_a_in : a < 3;  S_g_in : g < 6;  S_shift_in : k < 512
  --> y : ℕ;  y_in : y < 1024;  l_lo0 l_lo1 l_hi0 l_hi1 : ℝ
  --> h_slopes : E.slopes kf kV a g k y l_lo0 l_lo1 l_hi0 l_hi1;  r_f r_V : ℕ;  r_rest : ℝ
  --> h_rival_at : rival_at a g k y l_lo0 l_lo1 r_f r_V r_rest;  r_f_in : r_f < 384;  r_V_in : r_V < 384
  --> l : Slopes (total f V a g k) ↑y { lo0 := l_lo0, lo1 := l_lo1, hi0 := l_hi0, hi1 := l_hi1 };  u : ℝ
  --> hu : u ∈ Icc 0 1;  h : f ↑r_f + V ↑r_V + r_rest ≤ total f V a g k ↑y + along l_lo0 l_lo1 u
  --> ⊢ ∃ s, f ↑r_f + V ↑r_V + r_rest ≤ total f V a g k s
  exacts [⟨_, h.trans (l.left hu).1⟩, ⟨_, h.trans (Nat.cast_succ (R := ℝ) _ ▸ (l.right hu).1)⟩]

variable (best : Best f V a g k t)
include best

theorem excess.spec (h : E.excess kf kV a g k y i j c r) : Part t y x0 x1 → total f V a g k t ≤ f i + V j + c + r := by
  rintro ⟨u, hu, rfl, -⟩
  --> u : ℝ;  hu : u ∈ Icc 0 1;  best : Best f V a g k (↑y + u)
  --> ⊢ total f V a g k (↑y + u) ≤ f ↑i + V ↑j + c + r
  run h <;> have l := h_slopes.spec hf hV
  --> S_f_in : kf < 4194304;  S_V_in : kV < 4194304;  S_a_in : a < 3;  S_g_in : g < 6;  S_shift_in : k < 512
  --> y_in : y < 2048;  z_f_in : i < 384;  z_V_in : j < 384;  l_lo0 l_lo1 l_hi0 l_hi1 : ℝ
  --> h_slopes : E.slopes kf kV a g k y l_lo0 l_lo1 l_hi0 l_hi1
  --> h_if : max l_hi0 l_hi1 < 0 ∨ 0 < min l_lo0 l_lo1
  --> l : Slopes (total f V a g k) ↑y { lo0 := l_lo0, lo1 := l_lo1, hi0 := l_hi0, hi1 := l_hi1 }
  --> ⊢ total f V a g k (↑y + u) ≤ f ↑i + V ↑j + c + -1
  · cases (flat hf hV best hu l).not_sloped hu h_if
  --> S_f_in : kf < 4194304;  S_V_in : kV < 4194304;  S_a_in : a < 3;  S_g_in : g < 6;  S_shift_in : k < 512
  --> y_in : y < 2048;  z_f_in : i < 384;  z_V_in : j < 384;  l_lo0 l_lo1 l_hi0 l_hi1 : ℝ
  --> h_slopes : E.slopes kf kV a g k y l_lo0 l_lo1 l_hi0 l_hi1
  --> h_if : 0 ≤ max l_hi0 l_hi1 ∧ min l_lo0 l_lo1 ≤ 0;  r' : ℝ
  --> h_over : E.over kf kV a g k y i j c l_hi0 l_hi1 r';  r_2 : ℝ
  --> h_over_2 : E.over kf kV a g k (y + 1) i j c (-l_lo1) (-l_lo0) r_2
  --> l : Slopes (total f V a g k) ↑y { lo0 := l_lo0, lo1 := l_lo1, hi0 := l_hi0, hi1 := l_hi1 }
  --> ⊢ total f V a g k (↑y + u) ≤ f ↑i + V ↑j + c + min r' r_2
  · exact add_min (α := ℝ) .. ▸ le_min (h_over.left hf hV l hu) (h_over_2.right hf hV l hu)

theorem trim.spec (h : E.trim kf kV a g k J0 J1 J2 J3 back x) (ht : Within t J0 J1 J2 J3 ∧ J3 < 1048575) :
    x ≠ 1048575 ∧ if back = 0 then Within t x J1 J2 J3 ∧ J3 < 1048575 else Within t J0 J1 J2 x ∧ x < 1048575 := by
  have := Int.ceil_le_floor_add_one (1024 * t); have := Int.floor_le_ceil (1024 * t)
  --> this✝ : ⌈1024 * t⌉ ≤ ⌊1024 * t⌋ + 1;  this : ⌊1024 * t⌋ ≤ ⌈1024 * t⌉
  run h
  --> S_f_in : kf < 4194304;  S_V_in : kV < 4194304;  S_a_in : a < 3;  S_g_in : g < 6;  S_shift_in : k < 512
  --> r_a0_in : J0 < 1048576;  r_b0_in : J1 < 1048576;  r_a1_in : J2 < 1048576;  r_b1_in : J3 < 1048576
  --> right_in : back < 2;  z_f z_V : ℕ;  z_rest : ℝ;  h_rival : E.rival kf kV a g k z_f z_V z_rest
  --> z_f_in : z_f < 384;  z_V_in : z_V < 384;  r_4 : ℕ
  --> h_loop : loop1 E kf kV a g k J1 J2 back z_f z_V z_rest J0 J3 r_4;  r_4_in : r_4 < 1048576
  --> ⊢ r_4 ≠ 1048575 ∧ if back = 0 then Within t r_4 J1 J2 J3 ∧ J3 < 1048575 else Within t J0 J1 J2 r_4 ∧ r_4 < 1048575
  have beaten {y r} (h : E.excess kf kV a g k y z_f z_V z_rest r) (lt : r < 0) : ¬ (1024 * y ≤ ⌊1024 * t⌋ ∧ ⌈1024 * t⌉ ≤ 1024 * y + 1024) := fun mem => by
    --> y : ℕ;  r : ℝ;  h : E.excess kf kV a g k y z_f z_V z_rest r;  lt : r < 0
    --> mem : 1024 * ↑y ≤ ⌊1024 * t⌋ ∧ ⌈1024 * t⌉ ≤ 1024 * ↑y + 1024  ⊢ False
    rw [Int.le_floor, Int.ceil_le] at mem; push_cast at mem
    --> mem : 1024 * ↑y ≤ 1024 * t ∧ 1024 * t ≤ 1024 * ↑y + 1024
    have le : _ ≤ total f V a g k t := (h_rival.spec hf hV).choose_spec.trans (best _)
    --> le : f ↑z_f + V ↑z_V + z_rest ≤ total f V a g k t
    linarith only [le, lt, h.spec (x0 := 0) (x1 := 1024) hf hV best ⟨t - y, by clear * - mem; push_cast; /-> ⊢ t - ↑y ∈ Icc 0 1 ∧ t = ↑y + (t - ↑y) ∧ 1024 * (t - ↑y) ∈ Icc 0 1024 -/ grind⟩]
  unfold Within at *
  --> ht : (↑J0 ≤ ⌊1024 * t⌋ ∧ ⌈1024 * t⌉ ≤ ↑J3 ∧ (⌈1024 * t⌉ ≤ ↑J1 ∨ ↑J2 ≤ ⌊1024 * t⌋)) ∧ J3 < 1048575
  --> ⊢ r_4 ≠ 1048575 ∧ if back = 0 then (↑r_4 ≤ ⌊1024 * t⌋ ∧ ⌈1024 * t⌉ ≤ ↑J3 ∧ (⌈1024 * t⌉ ≤ ↑J1 ∨ ↑J2 ≤ ⌊1024 * t⌋)) ∧ J3 < 1048575 else (↑J0 ≤ ⌊1024 * t⌋ ∧ ⌈1024 * t⌉ ≤ ↑r_4 ∧ (⌈1024 * t⌉ ≤ ↑J1 ∨ ↑J2 ≤ ⌊1024 * t⌋)) ∧ r_4 < 1048575
  run h_loop fun a b => Within t a J1 J2 b ∧ b ≤ J3 <;> simp only [Within] at *
  --> ⊢ (↑J0 ≤ ⌊1024 * t⌋ ∧ ⌈1024 * t⌉ ≤ ↑J3 ∧ (⌈1024 * t⌉ ≤ ↑J1 ∨ ↑J2 ≤ ⌊1024 * t⌋)) ∧ J3 ≤ J3
  case init | yes_yes | yes_no => (try split_ifs) <;> omega
  --> a' b : ℕ;  inv : (↑a' ≤ ⌊1024 * t⌋ ∧ ⌈1024 * t⌉ ≤ ↑b ∧ (⌈1024 * t⌉ ≤ ↑J1 ∨ ↑J2 ≤ ⌊1024 * t⌋)) ∧ b ≤ J3
  --> a_in : a' < 1048576;  b_in : b < 1048576;  r : ℤ
  --> hr : r = if back ≠ 0 then max (↑b - 1) 0 / 1024 else ↑(a' / 1024);  h_nat : 0 ≤ r;  y : ℕ
  --> hy : y = r.toNat;  y_in : y < 2048;  r_2 : ℝ;  h_excess : E.excess kf kV a g k y z_f z_V z_rest r_2
  --> h_if : r_2 < 0;  lo : ℕ;  hlo : lo = 1024 * y;  hi : ℕ;  hhi : hi = 1024 * y + 1024
  --> h_if_2 : lo ≤ a' ∧ b ≤ hi;  r_4_in : 1048575 < 1048576
  --> ⊢ 1048575 ≠ 1048575 ∧ if back = 0 then (↑1048575 ≤ ⌊1024 * t⌋ ∧ …) ∧ J3 < 1048575 else (↑J0 ≤ ⌊1024 * t⌋ ∧ ⌈1024 * t⌉ ≤ ↑1048575 ∧ …) ∧ 1048575 < 1048575
  all_goals have := beaten h_excess h_if
  --> this : ¬(1024 * ↑y ≤ ⌊1024 * t⌋ ∧ ⌈1024 * t⌉ ≤ 1024 * ↑y + 1024)
  · omega
  --> r_4_in : r_4 < 1048576;  h_if_2 : a' < lo ∨ hi < b;  a_3 b_3 : ℕ
  --> h_join : if1 J1 J2 back a' b lo hi a_3 b_3
  --> this : ¬(1024 * ↑y ≤ ⌊1024 * t⌋ ∧ ⌈1024 * t⌉ ≤ 1024 * ↑y + 1024)
  --> ⊢ (↑a_3 ≤ ⌊1024 * t⌋ ∧ ⌈1024 * t⌉ ≤ ↑b_3 ∧ (⌈1024 * t⌉ ≤ ↑J1 ∨ ↑J2 ≤ ⌊1024 * t⌋)) ∧ b_3 ≤ J3
  · run h_join <;> split_ifs at hr hr_3 <;> omega

theorem merge.spec (h : E.merge kf kV a g k J0 J1 J2 J3 x0 x1 K0 K1 K2 K3) : In t J0 J1 J2 J3 ∨ Within t x0 x1 x1 x1 → In t K0 K1 K2 K3 := by
  rintro (ht | ht) <;> run h
  --> ht : In t J0 J1 J2 J3;  S_f_in : kf < 4194304;  S_V_in : kV < 4194304;  S_a_in : a < 3
  --> S_g_in : g < 6;  S_shift_in : k < 512;  J_start_in : J0 < 524288;  J_span_in : J1 < 524288
  --> J_head_in : J2 < 4096;  J_tail_in : J3 < 4096;  a_in : x0 < 1048576;  b_in : x1 < 1048576
  --> r_a0 r_b0 r_a1 r_b1 : ℕ;  h_ends_within : ends_within J0 J1 J2 J3 r_a0 r_b0 r_a1 r_b1
  --> h_ok : x1 < 1048575;  a1 : ℕ;  h_trim : E.trim kf kV a g k x0 x1 x1 x1 0 a1;  a1_in : a1 < 1048576
  --> h_if : a1 = 1048575  ⊢ In t J0 J1 J2 J3
  · exact ht
  --> ht : In t J0 J1 J2 J3;  S_f_in : kf < 4194304;  S_V_in : kV < 4194304;  S_a_in : a < 3
  --> S_g_in : g < 6;  S_shift_in : k < 512;  J_start_in : J0 < 524288;  J_span_in : J1 < 524288
  --> J_head_in : J2 < 4096;  J_tail_in : J3 < 4096;  a_in : x0 < 1048576;  b_in : x1 < 1048576
  --> r_a0 r_b0 r_a1 r_b1 : ℕ;  h_ends_within : ends_within J0 J1 J2 J3 r_a0 r_b0 r_a1 r_b1
  --> h_ok : x1 < 1048575;  a1 : ℕ;  h_trim : E.trim kf kV a g k x0 x1 x1 x1 0 a1;  a1_in : a1 < 1048576
  --> h_if : a1 ≠ 1048575;  b0 : ℕ;  h_trim_2 : E.trim kf kV a g k r_a0 r_b0 r_a1 r_b1 1 b0
  --> b0_in : b0 < 1048576;  h_if_2 : b0 = 1048575;  r_start r_span : ℕ;  h_arc : arc a1 x1 r_start r_span
  --> ⊢ In t r_start r_span 4095 0
  iterate 2
    obtain ⟨m, hm⟩ := h_ends_within.spec ht
    have ⟨_, hm⟩ := h_trim_2.spec hf hV (best.turn (hf.move k).1 (hV.look a g).1 m) hm
    first | contradiction | exact (h_unite.spec (.inl hm.1)).unturn
  --> ht : Within t x0 x1 x1 x1;  S_f_in : kf < 4194304;  S_V_in : kV < 4194304;  S_a_in : a < 3
  --> S_g_in : g < 6;  S_shift_in : k < 512;  J_start_in : J0 < 524288;  J_span_in : J1 < 524288
  --> J_head_in : J2 < 4096;  J_tail_in : J3 < 4096;  a_in : x0 < 1048576;  b_in : x1 < 1048576
  --> r_a0 r_b0 r_a1 r_b1 : ℕ;  h_ends_within : ends_within J0 J1 J2 J3 r_a0 r_b0 r_a1 r_b1
  --> h_ok : x1 < 1048575;  a1 : ℕ;  h_trim : E.trim kf kV a g k x0 x1 x1 x1 0 a1;  a1_in : a1 < 1048576
  --> h_if : a1 = 1048575  ⊢ In t J0 J1 J2 J3
  all_goals have ⟨ne, ht⟩ := h_trim.spec hf hV best ⟨ht, h_ok⟩
  --> ne : a1 ≠ 1048575
  --> ht : if 0 = 0 then Within t a1 x1 x1 x1 ∧ x1 < 1048575 else Within t x0 x1 x1 a1 ∧ a1 < 1048575
  exacts [absurd h_if ne, h_arc.spec ht.1, h_unite.spec (.inr ht.1)]

theorem trim_both.spec (h : E.trim_both kf kV a g k J0 J1 J2 J3 K0 K1 K2 K3) (ht : In t J0 J1 J2 J3) : In t K0 K1 K2 K3 := by
  run h
  --> S_f_in : kf < 4194304;  S_V_in : kV < 4194304;  S_a_in : a < 3;  S_g_in : g < 6;  S_shift_in : k < 512
  --> J_start_in : J0 < 524288;  J_span_in : J1 < 524288;  J_head_in : J2 < 4096;  J_tail_in : J3 < 4096
  --> r_a0 r_b0 r_a1 r_b1 : ℕ;  h_ends_within : ends_within J0 J1 J2 J3 r_a0 r_b0 r_a1 r_b1;  r_a0_2 : ℕ
  --> h_trim : E.trim kf kV a g k r_a0 r_b0 r_a1 r_b1 0 r_a0_2;  r_a0_2_in : r_a0_2 < 1048576;  r : ℕ
  --> h_trim_2 : E.trim kf kV a g k r_a0_2 r_b0 r_a1 r_b1 1 r;  r_in : r < 1048576
  --> r_start r_span r_head r_tail : ℕ;  h_enclose : enclose r_a0_2 r_b0 r_a1 r r_start r_span r_head r_tail
  --> r_start_in : r_start < 524288;  r_span_in : r_span < 524288;  r_head_in : r_head < 4096
  --> r_tail_in : r_tail < 4096  ⊢ In t r_start r_span r_head r_tail
  obtain ⟨m, hm⟩ := h_ends_within.spec ht
  --> m : ℤ;  hm : Within (t + 384 * ↑m) r_a0 r_b0 r_a1 r_b1 ∧ r_b1 < 1048575
  replace best := best.turn (hf.move k).1 (hV.look a g).1 m
  --> best : IsMaxAt (fun t => f (t - ↑k)) (look a g V) (t + 384 * ↑m)
  exact (h_enclose.spec (h_trim_2.spec hf hV best (h_trim.spec hf hV best hm).2).2.1).unturn

theorem next_run.spec (h : E.next_run kf kV a g k J0 J1 J2 J3 i x0 x1 j) (ht : From i t J0 J1 J2 J3) :
    j ≠ 1048575 ∧ From j t J0 J1 J2 J3 ∨ Within t x0 x1 x1 x1 := by
  run h
  --> S_f_in : kf < 4194304;  S_V_in : kV < 4194304;  S_a_in : a < 3;  S_g_in : g < 6;  S_shift_in : k < 512
  --> J_start_in : J0 < 524288;  J_span_in : J1 < 524288;  J_head_in : J2 < 4096;  J_tail_in : J3 < 4096
  --> start_in : i < 1048576;  r_0 r_1 r_2 : ℕ
  --> h_loop : loop1 E kf kV a g k J0 J1 J2 J3 i 1048575 0 r_0 r_1 r_2;  r_0_in : r_0 < 1048576
  --> r_1_in : r_1 < 1048576;  r_2_in : r_2 < 1048576
  --> ⊢ r_2 ≠ 1048575 ∧ From r_2 t J0 J1 J2 J3 ∨ Within t r_0 r_1 r_1 r_1
  run h_loop fun i p q => From i t J0 J1 J2 J3 ∨ Within t p q q q
  --> ⊢ From i t J0 J1 J2 J3 ∨ Within t 1048575 0 0 0
  · exact .inl ht
  --> at_2 p q : ℕ;  inv : From at_2 t J0 J1 J2 J3 ∨ Within t p q q q;  at_2_in : at_2 < 1048576
  --> p_in : p < 1048576;  q_in : q < 1048576;  y a' b next : ℕ
  --> h_piece : piece J0 J1 J2 J3 at_2 y a' b next;  l_lo0 l_lo1 l_hi0 l_hi1 : ℝ
  --> h_slopes : E.slopes kf kV a g k y l_lo0 l_lo1 l_hi0 l_hi1;  p_3 q_3 exit : ℕ
  --> h_join : if1 p q y a' b l_lo0 l_lo1 l_hi0 l_hi1 p_3 q_3 exit;  h_if_3 : exit ≠ 0
  --> r_0_in : p < 1048576;  r_1_in : q < 1048576;  r_2_in : at_2 < 1048576
  --> ⊢ at_2 ≠ 1048575 ∧ From at_2 t J0 J1 J2 J3 ∨ Within t p q q q
  · exact inv.imp_left fun h => ⟨by run h_piece; have ⟨_, _, _⟩ := h h_ends; have := h_ends.spec; have := Int.floor_le_ceil (1024 * t); omega, h⟩
  --> at_2 p q : ℕ;  inv : From at_2 t J0 J1 J2 J3 ∨ Within t p q q q;  at_2_in : at_2 < 1048576
  --> p_in : p < 1048576;  q_in : q < 1048576;  y a' b next : ℕ
  --> h_piece : piece J0 J1 J2 J3 at_2 y a' b next;  l_lo0 l_lo1 l_hi0 l_hi1 : ℝ
  --> h_slopes : E.slopes kf kV a g k y l_lo0 l_lo1 l_hi0 l_hi1;  p_3 q_3 exit : ℕ
  --> h_join : if1 p q y a' b l_lo0 l_lo1 l_hi0 l_hi1 p_3 q_3 exit;  h_if_3 : exit = 0
  --> h_if_4 : next = 1048575;  r_0_in : p_3 < 1048576;  r_1_in : q_3 < 1048576;  r_2_in : 1048575 < 1048576
  --> ⊢ 1048575 ≠ 1048575 ∧ From 1048575 t J0 J1 J2 J3 ∨ Within t p_3 q_3 q_3 q_3
  all_goals
    have := h_piece.step (Q := Within t p_3 q_3 q_3 q_3) inv fun old => by
      have l := h_slopes.spec hf hV
      run h_join; contradiction
      case no => exact old.resolve_right fun ⟨u, hu, e, _⟩ => (flat hf hV (e ▸ best) hu l).not_sloped hu h_if
      all_goals replace old : _ ∨ Part t y a_2 b_2 := old.imp_right fun ⟨u, hu, e, h⟩ => ⟨u, hu, e, h_flat_part.spec hu (flat hf hV (e ▸ best) hu l) h⟩
      · replace old := old.imp_right Part.within
        clear * - old hp_2 hq_2; unfold Within at *; omega
      · exact old.resolve_right (h_if_2.not_ge ·.le)
  --> this : next ≠ 1048575 ∧ From next t J0 J1 J2 J3 ∨ Within t p_3 q_3 q_3 q_3
  exacts [h_if_4 ▸ this, this.imp_left (·.2)]

theorem sift.spec (h : E.sift kf kV a g k J0 J1 J2 J3 K0 K1 K2 K3) : In t J0 J1 J2 J3 → In t K0 K1 K2 K3 := by
  refine fun ⟨m, ht⟩ => .unturn (k := m) ?_
  --> x✝ : In t J0 J1 J2 J3;  m : ℤ;  ht : From J0 (t + 384 * ↑m) J0 J1 J2 J3
  --> ⊢ In (t + 384 * ↑m) K0 K1 K2 K3
  replace best := best.turn (hf.move k).1 (hV.look a g).1 m
  --> best : IsMaxAt (fun t => f (t - ↑k)) (look a g V) (t + 384 * ↑m)
  generalize t + 384 * m = t at *
  --> x✝ : In t✝ J0 J1 J2 J3;  ht : From J0 t J0 J1 J2 J3
  --> best : IsMaxAt (fun t => f (t - ↑k)) (look a g V) t  ⊢ In t K0 K1 K2 K3
  run h
  --> S_f_in : kf < 4194304;  S_V_in : kV < 4194304;  S_a_in : a < 3;  S_g_in : g < 6;  S_shift_in : k < 512
  --> J_start_in : J0 < 524288;  J_span_in : J1 < 524288;  J_head_in : J2 < 4096;  J_tail_in : J3 < 4096
  --> a' b at_2 : ℕ;  h_next_run : E.next_run kf kV a g k J0 J1 J2 J3 J0 a' b at_2;  a_in : a' < 1048576
  --> b_in : b < 1048576;  at_2_in : at_2 < 1048576;  kept_start kept_span : ℕ
  --> h_arc : arc a' b kept_start kept_span;  kept_start_4 kept_span_4 kept_head_3 kept_tail_3 : ℕ
  --> h_loop : loop1 E kf kV a g k J0 J1 J2 J3 kept_start kept_span 4095 0 at_2 kept_start_4 kept_span_4 kept_head_3 kept_tail_3
  --> kept_start_4_in : kept_start_4 < 524288;  kept_span_4_in : kept_span_4 < 524288
  --> kept_head_3_in : kept_head_3 < 4096;  kept_tail_3_in : kept_tail_3 < 4096
  --> ⊢ In t kept_start_4 kept_span_4 kept_head_3 kept_tail_3
  run h_loop fun K0 K1 K2 K3 i => i ≠ 1048575 ∧ From i t J0 J1 J2 J3 ∨ In t K0 K1 K2 K3
  --> ⊢ at_2 ≠ 1048575 ∧ From at_2 t J0 J1 J2 J3 ∨ In t kept_start kept_span 4095 0
  · exact (h_next_run.spec hf hV best ht).imp_right h_arc.spec
  --> kept_start_2 kept_span_2 kept_head kept_tail next : ℕ
  --> inv : next ≠ 1048575 ∧ From next t J0 J1 J2 J3 ∨ In t kept_start_2 kept_span_2 kept_head kept_tail
  --> kept_start_2_in : kept_start_2 < 524288;  kept_span_2_in : kept_span_2 < 524288
  --> kept_head_in : kept_head < 4096;  kept_tail_in : kept_tail < 4096;  next_in : next < 1048576
  --> h_if : next ≠ 1048575;  a_2 b_2 next_2 : ℕ
  --> h_next_run_2 : E.next_run kf kV a g k J0 J1 J2 J3 next a_2 b_2 next_2;  a_2_in : a_2 < 1048576
  --> b_2_in : b_2 < 1048576;  next_2_in : next_2 < 1048576
  --> kept_start_3 kept_span_3 kept_head_2 kept_tail_2 : ℕ
  --> h_merge : E.merge kf kV a g k kept_start_2 kept_span_2 kept_head kept_tail a_2 b_2 kept_start_3 kept_span_3 kept_head_2 kept_tail_2
  --> kept_start_3_in : kept_start_3 < 524288;  kept_span_3_in : kept_span_3 < 524288
  --> kept_head_2_in : kept_head_2 < 4096;  kept_tail_2_in : kept_tail_2 < 4096
  --> ⊢ next_2 ≠ 1048575 ∧ From next_2 t J0 J1 J2 J3 ∨ In t kept_start_3 kept_span_3 kept_head_2 kept_tail_2
  · have := h_next_run_2.spec hf hV best; have merge := h_merge.spec hf hV best
    --> this : From next t J0 J1 J2 J3 → next_2 ≠ 1048575 ∧ From next_2 t J0 J1 J2 J3 ∨ Within t a_2 b_2 b_2 b_2
    --> merge : In t kept_start_2 kept_span_2 kept_head kept_tail ∨ Within t a_2 b_2 b_2 b_2 → In t kept_start_3 kept_span_3 kept_head_2 kept_tail_2
    clear * - this merge inv; tauto
  --> kept_start_2 kept_span_2 kept_head kept_tail next : ℕ
  --> inv : next ≠ 1048575 ∧ From next t J0 J1 J2 J3 ∨ In t kept_start_2 kept_span_2 kept_head kept_tail
  --> kept_start_2_in : kept_start_2 < 524288;  kept_span_2_in : kept_span_2 < 524288
  --> kept_head_in : kept_head < 4096;  kept_tail_in : kept_tail < 4096;  next_in : next < 1048576
  --> h_if : next = 1048575;  kept_start_4_in : kept_start_2 < 524288
  --> kept_span_4_in : kept_span_2 < 524288;  kept_head_3_in : kept_head < 4096
  --> kept_tail_3_in : kept_tail < 4096  ⊢ In t kept_start_2 kept_span_2 kept_head kept_tail
  · exact inv.resolve_left (·.1 h_if)

theorem persist.spec (h : E.persist kf kV a g k J0 J1 J2 J3 K0 K1 K2 K3) (ht : In t J0 J1 J2 J3) : In t K0 K1 K2 K3 := by
  run h
  on_goal 2 => apply h_trim_both_2.spec hf hV best
  --> S_f_in : kf < 4194304;  S_V_in : kV < 4194304;  S_a_in : a < 3;  S_g_in : g < 6;  S_shift_in : k < 512
  --> J_start_in : J0 < 524288;  J_span_in : J1 < 524288;  J_head_in : J2 < 4096;  J_tail_in : J3 < 4096
  --> J_start_3 J_span_3 J_head_3 J_tail_3 : ℕ
  --> h_join : if1 E kf kV a g k J0 J1 J2 J3 J_start_3 J_span_3 J_head_3 J_tail_3
  --> J_start_4 J_span_4 J_head_4 J_tail_4 : ℕ
  --> h_trim_both : E.trim_both kf kV a g k J_start_3 J_span_3 J_head_3 J_tail_3 J_start_4 J_span_4 J_head_4 J_tail_4
  --> J_start_4_in : J_start_4 < 524288;  J_span_4_in : J_span_4 < 524288;  J_head_4_in : J_head_4 < 4096
  --> J_tail_4_in : J_tail_4 < 4096;  r : ℕ;  hr : r = 1 ∨ r = 1 ∨ r = 0;  h_if : r ≠ 0
  --> ⊢ In t J_start_4 J_span_4 J_head_4 J_tail_4
  all_goals exact h_trim_both.spec hf hV best (by run h_join; exacts [h_sift.spec hf hV best .all, ht])

theorem refine.spec (h : E.refine kf kV a g k J0 J1 J2 J3 K0 K1 K2 K3) (ht : In t J0 J1 J2 J3) : In t K0 K1 K2 K3 := by
  run h
  --> S_f_in : kf < 4194304;  S_V_in : kV < 4194304;  S_a_in : a < 3;  S_g_in : g < 6;  S_shift_in : k < 512
  --> J_start_in : J0 < 524288;  J_span_in : J1 < 524288;  J_head_in : J2 < 4096;  J_tail_in : J3 < 4096
  --> K_start K_span K_head K_tail : ℕ
  --> h_sift : E.sift kf kV a g k J0 J1 J2 J3 K_start K_span K_head K_tail;  K_start_in : K_start < 524288
  --> K_span_in : K_span < 524288;  K_head_in : K_head < 4096;  K_tail_in : K_tail < 4096
  --> ⊢ In t K_start K_span K_head K_tail
  exacts [h_sift.spec hf hV best ht, h_persist.spec hf hV best (h_sift.spec hf hV best ht)]

end sieve
end
end XY.sieve
end

section -- RF.Image
/-! src/image.py: where a bond is attained, and the tube of the result. -/

namespace XY
open Set arcs tube sieve
variable {f V : ℝ → ℝ} {e g i j k w x y hull out J0 J1 J2 J3 : ℕ} {a b c d mu p r s t u v l0 l1 h0 h1 l0' l1' h0' h1' : ℝ}

theorem Nice.soft_bond (hf : Nice f) : Soft (XY.bond f) := ⟨hf.bond, fun t => ⟨_, (hf.exists_attains t).choose_spec.touch hf⟩⟩

theorem Attains.slope (h : Attains (look 0 g V) t s) (hV : Soft V) : HasDerivAt (fun s => V (act g s)) (OM * (sn (s - t) + sn s)) s := by
  simpa [look, mul_add] using (h.hasDerivAt (hV.look 0 g)).fun_sub (hasDerivAt_cs s)

namespace image

theorem mul_between (c : ℝ) (h : u ∈ Icc a b) : min (c * a) (c * b) ≤ c * u ∧ c * u ≤ max (c * a) (c * b) :=
  (image_const_mul_uIcc c a b).le ⟨u, Icc_subset_uIcc h, rfl⟩

variable [Fx.Env]

/-- `J` holds the maximisers for every `t` in the `i`-th block of `w` tiles. -/
def Pre (g : ℕ) (V : ℝ → ℝ) (w i J0 J1 J2 J3 : ℕ) : Prop :=
  ∀ t ∈ Icc (i * w : ℝ) (i * w + w), ∀ s, Attains (look 0 g V) t s → In s J0 J1 J2 J3

theorem Pre.all : Pre g V w i 0 393216 4095 0 := fun _ _ _ _ => .all

theorem Pre.quarter (h : Pre g V (4 * w) (i / 4) J0 J1 J2 J3) : Pre g V w i J0 J1 J2 J3 := fun t ht =>
  have : 4 * (i / 4) ≤ i ∧ i < 4 * (i / 4) + 4 := by omega
  h t (by refine Icc_subset_Icc ?_ ?_ ht <;> norm_cast <;> nlinarith)

theorem Pre.mem (h : Pre g V 1 x J0 J1 J2 J3) (hv : v ∈ Icc 0 1) : Attains (look 0 g V) (x + v) s → In s J0 J1 J2 J3 :=
  h _ (by simpa) s

theorem Pre.mem_turn (h : Pre g V 1 x J0 J1 J2 J3) (hV : Nice V) {y : ℤ} (hx : x = y % 384) (ht : t ∈ Icc (y : ℝ) (y + 1))
    (hs : Attains (look 0 g V) t s) : In s J0 J1 J2 J3 := by
  have : (y : ℝ) = x + 384 * (y / 384 : ℤ) := by norm_cast; /-> ⊢ y = ↑x + 384 * (y / 384) -/ omega
  exact (h _ (by push_cast; grind) _ (hs.turn (hV.look 0 g) (-(y / 384)) 0)).unturn

theorem eliminate.spec (h : eliminate mu s c d l0 l1 h0 h1 a b h0' h1') (hu : u ∈ Icc a b) (hv : v ∈ Icc 0 1)
    (band : |p - (s + c * (u - v))| ≤ d) (lo : l0 + l1 * u ≤ p) (hi : p ≤ h0 + h1 * u) : p ≤ lerp h0' h1' v := by
  run h
  --> w_s w_c : ℝ;  hw_s : w_s = if 0 ≤ mu then h0 else l0;  hw_c : w_c = if 0 ≤ mu then h1 else l1
  --> tilt : ℝ;  htilt : tilt = (1 - mu) * c;  du : ℝ;  hdu : du = tilt + mu * w_c;  top : ℝ
  --> htop : top = s + mu * (w_s - s) + |1 - mu| * d + max (du * a) (du * b);  u' : ℝ;  hu' : top ≤ u'
  --> u_2 : ℝ;  hu_2 : top - tilt ≤ u_2  ⊢ p ≤ lerp u' u_2 v
  have line : mu * p ≤ mu * (w_s + w_c * u) := by
    rw [hw_s, hw_c]; split_ifs with h
    --> h : 0 ≤ mu  ⊢ mu * p ≤ mu * (h0 + h1 * u)
    exacts [mul_le_mul_of_nonneg_left hi h, mul_le_mul_of_nonpos_left lo (not_le.1 h).le]
  have band : (1 - mu) * (p - (s + c * (u - v))) ≤ |1 - mu| * d := by grw [← band, ← abs_mul, ← le_abs_self]
  grw [← lerp_mono hu' hu_2 hv, lerp, sub_sub_cancel_left, htop, ← (mul_between du hu).2, hdu, htilt]
  --> ⊢ p ≤ s + mu * (w_s - s) + |1 - mu| * d + ((1 - mu) * c + mu * w_c) * u + -((1 - mu) * c) * v
  linarith only [line, band]

theorem bond_lines.spec (h : bond_lines l0 l1 h0 h1 x y a b l0' l1' h0' h1') (hu : u ∈ Icc 0 1) (part : u ∈ Icc a b) (hv : v ∈ Icc 0 1)
    (hp : p = sn ((y - x : ℤ) + (u - v))) (has : Lines.Has ⟨l0, l1, h0, h1⟩ u (p + sn (y + u))) : Lines.Has ⟨l0', l1', h0', h1'⟩ v p := by
  have small : |u - v| ≤ 1 := abs_sub_le_of_nonneg_of_le hu.1 hu.2 hv.1 hv.2
  have near := sn_linear (y - x : ℤ) (u - v)
  --> near : |sn (↑(↑y - ↑x) + (u - v)) - (sn ↑(↑y - ↑x) + Real.pi / 192 * cs ↑(↑y - ↑x) * (u - v))| ≤ (Real.pi / 192 * |u - v|) ^ 2 / 2
  grw [small, ← hp, abs_le] at near
  --> near : -((Real.pi / 192 * 1) ^ 2 / 2) ≤ p - … ∧ p - (sn ↑(↑y - ↑x) + Real.pi / 192 * cs ↑(↑y - ↑x) * (u - v)) ≤ (Real.pi / 192 * 1) ^ 2 / 2
  have cube := pow_pos om_pos 3
  --> cube : 0 < (Real.pi / 192) ^ 3
  run h <;> rw [← nice_cs.toNat_mod, ← nice_sn.toNat_mod, ← hc, ← hs] at near
  --> h_nat : 0 ≤ (↑y - ↑x) % 384;  c : ℝ;  hc : c = cs ↑((↑y - ↑x) % 384).toNat;  s : ℝ
  --> near : -((Real.pi / 192 * 1) ^ 2 / 2) ≤ p - (s + Real.pi / 192 * c * (u - v)) ∧ p - (s + Real.pi / 192 * c * (u - v)) ≤ (Real.pi / 192 * 1) ^ 2 / 2
  --> hs : s = sn ↑((↑y - ↑x) % 384).toNat;  lo : ℝ
  --> hlo : lo = s + min (Real.pi / 192 * c * a) (Real.pi / 192 * c * b) - ((Real.pi / 192) ^ 2 / 2 + (Real.pi / 192) ^ 3 / 5)
  --> hi : ℝ
  --> hhi : hi = s + max (Real.pi / 192 * c * a) (Real.pi / 192 * c * b) + ((Real.pi / 192) ^ 2 / 2 + (Real.pi / 192) ^ 3 / 5)
  --> r_lo0 r_lo1 r_hi0 r_hi1 : ℝ
  --> h_outwards : outwards lo (lo - Real.pi / 192 * c) hi (hi - Real.pi / 192 * c) r_lo0 r_lo1 r_hi0 r_hi1
  --> ⊢ { lo0 := r_lo0, lo1 := r_lo1, hi0 := r_hi0, hi1 := r_hi1 }.Has v p
  · refine .mono ?_ hv h_outwards.spec
    --> ⊢ { lo0 := lo, lo1 := lo - Real.pi / 192 * c, hi0 := hi, hi1 := hi - Real.pi / 192 * c }.Has v p
    simp only [Lines.Has, lerp]
    --> ⊢ lo + (lo - Real.pi / 192 * c - lo) * v ≤ p ∧ p ≤ hi + (hi - Real.pi / 192 * c - hi) * v
    constructor <;> linarith only [hlo, hhi, near, cube, mul_between (OM * c) part]
  --> h_nat : 0 ≤ (↑y - ↑x) % 384;  c : ℝ;  hc : c = cs ↑((↑y - ↑x) % 384).toNat;  s : ℝ
  --> near : -((Real.pi / 192 * 1) ^ 2 / 2) ≤ p - (s + Real.pi / 192 * c * (u - v)) ∧ p - (s + Real.pi / 192 * c * (u - v)) ≤ (Real.pi / 192 * 1) ^ 2 / 2
  --> hs : s = sn ↑((↑y - ↑x) % 384).toNat;  field_s field_c field_e : ℝ
  --> h_sine : sine (↑y) a b field_s field_c field_e;  lo_s : ℝ;  hlo_s : lo_s = l0 - field_s - field_e
  --> lo_c : ℝ;  hlo_c : lo_c = l1 - l0 - field_c;  hi_s : ℝ;  hhi_s : hi_s = h0 - field_s + field_e
  --> hi_c : ℝ;  hhi_c : hi_c = h1 - h0 - field_c;  z0 : ℝ;  hz0 : z0 = a - 1;  z0_3 z1_2 : ℝ
  --> h_join : if1 a b c s lo_s lo_c hi_s hi_c z0 z0_3 z1_2;  bond_s bond_c bond_e : ℝ
  --> h_sine_2 : sine (↑y - ↑x) z0_3 z1_2 bond_s bond_c bond_e;  g lo0 lo1 : ℝ
  --> h_eliminate : eliminate g (-bond_s) (-bond_c) bond_e (-hi_s) (-hi_c) (-lo_s) (-lo_c) a b lo0 lo1
  --> g_2 r0 r1 : ℝ;  h_eliminate_2 : eliminate g_2 bond_s bond_c bond_e lo_s lo_c hi_s hi_c a b r0 r1
  --> ⊢ { lo0 := -lo0, lo1 := -lo1, hi0 := r0, hi1 := r1 }.Has v p
  have field := abs_le.1 (h_sine.spec part ((abs_of_nonneg hu.1).trans_le hu.2))
  --> field : -field_e ≤ sn (↑↑y + u) - (field_s + field_c * u) ∧ sn (↑↑y + u) - (field_s + field_c * u) ≤ field_e
  simp only [Lines.Has, lerp, Int.cast_natCast] at has field
  --> has : l0 + (l1 - l0) * u ≤ p + sn (↑y + u) ∧ p + sn (↑y + u) ≤ h0 + (h1 - h0) * u
  --> field : -field_e ≤ sn (↑y + u) - (field_s + field_c * u) ∧ sn (↑y + u) - (field_s + field_c * u) ≤ field_e
  have lo : lo_s + lo_c * u ≤ p := by rw [hlo_c]; /-> ⊢ lo_s + (l1 - l0 - field_c) * u ≤ p -/ linarith only [hlo_s, has, field]
  have hi : p ≤ hi_s + hi_c * u := by rw [hhi_c]; /-> ⊢ p ≤ hi_s + (h1 - h0 - field_c) * u -/ linarith only [hhi_s, has, field]
  have range : u - v ∈ Icc z0_3 z1_2 := by
    have wide : u - v ∈ Icc z0 b := ⟨hz0 ▸ sub_le_sub part.1 hv.2, (sub_le_self u hv.1).trans part.2⟩
    run h_join; swap; /-> h_sine_2 : sine (↑y - ↑x) z0 b bond_s bond_c bond_e  ⊢ u - v ∈ Icc z0 b -/ exact wide
    --> h_if : 1 / 32 < c;  tiles : ℝ;  htiles : tiles = 1 / (Real.pi / 192 * max c (1 / 32));  d : ℝ
    --> hd : d ≤ (lo_s + min (lo_c * a) (lo_c * b) - s - ((Real.pi / 192) ^ 2 / 2 + (Real.pi / 192) ^ 3 / 5)) * tiles
    --> z0_2 : ℝ;  hz0_2 : z0_2 = min (max d z0) b;  u' : ℝ
    --> hu' : (hi_s + max (hi_c * a) (hi_c * b) - s + ((Real.pi / 192) ^ 2 / 2 + (Real.pi / 192) ^ 3 / 5)) * tiles ≤ u'
    --> z1 : ℝ;  hz1 : z1 = min (max u' z0_2) b;  h_sine_2 : sine (↑y - ↑x) z0_2 z1 bond_s bond_c bond_e
    --> ⊢ u - v ∈ Icc z0_2 z1
    have pos : 0 < OM * c := by positivity
    rw [htiles, max_eq_left h_if.le, mul_one_div] at hd hu'
    --> hd : d ≤ … / (Real.pi / 192 * c);  hu' : … / (Real.pi / 192 * c) ≤ u'
    rw [hz1, hz0_2]
    --> ⊢ u - v ∈ Icc (min (max d z0) b) (min (max u' (min (max d z0) b)) b)
    exact ⟨min_le_of_left_le (max_le (hd.trans ((div_le_iff₀' pos).2 (by linarith only [lo, near, cube, mul_between lo_c part]))) wide.1),
      le_min (le_max_of_le_left (hu'.trans' ((le_div_iff₀' pos).2 (by linarith only [hi, near, cube, mul_between hi_c part])))) wide.2⟩
  have band := hp ▸ h_sine_2.spec range small
  --> band : |p - (bond_s + bond_c * (u - v))| ≤ bond_e
  have := h_eliminate.spec (p := -p) part hv (by rw [← abs_neg]; convert band using 2; ring) (by linarith only [hi]) (by linarith only [lo])
  --> this : -p ≤ lerp lo0 lo1 v
  exact ⟨by simp only [lerp] at this ⊢; linarith only [this], h_eliminate_2.spec part hv band lo hi⟩

theorem widen_piece.spec {P lo hi z} (h : widen_piece hull (P k z) g x y i j out) (hz : act_tile g y z) (hV : Fits (family P lo hi k) V)
    (hv : v ∈ Icc 0 1) (hs : Attains (look 0 g V) (x + v) s) (old : Holds hull v (sn (s - (x + v))) ∨ Part s y i j) :
    Holds out v (sn (s - (x + v))) := by
  run h <;> replace old := old.imp_right fun ⟨u, hu, e, part⟩ => h_bond_lines.spec (p := sn (s - (x + v))) hu
    ⟨by linarith only [part.1], by linarith only [part.2]⟩ hv (by rw [e]; push_cast; ring_nf)
    ((h_seen.spec hz g_in hV).has hu (e ▸ hs.slope hV.1))
  --> hull_in : hull < 18446744073709551616;  p_in : P k z < 18446744073709551616;  g_in : g < 6
  --> x_in : x < 384;  y_in : y < 2048;  part_a_in : i < 1025;  part_b_in : j < 1025
  --> r_lo0 r_lo1 r_hi0 r_hi1 : ℝ;  h_seen : seen (P k z) g r_lo0 r_lo1 r_hi0 r_hi1
  --> l_lo0 l_lo1 l_hi0 l_hi1 : ℝ
  --> h_bond_lines : bond_lines r_lo0 r_lo1 r_hi0 r_hi1 x y (↑i / 1024) (↑j / 1024) l_lo0 l_lo1 l_hi0 l_hi1
  --> h_if : l_hi0 < l_lo0 ∧ l_hi1 < l_lo1
  --> old : Holds hull v (sn (s - (↑x + v))) ∨ { lo0 := l_lo0, lo1 := l_lo1, hi0 := l_hi0, hi1 := l_hi1 }.Has v (sn (s - (↑x + v)))
  --> ⊢ Holds hull v (sn (s - (↑x + v)))
  · refine old.resolve_right fun h => (h.1.trans h.2).not_gt ?_
    --> h : { lo0 := l_lo0, lo1 := l_lo1, hi0 := l_hi0, hi1 := l_hi1 }.Has v (sn (s - (↑x + v)))
    --> ⊢ lerp { lo0 := l_lo0, lo1 := l_lo1, hi0 := l_hi0, hi1 := l_hi1 }.hi0 { lo0 := l_lo0, lo1 := l_lo1, hi0 := l_hi0, hi1 := l_hi1 }.hi1 v < lerp { lo0 := l_lo0, lo1 := l_lo1, hi0 := l_hi0, hi1 := l_hi1 }.lo0 { lo0 := l_lo0, lo1 := l_lo1, hi0 := l_hi0, hi1 := l_hi1 }.lo1 v
    have := convex_Iio 0 (sub_neg.2 h_if.1) (sub_neg.2 h_if.2) (sub_nonneg.2 hv.2) hv.1 (by ring)
    --> this : (1 - v) • (l_hi0 - l_lo0) + v • (l_hi1 - l_lo1) ∈ Iio 0
    simp only [lerp, mem_Iio, smul_eq_mul] at this ⊢; /-> this : (1 - v) * (l_hi0 - l_lo0) + v * (l_hi1 - l_lo1) < 0  ⊢ l_hi0 + (l_hi1 - l_hi0) * v < l_lo0 + (l_lo1 - l_lo0) * v -/ linarith only [this]
  --> hull_in : hull < 18446744073709551616;  p_in : P k z < 18446744073709551616;  g_in : g < 6
  --> x_in : x < 384;  y_in : y < 2048;  part_a_in : i < 1025;  part_b_in : j < 1025
  --> r_lo0 r_lo1 r_hi0 r_hi1 : ℝ;  h_seen : seen (P k z) g r_lo0 r_lo1 r_hi0 r_hi1
  --> l_lo0 l_lo1 l_hi0 l_hi1 : ℝ
  --> h_bond_lines : bond_lines r_lo0 r_lo1 r_hi0 r_hi1 x y (↑i / 1024) (↑j / 1024) l_lo0 l_lo1 l_hi0 l_hi1
  --> h_if : l_lo0 ≤ l_hi0 ∨ l_lo1 ≤ l_hi1;  r : ℕ;  h_widen : widen hull l_lo0 l_lo1 l_hi0 l_hi1 r
  --> r_in : r < 18446744073709551616
  --> old : Holds hull v (sn (s - (↑x + v))) ∨ { lo0 := l_lo0, lo1 := l_lo1, hi0 := l_hi0, hi1 := l_hi1 }.Has v (sn (s - (↑x + v)))
  --> ⊢ Holds r v (sn (s - (↑x + v)))
  · exact h_widen.holds hv old

variable [XY.sieve.Ok]

theorem preimages.Ok.spec {E : preimages} (ok : E.Ok) (he : e < E.count) (hV : Fits (E.sieve.right (E.row e)) V)
    (known : Pre (E.sym e) V E.width i (E.known_start e i) (E.known_span e i) (E.known_head e i) (E.known_tail e i))
    (left : E.sieve.left = cosines := by rfl) (width : E.width < 65 := by simp) (hi : i < 384 / E.width := by dsimp only; omega) :
    Pre (E.sym e) V E.width i (E.PRE_start e i) (E.PRE_span e i) (E.PRE_head e i) (E.PRE_tail e i) := by
  run (ok.PRE e he i hi)
  --> e_in : e < E.count;  i_in : i < 384 / E.width;  r_start_2 r_span_2 r_head_2 r_tail_2 : ℕ
  --> h_join : PRE.if1 E e i r_start_2 r_span_2 r_head_2 r_tail_2;  hout_start : E.PRE_start e i = r_start_2
  --> hout_span : E.PRE_span e i = r_span_2;  hout_head : E.PRE_head e i = r_head_2
  --> hout_tail : E.PRE_tail e i = r_tail_2
  rw [hout_start, hout_span, hout_head, hout_tail]
  --> ⊢ Pre (E.sym e) V E.width i r_start_2 r_span_2 r_head_2 r_tail_2
  run h_join; swap; /-> hout_start : E.PRE_start e i = 0;  hout_span : E.PRE_span e i = 393216;  hout_head : E.PRE_head e i = 4095;  hout_tail : E.PRE_tail e i = 0  ⊢ Pre (E.sym e) V E.width i 0 393216 4095 0 -/ exact .all
  --> r_start r_span r_head r_tail : ℕ
  --> h_refine : E.sieve.refine E.width (E.row e) 0 (E.sym e) (i * E.width) (E.known_start e i) (E.known_span e i) (E.known_head e i) (E.known_tail e i) r_start r_span r_head r_tail
  --> r_start_in : r_start < 524288;  r_span_in : r_span < 524288;  r_head_in : r_head < 4096
  --> r_tail_in : r_tail < 4096;  hout_start : E.PRE_start e i = r_start
  --> hout_span : E.PRE_span e i = r_span;  hout_head : E.PRE_head e i = r_head
  --> hout_tail : E.PRE_tail e i = r_tail  ⊢ Pre (E.sym e) V E.width i r_start r_span r_head r_tail
  intro t ht s hs
  --> t : ℝ;  ht : t ∈ Icc (↑i * ↑E.width) (↑i * ↑E.width + ↑E.width);  s : ℝ
  --> hs : Attains (look 0 (E.sym e) V) t s  ⊢ In s r_start r_span r_head r_tail
  exact h_refine.spec (left ▸ fits_cosines (t := t - i * E.width) width (by grind)) hV (by simpa [Best]) (known t ht s hs)

namespace images
variable {E : images}

structure Wired (E : images) : Prop where
  left : E.sieve.left = cosines := by rfl
  right : E.V_packed = E.sieve.V_packed := by rfl

variable (wired : E.Wired)
include wired

omit [XY.sieve.Ok] in
theorem widen_image.spec (h : E.widen_image hull k g x J0 J1 J2 J3 out) (hV : Fits (E.sieve.right k) V) (hv : v ∈ Icc 0 1)
    (hs : Attains (look 0 g V) (x + v) s) : In s J0 J1 J2 J3 → Holds out v (sn (s - (x + v))) := by
  intro ⟨m, ht⟩
  --> m : ℤ;  ht : From J0 (s + 384 * ↑m) J0 J1 J2 J3
  replace hs : Attains (look 0 g V) (x + v) (s + 384 * m) := IsMaxAt.turn hs (nice_cs_sub _) (hV.look 0 g).1 m
  rw [nice_sn.congr (t := s + 384 * m - (x + v)) (-384 * m) (by omega) (by push_cast; ring : s - (x + v) = _)]
  --> ⊢ Holds out v (sn (s + 384 * ↑m - (↑x + v)))
  generalize s + 384 * m = s at *
  --> ht : From J0 s J0 J1 J2 J3;  hs : Attains (look 0 g V) (↑x + v) s  ⊢ Holds out v (sn (s - (↑x + v)))
  run h
  --> hull_in : hull < 18446744073709551616;  k_in : k < 4194304;  g_in : g < 6;  x_in : x < 384
  --> J_start_in : J0 < 524288;  J_span_in : J1 < 524288;  J_head_in : J2 < 4096;  J_tail_in : J3 < 4096
  --> at_2 : ℕ;  hat_2 : at_2 = J0;  at_2_in : at_2 < 1048576;  r_2 : ℕ
  --> h_loop : loop1 E k g x J0 J1 J2 J3 at_2 hull r_2;  r_2_in : r_2 < 18446744073709551616
  --> ⊢ Holds r_2 v (sn (s - (↑x + v)))
  run h_loop fun i hull => From i s J0 J1 J2 J3 ∨ Holds hull v (sn (s - (x + v)))
  --> ⊢ From at_2 s J0 J1 J2 J3 ∨ Holds hull v (sn (s - (↑x + v)))
  · exact .inl (hat_2 ▸ ht)
  --> at_3 state : ℕ;  inv : From at_3 s J0 J1 J2 J3 ∨ Holds state v (sn (s - (↑x + v)))
  --> at_3_in : at_3 < 1048576;  state_in : state < 18446744073709551616;  y a b at_4 : ℕ
  --> h_piece : piece J0 J1 J2 J3 at_3 y a b at_4;  r : ℕ;  h_act_tile : act_tile g y r;  state_2 : ℕ
  --> h_widen_piece : widen_piece state (E.V_packed k r) g x y a b state_2
  --> state_2_in : state_2 < 18446744073709551616;  h_if : at_4 = 1048575
  --> r_2_in : state_2 < 18446744073709551616  ⊢ Holds state_2 v (sn (s - (↑x + v)))
  all_goals have := h_piece.step inv ((wired.right ▸ h_widen_piece).spec h_act_tile hV hv hs)
  --> this : at_4 ≠ 1048575 ∧ From at_4 s J0 J1 J2 J3 ∨ Holds state_2 v (sn (s - (↑x + v)))
  exacts [this.resolve_left (·.1 h_if), this.imp_left (·.2)]

omit [XY.sieve.Ok] wired in
theorem widen_image.mono (h : E.widen_image hull k g x J0 J1 J2 J3 out) (hv : v ∈ Icc 0 1) (old : Holds hull v p) : Holds out v p := by
  run h
  --> hull_in : hull < 18446744073709551616;  k_in : k < 4194304;  g_in : g < 6;  x_in : x < 384
  --> J_start_in : J0 < 524288;  J_span_in : J1 < 524288;  J_head_in : J2 < 4096;  J_tail_in : J3 < 4096
  --> at_2 : ℕ;  hat_2 : at_2 = J0;  at_2_in : at_2 < 1048576;  r_2 : ℕ
  --> h_loop : loop1 E k g x J0 J1 J2 J3 at_2 hull r_2;  r_2_in : r_2 < 18446744073709551616
  --> ⊢ Holds r_2 v p
  run h_loop fun _ hull => Holds hull v p
  --> ⊢ Holds hull v p
  · exact old
  --> at_3 state : ℕ;  inv : Holds state v p;  at_3_in : at_3 < 1048576
  --> state_in : state < 18446744073709551616;  y a b at_4 : ℕ;  h_piece : piece J0 J1 J2 J3 at_3 y a b at_4
  --> r : ℕ;  h_act_tile : act_tile g y r;  state_2 : ℕ
  --> h_widen_piece : widen_piece state (E.V_packed k r) g x y a b state_2
  --> state_2_in : state_2 < 18446744073709551616;  h_if : at_4 = 1048575
  --> r_2_in : state_2 < 18446744073709551616  ⊢ Holds state_2 v p
  all_goals run h_widen_piece; exacts [inv, h_widen.holds hv (.inl inv)]

theorem climb.spec (h : E.climb 0 k 0 g x i J0 J1 J2 J3 d r) (hV : Fits (E.sieve.right k) V) (pre : Pre g V 1 x J0 J1 J2 J3)
    (known : p ≤ d) (hp : p = bond (look 0 g V) (x + i : ℕ) - bond (look 0 g V) (x + 1 - i : ℕ)) : p ≤ r := by
  have hf := wired.left ▸ fits_cs
  --> hf : Fits (E.sieve.left 0) cs
  run h; subst htop_shift
  --> S_f_in : 0 < 4194304;  S_V_in : k < 4194304;  S_a_in : 0 < 3;  S_g_in : g < 6;  S_shift_in : x < 512
  --> rising_in : i < 2;  J_start_in : J0 < 524288;  J_span_in : J1 < 524288;  J_head_in : J2 < 4096
  --> J_tail_in : J3 < 4096;  foot_shift : ℤ;  hfoot_shift : foot_shift = ↑x + 1 - ↑i
  --> h_nat : 0 ≤ foot_shift;  rivals0_f rivals0_V : ℕ;  rivals0_rest : ℝ
  --> h_rival : E.sieve.rival 0 k 0 g foot_shift.toNat rivals0_f rivals0_V rivals0_rest
  --> rivals0_f_in : rivals0_f < 384;  rivals0_V_in : rivals0_V < 384;  h_nat_2 : 0 ≤ foot_shift
  --> rivals1_f rivals1_V : ℕ;  rivals1_rest : ℝ
  --> h_rival_2 : E.sieve.rival 0 k 0 g foot_shift.toNat rivals1_f rivals1_V rivals1_rest
  --> rivals1_f_in : rivals1_f < 384;  rivals1_V_in : rivals1_V < 384;  at_2 : ℕ;  hat_2 : at_2 = J0
  --> at_2_in : at_2 < 1048576;  r_3 : ℝ
  --> h_loop : loop1 E 0 k 0 g J0 J1 J2 J3 d (x + i) rivals0_f rivals0_V rivals0_rest rivals1_f rivals1_V rivals1_rest at_2 (-1) r_3
  --> ⊢ p ≤ r_3
  rw [show foot_shift.toNat = x + 1 - i by omega] at h_rival h_rival_2
  --> h_rival : E.sieve.rival 0 k 0 g (x + 1 - i) rivals0_f rivals0_V rivals0_rest
  --> h_rival_2 : E.sieve.rival 0 k 0 g (x + 1 - i) rivals1_f rivals1_V rivals1_rest
  obtain ⟨s, hs⟩ := (hV.look 0 g).exists_attains (x + i : ℕ)
  --> s : ℝ;  hs : Attains (look 0 g V) (↑(x + i)) s
  obtain ⟨m, hm⟩ := pre _ (by simpa using Nat.le_of_lt_succ rising_in) s hs
  --> m : ℤ;  hm : From J0 (s + 384 * ↑m) J0 J1 J2 J3
  replace hs : Attains _ _ _ := IsMaxAt.turn hs (nice_cs_sub _) (hV.look 0 g).1 m
  --> hs : Attains (look 0 g V) (↑(x + i)) (s + 384 * ↑m)
  have bound {y a b j j' c r} (z : E.sieve.rival 0 k 0 g (x + 1 - i) j j' c) (h : E.sieve.excess 0 k 0 g (x + i) y j j' c r)
      (part : Part (s + 384 * m) y a b) : p ≤ r := by
    obtain ⟨s', foot⟩ := z.spec hf hV
    --> s' : ℝ;  foot : cs ↑j + V ↑j' + c ≤ total cs V 0 g (x + 1 - i) s'
    have top := h.spec hf hV hs part
    --> top : total cs V 0 g (x + i) (s + 384 * ↑m) ≤ cs ↑j + V ↑j' + c + r
    rw [total, cs_sub_comm] at top foot
    --> foot : cs ↑j + V ↑j' + c ≤ cs (↑(x + 1 - i) - s') + look 0 g V s'
    --> top : cs (↑(x + i) - (s + 384 * ↑m)) + look 0 g V (s + 384 * ↑m) ≤ cs ↑j + V ↑j' + c + r
    linarith only [hp, top, foot, hs.eq, le_bond (hV.look 0 g).1 s' (x + 1 - i : ℕ)]
  run h_loop fun i r => From i (s + 384 * m) J0 J1 J2 J3 ∨ p ≤ r
  --> ⊢ From at_2 (s + 384 * ↑m) J0 J1 J2 J3 ∨ p ≤ -1
  · exact .inl (hat_2 ▸ hm)
  --> at_3 : ℕ;  state : ℝ;  inv : From at_3 (s + 384 * ↑m) J0 J1 J2 J3 ∨ p ≤ state
  --> at_3_in : at_3 < 1048576;  y a b at_4 : ℕ;  h_piece : piece J0 J1 J2 J3 at_3 y a b at_4;  bound_2 : ℝ
  --> h_join : if1 E 0 k 0 g d (x + i) rivals0_f rivals0_V rivals0_rest y bound_2;  bound_4 : ℝ
  --> h_join_2 : if2 E 0 k 0 g (x + i) rivals1_f rivals1_V rivals1_rest y bound_2 bound_4;  state_2 : ℝ
  --> hstate_2 : state_2 = max state bound_4;  h_if : at_4 = 1048575  ⊢ p ≤ state_2
  all_goals
    have := hstate_2 ▸ h_piece.step inv fun h => le_max_iff.2 <| h.imp_right fun part => show p ≤ bound_4 by
      have : p ≤ bound_2 := by run h_join; exacts [hbound ▸ le_min known (bound h_rival h_excess part), known]
      run h_join_2; exacts [hbound_3 ▸ le_min this (bound h_rival_2 h_excess_2 part), this]
  --> this : at_4 ≠ 1048575 ∧ From at_4 (s + 384 * ↑m) J0 J1 J2 J3 ∨ p ≤ state_2
  exacts [this.resolve_left (·.1 h_if), this.imp_left (·.2)]

theorem Ok.spec (ok : E.Ok) (hi : i < E.count) (hx : x < 384) (he : E.e0 i ≤ e ∧ e < E.e1 i) (hV : Fits (E.sieve.right (E.row e)) V)
    (pre : Pre (E.sym e) V 1 x (E.pre_start e x) (E.pre_span e x) (E.pre_head e x) (E.pre_tail e x)) :
    Tile (bond (look 0 (E.sym e) V)) x (E.LINES i x) (E.STEPS_lo i x) (E.STEPS_hi i x) := by
  have nice := (hV.look 0 (E.sym e)).1
  --> nice : Nice (look 0 (E.sym e) V)
  set B := bond (look 0 (E.sym e) V)
  --> ⊢ Tile B x (E.LINES i x) (E.STEPS_lo i x) (E.STEPS_hi i x)
  have slopes : Slopes B x (lines (E.LINES i x)) := .of_touch nice.bond.cont fun v hv => by
    --> v : ℝ;  hv : v ∈ Ioo 0 1  ⊢ ∃ p, Touch B (Real.pi / 192 * p) (↑x + v) ∧ (lines (E.LINES i x)).Has v p
    obtain ⟨s, hs⟩ := nice.exists_attains (x + v)
    --> s : ℝ;  hs : Attains (look 0 (E.sym e) V) (↑x + v) s
    replace hv := Ioo_subset_Icc_self hv
    --> hv : v ∈ Icc 0 1
    refine ⟨_, hs.touch nice, (?_ : Holds ..).2⟩
    --> ⊢ Holds (E.LINES i x) v (sn (s - (↑x + v)))
    run (ok.LINES i hi x hx); rw [hout]
    --> i_in : i < E.count;  x_in : x < 384;  e_from : ℕ;  he_from : e_from = E.e0 i;  e_to : ℕ
    --> he_to : e_to = max e_from (E.e1 i);  hull_3 : ℕ;  h_loop : LINES.loop1 E x e_from e_to e_from 0 hull_3
    --> hull_3_in : hull_3 < 18446744073709551616;  hout : E.LINES i x = hull_3
    --> ⊢ Holds hull_3 v (sn (s - (↑x + v)))
    run h_loop fun e' hull => e < e' → Holds hull v (sn (s - (x + v)))
    --> ⊢ e < e_from → Holds 0 v (sn (s - (↑x + v)))
    · omega
    --> e' hull : ℕ;  inv : e < e' → Holds hull v (sn (s - (↑x + v)));  hull_in : hull < 18446744073709551616
    --> h_if : e' < e_to;  h_e : e_from ≤ e';  hull_2 : ℕ
    --> h_widen_image : E.widen_image hull (E.row e') (E.sym e') x (E.pre_start e' x) (E.pre_span e' x) (E.pre_head e' x) (E.pre_tail e' x) hull_2
    --> hull_2_in : hull_2 < 18446744073709551616  ⊢ e < e' + 1 → Holds hull_2 v (sn (s - (↑x + v)))
    · rintro (_ | old)
      --> inv : e < e → Holds hull v (sn (s - (↑x + v)));  h_if : e < e_to;  h_e : e_from ≤ e
      --> h_widen_image : E.widen_image hull (E.row e) (E.sym e) x (E.pre_start e x) (E.pre_span e x) (E.pre_head e x) (E.pre_tail e x) hull_2
      exacts [h_widen_image.spec wired hV hv hs (pre.mem hv hs), h_widen_image.mono hv (inv old)]
    --> e' hull : ℕ;  inv : e < e' → Holds hull v (sn (s - (↑x + v)));  hull_in : hull < 18446744073709551616
    --> h_if : e_to ≤ e';  h_e : e' = e_to;  hull_3_in : hull < 18446744073709551616
    --> hout : E.LINES i x = hull  ⊢ Holds hull v (sn (s - (↑x + v)))
    · exact inv (by omega)
  use slopes
  --> ⊢ B (↑x + 1) - B ↑x ∈ Icc (E.STEPS_lo i x) (E.STEPS_hi i x)
  run (ok.STEPS i hi x hx) <;> rw [hout_lo, hout_hi] <;> have plain := h_integral.spec (h_unpack.eq ▸ slopes)
  --> i_in : i < E.count;  x_in : x < 384;  r_lo0 r_lo1 r_hi0 r_hi1 : ℝ
  --> h_unpack : unpack (E.LINES i x) r_lo0 r_lo1 r_hi0 r_hi1;  plain_lo plain_hi : ℝ
  --> h_integral : integral r_lo0 r_lo1 r_hi0 r_hi1 plain_lo plain_hi;  hout_lo : E.STEPS_lo i x = plain_lo
  --> hout_hi : E.STEPS_hi i x = plain_hi;  plain : B (↑x + 1) - B ↑x ∈ Icc plain_lo plain_hi
  --> ⊢ B (↑x + 1) - B ↑x ∈ Icc plain_lo plain_hi
  · exact plain
  --> i_in : i < E.count;  x_in : x < 384;  r_lo0 r_lo1 r_hi0 r_hi1 : ℝ
  --> h_unpack : unpack (E.LINES i x) r_lo0 r_lo1 r_hi0 r_hi1;  plain_lo plain_hi : ℝ
  --> h_integral : integral r_lo0 r_lo1 r_hi0 r_hi1 plain_lo plain_hi;  e_from : ℕ
  --> he_from : e_from = E.e0 i;  e_to : ℕ;  he_to : e_to = max e_from (E.e1 i);  hull_lo_3 hull_hi_3 : ℝ
  --> h_loop : STEPS.loop1 E x plain_lo plain_hi e_from e_to e_from (1 / 32) (-(1 / 32)) hull_lo_3 hull_hi_3
  --> hout_lo : E.STEPS_lo i x = hull_lo_3;  hout_hi : E.STEPS_hi i x = hull_hi_3
  --> plain : B (↑x + 1) - B ↑x ∈ Icc plain_lo plain_hi  ⊢ B (↑x + 1) - B ↑x ∈ Icc hull_lo_3 hull_hi_3
  run h_loop fun e' lo hi => e < e' → B (x + 1) - B x ∈ Icc lo hi
  --> ⊢ e < e_from → B (↑x + 1) - B ↑x ∈ Icc (1 / 32) (-(1 / 32))
  · omega
  --> e' : ℕ;  hull_lo hull_hi : ℝ;  inv : e < e' → B (↑x + 1) - B ↑x ∈ Icc hull_lo hull_hi
  --> h_if : e' < e_to;  h_e : e_from ≤ e';  S_V : ℕ;  hS_V : S_V = E.row e';  S_g : ℕ
  --> hS_g : S_g = E.sym e';  S_g_in : S_g < 6;  J_start : ℕ;  hJ_start : J_start = E.pre_start e' x
  --> J_start_in : J_start < 524288;  J_span : ℕ;  hJ_span : J_span = E.pre_span e' x
  --> J_span_in : J_span < 524288;  J_head : ℕ;  hJ_head : J_head = E.pre_head e' x
  --> J_head_in : J_head < 4096;  J_tail : ℕ;  hJ_tail : J_tail = E.pre_tail e' x
  --> J_tail_in : J_tail < 4096;  lo : ℝ
  --> h_join : STEPS.if1 E x plain_lo S_V S_g J_start J_span J_head J_tail lo;  hi' : ℝ
  --> h_join_2 : STEPS.if2 E x plain_hi S_V S_g J_start J_span J_head J_tail hi';  hull_lo_2 : ℝ
  --> hhull_lo_2 : hull_lo_2 = min hull_lo lo;  hull_hi_2 : ℝ;  hhull_hi_2 : hull_hi_2 = max hull_hi hi'
  --> ⊢ e < e' + 1 → B (↑x + 1) - B ↑x ∈ Icc hull_lo_2 hull_hi_2
  · subst_vars
    --> h_e : E.e0 i ≤ e';  h_if : e' < max (E.e0 i) (E.e1 i);  S_g_in : E.sym e' < 6
    --> J_start_in : E.pre_start e' x < 524288;  J_span_in : E.pre_span e' x < 524288
    --> J_head_in : E.pre_head e' x < 4096;  J_tail_in : E.pre_tail e' x < 4096
    --> h_join : STEPS.if1 E x plain_lo (E.row e') (E.sym e') (E.pre_start e' x) (E.pre_span e' x) (E.pre_head e' x) (E.pre_tail e' x) lo
    --> h_join_2 : STEPS.if2 E x plain_hi (E.row e') (E.sym e') (E.pre_start e' x) (E.pre_span e' x) (E.pre_head e' x) (E.pre_tail e' x) hi'
    --> ⊢ e < e' + 1 → B (↑x + 1) - B ↑x ∈ Icc (min hull_lo lo) (max hull_hi hi')
    rintro (_ | old)
    --> inv : e < e → B (↑x + 1) - B ↑x ∈ Icc hull_lo hull_hi;  h_e : E.e0 i ≤ e
    --> h_if : e < max (E.e0 i) (E.e1 i);  S_g_in : E.sym e < 6;  J_start_in : E.pre_start e x < 524288
    --> J_span_in : E.pre_span e x < 524288;  J_head_in : E.pre_head e x < 4096
    --> J_tail_in : E.pre_tail e x < 4096
    --> h_join : STEPS.if1 E x plain_lo (E.row e) (E.sym e) (E.pre_start e x) (E.pre_span e x) (E.pre_head e x) (E.pre_tail e x) lo
    --> h_join_2 : STEPS.if2 E x plain_hi (E.row e) (E.sym e) (E.pre_start e x) (E.pre_span e x) (E.pre_head e x) (E.pre_tail e x) hi'
    · refine ⟨min_le_of_right_le ?_, le_max_of_le_right ?_⟩
      --> ⊢ lo ≤ B (↑x + 1) - B ↑x
      · run h_join; /-> r : ℝ;  h_climb : E.climb 0 (E.row e) 0 (E.sym e) x 0 (E.pre_start e x) (E.pre_span e x) (E.pre_head e x) (E.pre_tail e x) (-plain_lo) r  ⊢ -r ≤ B (↑x + 1) - B ↑x -/ exacts [neg_le.1 (h_climb.spec wired hV pre (neg_le_neg plain.1) (by simp [B])), plain.1]
      --> ⊢ B (↑x + 1) - B ↑x ≤ hi'
      · run h_join_2; /-> r_2 : ℝ;  h_climb_2 : E.climb 0 (E.row e) 0 (E.sym e) x 1 (E.pre_start e x) (E.pre_span e x) (E.pre_head e x) (E.pre_tail e x) plain_hi r_2  ⊢ B (↑x + 1) - B ↑x ≤ r_2 -/ exacts [h_climb_2.spec wired hV pre plain.2 (by simp [B]), plain.2]
    --> old : e.succ.le e'
    · exact Icc_subset_Icc (min_le_left ..) (le_max_left ..) (inv old)
  --> e' : ℕ;  hull_lo hull_hi : ℝ;  inv : e < e' → B (↑x + 1) - B ↑x ∈ Icc hull_lo hull_hi
  --> h_if : e_to ≤ e';  h_e : e' = e_to;  hout_lo : E.STEPS_lo i x = hull_lo
  --> hout_hi : E.STEPS_hi i x = hull_hi  ⊢ B (↑x + 1) - B ↑x ∈ Icc hull_lo hull_hi
  · exact inv (by omega)

end images
end image
end XY
end

section -- RF.KArith
/-! The kernel's assertions about the automaton, and its one-word arithmetic. -/

namespace XY.K
noncomputable section
open Finset Numerics

abbrev auto : Auto := ⟨k_n, k_src, k_tgt, k_a, k_g, k_first⟩

/-- The real mass of an edge. -/
def fine (e : ℕ) : ℝ := kfine (e + 1) - kfine e

structure Checks : Prop where
  size : 0 < k_n ∧ k_cum (3 * k_n) < 4611686018427387904
  edge : ∀ e < 3 * k_n, k_src e < k_n ∧ k_tgt e < k_n ∧ k_a e < 3 ∧ k_g e < 6 ∧
    k_first (k_tgt e) ≤ e ∧ e < k_first (k_tgt e + 1) ∧ k_cum e < k_cum (e + 1)
  cell : ∀ j < k_n, k_first j < k_first (j + 1) ∧ k_first (j + 1) ≤ k_first j + 15 ∧
    ∀ i < k_first (j + 1) - k_first j, k_first j + i < 3 * k_n ∧ k_tgt (k_first j + i) = j
  out : ∀ j < k_n, ∀ w < 3, k_out j w < 3 * k_n ∧ k_src (k_out j w) = j ∧
    dir (k_a (k_out j w)) (k_g (k_out j w)) = w
  third : ∀ e < 3 * k_n, |fine e / kthird e - 1| ≤ 1 / 17592186044416

theorem Checks.ok (C : Checks) : auto.OK where
  src_lt e he := (C.edge e he).1
  tgt_lt e he := (C.edge e he).2.1
  a_lt e he := (C.edge e he).2.2.1
  g_lt e he := (C.edge e he).2.2.2.1
  into j hj e := by
    --> ⊢ auto.first j ≤ e ∧ e < auto.first (j + 1) ↔ e < 3 * auto.n ∧ auto.tgt e = j
    dsimp; constructor
    --> ⊢ k_first j ≤ e ∧ e < k_first (j + 1) → e < 3 * k_n ∧ k_tgt e = j
    · intro h; /-> h : k_first j ≤ e ∧ e < k_first (j + 1) -/ simpa [h.1] using (C.cell j hj).2.2 (e - k_first j) (by omega)
    --> ⊢ e < 3 * k_n ∧ k_tgt e = j → k_first j ≤ e ∧ e < k_first (j + 1)
    · rintro ⟨he, rfl⟩; have := C.edge e he; /-> he : e < 3 * k_n;  hj : k_tgt e < auto.n;  this : k_src e < k_n ∧ k_tgt e < k_n ∧ k_a e < 3 ∧ k_g e < 6 ∧ k_first (k_tgt e) ≤ e ∧ e < k_first (k_tgt e + 1) ∧ k_cum e < k_cum (e + 1)  ⊢ k_first (k_tgt e) ≤ e ∧ e < k_first (k_tgt e + 1) -/ omega
  deg j hj := (C.cell j hj).imp_right (·.1.step)
  out j hj w hw := ⟨_, C.out j hj w hw⟩

theorem sum_fine {x y : ℕ} (h : x ≤ y) : ∑ e ∈ Ico x y, fine e = kfine y - kfine x := sum_Ico_sub _ h

theorem Checks.masses (C : Checks) : Masses auto fine k_cum := by
  have h (e) : k_cum e ≤ 2 ^ 62 * kfine e ∧ 2 ^ 62 * kfine e < k_cum e + 1 := by
    have : ((k_frac e % 4294967296 : ℕ) : ℝ) < 4294967296 := by norm_cast; /-> ⊢ k_frac e % 4294967296 < 4294967296 -/ omega
    unfold kfine
    --> ⊢ ↑(k_cum e) ≤ 2 ^ 62 * ((↑(k_cum e) + ↑(k_frac e % 4294967296) / 4294967296) / 4611686018427387904) ∧ 2 ^ 62 * ((↑(k_cum e) + ↑(k_frac e % 4294967296) / 4294967296) / 4611686018427387904) < ↑(k_cum e) + 1
    constructor <;> linarith [(k_frac e % 4294967296).cast_nonneg (α := ℝ)]
  refine ⟨fun e he => ?_, fun e he => ?_, fun x y hx _ => ?_⟩
  --> e : ℕ;  he : e < 3 * auto.n  ⊢ 0 < fine e
  · have : k_cum e + 1 ≤ k_cum (e + 1) := (C.edge e he).2.2.2.2.2.2
    rify at this; unfold fine; /-> this : ↑(k_cum e) + 1 ≤ ↑(k_cum (e + 1))  ⊢ 0 < kfine (e + 1) - kfine e -/ linarith [h e, h (e + 1)]
  --> e : ℕ;  he : e ≤ 3 * auto.n  ⊢ k_cum e < 2 ^ 62
  · induction he using Nat.decreasingInduction with
    --> ⊢ k_cum (3 * auto.n) < 2 ^ 62
    | self => exact C.size.2
    --> he : e < 3 * auto.n;  ih : k_cum (e + 1) < 2 ^ 62
    | of_succ e he ih => have := C.edge e he; /-> this : k_src e < k_n ∧ k_tgt e < k_n ∧ k_a e < 3 ∧ k_g e < 6 ∧ k_first (k_tgt e) ≤ e ∧ e < k_first (k_tgt e + 1) ∧ k_cum e < k_cum (e + 1) -/ omega
  --> x y : ℕ;  hx : x ≤ y;  x✝ : y ≤ 3 * auto.n
  --> ⊢ |2 ^ 62 * ∑ e ∈ Ico x y, fine e - (↑(k_cum y) - ↑(k_cum x))| < 1
  · rw [sum_fine hx, abs_lt]; /-> ⊢ -1 < 2 ^ 62 * (kfine y - kfine x) - (↑(k_cum y) - ↑(k_cum x)) ∧ 2 ^ 62 * (kfine y - kfine x) - (↑(k_cum y) - ↑(k_cum x)) < 1 -/ constructor <;> linarith [h x, h y]

local notation "OFF" => 576460752303423488

/-- The value of a signed word. Saturating at 0 lowers it. -/
def val (x : ℕ) : ℝ := 2 ^ 59 - x

def μ (x y : ℕ) : ℝ := 2 ^ 62 * ∑ e ∈ Ico x y, fine e

/-- In enum mode the true weight is `ω`. -/
def Near (w : ℕ) (ω : ℝ) : Prop := w ≤ ω ∧ ω ≤ w + 5 ∧ ω ≤ 2 ^ 44

theorem sub_le_cast (a b : ℕ) : (a - b : ℝ) ≤ (a - b : ℕ) := by
  rw [sub_le_iff_le_add]; exact_mod_cast le_tsub_add

theorem val_add (a b : ℕ) : val (a + b - OFF) ≤ val a + val b := by
  grw [val, ← sub_le_cast]; push_cast [val]; /-> ⊢ 2 ^ 59 - (↑a + ↑b - 576460752303423488) ≤ 2 ^ 59 - ↑a + (2 ^ 59 - ↑b) -/ linarith

theorem val_off : val OFF = 0 := by norm_num [val]

theorem div_spec (a : ℕ) {b : ℕ} (h : 0 < b) :
    ((a / b : ℕ) : ℝ) * b ≤ a ∧ (a : ℝ) < b * ((a / b : ℕ) + 1) :=
  ⟨mod_cast a.div_mul_le_self b, mod_cast Nat.lt_mul_div_succ a h⟩

theorem kmul_spec (a b : ℕ) {B : ℕ} (h : 0 < B) :
    (kmul a b B : ℝ) * B ^ 2 ≤ a * b ∧ (a * b : ℝ) ≤ (kmul a b B + 2) * B ^ 2 := by
  norm_cast
  --> ⊢ kmul a b B * B ^ 2 ≤ a * b ∧ a * b ≤ (kmul a b B + 2) * B ^ 2
  have e : a * b = (B * (a / B) + a % B) * (B * (b / B) + b % B) := by simp only [Nat.div_add_mod]
  have x := Nat.mul_le_mul (a.mod_lt h).le (b.mod_lt h).le
  --> x : a % B * (b % B) ≤ B * B
  have y := Nat.mul_le_mul_left B ((a / B * (b % B) + a % B * (b / B)).div_mul_le_self B)
  --> y : B * ((a / B * (b % B) + a % B * (b / B)) / B * B) ≤ B * (a / B * (b % B) + a % B * (b / B))
  have z := Nat.mul_le_mul_left B (Nat.lt_mul_div_succ (a / B * (b % B) + a % B * (b / B)) h).le
  --> z : B * (a / B * (b % B) + a % B * (b / B)) ≤ B * (B * ((a / B * (b % B) + a % B * (b / B)) / B + 1))
  unfold kmul; /-> ⊢ (a / B * (b / B) + (a / B * (b % B) + a % B * (b / B)) / B) * B ^ 2 ≤ a * b ∧ a * b ≤ (a / B * (b / B) + (a / B * (b % B) + a % B * (b / B)) / B + 2) * B ^ 2 -/ constructor <;> linarith [(a % B * (b % B)).zero_le]

theorem ktimes_le (a b : ℕ) : (ktimes a b : ℝ) * (1048576 : ℕ) ^ 2 ≤ a * b := by
  unfold ktimes; split_ifs with h
  --> h : a / 4294967296 * (b / 4294967296) < 8589934592  ⊢ ↑(kmul a b 1048576) * ↑1048576 ^ 2 ≤ ↑a * ↑b
  · exact (kmul_spec a b (by simp)).1
  --> h : ¬a / 4294967296 * (b / 4294967296) < 8589934592
  --> ⊢ ↑(144115188075855872 - 1) * ↑1048576 ^ 2 ≤ ↑a * ↑b
  · norm_cast; norm_num
    --> ⊢ 158456325028528674087576272896 ≤ a * b
    linarith [Nat.mul_le_mul (a.div_mul_le_self 4294967296) (b.div_mul_le_self 4294967296)]

theorem ksign_le {W e B : ℕ} {ω : ℝ} (h : W ≤ ω ∧ ω ≤ W + e) (x : ℕ) (hB : 0 < B) :
    val (ksign W e x B) * B ^ 2 ≤ ω * val x := by
  unfold ksign val; split_ifs with hx
  --> hx : x ≤ 576460752303423488
  --> ⊢ (2 ^ 59 - ↑(576460752303423488 - kmul W (576460752303423488 - x) B)) * ↑B ^ 2 ≤ ω * (2 ^ 59 - ↑x)
  · have := (kmul_spec W (OFF - x) hB).1
    --> this : ↑(kmul W (576460752303423488 - x) B) * ↑B ^ 2 ≤ ↑W * ↑(576460752303423488 - x)
    grw [h.1] at this
    --> this : ↑(kmul W (576460752303423488 - x) B) * ↑B ^ 2 ≤ ω * ↑(576460752303423488 - x)
    grw [← sub_le_cast]; push_cast [hx] at this ⊢; /-> this : ↑(kmul W (576460752303423488 - x) B) * ↑B ^ 2 ≤ ω * (576460752303423488 - ↑x)  ⊢ (2 ^ 59 - (576460752303423488 - ↑(kmul W (576460752303423488 - x) B))) * ↑B ^ 2 ≤ ω * (2 ^ 59 - ↑x) -/ linarith
  --> hx : ¬x ≤ 576460752303423488
  --> ⊢ (2 ^ 59 - ↑(576460752303423488 + (kmul (W + e) (x - 576460752303423488) B + 2))) * ↑B ^ 2 ≤ ω * (2 ^ 59 - ↑x)
  · have := (kmul_spec (W + e) (x - OFF) hB).2
    --> this : ↑(W + e) * ↑(x - 576460752303423488) ≤ (↑(kmul (W + e) (x - 576460752303423488) B) + 2) * ↑B ^ 2
    grw [Nat.cast_add, ← h.2] at this
    --> this : ω * ↑(x - 576460752303423488) ≤ (↑(kmul (W + e) (x - 576460752303423488) B) + 2) * ↑B ^ 2
    push_cast [(not_le.1 hx).le] at this ⊢; /-> this : ω * (↑x - 576460752303423488) ≤ (↑(kmul (W + e) (x - 576460752303423488) B) + 2) * ↑B ^ 2  ⊢ (2 ^ 59 - (576460752303423488 + (↑(kmul (W + e) (x - 576460752303423488) B) + 2))) * ↑B ^ 2 ≤ ω * (2 ^ 59 - ↑x) -/ linarith

theorem kdiv_le (w sc p : ℕ) : kdivw w p * kdivsc w sc p * p ≤ w * sc * 65536 := by
  have h (w) := Nat.mul_le_mul_left sc (Nat.div_mul_le_self w p)
  --> h : ∀ (w : ℕ), sc * (w / p * p) ≤ sc * w
  unfold kdivw kdivsc; /-> ⊢ ((if p ≤ w / 70368744177664 then w / p else if w < 281474976710656 then w * 65536 / p else w / p * 65536) * if p ≤ w / 70368744177664 then sc * 65536 else sc) * p ≤ w * sc * 65536 -/ split_ifs <;> linarith [h w, h (w * 65536)]

theorem le_log {y : ℝ} (h : 0 < y) : y - 1 - (y - 1) ^ 2 / (y + min y 1) ≤ Real.log y := by
  rcases le_total y 1 with h1 | h1
  --> h1 : y ≤ 1
  · refine le_of_eq_of_le ?_ (Real.sinh_le_self_iff.2 (Real.log_nonpos h.le h1))
    --> ⊢ y - 1 - (y - 1) ^ 2 / (y + min y 1) = Real.sinh (Real.log y)
    rw [Real.sinh_log h, min_eq_left h1]; field_simp; /-> ⊢ (y - 1) * (y * (1 + 1) - (y - 1)) * 2 = (1 + 1) * (y ^ 2 - 1) -/ ring
  --> h1 : 1 ≤ y
  · have := Real.le_log_one_add_of_nonneg (sub_nonneg.2 h1)
    --> this : 2 * (y - 1) / (y - 1 + 2) ≤ Real.log (1 + (y - 1))
    rw [add_sub_cancel, show y - 1 + 2 = y + 1 by ring] at this
    --> this : 2 * (y - 1) / (y + 1) ≤ Real.log y
    refine le_of_eq_of_le ?_ this
    --> ⊢ y - 1 - (y - 1) ^ 2 / (y + min y 1) = 2 * (y - 1) / (y + 1)
    rw [min_eq_right h1]; field_simp; /-> ⊢ (y - 1) * (y + 1 - (y - 1)) = (y - 1) * 2 -/ ring

theorem klog_le (n y : ℕ) (h : 2 ^ 39 ≤ y * 2 ^ n) :
    val (klog n y 0) / 2 ^ 40 ≤ Real.log (y / 2 ^ 40) := by
  induction n using Nat.strong_induction_on generalizing y with | _ n ih
  --> ih : ∀ m < n, ∀ (y : ℕ), 2 ^ 39 ≤ y * 2 ^ m → val (klog m y 0) / 2 ^ 40 ≤ Real.log (↑y / 2 ^ 40)
  have hy : 0 < y := Nat.pos_of_ne_zero (by rintro rfl; /-> h : 2 ^ 39 ≤ 0 * 2 ^ n  ⊢ False -/ simp at h)
  rw [klog.eq_def]; split_ifs with a b
  --> a : n = 0 ∨ 3 * 274877906944 ≤ y ∧ y ≤ 3 * 549755813888
  --> ⊢ val (have kh := (max y 1099511627776 - min y 1099511627776) / 256 + 1; 576460752303423488 + 1099511627776 + (kh * kh / ((y + min y 1099511627776) / 65536) + 1) - y) / 2 ^ 40 ≤ Real.log (↑y / 2 ^ 40)
  · have hD : 0 < (y + min y 1099511627776) / 65536 := by rcases a with rfl | _ <;> omega
    have h1 := (div_spec (max y 1099511627776 - min y 1099511627776) (b := 256) (by simp)).2
    --> h1 : ↑(max y 1099511627776 - min y 1099511627776) < ↑256 * (↑((max y 1099511627776 - min y 1099511627776) / 256) + 1)
    have h2 := (div_spec (y + min y 1099511627776) (b := 65536) (by simp)).1
    --> h2 : ↑((y + min y 1099511627776) / 65536) * ↑65536 ≤ ↑(y + min y 1099511627776)
    generalize _ / 256 = t, (_ / 65536 : ℕ) = D at *
    --> t D : ℕ;  hD : 0 < D;  h1 : ↑(max y 1099511627776 - min y 1099511627776) < ↑256 * (↑t + 1)
    --> h2 : ↑D * ↑65536 ≤ ↑(y + min y 1099511627776)
    --> ⊢ val (have kh := t + 1; 576460752303423488 + 1099511627776 + (kh * kh / D + 1) - y) / 2 ^ 40 ≤ Real.log (↑y / 2 ^ 40)
    push_cast [min_le_max, max_sub_min_eq_abs'] at h1 h2
    --> h1 : |↑y - 1099511627776| < 256 * (↑t + 1);  h2 : ↑D * 65536 ≤ ↑y + min (↑y) 1099511627776
    have : (y / 2 ^ 40 - 1 : ℝ) ^ 2 / (y / 2 ^ 40 + min (y / 2 ^ 40 : ℝ) 1) ≤
        ((t + 1) / 2 ^ 32) ^ 2 / (D / 2 ^ 24) := by
      rw [abs_lt] at h1
      --> h1 : -(256 * (↑t + 1)) < ↑y - 1099511627776 ∧ ↑y - 1099511627776 < 256 * (↑t + 1)
      refine div_le_div₀ (by positivity) (sq_le_sq' (by linarith) (by linarith)) (by positivity) ?_
      --> ⊢ ↑D / 2 ^ 24 ≤ ↑y / 2 ^ 40 + min (↑y / 2 ^ 40) 1
      rw [← sub_le_iff_le_add']
      --> ⊢ ↑D / 2 ^ 24 - ↑y / 2 ^ 40 ≤ min (↑y / 2 ^ 40) 1
      apply le_min <;> linarith [le_min_iff.1 (le_refl (min (y : ℝ) 1099511627776))]
    have h3 := (div_lt_iff₀' (by positivity)).2 (div_spec ((t + 1) * (t + 1)) hD).2
    --> h3 : ↑((t + 1) * (t + 1)) / ↑D < ↑((t + 1) * (t + 1) / D) + 1
    grw [val, ← sub_le_cast, ← le_log (by positivity), this]
    --> ⊢ (2 ^ 59 - (↑(576460752303423488 + 1099511627776 + ((t + 1) * (t + 1) / D + 1)) - ↑y)) / 2 ^ 40 ≤ ↑y / 2 ^ 40 - 1 - ((↑t + 1) / 2 ^ 32) ^ 2 / (↑D / 2 ^ 24)
    push_cast at h3 ⊢
    --> h3 : (↑t + 1) * (↑t + 1) / ↑D < ↑((t + 1) * (t + 1) / D) + 1
    --> ⊢ (2 ^ 59 - (576461851815051264 + (↑((t + 1) * (t + 1) / D) + 1) - ↑y)) / 2 ^ 40 ≤ …
    linear_combination h3 / 2 ^ 40
  --> a : ¬(n = 0 ∨ 3 * 274877906944 ≤ y ∧ y ≤ 3 * 549755813888);  b : y < 1099511627776
  --> ⊢ val (have kh := (max y 1099511627776 - min y 1099511627776) / 256 + 1; klog (n - 1) (2 * y) 0 + 762123390000) / 2 ^ 40 ≤ Real.log (↑y / 2 ^ 40)
  all_goals
    obtain _ | n := n
    · simp at a
  --> ih : ∀ m < n + 1, ∀ (y : ℕ), 2 ^ 39 ≤ y * 2 ^ m → val (klog m y 0) / 2 ^ 40 ≤ Real.log (↑y / 2 ^ 40)
  --> h : 2 ^ 39 ≤ y * 2 ^ (n + 1);  a : ¬(n + 1 = 0 ∨ 3 * 274877906944 ≤ y ∧ y ≤ 3 * 549755813888)
  --> ⊢ val (have kh := …; klog (n + 1 - 1) (2 * y) 0 + 762123390000) / 2 ^ 40 ≤ Real.log (↑y / 2 ^ 40)
  · have := ih n (by omega) (2 * y) (by rw [pow_succ 2 n] at h; /-> h : 2 ^ 39 ≤ y * (2 ^ n * 2)  ⊢ 2 ^ 39 ≤ 2 * y * 2 ^ n -/ linarith)
    --> this : val (klog n (2 * y) 0) / 2 ^ 40 ≤ Real.log (↑(2 * y) / 2 ^ 40)
    push_cast [val] at this ⊢
    --> this : (2 ^ 59 - ↑(klog n (2 * y) 0)) / 2 ^ 40 ≤ Real.log (2 * ↑y / 2 ^ 40)
    --> ⊢ (2 ^ 59 - (↑(klog n (2 * y) 0) + 762123390000)) / 2 ^ 40 ≤ Real.log (↑y / 2 ^ 40)
    rw [mul_div_assoc, Real.log_mul (by simp) (by positivity)] at this
    --> this : (2 ^ 59 - ↑(klog n (2 * y) 0)) / 2 ^ 40 ≤ Real.log 2 + Real.log (↑y / 2 ^ 40)
    linarith [Real.log_two_lt_d9]
  --> b : ¬y < 1099511627776
  --> ih : ∀ m < n + 1, ∀ (y : ℕ), 2 ^ 39 ≤ y * 2 ^ m → val (klog m y 0) / 2 ^ 40 ≤ Real.log (↑y / 2 ^ 40)
  --> h : 2 ^ 39 ≤ y * 2 ^ (n + 1);  a : ¬(n + 1 = 0 ∨ 3 * 274877906944 ≤ y ∧ y ≤ 3 * 549755813888)
  --> ⊢ val (have kh := …; klog (n + 1 - 1) (y / 2) 0 - 762123380000) / 2 ^ 40 ≤ Real.log (↑y / 2 ^ 40)
  · have := ih n (by omega) (y / 2) (le_mul_of_le_of_one_le (by omega) n.two_pow_pos)
    --> this : val (klog n (y / 2) 0) / 2 ^ 40 ≤ Real.log (↑(y / 2) / 2 ^ 40)
    have hy : 0 < y / 2 := by omega
    grw [Nat.cast_div_le, div_right_comm, Real.log_div (by positivity) (by simp), val] at this
    --> this : (2 ^ 59 - ↑(klog n (y / 2) 0)) / 2 ^ 40 ≤ Real.log (↑y / 2 ^ 40) - Real.log ↑2
    grw [val, ← sub_le_cast]
    --> ⊢ (2 ^ 59 - (↑(klog (n + 1 - 1) (y / 2) 0) - ↑762123380000)) / 2 ^ 40 ≤ Real.log (↑y / 2 ^ 40)
    push_cast at this ⊢
    --> this : (2 ^ 59 - ↑(klog n (y / 2) 0)) / 2 ^ 40 ≤ Real.log (↑y / 2 ^ 40) - Real.log 2
    --> ⊢ (2 ^ 59 - (↑(klog n (y / 2) 0) - 762123380000)) / 2 ^ 40 ≤ Real.log (↑y / 2 ^ 40)
    linarith [Real.log_two_gt_d9]

variable (C : Checks) {x y : ℕ} (h : x ≤ y ∧ y ≤ 3 * k_n)
include C h

theorem μ_nonneg : 0 ≤ μ x y := mul_nonneg (by simp) <|
  sum_nonneg fun e he => (C.masses.pos e ((mem_Ico.1 he).2.trans_le h.2)).le

theorem kmass_spec : kmass x y ≤ μ x y ∧ μ x y ≤ kmass x y + 2 := by
  have := abs_lt.1 (C.masses.close x y h.1 h.2)
  --> this : -1 < 2 ^ 62 * ∑ e ∈ Ico x y, fine e - (↑(k_cum y) - ↑(k_cum x)) ∧ 2 ^ 62 * ∑ e ∈ Ico x y, fine e - (↑(k_cum y) - ↑(k_cum x)) < 1
  rw [← μ] at this; unfold kmass
  --> this : -1 < μ x y - (↑(k_cum y) - ↑(k_cum x)) ∧ μ x y - (↑(k_cum y) - ↑(k_cum x)) < 1
  --> ⊢ ↑(k_cum y - (k_cum x + 1)) ≤ μ x y ∧ μ x y ≤ ↑(k_cum y - (k_cum x + 1)) + 2
  rcases le_total (k_cum x + 1) (k_cum y) with k | k
  --> k : k_cum x + 1 ≤ k_cum y
  · push_cast [k]; /-> ⊢ ↑(k_cum y) - (↑(k_cum x) + 1) ≤ μ x y ∧ μ x y ≤ ↑(k_cum y) - (↑(k_cum x) + 1) + 2 -/ constructor <;> linarith
  --> k : k_cum y ≤ k_cum x + 1
  · rw [Nat.sub_eq_zero_of_le k]; rify at k ⊢; /-> k : ↑(k_cum y) ≤ ↑(k_cum x) + 1  ⊢ 0 ≤ μ x y ∧ μ x y ≤ 0 + 2 -/ exact ⟨μ_nonneg C h, by linarith⟩

theorem kweight_spec (w : ℕ) : kweight w x y ≤ w * μ x y / 2 ^ 56 ∧
    w * μ x y / 2 ^ 56 ≤ kweight w x y + ((w / 36028797018963968 + 3 : ℕ) : ℝ) := by
  have a := kmul_spec (kmass x y) w (B := 268435456) (by simp)
  --> a : ↑(kmul (kmass x y) w 268435456) * ↑268435456 ^ 2 ≤ ↑(kmass x y) * ↑w ∧ ↑(kmass x y) * ↑w ≤ (↑(kmul (kmass x y) w 268435456) + 2) * ↑268435456 ^ 2
  have b := (div_spec w (b := 36028797018963968) (by simp)).2
  --> b : ↑w < ↑36028797018963968 * (↑(w / 36028797018963968) + 1)
  unfold kweight; push_cast at a b ⊢
  --> a : ↑(kmul (kmass x y) w 268435456) * 268435456 ^ 2 ≤ ↑(kmass x y) * ↑w ∧ ↑(kmass x y) * ↑w ≤ … * 268435456 ^ 2
  --> b : ↑w < 36028797018963968 * (↑(w / 36028797018963968) + 1)
  --> ⊢ ↑(kmul (kmass x y) w 268435456) ≤ ↑w * μ x y / 2 ^ 56 ∧ ↑w * μ x y / 2 ^ 56 ≤ ↑(kmul (kmass x y) w 268435456) + (↑(w / 36028797018963968) + 3)
  constructor
  --> ⊢ ↑(kmul (kmass x y) w 268435456) ≤ ↑w * μ x y / 2 ^ 56
  · linear_combination (a.1 + (w : ℝ) * (kmass_spec C h).1) / 2 ^ 56
  --> ⊢ ↑w * μ x y / 2 ^ 56 ≤ ↑(kmul (kmass x y) w 268435456) + (↑(w / 36028797018963968) + 3)
  · linear_combination (a.2 + (w : ℝ) * (kmass_spec C h).2 + 2 * b) / 2 ^ 56

theorem kscore_le {w ω} (hω : Near w ω) (lb : ℕ) :
    val (kscore w x y lb) ≤ ω / 2 ^ 96 * (μ x y * val lb) := by
  have a := kweight_spec C h w
  --> a : ↑(kweight w x y) ≤ ↑w * μ x y / 2 ^ 56 ∧ ↑w * μ x y / 2 ^ 56 ≤ ↑(kweight w x y) + ↑(w / 36028797018963968 + 3)
  have b := μ_nonneg C h
  --> b : 0 ≤ μ x y
  have c := (div_spec (kmass x y) (b := 9007199254740992) (by simp)).2
  --> c : ↑(kmass x y) < ↑9007199254740992 * (↑(kmass x y / 9007199254740992) + 1)
  have : w ≤ 2 ^ 44 := mod_cast hω.1.trans hω.2.2
  rw [Nat.div_eq_of_lt (by omega)] at a
  --> a : ↑(kweight w x y) ≤ ↑w * μ x y / 2 ^ 56 ∧ ↑w * μ x y / 2 ^ 56 ≤ ↑(kweight w x y) + ↑(0 + 3)
  have := ksign_le (W := kweight w x y) (e := kmass x y / 9007199254740992 + 4)
    (ω := ω * μ x y / 2 ^ 56) ⟨by grw [a.1, hω.1], by
      --> ⊢ ω * μ x y / 2 ^ 56 ≤ ↑(kweight w x y) + ↑(kmass x y / 9007199254740992 + 4)
      grw [hω.2.1]; push_cast at a c ⊢; /-> a : ↑(kweight w x y) ≤ ↑w * μ x y / 2 ^ 56 ∧ ↑w * μ x y / 2 ^ 56 ≤ ↑(kweight w x y) + 3;  c : ↑(kmass x y) < 9007199254740992 * (↑(kmass x y / 9007199254740992) + 1)  ⊢ (↑w + 5) * μ x y / 2 ^ 56 ≤ ↑(kweight w x y) + (↑(kmass x y / 9007199254740992) + 4) -/ linarith [kmass_spec C h, (kmass x y).cast_nonneg (α := ℝ)]⟩
    lb (B := 1048576) (by simp)
  --> this : val (ksign (kweight w x y) (kmass x y / 9007199254740992 + 4) lb 1048576) * ↑1048576 ^ 2 ≤ ω * μ x y / 2 ^ 56 * val lb
  unfold kscore; push_cast at this; /-> this : … * 1048576 ^ 2 ≤ ω * μ x y / 2 ^ 56 * val lb  ⊢ val (ksign (kweight w x y) (kmass x y / 9007199254740992 + 4) lb 1048576) ≤ ω / 2 ^ 96 * (μ x y * val lb) -/ linarith

theorem kgain_le (w sc d : ℕ) : kgain w sc x y d ≤ w * sc / 2 ^ 96 * (μ x y * d) := by
  have k : (if sc = 1 then d else min d (4611686018427387904 / sc) * sc) ≤ d * sc := by
    split_ifs with h
    --> h : sc = 1  ⊢ d ≤ d * sc
    exacts [by simp [h], by grw [min_le_left]]
  unfold kgain; split
  --> h✝ : sc = 0  ⊢ ↑0 ≤ ↑w * ↑sc / 2 ^ 96 * (μ x y * ↑d)
  · simp [*]
  --> h✝ : ¬sc = 0
  --> ⊢ ↑(ktimes (kweight w x y) (if sc = 1 then d else min d (4611686018427387904 / sc) * sc)) ≤ ↑w * ↑sc / 2 ^ 96 * (μ x y * ↑d)
  · have a := (ktimes_le (kweight w x y) _).trans (mul_le_mul_of_nonneg_left (Nat.cast_le.2 k) (by simp))
    --> a : ↑(ktimes (kweight w x y) (if sc = 1 then d else min d (4611686018427387904 / sc) * sc)) * ↑1048576 ^ 2 ≤ ↑(kweight w x y) * ↑(d * sc)
    grw [(kweight_spec C h w).1] at a
    --> a : … ≤ ↑w * μ x y / 2 ^ 56 * ↑(d * sc)
    rw [Nat.cast_mul, Nat.cast_ofNat] at a; /-> a : … * 1048576 ^ 2 ≤ ↑w * μ x y / 2 ^ 56 * (↑d * ↑sc) -/ linarith

theorem kshift_le {w sc lb b s : ℕ} (h0 : 0 < kshift w sc x y lb b s) :
    kshift w sc x y lb b s ≤ s + w * sc / 2 ^ 96 * (μ x y * (val b - val lb)) := by
  unfold kshift klose at *; split_ifs at h0 ⊢ with e l
  --> e : b = lb;  h0 : 0 < s  ⊢ ↑s ≤ ↑s + ↑w * ↑sc / 2 ^ 96 * (μ x y * (val b - val lb))
  · simp [e]
  --> e : ¬b = lb;  l : b < lb;  h0 : 0 < s + kgain w sc x y (lb - b)
  --> ⊢ ↑(s + kgain w sc x y (lb - b)) ≤ ↑s + ↑w * ↑sc / 2 ^ 96 * (μ x y * (val b - val lb))
  · have := kgain_le C h w sc (lb - b)
    --> this : ↑(kgain w sc x y (lb - b)) ≤ ↑w * ↑sc / 2 ^ 96 * (μ x y * ↑(lb - b))
    push_cast [l.le, val] at this ⊢; /-> this : ↑(kgain w sc x y (lb - b)) ≤ ↑w * ↑sc / 2 ^ 96 * (μ x y * (↑lb - ↑b))  ⊢ ↑s + ↑(kgain w sc x y (lb - b)) ≤ ↑s + ↑w * ↑sc / 2 ^ 96 * (μ x y * (2 ^ 59 - ↑b - (2 ^ 59 - ↑lb))) -/ linarith
  --> e : ¬b = lb;  l : ¬b < lb
  --> h✝ : b - lb ≤ 4611686018427387904 / sc ∧ (kweight w x y + (w / 36028797018963968 + 3)) / 4294967296 * ((b - lb) * sc / 4294967296) < 8589934592
  --> h0 : 0 < s - (kmul (kweight w x y + (w / 36028797018963968 + 3)) ((b - lb) * sc) 1048576 + 2)
  --> ⊢ ↑(s - (kmul (kweight w x y + (w / 36028797018963968 + 3)) ((b - lb) * sc) 1048576 + 2)) ≤ …
  · have := (kmul_spec (kweight w x y + (w / 36028797018963968 + 3)) ((b - lb) * sc)
      (B := 1048576) (by simp)).2
    --> this : ↑(kweight w x y + (w / 36028797018963968 + 3)) * ↑((b - lb) * sc) ≤ (↑(kmul (kweight w x y + (w / 36028797018963968 + 3)) ((b - lb) * sc) 1048576) + 2) * ↑1048576 ^ 2
    grw [Nat.cast_add, ← (kweight_spec C h w).2] at this
    --> this : ↑w * μ x y / 2 ^ 56 * ↑((b - lb) * sc) ≤ …
    push_cast [not_lt.1 l, (Nat.lt_of_sub_pos h0).le, val] at this ⊢; /-> this : ↑w * μ x y / 2 ^ 56 * ((↑b - ↑lb) * ↑sc) ≤ … * 1048576 ^ 2  ⊢ ↑s - (↑(kmul … ((b - lb) * sc) 1048576) + 2) ≤ ↑s + ↑w * ↑sc / 2 ^ 96 * (μ x y * (2 ^ 59 - ↑b - (2 ^ 59 - ↑lb))) -/ linarith
  --> e : ¬b = lb;  l : ¬b < lb
  --> h✝ : ¬(b - lb ≤ 4611686018427387904 / sc ∧ (kweight w x y + (w / 36028797018963968 + 3)) / 4294967296 * ((b - lb) * sc / 4294967296) < 8589934592)
  --> h0 : 0 < 0  ⊢ ↑0 ≤ ↑s + ↑w * ↑sc / 2 ^ 96 * (μ x y * (val b - val lb))
  all_goals omega

end
end XY.K
end

section -- RF.Prob
/-! A small calculus of upper bounds on means. -/

namespace XY
noncomputable section
open Finset MeasureTheory ProbabilityTheory Chance

/-- The events that depend only on the draw's numbers with index in `S`. -/
@[reducible] def events (S : Set ℕ) : MeasurableSpace Draw :=
  ⨆ i ∈ S, MeasurableSpace.comap (uniform · i) inferInstance

theorem events_le (S : Set ℕ) : events S ≤ MeasurableSpace.pi :=
  iSup₂_le fun i _ => (measurable_uniform i).comap_le

/-- `f ≥ 0` uses only the numbers `S`, and has mean at most `c`. -/
structure Mean (S : Set ℕ) (f : Draw → ℝ) (c : ℝ) : Prop where
  meas : Measurable[events S] f
  nonneg : ∀ d, 0 ≤ f d
  int : Integrable f law
  le : ∫ d, f d ∂law ≤ c

namespace Mean
variable {S S' : Set ℕ} {f g : Draw → ℝ} {a b : ℝ}

theorem const (h : 0 ≤ a) (hb : a ≤ b) : Mean S (fun _ => a) b :=
  ⟨measurable_const, fun _ => h, integrable_const _, by simpa⟩

theorem mono (h : Mean S f a) (hS : S ⊆ S') (hb : a ≤ b) : Mean S' f b :=
  ⟨h.meas.mono (biSup_mono hS) le_rfl, h.nonneg, h.int, h.le.trans hb⟩

theorem add (hf : Mean S f a) (hg : Mean S g b) : Mean S (fun d => f d + g d) (a + b) :=
  ⟨hf.meas.add hg.meas, fun d => add_nonneg (hf.nonneg d) (hg.nonneg d), hf.int.add hg.int,
    (integral_add hf.int hg.int).trans_le (add_le_add hf.le hg.le)⟩

theorem mul (hf : Mean S f a) (hg : Mean S' g b) (h : Disjoint S S') :
    Mean (S ∪ S') (fun d => f d * g d) (a * b) := by
  have i : IndepFun f g law := indep_of_indep_of_le_right (indep_of_indep_of_le_left
    (indep_iSup_of_disjoint (fun i => (measurable_uniform i).comap_le) indep_uniform h)
    hf.meas.comap_le) hg.meas.comap_le
  exact ⟨(hf.mono Set.subset_union_left le_rfl).meas.mul (hg.mono Set.subset_union_right le_rfl).meas,
    fun d => mul_nonneg (hf.nonneg d) (hg.nonneg d), i.integrable_mul hf.int hg.int,
    (i.integral_fun_mul_eq_mul_integral hf.int.1 hg.int.1).trans_le <|
      mul_le_mul hf.le hg.le (integral_nonneg hg.nonneg) ((integral_nonneg hf.nonneg).trans hf.le)⟩

theorem sum {s : Finset ℕ} {f : ℕ → Draw → ℝ} {c : ℕ → ℝ} (h : ∀ u ∈ s, Mean S (f u) (c u)) :
    Mean S (fun d => ∑ u ∈ s, f u d) (∑ u ∈ s, c u) := by
  induction s using Finset.cons_induction with
  --> h : ∀ u ∈ ∅, Mean S (f u) (c u)  ⊢ Mean S (fun d => ∑ u ∈ ∅, f u d) (∑ u ∈ ∅, c u)
  | empty => exact const le_rfl le_rfl
  --> u : ℕ;  h✝ : u ∉ s
  --> ih : (∀ u ∈ s, Mean S (f u) (c u)) → Mean S (fun d => ∑ u ∈ s, f u d) (∑ u ∈ s, c u)
  --> h : ∀ u_1 ∈ cons u s h✝, Mean S (f u_1) (c u_1)
  --> ⊢ Mean S (fun d => ∑ u ∈ cons u s h✝, f u d) (∑ u ∈ cons u s h✝, c u)
  | cons u s _ ih => simp only [sum_cons, forall_mem_cons] at h ⊢; /-> h : Mean S (f u) (c u) ∧ ∀ x ∈ s, Mean S (f x) (c x)  ⊢ Mean S (fun d => f u d + ∑ u ∈ s, f u d) (c u + ∑ u ∈ s, c u) -/ exact h.1.add (ih h.2)

theorem measurable {X : Draw → ℕ} {g : ℕ → ℝ} (m : Mean S (fun d => g (X d)) a) (inj : g.Injective) : Measurable[events S] X :=
  @measurable_to_countable' _ _ _ _ (events S) _ fun y => by
    --> ⊢ MeasurableSet (X ⁻¹' {y})
    simpa only [Set.preimage, Set.mem_singleton_iff, inj.eq_iff] using m.meas (measurableSet_singleton (g y))

theorem bind {X : Draw → ℕ} {g : ℕ → Draw → ℝ} (hX : Mean S (fun d => X d) a) (hg : ∀ y, Mean S' (g y) (y + b)) (h : Disjoint S S') :
    Mean (S ∪ S') (fun d => g (X d) d) (a + b) := by
  have mX := hX.measurable Nat.cast_injective
  --> mX : Measurable X
  have s (y) := mX (measurableSet_singleton y)
  --> s : ∀ (y : ℕ), MeasurableSet (X ⁻¹' {y})
  have hb : 0 ≤ b := by simpa using (integral_nonneg (hg 0).nonneg).trans (hg 0).le
  have B := hX.add (.const hb le_rfl)
  --> B : Mean S (fun d => ↑(X d) + b) (a + b)
  have m : Measurable[events (S ∪ S')] fun d => g (X d) d :=
    letI : MeasurableSpace Draw := events (S ∪ S')
    (measurable_from_prod_countable_right (f := fun p : ℕ × Draw => g p.1 p.2) fun y => ((hg y).mono Set.subset_union_right le_rfl).meas).comp
      (((hX.mono Set.subset_union_left le_rfl).measurable Nat.cast_injective).prodMk measurable_id)
  have le : ∫⁻ d, .ofReal (g (X d) d) ∂law ≤ .ofReal (a + b) := by
    have e (F : Draw → ENNReal) : ∫⁻ d, F d ∂law = ∑' y, ∫⁻ d in X ⁻¹' {y}, F d ∂law := by
      rw [← lintegral_iUnion (fun y => events_le _ _ (s y)) (pairwise_disjoint_fiber X), ← Set.preimage_iUnion, Set.iUnion_of_singleton]; /-> ⊢ ∫⁻ (d : Draw), F d ∂law = ∫⁻ (a : Draw) in X ⁻¹' Set.univ, F a ∂law -/ simp
    grw [← B.le, ofReal_integral_eq_lintegral_ofReal B.int (.of_forall B.nonneg), e, e]
    --> ⊢ ∑' (y : ℕ), ∫⁻ (d : Draw) in X ⁻¹' {y}, ENNReal.ofReal (g (X d) d) ∂law ≤ ∑' (y : ℕ), ∫⁻ (d : Draw) in X ⁻¹' {y}, ENNReal.ofReal (↑(X d) + b) ∂law
    refine ENNReal.tsum_le_tsum fun y => ?_
    --> y : ℕ
    --> ⊢ ∫⁻ (d : Draw) in X ⁻¹' {y}, ENNReal.ofReal (g (X d) d) ∂law ≤ ∫⁻ (d : Draw) in X ⁻¹' {y}, ENNReal.ofReal (↑(X d) + b) ∂law
    have t := events_le _ _ (s y)
    --> t : MeasurableSet (X ⁻¹' {y})
    have e {S f c} (F : ℕ → Draw → ℝ) (k : Mean S f c) (hF : F y = f) : ∫⁻ d in X ⁻¹' {y}, .ofReal (F (X d) d) ∂law = .ofReal (∫ d in X ⁻¹' {y}, f d ∂law) := by
      rw [ofReal_integral_eq_lintegral_ofReal k.int.restrict (.of_forall k.nonneg)]
      --> ⊢ … = ∫⁻ (x : Draw) in X ⁻¹' {y}, ENNReal.ofReal (f x) ∂law
      exact setLIntegral_congr_fun t fun d (hd : X d = y) => by simp only [hd, hF]
    have k := (mul ⟨measurable_const.indicator (s y), Set.indicator_nonneg (by simp), (integrable_const _).indicator t,
      (integral_indicator_const (1 : ℝ) t).le⟩ (hg y) h).le
    --> k : ∫ (d : Draw), (X ⁻¹' {y}).indicator (fun x => 1) d * g y d ∂law ≤ law.real (X ⁻¹' {y}) • 1 * (↑y + b)
    simp only [← Set.indicator_mul_left, integral_indicator t] at k
    --> k : ∫ (j : Draw) in X ⁻¹' {y}, 1 * g y j ∂law ≤ law.real (X ⁻¹' {y}) • 1 * (↑y + b)
    rw [e g (hg y) rfl, e (fun y _ => y + b) (.const (S := S) (a := y + b) (by positivity) le_rfl) rfl]
    --> ⊢ ENNReal.ofReal (∫ (d : Draw) in X ⁻¹' {y}, g y d ∂law) ≤ ENNReal.ofReal (∫ (d : Draw) in X ⁻¹' {y}, ↑y + b ∂law)
    exact ENNReal.ofReal_le_ofReal (by simpa using k)
  have pos (d) := (hg (X d)).nonneg d
  --> pos : ∀ (d : Draw), 0 ≤ g (X d) d
  have i : Integrable (fun d => g (X d) d) law := ⟨(m.mono (events_le _) le_rfl).aestronglyMeasurable,
    (hasFiniteIntegral_iff_ofReal (.of_forall pos)).2 (le.trans_lt ENNReal.ofReal_lt_top)⟩
  rw [← ofReal_integral_eq_lintegral_ofReal i (.of_forall pos)] at le
  --> le : ENNReal.ofReal (∫ (x : Draw), g (X x) x ∂law) ≤ ENNReal.ofReal (a + b)
  exact ⟨m, pos, i, (ENNReal.ofReal_le_ofReal_iff ((integral_nonneg B.nonneg).trans B.le)).1 le⟩

theorem chain {S : ℕ → Set ℕ} {f : ℕ → ℕ → Draw → ℕ} {c : ℕ → ℝ} (h : ∀ i y, Mean (S i) (fun d => f i y d) (y + c i))
    (hS : ∀ i k, i ≠ k → Disjoint (S i) (S k)) (y N : ℕ) :
    Mean (⋃ i < N, S i) (fun d => ((List.range N).foldl (fun y i => f i y d) y : ℕ)) (y + ∑ i ∈ range N, c i) := by
  induction N with
  --> ⊢ Mean (⋃ i, ⋃ (_ : i < 0), S i) (fun d => ↑(List.foldl (fun y i => f i y d) y (List.range 0))) (↑y + ∑ i ∈ range 0, c i)
  | zero => exact .const y.cast_nonneg (by simp)
  | succ N ih =>
    --> ih : Mean (⋃ i, ⋃ (_ : i < N), S i) (fun d => ↑(List.foldl (fun y i => f i y d) y (List.range N))) (↑y + ∑ i ∈ range N, c i)
    --> ⊢ Mean (⋃ i, ⋃ (_ : i < N + 1), S i) (fun d => ↑(List.foldl (fun y i => f i y d) y (List.range (N + 1)))) (↑y + ∑ i ∈ range (N + 1), c i)
    simp only [Set.biUnion_lt_succ, List.range_succ, List.foldl_append, sum_range_succ, ← add_assoc]
    --> ⊢ Mean ((⋃ k, ⋃ (_ : k < N), S k) ∪ S N) (fun d => ↑(List.foldl (fun y i => f i y d) (List.foldl (fun y i => f i y d) y (List.range N)) [N])) (↑y + ∑ i ∈ range N, c i + c N)
    exact ih.bind (h N) (Set.disjoint_iUnion₂_left.2 fun i hi => hS _ _ hi.ne)

theorem comp {X : Draw → ℕ} (g h : ℕ → ℝ) (m : Mean S (fun d => g (X d)) a) (inj : g.Injective) (hb : 0 ≤ b)
    (h0 : ∀ y, 0 ≤ h y) (le : ∀ y, h y ≤ g y * b) : Mean S (fun d => h (X d)) (a * b) :=
  have k := (measurable_from_nat (f := h)).comp (m.measurable inj)
  have i := (m.int.mul_const b).mono' (k.mono (events_le S) le_rfl).aestronglyMeasurable
    (.of_forall fun d => (abs_of_nonneg (h0 _)).trans_le (le _))
  ⟨k, fun _ => h0 _, i, (integral_mono i (m.int.mul_const b) fun _ => le _).trans (by grw [integral_mul_const, m.le])⟩

theorem choice {j n : ℕ} {f : ℕ → Draw → ℝ} {c : ℕ → ℝ} (hn : 0 < n) (hj : j ∉ S)
    (h : ∀ u, Mean S (f u) (c u)) :
    Mean ({j} ∪ S) (fun d => f (randint d j n) d) (∑ u ∈ range n, 1 / n * c u) := by
  have ind (u) (hu : u ∈ range n) : Mean {j} ({d | randint d j n = u}.indicator 1) (1 / n) := by
    have m : Measurable[events {j}] (uniform · j) := .of_comap_le (by simp [events])
    have s : MeasurableSet[events {j}] {d | randint d j n = u} :=
      (measurable_from_nat (f := … (left out)
        (measurableSet_singleton u)
    exact ⟨measurable_const.indicator s, Set.indicator_nonneg (by simp),
      (integrable_const _).indicator (events_le _ _ s),
      ((integral_indicator_one (events_le _ _ s)).trans (law_randint j (mem_range.1 hu))).le⟩
  convert sum fun u hu => (ind u hu).mul (h u) (by simpa) using 2 with d
  --> d : Draw  ⊢ f (randint d j n) d = ∑ u ∈ range n, {d | randint d j n = u}.indicator 1 d * f u d
  simp [Set.indicator, randint_lt d j hn]

end Mean

theorem sum_div_mod (a b : ℕ) (f : ℕ → ℕ → ℝ) :
    ∑ i ∈ range (a * b), f (i / b) (i % b) = ∑ x ∈ range a, ∑ y ∈ range b, f x y := by
  simp only [sum_range, ← Fintype.sum_prod_type', ← finProdFinEquiv.symm.sum_comp]; rfl

/-- `f u` has mean at most `c`, if `u` is uniform below `n`. -/
def Mixed (S : Set ℕ) (n : ℕ) (f : ℕ → Draw → ℝ) (c : ℝ) : Prop :=
  ∃ m : ℕ → ℝ, (∀ u, Mean S (f u) (m u)) ∧ ∑ u ∈ range n, m u ≤ n * c

namespace Mixed
variable {S S' : Set ℕ} {f g : ℕ → Draw → ℝ} {a b : ℝ} {j n k : ℕ}

theorem const {f} (h : Mean S f a) : Mixed S n (fun _ => f) a := ⟨_, fun _ => h, by simp⟩

theorem mono (hS : S ⊆ S') (hb : a ≤ b) : Mixed S n f a → Mixed S' n f b
  | ⟨m, h, le⟩ => ⟨m, fun u => (h u).mono hS le_rfl, by grw [le, hb]⟩

theorem comp {X : ℕ → Draw → ℕ} (g h : ℕ → ℝ) (inj : g.Injective) (hb : 0 ≤ b) (h0 : ∀ y, 0 ≤ h y) (le : ∀ y, h y ≤ g y * b) :
    Mixed S n (fun u d => g (X u d)) a → Mixed S n (fun u d => h (X u d)) (a * b)
  | ⟨m, k, l⟩ => ⟨_, fun u => (k u).comp g h inj hb h0 le, by grw [← sum_mul, l, mul_assoc]⟩

theorem ite {c : Prop} [Decidable c] {X Y : ℕ → Draw → ℕ} (g : ℕ → ℝ) (x : c → Mixed S n (fun u d => g (X u d)) a)
    (y : Mixed S n (fun u d => g (Y u d)) a) : Mixed S n (fun u d => g (if c then X u d else Y u d)) a := by
  split_ifs with h; /-> h : c  ⊢ Mixed S n (fun u d => g (X u d)) a -/ exacts [x h, y]

theorem succ : Mixed S n f a → Mixed S n (fun u d => f u d + 1) (a + 1)
  | ⟨m, h, le⟩ => ⟨_, fun u => (h u).add (.const zero_le_one le_rfl), by simpa [sum_add_distrib, mul_add]⟩

theorem mean (hn : 0 < n) (hj : j ∉ S) : Mixed S n f a → Mean ({j} ∪ S) (fun d => f (randint d j n) d) a
  | ⟨m, h, le⟩ => (Mean.choice hn hj h).mono le_rfl (by grw [← mul_sum, le]; /-> ⊢ 1 / ↑n * (↑n * a) ≤ a -/ simp [hn.ne'])

theorem draw (hk : 0 < k) (hj : j ∉ S) : Mixed S (n * k) f a → Mixed ({j} ∪ S) n (fun u d => f (k * u + randint d j k) d) a
  | ⟨m, h, le⟩ => ⟨_, fun u => Mean.choice hk hj fun v => h (k * u + v), by
    --> ⊢ ∑ u ∈ range n, ∑ u_1 ∈ range k, 1 / ↑k * m (k * u + u_1) ≤ ↑n * a
    simp only [← mul_sum, ← sum_div_mod, Nat.div_add_mod]
    --> ⊢ 1 / ↑k * ∑ x ∈ range (n * k), m x ≤ ↑n * a
    grw [le]; push_cast; field_simp; /-> ⊢ ↑n * a ≤ ↑n * a -/ rfl⟩

theorem mul (h : Disjoint S S') : Mixed S n f a → Mixed S' k g b → Mixed (S ∪ S') (n * k) (fun u d => f (u / k) d * g (u % k) d) (a * b)
  | ⟨m, hm, le⟩, ⟨m', hm', le'⟩ => ⟨_, fun u => (hm _).mul (hm' _) h, by
    --> ⊢ ∑ u ∈ range (n * k), m (u / k) * m' (u % k) ≤ ↑(n * k) * (a * b)
    have pos {S f a} (h : Mean S f a) : 0 ≤ a := (integral_nonneg h.nonneg).trans h.le
    rw [sum_div_mod n k (m · * m' ·), ← sum_mul_sum, Nat.cast_mul, mul_mul_mul_comm]
    --> ⊢ (∑ i ∈ range n, m i) * ∑ j ∈ range k, m' j ≤ ↑n * a * (↑k * b)
    exact mul_le_mul le le' (sum_nonneg fun u _ => pos (hm' u)) ((sum_nonneg fun u _ => pos (hm u)).trans le)⟩

/-- The digits of a uniform number are independent. -/
theorem digits (N) {S : ℕ → Set ℕ} {f : ℕ → ℕ → Draw → ℝ} {c : ℕ → ℝ} (h : ∀ i, Mixed (S i) n (f i) (c i))
    (hS : ∀ i k, i ≠ k → Disjoint (S i) (S k)) :
    Mixed (⋃ i, S i) (n ^ N) (fun u d => ∏ i ∈ range N, f i (u / n ^ i % n) d) (∏ i ∈ range N, c i) := by
  induction N generalizing S f c with
  --> ⊢ Mixed (⋃ i, S i) (n ^ 0) (fun u d => ∏ i ∈ range 0, f i (u / n ^ i % n) d) (∏ i ∈ range 0, c i)
  | zero => exact .const (.const zero_le_one le_rfl)
  | succ N ih =>
    --> ih : ∀ {S : ℕ → Set ℕ} {f : ℕ → ℕ → Draw → ℝ} {c : ℕ → ℝ}, (∀ (i : ℕ), Mixed (S i) n (f i) (c i)) → (∀ (i k : ℕ), i ≠ k → Disjoint (S i) (S k)) → Mixed (⋃ i, S i) (n ^ N) (fun u d => ∏ i ∈ range N, f i (u / n ^ i % n) d) (∏ i ∈ range N, c i)
    --> ⊢ Mixed (⋃ i, S i) (n ^ (N + 1)) (fun u d => ∏ i ∈ range (N + 1), f i (u / n ^ i % n) d) (∏ i ∈ range (N + 1), c i)
    have := (ih (fun i => h (i + 1)) fun i k _ => hS _ _ (by omega)).mul (by simp [hS]) (h 0)
    --> this : Mixed ((⋃ i, S (i + 1)) ∪ S 0) (n ^ N * n) (fun u d => (∏ i ∈ range N, f (i + 1) (u / n / n ^ i % n) d) * f 0 (u % n) d) ((∏ i ∈ range N, c (i + 1)) * c 0)
    simpa [prod_range_succ', Nat.div_div_eq_div_mul, pow_succ, mul_comm n] using
      this.mono (S' := ⋃ i, S i) (by simp [Set.subset_iUnion]) le_rfl

end Mixed

/-- The option that the draw `u` chooses, if option `i` gets `q i` draws. It is `m` if there is none. -/
def pick (q : ℕ → ℕ) (m u : ℕ) : ℕ := ∑ i ∈ range m, if ∑ k ∈ range (i + 1), q k ≤ u then 1 else 0

theorem pick_spec (q m u) : if ∑ k ∈ range m, q k ≤ u then pick q m u = m else pick q m u < m ∧ q (pick q m u) ≠ 0 := by
  induction m with
  --> ⊢ if ∑ k ∈ range 0, q k ≤ u then pick q 0 u = 0 else pick q 0 u < 0 ∧ q (pick q 0 u) ≠ 0
  | zero => simp [pick]
  --> ih : if ∑ k ∈ range m, q k ≤ u then pick q m u = m else pick q m u < m ∧ q (pick q m u) ≠ 0
  --> ⊢ if ∑ k ∈ range (m + 1), q k ≤ u then pick q (m + 1) u = m + 1 else pick q (m + 1) u < m + 1 ∧ q (pick q (m + 1) u) ≠ 0
  | succ m ih => rw [pick, sum_range_succ _ m, sum_range_succ _ m, ← pick, sum_range_succ]; /-> ⊢ if ∑ x ∈ range m, q x + q m ≤ u then (pick q m u + if ∑ x ∈ range m, q x + q m ≤ u then 1 else 0) = m + 1 else (pick q m u + if ∑ x ∈ range m, q x + q m ≤ u then 1 else 0) < m + 1 ∧ q (pick q m u + if ∑ x ∈ range m, q x + q m ≤ u then 1 else 0) ≠ 0 -/ grind

theorem sum_pick (q m) (g : ℕ → ℝ) (r) :
    ∑ u ∈ range (∑ k ∈ range m, q k + r), g (pick q m u) = ∑ i ∈ range m, q i * g i + r * g m := by
  have late (m x) : pick q m (∑ k ∈ range m, q k + x) = m := by simpa using pick_spec q m (∑ k ∈ range m, q k + x)
  induction m generalizing r with
  --> ⊢ ∑ u ∈ range (∑ k ∈ range 0, q k + r), g (pick q 0 u) = ∑ i ∈ range 0, ↑(q i) * g i + ↑r * g 0
  | zero => simp [pick]
  | succ m ih =>
    --> ih : ∀ (r : ℕ), ∑ u ∈ range (∑ k ∈ range m, q k + r), g (pick q m u) = ∑ i ∈ range m, ↑(q i) * g i + ↑r * g m
    --> ⊢ ∑ u ∈ range (∑ k ∈ range (m + 1), q k + r), g (pick q (m + 1) u) = ∑ i ∈ range (m + 1), ↑(q i) * g i + ↑r * g (m + 1)
    simp only [sum_range_add _ _ r, late, sum_const, card_range, nsmul_eq_mul, add_left_inj]
    --> ⊢ ∑ u ∈ range (∑ k ∈ range (m + 1), q k), g (pick q (m + 1) u) = ∑ i ∈ range (m + 1), ↑(q i) * g i
    rw [sum_range_succ, sum_range_succ, ← ih]
    --> ⊢ ∑ u ∈ range (∑ x ∈ range m, q x + q m), g (pick q (m + 1) u) = ∑ u ∈ range (∑ k ∈ range m, q k + q m), g (pick q m u)
    refine sum_congr rfl fun u hu => ?_
    --> u : ℕ;  hu : u ∈ range (∑ k ∈ range m, q k + q m)  ⊢ g (pick q (m + 1) u) = g (pick q m u)
    rw [pick, sum_range_succ, sum_range_succ, if_neg (mem_range.1 hu).not_ge]; /-> ⊢ g ((∑ x ∈ range m, if ∑ k ∈ range (x + 1), q k ≤ u then 1 else 0) + 0) = g (pick q m u) -/ rfl

theorem Mixed.bet {S m} {q : ℕ → ℕ} {f : ℕ → Draw → ℝ} {c : ℕ → ℝ} {y : ℝ} (hy : 0 ≤ y) (hq : ∑ i ∈ range m, q i ≤ 65536)
    (h : ∀ i < m, (q i = 0 → 0 ≤ c i) ∧ (q i ≠ 0 → Mean S (f i) (y + 65536 * (c i / q i)))) :
    Mixed S 65536 (fun u d => if pick q m u < m then f (pick q m u) d else y) (y + ∑ i ∈ range m, c i) := by
  let g (i) := if i < m then c i / q i else 0
  refine ⟨fun u => y + 65536 * g (pick q m u), fun u => ?_, ?_⟩
  --> u : ℕ  ⊢ Mean S (… u) ((fun u => y + 65536 * g (pick q m u)) u)
  · have := pick_spec q m u
    --> this : if ∑ k ∈ range m, q k ≤ u then pick q m u = m else pick q m u < m ∧ q (pick q m u) ≠ 0
    dsimp only [g]; split_ifs with hu
    --> hu : pick q m u < m
    --> ⊢ Mean S (fun d => f (pick q m u) d) (y + 65536 * (c (pick q m u) / ↑(q (pick q m u))))
    exacts [(h _ hu).2 (by grind), .const hy (by simp)]
  --> ⊢ ∑ u ∈ range 65536, (fun u => y + 65536 * g (pick q m u)) u ≤ ↑65536 * (y + ∑ i ∈ range m, c i)
  · have := sum_pick q m g (65536 - ∑ i ∈ range m, q i)
    --> this : ∑ u ∈ range (∑ k ∈ range m, q k + (65536 - ∑ i ∈ range m, q i)), g (pick q m u) = ∑ i ∈ range m, ↑(q i) * g i + ↑(65536 - ∑ i ∈ range m, q i) * g m
    have le : ∑ i ∈ range m, q i * g i ≤ ∑ i ∈ range m, c i := sum_le_sum fun i hi => by
      --> i : ℕ;  hi : i ∈ range m  ⊢ ↑(q i) * g i ≤ c i
      rw [mem_range] at hi
      --> hi : i < m
      by_cases h0 : q i = 0 <;> simp [g, hi, h0, (h i hi).1, mul_div_cancel₀]
    rw [Nat.add_sub_cancel' hq, show g m = 0 from if_neg (by simp)] at this
    --> this : ∑ u ∈ range 65536, g (pick q m u) = ∑ i ∈ range m, ↑(q i) * g i + ↑(65536 - ∑ i ∈ range m, q i) * 0
    grw [sum_add_distrib, ← mul_sum, this, le, sum_const, card_range, nsmul_eq_mul]
    --> ⊢ ↑65536 * y + 65536 * (∑ i ∈ range m, c i + ↑(65536 - ∑ i ∈ range m, q i) * 0) ≤ ↑65536 * (y + ∑ i ∈ range m, c i)
    push_cast; /-> ⊢ 65536 * y + … ≤ 65536 * (y + ∑ i ∈ range m, c i) -/ linarith

/-- Markov's inequality for the product of the jobs. -/
theorem markov_jobs {n : ℕ} {f : ℕ → Draw → ℝ} {c : ℕ → ℝ} {x q : ℝ} {S : Set ℕ} (hq : 0 < q)
    (h : ∀ i < n, Mean S (fun d => Real.exp (f i d)) (Real.exp (c i))) (hs : q / 10 ^ 9 <
    law.real {d | x ≤ ∑ i ∈ range n, f i (part d i) + Real.log q - 9 * Real.log 10}) : x ≤ ∑ i ∈ range n, c i := by
  have m (i : Fin n) := (h i i.2).meas.mono (events_le _) le_rfl
  --> m : ∀ (i : Fin n), Measurable fun d => Real.exp (f (↑i) d)
  have e (i : Fin n) := integral_map (μ := law) (measurable_part i).aemeasurable (m i).aestronglyMeasurable
  --> e : ∀ (i : Fin n), ∫ (y : Draw), Real.exp (f (↑i) y) ∂Measure.map (fun x => part x ↑i) law = ∫ (x : Draw), Real.exp (f (↑i) (part x ↑i)) ∂law
  have p := (indep_part.precomp (Fin.val_injective (n := n))).integral_fun_prod_comp
    (fun i => (measurable_part i).aemeasurable) fun i => (m i).aestronglyMeasurable
  --> p : ∫ (ω : Draw), ∏ i, Real.exp (f (↑i) (part ω ↑i)) ∂law = ∏ i, ∫ (ω : Draw), Real.exp (f (↑i) (part ω ↑i)) ∂law
  simp only [← e, (law_part _).map_eq, ← Real.exp_sum] at p
  --> p : ∫ (ω : Draw), Real.exp (∑ x, f (↑x) (part ω ↑x)) ∂law = ∏ x, ∫ (y : Draw), Real.exp (f (↑x) y) ∂law
  have k := mul_meas_ge_le_integral_of_nonneg (.of_forall fun _ => Real.exp_nonneg _)
    (.of_integral_ne_zero (p.trans_ne (prod_pos fun (i : Fin n) _ => integral_exp_pos (h i i.2).int).ne'))
    (Real.exp (x + 9 * Real.log 10 - Real.log q))
  --> k : Real.exp (x + 9 * Real.log 10 - Real.log q) * law.real {x_1 | Real.exp (x + 9 * Real.log 10 - Real.log q) ≤ Real.exp (∑ x, f (↑x) (part x_1 ↑x))} ≤ ∫ (x : Draw), Real.exp (∑ x_1, f (↑x_1) (part x ↑x_1)) ∂law
  rw [← Real.exp_le_exp, sum_range, Real.exp_sum]
  --> ⊢ Real.exp x ≤ ∏ x, Real.exp (c ↑x)
  refine le_trans ?_ ((k.trans_eq p).trans <|
    prod_le_prod (fun i _ => integral_nonneg (h i i.2).nonneg) fun i _ => (h i i.2).le)
  --> ⊢ Real.exp x ≤ Real.exp (x + 9 * Real.log 10 - Real.log q) * law.real {x_1 | Real.exp (x + 9 * Real.log 10 - Real.log q) ≤ Real.exp (∑ x, f (↑x) (part x_1 ↑x))}
  refine le_trans ?_ (mul_le_mul_of_nonneg_left (hs.le.trans (measureReal_mono fun d hd => ?_))
    (Real.exp_nonneg _))
  --> ⊢ Real.exp x ≤ Real.exp (x + 9 * Real.log 10 - Real.log q) * (q / 10 ^ 9)
  · rw [Real.exp_sub, Real.exp_log hq, Real.exp_add, mul_comm 9, Real.exp_mul, Real.exp_log] <;> norm_num
    --> ⊢ Real.exp x ≤ Real.exp x * 1000000000 / q * (q / 1000000000)
    field_simp; /-> ⊢ 1 ≤ 1 -/ rfl
  --> d : Draw;  hd : d ∈ {d | x ≤ ∑ i ∈ range n, f i (part d i) + Real.log q - 9 * Real.log 10}
  --> ⊢ d ∈ {x_1 | Real.exp (x + 9 * Real.log 10 - Real.log q) ≤ Real.exp (∑ x, f (↑x) (part x_1 ↑x))}
  · simpa [sum_range, le_sub_iff_add_le] using hd

theorem markov_retry {n : ℕ} {f : ℕ → Draw → ℝ} {c : ℕ → ℝ} {x : ℝ} {S : Set ℕ} {s : Set Draw}
    (h : ∀ i < n, Mean S (fun d => Real.exp (f i d)) (Real.exp (c i))) (hs : 1 / 10 ^ 9 < law.real s)
    (hx : ∀ d ∈ s, let t (o) := ∑ i ∈ range n, f i (part d (o + i))
      x ≤ t 0 + Real.log 0.99 - 9 * Real.log 10 ∨ x + x ≤ t 0 + t n + Real.log 0.01 - 9 * Real.log 10) :
    x ≤ ∑ i ∈ range n, c i := by
  have two (g : ℕ → ℕ → ℝ) : ∑ i ∈ range (n + n), g (i % n) i = ∑ i ∈ range n, g i i + ∑ i ∈ range n, g i (n + i) := by
    rw [sum_range_add]; /-> ⊢ ∑ x ∈ range n, g (x % n) x + ∑ x ∈ range n, g ((n + x) % n) (n + x) = … -/ congr! 3 with i hi i hi <;> simp [Nat.mod_eq_of_lt (mem_range.1 hi)]
  by_contra no
  --> no : ¬x ≤ ∑ i ∈ range n, c i  ⊢ False
  have a := mt (markov_jobs (q := 0.99) (by norm_num) h) no
  --> a : ¬0.99 / 10 ^ 9 < law.real {d | x ≤ ∑ i ∈ range n, f i (part d i) + Real.log 0.99 - 9 * Real.log 10}
  have b := mt (markov_jobs (q := 0.01) (x := x + x) (n := n + n) (by norm_num) fun i _ => h (i % n) (Nat.mod_lt _ (by omega)))
    (by rw [two fun i _ => c i]; /-> ⊢ ¬x + x ≤ ∑ i ∈ range n, c i + ∑ i ∈ range n, c i -/ linarith)
  --> b : ¬1e-2 / 10 ^ 9 < law.real {d | x + x ≤ ∑ i ∈ range (n + n), f (i % n) (part d i) + Real.log 1e-2 - 9 * Real.log 10}
  refine hs.not_ge ((measureReal_mono fun d hd => ?_).trans <| (measureReal_union_le ..).trans <|
    (add_le_add (not_lt.1 a) (not_lt.1 b)).trans (by norm_num))
  --> d : Draw;  hd : d ∈ s
  --> ⊢ d ∈ {d | x ≤ ∑ i ∈ range n, f i (part d i) + Real.log 0.99 - 9 * Real.log 10} ∪ {d | x + x ≤ ∑ i ∈ range (n + n), f (i % n) (part d i) + Real.log 1e-2 - 9 * Real.log 10}
  simpa [two fun i k => f i (part d k)] using hx d hd

end
end XY
end

section -- RF.Kernel
/-! `Good`, the specification of a node function, and the soundness of each primitive. -/

namespace XY.K
noncomputable section
open Finset Numerics Chance MeasureTheory

local notation "OFF" => 576460752303423488

/-- Everything that the other components must supply. -/
structure Env where
  (Left Tube : ℕ → (ℝ → ℝ) → Prop)
  In : ℝ → ℕ → Prop
  U : ℕ → ℝ → ℝ
  checks : Checks
  tubes : auto.Tubes Tube k_tubes k_lo k_hi
  atoms : auto.Atoms Tube U
  all : ∀ t, In t (k_all 0)
  left : T5 auto Left (auto.Neg U k_c k_side) k_tubesL k_loL k_hiL
  s1 : S1 Left Tube In k_tubesL k_tubes k_refine
  s2 : S2' auto Tube In (auto.Pos U k_c k_side) (auto.Neg U k_c k_side) fine k_bound
  tried : ∀ x y J, k_try x y J < 4611686018427387904 → k_bound x y J = k_try x y J
  s3 : ∀ h0 h1, S3 auto Tube In (auto.Pos U k_c k_side) (auto.Neg U k_c k_side)
    fine k_zlow (k_solve · · · · · · · · · · h0 h1)

structure Node where (l0 l1 r0 r1 a g k top p0 p1 p2 J lb : ℕ)

def Node.lo (n : Node) (left : Bool) : ℕ := bif left then n.l0 else n.r0
def Node.hi (n : Node) (left : Bool) : ℕ := bif left then n.l1 else n.r1
def Node.sub (n : Node) (left : Bool) (x y b : ℕ) : Node :=
  bif left then { n with l0 := x, l1 := y, lb := b } else { n with r0 := x, r1 := y }

namespace Env
variable (E : Env)

theorem start : ∃ V : ℕ → ℝ → ℝ, (∀ j < k_n, E.Tube j (V j)) ∧ ∀ j < k_n, Ident.Mild (V j) := by
  choose! V hV using E.atoms.inhabited
  --> V : ℕ → ℝ → ℝ;  hV : ∀ j < auto.n, E.Tube j (V j)
  have e (j hj) := (E.checks.ok.into j hj _).1 ⟨le_rfl, (E.checks.ok.deg j hj).1⟩
  --> e : ∀ j < auto.n, auto.first j < 3 * auto.n ∧ auto.tgt (auto.first j) = j
  have s (j hj) := E.checks.ok.src_lt _ (e j hj).1
  --> s : ∀ j < auto.n, auto.src (auto.first j) < auto.n
  exact ⟨fun j => auto.step (k_first j) (V (k_src (k_first j))),
    fun j hj => by convert E.tubes.T2 _ (e j hj).1 _ (hV _ (s j hj)); /-> j : ℕ;  hj : j < k_n  ⊢ j = auto.tgt (auto.first j) -/ exact (e j hj).2.symm,
    fun j hj => Ident.mild_bond ((E.tubes.nice _ (s j hj) _ (hV _ (s j hj))).look _ _)⟩

abbrev model : Model := ⟨auto, E.U, E.start.choose, fine, E.checks.ok, E.checks.masses.pos, E.start.choose_spec.2⟩

theorem closed : E.model.Closed E.Tube := ⟨E.start.choose_spec.1, E.tubes.T2⟩

def H (x y : ℕ) (W : ℝ → ℝ) : ℝ :=
  2 ^ 74 * ∑ e ∈ Ico x y, fine e * Z (auto.Pos E.U k_c k_side) (auto.Neg E.U k_c k_side) e W

def Covers (x y J : ℕ) (W : ℝ → ℝ) : Prop :=
  ∀ e ∈ Ico x y, ∀ t, IsMaxAt (auto.Neg E.U k_c k_side e) W t → E.In t J

/-- `φ` is the composition of the steps along the path. -/
def T (n : Node) (φ : (ℝ → ℝ) → ℝ → ℝ) (N : ℕ) : ℝ :=
  2 ^ 62 * E.model.R N n.r0 n.r1 fun V => E.H n.l0 n.l1 (look n.a n.g (φ V))

def excess (n : Node) (φ : (ℝ → ℝ) → ℝ → ℝ) (N : ℕ) : ℝ := E.T n φ N - μ n.r0 n.r1 * val n.lb

structure Valid (n : Node) (φ : (ℝ → ℝ) → ℝ → ℝ) : Prop where
  l : n.l0 ≤ n.l1 ∧ n.l1 ≤ 3 * k_n
  r : n.r0 ≤ n.r1 ∧ n.r1 ≤ 3 * k_n
  a : n.a < 3
  g : n.g < 6
  k : n.k ≤ 48 ∧ n.top < 3 * k_n
  p : n.p0 < 16 ^ min (n.k - 16 * 0) 16 ∧ n.p1 < 16 ^ min (n.k - 16 * 1) 16 ∧
    n.p2 < 16 ^ min (n.k - 16 * 2) 16
  path : ∀ e ∈ Ico n.r0 n.r1, ∀ k p V, auto.Reach E.Tube k (k_tgt e) p V →
    auto.Reach E.Tube (n.k + k) (k_tgt (if n.k = 0 then e else n.top))
      (n.p0 + 2 ^ 64 * n.p1 + 2 ^ 128 * n.p2 + 16 ^ n.k * p) (φ V)
  J : ∀ e ∈ Ico n.r0 n.r1, ∀ V, E.Tube (k_tgt e) V → E.Covers n.l0 n.l1 n.J (look n.a n.g (φ V))
  lb : ∀ e ∈ Ico n.r0 n.r1, ∀ V, E.Tube (k_tgt e) V → val n.lb ≤ E.H n.l0 n.l1 (look n.a n.g (φ V))

end Env

/-- The indices of the random numbers that a node may use. -/
def owns (j t : ℕ) : Set ℕ := Set.range fun q => j + t * q

def Score (S : Set ℕ) (X : Draw → ℕ) (c : ℝ) : Prop :=
  Mean S (fun d => Real.exp (val (X d) / 2 ^ 40)) (Real.exp (c / 2 ^ 40))

structure Good (E : Env) (j t : ℕ) (n : Node) (w sc s : ℕ) (X : Draw → ℕ) : Prop where
  out : ∀ φ N, 0 < t → 48 ≤ N + n.k → E.Valid n φ →
    if sc = 0 then ∀ ω, Near w ω → Score (owns j t) X (ω / 2 ^ 96 * E.T n φ N)
    else Mean (owns j t) (fun d => X d) (s + w * sc / 2 ^ 96 * E.excess n φ N)

variable {E : Env} {n n' : Node} {φ : (ℝ → ℝ) → ℝ → ℝ} {V : ℝ → ℝ} {j t w sc s x y e : ℕ} {X : Draw → ℕ}

theorem Env.kpart_le {a g J} (hy : y ≤ 3 * k_n) (ha : a < 3) (hg : g < 6) (he : e < 3 * k_n)
    (hV : E.Tube (k_tgt e) V) (hJ : E.Covers x y J (look a g V)) :
    val (kpart x y J) ≤ E.H x y (look a g V) := by
  unfold kpart H; split_ifs with h
  --> h : x < y
  --> ⊢ val (k_bound x y J) ≤ 2 ^ 74 * ∑ e ∈ Ico x y, fine e * Z (auto.Pos E.U k_c k_side) (auto.Neg E.U k_c k_side) e (look a g V)
  · exact (div_le_iff₀' (by simp)).1 (E.s2 x y h hy a ha g hg _ (E.checks.edge e he).2.1 J V hV hJ)
  --> h : ¬x < y
  --> ⊢ val 576460752303423488 ≤ 2 ^ 74 * ∑ e ∈ Ico x y, fine e * Z (auto.Pos E.U k_c k_side) (auto.Neg E.U k_c k_side) e (look a g V)
  · simp [Ico_eq_empty h, val_off]

namespace Env.Valid
variable (v : E.Valid n φ)
include v

theorem top_lt (he : e ∈ Ico n.r0 n.r1) : (if n.k = 0 then e else n.top) < 3 * k_n := by
  split_ifs; /-> h✝ : n.k = 0  ⊢ e < 3 * k_n -/ exacts [(mem_Ico.1 he).2.trans_le v.r.2, v.k.2]

theorem tube (he : e ∈ Ico n.r0 n.r1) (hV : E.Tube (k_tgt e) V) :
    E.Tube (k_tgt (if n.k = 0 then e else n.top)) (φ V) :=
  (v.path e he 0 0 V hV).tube E.checks.ok E.tubes (E.checks.edge _ (v.top_lt he)).2.1

theorem part_le (hx : n.l0 ≤ x) (hy : y ≤ n.l1) (e) (he : e ∈ Ico n.r0 n.r1) (V)
    (hV : E.Tube (k_tgt e) V) : val (kpart x y n.J) ≤ E.H x y (look n.a n.g (φ V)) :=
  kpart_le (hy.trans v.l.2) v.a v.g (v.top_lt he) (v.tube he hV)
    fun i hi => v.J e he V hV i (Ico_subset_Ico hx hy hi)

theorem sub {left} (h : n.lo left ≤ x ∧ x ≤ y ∧ y ≤ n.hi left) :
    E.Valid (n.sub left x y (kpart x y n.J)) φ := by
  have s := Ico_subset_Ico h.1 h.2.2
  --> s : Ico x y ⊆ Ico (n.lo left) (n.hi left)
  cases left
  --> h : n.lo false ≤ x ∧ x ≤ y ∧ y ≤ n.hi false;  s : Ico x y ⊆ Ico (n.lo false) (n.hi false)
  --> ⊢ E.Valid (n.sub false x y (kpart x y n.J)) φ
  · exact ⟨v.l, ⟨h.2.1, h.2.2.trans v.r.2⟩, v.a, v.g, v.k, v.p, fun e he => v.path e (s he),
      fun e he => v.J e (s he), fun e he => v.lb e (s he)⟩
  --> h : n.lo true ≤ x ∧ x ≤ y ∧ y ≤ n.hi true;  s : Ico x y ⊆ Ico (n.lo true) (n.hi true)
  --> ⊢ E.Valid (n.sub true x y (kpart x y n.J)) φ
  · exact ⟨⟨h.2.1, h.2.2.trans v.l.2⟩, v.r, v.a, v.g, v.k, v.p, v.path,
      fun e he V hV i hi => v.J e he V hV i (s hi), v.part_le h.1 h.2.2⟩

theorem nonneg (N) : 0 ≤ E.excess n φ N := by
  rw [excess, sub_nonneg, T, μ, Model.R_apply, mul_assoc, sum_mul]
  --> ⊢ 2 ^ 62 * ∑ i ∈ Ico n.r0 n.r1, fine i * val n.lb ≤ 2 ^ 62 * ∑ e ∈ Ico n.r0 n.r1, E.model.m e * (E.model.Ex N (E.model.src e)) fun V => E.H n.l0 n.l1 (look n.a n.g (φ (E.model.step e V)))
  gcongr 2 with e he
  --> e : ℕ;  he : e ∈ Ico n.r0 n.r1  ⊢ fine e * val n.lb ≤ …
  have h := (mem_Ico.1 he).2.trans_le v.r.2
  --> h : e < 3 * k_n
  exact mul_le_mul_of_nonneg_left (Model.le_Ex E.closed N (E.checks.edge e h).1 fun V hV =>
    v.lb e he _ (E.tubes.T2 e h V hV)) (E.checks.masses.pos e h).le

end Env.Valid

theorem good_stop (E j t n w sc s) : Good E j t n w sc s fun _ => kstop w sc n.r0 n.r1 n.lb s := by
  refine ⟨fun φ N _ _ v => ?_⟩
  --> φ : (ℝ → ℝ) → ℝ → ℝ;  N : ℕ;  x✝¹ : 0 < t;  x✝ : 48 ≤ N + n.k;  v : E.Valid n φ
  --> ⊢ if sc = 0 then ∀ (ω : ℝ), Near w ω → Score (owns j t) (fun x => kstop w sc n.r0 n.r1 n.lb s) (ω / 2 ^ 96 * E.T n φ N) else Mean (owns j t) (fun d => ↑(kstop w sc n.r0 n.r1 n.lb s)) (↑s + ↑w * ↑sc / 2 ^ 96 * E.excess n φ N)
  have := v.nonneg N
  --> this : 0 ≤ E.excess n φ N
  unfold kstop; split_ifs
  --> h✝ : sc = 0
  --> ⊢ ∀ (ω : ℝ), Near w ω → Score (owns j t) (fun x => kscore w n.r0 n.r1 n.lb) (ω / 2 ^ 96 * E.T n φ N)
  · intro ω h
    --> ω : ℝ;  h : Near w ω
    have _ := w.cast_nonneg.trans h.1
    --> x✝ : 0 ≤ ω
    exact .const (by positivity) (by grw [kscore_le E.checks v.r h, sub_nonneg.1 this])
  --> h✝ : ¬sc = 0  ⊢ Mean (owns j t) (fun d => ↑s) (↑s + ↑w * ↑sc / 2 ^ 96 * E.excess n φ N)
  · exact .const (by positivity) (le_add_of_nonneg_right (by positivity))

theorem Good.guard {c : Prop} {i : Decidable c} (a : c → Good E j t n w sc s X) :
    Good E j t n w sc s fun d => if c then X d else kstop w sc n.r0 n.r1 n.lb s := by
  split_ifs with h; /-> h : c  ⊢ Good E j t n w sc s fun d => X d -/ exacts [a h, good_stop ..]

/-! ### Flat primitives -/

theorem Good.setJ {J} (G : Good E j t { n with J } w sc s X)
    (h : ∀ φ, E.Valid n φ → ∀ e ∈ Ico n.r0 n.r1, ∀ V, E.Tube (k_tgt e) V →
      E.Covers n.l0 n.l1 J (look n.a n.g (φ V))) : Good E j t n w sc s X :=
  ⟨fun φ N ht hN v => G.out φ N ht hN { v with J := h φ v }⟩

theorem Good.raise {lb} (G : Good E j t { n with lb } w sc (s + kgain w sc n.r0 n.r1 (n.lb - lb)) X)
    (l : lb ≤ n.lb) (h : ∀ φ, E.Valid n φ → ∀ e ∈ Ico n.r0 n.r1, ∀ V, E.Tube (k_tgt e) V →
      val lb ≤ E.H n.l0 n.l1 (look n.a n.g (φ V))) : Good E j t n w sc s X := by
  refine ⟨fun φ N ht hN v => ?_⟩
  --> φ : (ℝ → ℝ) → ℝ → ℝ;  N : ℕ;  ht : 0 < t;  hN : 48 ≤ N + n.k;  v : E.Valid n φ
  --> ⊢ if sc = 0 then ∀ (ω : ℝ), Near w ω → Score (owns j t) X (ω / 2 ^ 96 * E.T n φ N) else Mean (owns j t) (fun d => ↑(X d)) (↑s + ↑w * ↑sc / 2 ^ 96 * E.excess n φ N)
  have := G.out φ N ht hN { v with lb := h φ v }
  split_ifs at this ⊢
  --> h✝ : sc = 0
  --> this : ∀ (ω : ℝ), Near w ω → Score (owns j t) X (ω / 2 ^ 96 * E.T { l0 := n.l0, l1 := n.l1, r0 := n.r0, r1 := n.r1, a := n.a, g := n.g, k := n.k, top := n.top, p0 := n.p0, p1 := n.p1, p2 := n.p2, J := n.J, lb := lb } φ N)
  --> ⊢ ∀ (ω : ℝ), Near w ω → Score (owns j t) X (ω / 2 ^ 96 * E.T n φ N)
  · exact this
  --> h✝ : ¬sc = 0
  --> this : Mean (owns j t) (fun d => ↑(X d)) (↑(s + kgain w sc n.r0 n.r1 (n.lb - lb)) + ↑w * ↑sc / 2 ^ 96 * E.excess { l0 := n.l0, l1 := n.l1, r0 := n.r0, r1 := n.r1, a := n.a, g := n.g, k := n.k, top := n.top, p0 := n.p0, p1 := n.p1, p2 := n.p2, J := n.J, lb := lb } φ N)
  --> ⊢ Mean (owns j t) (fun d => ↑(X d)) (↑s + ↑w * ↑sc / 2 ^ 96 * E.excess n φ N)
  · refine this.mono le_rfl ?_
    --> ⊢ ↑(s + kgain w sc n.r0 n.r1 (n.lb - lb)) + ↑w * ↑sc / 2 ^ 96 * E.excess { l0 := n.l0, l1 := n.l1, r0 := n.r0, r1 := n.r1, a := n.a, g := n.g, k := n.k, top := n.top, p0 := n.p0, p1 := n.p1, p2 := n.p2, J := n.J, lb := lb } φ N ≤ ↑s + ↑w * ↑sc / 2 ^ 96 * E.excess n φ N
    grw [Nat.cast_add, kgain_le E.checks v.r]
    --> ⊢ ↑s + ↑w * ↑sc / 2 ^ 96 * (μ n.r0 n.r1 * ↑(n.lb - lb)) + … ≤ …
    push_cast [l, Env.excess, Env.T, val]; /-> ⊢ ↑s + ↑w * ↑sc / 2 ^ 96 * (μ n.r0 n.r1 * (↑n.lb - ↑lb)) + ↑w * ↑sc / 2 ^ 96 * ((2 ^ 62 * (E.model.R N n.r0 n.r1) fun V => E.H n.l0 n.l1 (look n.a n.g (φ V))) - μ n.r0 n.r1 * (2 ^ 59 - ↑lb)) ≤ ↑s + ↑w * ↑sc / 2 ^ 96 * ((2 ^ 62 * (E.model.R N n.r0 n.r1) fun V => E.H n.l0 n.l1 (look n.a n.g (φ V))) - μ n.r0 n.r1 * (2 ^ 59 - ↑n.lb)) -/ linarith

theorem val_min {c : ℝ} (a : val x ≤ c) (b : val y ≤ c) : val (min x y) ≤ c := min_rec' (val · ≤ c) a b

theorem good_refine (n : Node) (kL kR) (G : Good E j t { n with J := (if kL < k_tubesL ∧ kR < k_tubes ∧
    k_loL kL ≤ n.l0 ∧ n.l1 ≤ k_hiL kL ∧ k_lo kR ≤ (if n.k = 0 then n.r0 else n.top) ∧
    (if n.k = 0 then n.r1 else n.top + 1) ≤ k_hi kR then k_refine kL kR n.a n.g n.J else n.J) } w sc s X) :
    Good E j t n w sc s X := G.setJ fun φ v e he V hV i hi t ht => by
  --> ⊢ E.In t (if kL < k_tubesL ∧ kR < k_tubes ∧ k_loL kL ≤ n.l0 ∧ n.l1 ≤ k_hiL kL ∧ (k_lo kR ≤ if n.k = 0 then n.r0 else n.top) ∧ (if n.k = 0 then n.r1 else n.top + 1) ≤ k_hi kR then k_refine kL kR n.a n.g n.J else n.J)
  have old := v.J e he V hV i hi t ht
  --> old : E.In t n.J
  have a := mem_Ico.1 hi; have b := mem_Ico.1 he; have l := a.2.trans_le v.l.2
  --> a : n.l0 ≤ i ∧ i < n.l1;  b : n.r0 ≤ e ∧ e < n.r1;  l : i < 3 * k_n
  refine iteInduction (fun h => ?_) fun _ => old
  --> h : kL < k_tubesL ∧ kR < k_tubes ∧ k_loL kL ≤ n.l0 ∧ n.l1 ≤ k_hiL kL ∧ (k_lo kR ≤ if n.k = 0 then n.r0 else n.top) ∧ (if n.k = 0 then n.r1 else n.top + 1) ≤ k_hi kR
  --> ⊢ E.In t (k_refine kL kR n.a n.g n.J)
  exact E.s1 kL h.1 kR h.2.1 _ v.a _ v.g _ _ _ t
    (E.left kL h.1 i l (by omega) (by omega))
    (E.tubes.T3 kR h.2.1 _ (v.top_lt he) (by grind) (by grind) _ (v.tube he hV)) ht old

/-- `b` is a failure, or a lower bound on `c`. -/
def Tried (b : ℕ) (c : ℝ) : Prop := b < 4611686018427387904 → val b ≤ c

theorem Env.Valid.try_le (v : E.Valid n φ) (hx : n.l0 ≤ x) (hy : y ≤ n.l1) (he : e ∈ Ico n.r0 n.r1)
    (hV : E.Tube (k_tgt e) V) : Tried (ktry x y n.J) (E.H x y (look n.a n.g (φ V))) := fun h => by
  --> ⊢ val (ktry x y n.J) ≤ E.H x y (look n.a n.g (φ V))
  convert v.part_le hx hy e he V hV using 2
  --> ⊢ ktry x y n.J = kpart x y n.J
  unfold ktry kpart at *; split_ifs at h ⊢; /-> h✝ : x < y;  h : k_try x y n.J < 4611686018427387904  ⊢ k_try x y n.J = k_bound x y n.J -/ exacts [(E.tried _ _ _ h).symm, rfl]

theorem Tried.better {c} (h : Tried y c) (a : val x ≤ c) : val (kbetter x y) ≤ c :=
  iteInduction (motive := (val · ≤ c)) (fun l => val_min a (h l)) fun _ => a

theorem kbetter_le : kbetter x y ≤ x := by unfold kbetter; /-> ⊢ (if y < 4611686018427387904 then min x y else x) ≤ x -/ split_ifs <;> simp

theorem good_bound (n : Node) (G : let lb := kbetter n.lb (ktry n.l0 n.l1 n.J)
    Good E j t { n with lb } w sc (s + kgain w sc n.r0 n.r1 (n.lb - lb)) X) : Good E j t n w sc s X :=
  G.raise kbetter_le fun _ v e he V hV => (v.try_le le_rfl le_rfl he hV).better (v.lb e he V hV)

theorem good_solve (n : Node) (h0 h1) (G :
    let z := if n.l0 < n.l1 ∧ (n.k ≠ 0 ∨ n.r1 ≤ k_first (k_tgt n.r0 + 1)) then
      k_solve n.l0 n.l1 n.a n.g (k_tgt (if n.k = 0 then n.r0 else n.top)) n.k n.p0 n.p1 n.p2 n.J h0 h1 else 1152921504606846976
    let lb := kbetter n.lb (if z < 1152921504606846976 then k_zlow z else 4611686018427387904)
    Good E j t { n with lb } w sc (s + kgain w sc n.r0 n.r1 (n.lb - lb)) X) : Good E j t n w sc s X := by
  refine G.raise kbetter_le fun φ v e he V hV => Tried.better ?_ (v.lb e he V hV)
  --> φ : (ℝ → ℝ) → ℝ → ℝ;  v : E.Valid n φ;  e : ℕ;  he : e ∈ Ico n.r0 n.r1;  V : ℝ → ℝ
  --> hV : E.Tube (k_tgt e) V  ⊢ (long)
  refine iteInduction (motive := (Tried · _)) (fun small low => ?_) fun _ h => h.false.elim
  --> small : (if n.l0 < n.l1 ∧ (n.k ≠ 0 ∨ n.r1 ≤ k_first (k_tgt n.r0 + 1)) then k_solve n.l0 n.l1 n.a n.g (k_tgt (if n.k = 0 then n.r0 else n.top)) n.k n.p0 n.p1 n.p2 n.J h0 h1 else 1152921504606846976) < 1152921504606846976
  --> low : k_zlow (if n.l0 < n.l1 ∧ (n.k ≠ 0 ∨ n.r1 ≤ k_first (k_tgt n.r0 + 1)) then k_solve n.l0 n.l1 n.a n.g (k_tgt (if n.k = 0 then n.r0 else n.top)) n.k n.p0 n.p1 n.p2 n.J h0 h1 else 1152921504606846976) < 4611686018427387904
  --> ⊢ val (k_zlow (if n.l0 < n.l1 ∧ (n.k ≠ 0 ∨ n.r1 ≤ k_first (k_tgt n.r0 + 1)) then k_solve n.l0 n.l1 n.a n.g (k_tgt (if n.k = 0 then n.r0 else n.top)) n.k n.p0 n.p1 n.p2 n.J h0 h1 else 1152921504606846976)) ≤ E.H n.l0 n.l1 (look n.a n.g (φ V))
  have h := (ite_ne_right_iff.1 small.ne).1
  --> h : n.l0 < n.l1 ∧ (n.k ≠ 0 ∨ n.r1 ≤ k_first (k_tgt n.r0 + 1))
  have top : k_tgt (if n.k = 0 then n.r0 else n.top) = k_tgt (if n.k = 0 then e else n.top) := by
    have := v.r; rw [mem_Ico] at he
    --> he : n.r0 ≤ e ∧ e < n.r1;  this : n.r0 ≤ n.r1 ∧ n.r1 ≤ 3 * k_n
    have c := E.checks.edge n.r0 (by omega)
    --> c : k_src n.r0 < k_n ∧ k_tgt n.r0 < k_n ∧ k_a n.r0 < 3 ∧ k_g n.r0 < 6 ∧ k_first (k_tgt n.r0) ≤ n.r0 ∧ n.r0 < k_first (k_tgt n.r0 + 1) ∧ k_cum n.r0 < k_cum (n.r0 + 1)
    split_ifs; /-> h✝ : n.k = 0  ⊢ k_tgt n.r0 = k_tgt e -/ exacts [((E.checks.ok.into _ c.2.1 e).1 (by dsimp; omega)).2.symm, rfl]
  refine (div_le_iff₀' (by simp)).1 (E.s3 h0 h1 _ _ h.1 v.l.2 _ v.a _ v.g _ (E.checks.edge _ (v.top_lt he)).2.1 _ v.k.1
    n.p0 ?_ n.p1 ?_ n.p2 ?_ n.J _ (v.path e he 0 0 V hV) (v.J e he V hV) _ small (by rw [if_pos h, top]) low)
  --> ⊢ n.p0 < 2 ^ 64
  all_goals
    have p := v.p
    grw [min_le_right, min_le_right, min_le_right] at p <;> omega

theorem kpush_spec {p i k : ℕ} (h : p < 16 ^ min (k - 16 * i) 16) (hd : e - k_first (k_tgt e) < 16) :
    kpush p i k e < 16 ^ min (k + 1 - 16 * i) 16 ∧ 16 ^ (16 * i) * kpush p i k e =
      16 ^ (16 * i) * p + if k / 16 = i then 16 ^ k * (e - k_first (k_tgt e)) else 0 := by
  unfold kpush kpow; split_ifs with hk
  --> hk : k / 16 = i
  --> ⊢ p + 16 ^ (k % 16) * (e - k_first (k_tgt e)) < 16 ^ min (k + 1 - 16 * i) 16 ∧ 16 ^ (16 * i) * (p + 16 ^ (k % 16) * (e - k_first (k_tgt e))) = 16 ^ (16 * i) * p + 16 ^ k * (e - k_first (k_tgt e))
  · rw [show min (k - 16 * i) 16 = k % 16 by omega] at h
    --> h : p < 16 ^ (k % 16)
    rw [show min (k + 1 - 16 * i) 16 = k % 16 + 1 by omega, pow_succ, mul_add, ← mul_assoc, ← pow_add,
      ← hk, Nat.div_add_mod]
    --> ⊢ … < 16 ^ (k % 16) * 16 ∧ 16 ^ (16 * (k / 16)) * p + 16 ^ k * (e - k_first (k_tgt e)) = 16 ^ (16 * (k / 16)) * p + 16 ^ k * (e - k_first (k_tgt e))
    exact ⟨by nlinarith, rfl⟩
  --> hk : ¬k / 16 = i  ⊢ p < 16 ^ min (k + 1 - 16 * i) 16 ∧ 16 ^ (16 * i) * p = 16 ^ (16 * i) * p + 0
  · exact ⟨h.trans_le (Nat.pow_le_pow_right (by simp) (by omega)), rfl⟩

theorem third_spec (w : ℕ) {ρ : ℝ}
    (h : -(1 / 17592186044416) ≤ ρ * 3 - 1 ∧ ρ * 3 - 1 ≤ 1 / 17592186044416) :
    let w' := (w - (w / 17592186044416 + 1)) / 3
    w' ≤ w * ρ ∧ ∀ ω, Near w ω → Near w' (ω * ρ) := by
  intro w'
  --> w' : ℕ  ⊢ ↑w' ≤ ↑w * ρ ∧ ∀ (ω : ℝ), Near w ω → Near w' (ω * ρ)
  have a : 2 ^ 44 * 3 * w' + w ≤ 2 ^ 44 * w ∧ 2 ^ 44 * w ≤ 2 ^ 44 * (3 * w' + 3) + w := by omega
  rify at a
  --> a : 2 ^ 44 * 3 * ↑w' + ↑w ≤ 2 ^ 44 * ↑w ∧ 2 ^ 44 * ↑w ≤ 2 ^ 44 * (3 * ↑w' + 3) + ↑w
  have b : w' ≤ w * ρ := by nlinarith [w.cast_nonneg (α := ℝ)]
  refine ⟨b, fun ω ⟨h1, h2, h3⟩ => ?_⟩
  --> ω : ℝ;  x✝ : Near w ω;  h1 : ↑w ≤ ω;  h2 : ω ≤ ↑w + 5;  h3 : ω ≤ 2 ^ 44
  have := w.cast_nonneg.trans h1
  --> this : 0 ≤ ω
  refine ⟨?_, ?_, ?_⟩ <;> nlinarith

theorem good_descend (n : Node) (G :
    let go := if n.r1 = n.r0 + 1 ∧ n.k < 48 then 1 else 0
    let f (x y : ℕ) := if go = 1 then x else y
    Good E j t ⟨n.l0, n.l1, f (k_first (k_src n.r0)) n.r0, f (k_first (k_src n.r0 + 1)) n.r1, n.a, n.g,
      f (n.k + 1) n.k, f (if n.k = 0 then n.r0 else n.top) n.top, f (kpush n.p0 0 n.k n.r0) n.p0,
      f (kpush n.p1 1 n.k n.r0) n.p1, f (kpush n.p2 2 n.k n.r0) n.p2, n.J, n.lb⟩
      (f ((w - (w / 17592186044416 + 1)) / 3) w) sc s X) : Good E j t n w sc s X := by
  by_cases h : n.r1 = n.r0 + 1 ∧ n.k < 48
  on_goal 2 => rw [if_neg h] at G; /-> G : let go := 0; …;  h : ¬(n.r1 = n.r0 + 1 ∧ n.k < 48) -/ exact G
  --> h : n.r1 = n.r0 + 1 ∧ n.k < 48
  simp only [if_pos h, if_true] at G
  --> G : Good E j t { l0 := n.l0, l1 := n.l1, r0 := k_first (k_src n.r0), r1 := k_first (k_src n.r0 + 1), a := n.a, g := n.g, k := n.k + 1, top := if n.k = 0 then n.r0 else n.top, p0 := kpush n.p0 0 n.k n.r0, p1 := kpush n.p1 1 n.k n.r0, p2 := kpush n.p2 2 n.k n.r0, J := n.J, lb := n.lb } … sc s X
  refine ⟨fun φ N ht hN v => ?_⟩
  --> φ : (ℝ → ℝ) → ℝ → ℝ;  N : ℕ;  ht : 0 < t;  hN : 48 ≤ N + n.k;  v : E.Valid n φ
  --> ⊢ if sc = 0 then ∀ (ω : ℝ), Near w ω → Score (owns j t) X (ω / 2 ^ 96 * E.T n φ N) else Mean (owns j t) (fun d => ↑(X d)) (↑s + ↑w * ↑sc / 2 ^ 96 * E.excess n φ N)
  obtain _ | N := N
  --> hN : 48 ≤ 0 + n.k
  --> ⊢ if sc = 0 then ∀ (ω : ℝ), Near w ω → Score (owns j t) X (ω / 2 ^ 96 * E.T n φ 0) else Mean (owns j t) (fun d => ↑(X d)) (↑s + ↑w * ↑sc / 2 ^ 96 * E.excess n φ 0)
  · omega
  --> hN : 48 ≤ N + 1 + n.k
  --> ⊢ if sc = 0 then ∀ (ω : ℝ), Near w ω → Score (owns j t) X (ω / 2 ^ 96 * E.T n φ (N + 1)) else Mean (owns j t) (fun d => ↑(X d)) (↑s + ↑w * ↑sc / 2 ^ 96 * E.excess n φ (N + 1))
  have he : n.r0 ∈ Ico n.r0 n.r1 := by simp [h.1]
  have l := (mem_Ico.1 he).2.trans_le v.r.2
  --> l : n.r0 < 3 * k_n
  have c := E.checks.edge _ l
  --> c : k_src n.r0 < k_n ∧ k_tgt n.r0 < k_n ∧ k_a n.r0 < 3 ∧ k_g n.r0 < 6 ∧ k_first (k_tgt n.r0) ≤ n.r0 ∧ n.r0 < k_first (k_tgt n.r0 + 1) ∧ k_cum n.r0 < k_cum (n.r0 + 1)
  have c1 := E.checks.cell _ c.1
  --> c1 : k_first (k_src n.r0) < k_first (k_src n.r0 + 1) ∧ k_first (k_src n.r0 + 1) ≤ k_first (k_src n.r0) + 15 ∧ ∀ i < k_first (k_src n.r0 + 1) - k_first (k_src n.r0), k_first (k_src n.r0) + i < 3 * k_n ∧ k_tgt (k_first (k_src n.r0) + i) = k_src n.r0
  have hd : n.r0 - k_first (k_tgt n.r0) < 16 := by have := (E.checks.cell _ c.2.1).2.1; /-> this : k_first (k_tgt n.r0 + 1) ≤ k_first (k_tgt n.r0) + 15 -/ omega
  have tg {e} (he) : k_tgt e = k_src n.r0 := ((E.model.mem_into c.1).1 he).2
  have p0 := kpush_spec v.p.1 hd; have p1 := kpush_spec v.p.2.1 hd; have p2 := kpush_spec v.p.2.2 hd
  --> p0 : kpush n.p0 0 n.k n.r0 < 16 ^ min (n.k + 1 - 16 * 0) 16 ∧ 16 ^ (16 * 0) * kpush n.p0 0 n.k n.r0 = 16 ^ (16 * 0) * n.p0 + if n.k / 16 = 0 then 16 ^ n.k * (n.r0 - k_first (k_tgt n.r0)) else 0
  --> p1 : kpush n.p1 1 n.k n.r0 < 16 ^ min (n.k + 1 - 16 * 1) 16 ∧ 16 ^ (16 * 1) * kpush n.p1 1 n.k n.r0 = 16 ^ (16 * 1) * n.p1 + if n.k / 16 = 1 then 16 ^ n.k * (n.r0 - k_first (k_tgt n.r0)) else 0
  --> p2 : kpush n.p2 2 n.k n.r0 < 16 ^ min (n.k + 1 - 16 * 2) 16 ∧ 16 ^ (16 * 2) * kpush n.p2 2 n.k n.r0 = 16 ^ (16 * 2) * n.p2 + if n.k / 16 = 2 then 16 ^ n.k * (n.r0 - k_first (k_tgt n.r0)) else 0
  refine (fun v' => (fun G => ?_) (G.out (fun V => φ (auto.step n.r0 V)) N ht (by dsimp; omega) v'))
    ⟨v.l, ⟨c1.1.le, ?_⟩, v.a, v.g, ⟨h.2, v.top_lt he⟩, ⟨p0.1, p1.1, p2.1⟩, fun e h' k p V hV => ?_,
      fun e h' V hV => v.J _ he _ (E.tubes.T2 _ l V (by rwa [tg h'] at hV)),
      fun e h' V hV => v.lb _ he _ (E.tubes.T2 _ l V (by rwa [tg h'] at hV))⟩
  --> v' : E.Valid { l0 := n.l0, l1 := n.l1, r0 := k_first (k_src n.r0), r1 := k_first (k_src n.r0 + 1), a := n.a, g := n.g, k := n.k + 1, top := if n.k = 0 then n.r0 else n.top, p0 := kpush n.p0 0 n.k n.r0, p1 := kpush n.p1 1 n.k n.r0, p2 := kpush n.p2 2 n.k n.r0, J := n.J, lb := n.lb } fun V => φ (auto.step n.r0 V)
  · have pos := E.model.mc_pos c.1
    --> pos : 0 < E.model.mc (k_src n.r0)
    obtain ⟨ρ, hρ⟩ : ∃ ρ, fine n.r0 = ρ * E.model.mc (k_src n.r0) := ⟨_, (div_mul_cancel₀ _ pos.ne').symm⟩
    have k := E.checks.third _ l
    --> k : |fine n.r0 / kthird n.r0 - 1| ≤ 1 / 17592186044416
    have mc : E.model.mc (k_src n.r0) = _ := sum_fine c1.1.le
    --> mc : E.model.mc (k_src n.r0) = kfine (E.model.first (k_src n.r0 + 1)) - kfine (E.model.first (k_src n.r0))
    rw [kthird, ← mc, hρ, mul_div_assoc, div_div_cancel₀ pos.ne', abs_le] at k
    --> k : -(1 / 17592186044416) ≤ ρ * 3 - 1 ∧ ρ * 3 - 1 ≤ 1 / 17592186044416
    obtain ⟨a, b⟩ := third_spec w k
    --> a : ↑((w - (w / 17592186044416 + 1)) / 3) ≤ ↑w * ρ
    --> b : ∀ (ω : ℝ), Near w ω → Near ((w - (w / 17592186044416 + 1)) / 3) (ω * ρ)
    have nn := v'.nonneg N
    --> nn : 0 ≤ E.excess { l0 := n.l0, l1 := n.l1, r0 := k_first (k_src n.r0), r1 := k_first (k_src n.r0 + 1), a := n.a, g := n.g, k := n.k + 1, top := if n.k = 0 then n.r0 else n.top, p0 := kpush n.p0 0 n.k n.r0, p1 := kpush n.p1 1 n.k n.r0, p2 := kpush n.p2 2 n.k n.r0, J := n.J, lb := n.lb } (fun V => φ (auto.step n.r0 V)) N
    have ex := E.model.Ex_succ c.1 N fun V => E.H n.l0 n.l1 (look n.a n.g (φ (auto.step n.r0 V)))
    --> ex : (E.model.mc (k_src n.r0) * (E.model.Ex (N + 1) (k_src n.r0)) fun V => E.H n.l0 n.l1 (look n.a n.g (φ (auto.step n.r0 V)))) = (E.model.R N (E.model.first (k_src n.r0)) (E.model.first (k_src n.r0 + 1))) fun V => E.H n.l0 n.l1 (look n.a n.g (φ (auto.step n.r0 V)))
    simp only [Env.excess, Env.T, μ, ← ex, h.1, Model.R_apply _ (N + 1), Nat.Ico_succ_singleton,
      sum_singleton, hρ, Model.mc, Model.mass] at G nn ⊢
    --> nn : 0 ≤ 2 ^ 62 * ((∑ x ∈ Ico (k_first (k_src n.r0)) (k_first (k_src n.r0 + 1)), fine x) * (E.model.Ex (N + 1) (k_src n.r0)) fun V => E.H n.l0 n.l1 (look n.a n.g (φ (auto.step n.r0 V)))) - (2 ^ 62 * ∑ x ∈ Ico (k_first (k_src n.r0)) (k_first (k_src n.r0 + 1)), fine x) * val n.lb
    --> ⊢ (long)
    split_ifs at G ⊢
    --> h✝ : sc = 0
    --> G : ∀ (ω : ℝ), Near … ω → Score (owns j t) X (ω / 2 ^ 96 * (2 ^ 62 * ((∑ x ∈ Ico (k_first (k_src n.r0)) (k_first (k_src n.r0 + 1)), fine x) * (E.model.Ex (N + 1) (k_src n.r0)) fun V => E.H n.l0 n.l1 (look n.a n.g (φ (auto.step n.r0 V))))))
    --> ⊢ ∀ (ω : ℝ), Near w ω → Score (owns j t) X (ω / 2 ^ 96 * (2 ^ 62 * ((ρ * ∑ x ∈ Ico (k_first (k_src n.r0)) (k_first (k_src n.r0 + 1)), fine x) * (E.model.Ex (N + 1) (k_src n.r0)) fun V => E.H n.l0 n.l1 (look n.a n.g (φ (auto.step n.r0 V))))))
    · intro ω hω; convert G _ (b ω hω) using 1; /-> ω : ℝ;  hω : Near w ω  ⊢ ω / 2 ^ 96 * … = ω * ρ / 2 ^ 96 * (2 ^ 62 * ((∑ x ∈ Ico (k_first (k_src n.r0)) (k_first (k_src n.r0 + 1)), fine x) * (E.model.Ex (N + 1) (k_src n.r0)) fun V => E.H n.l0 n.l1 (look n.a n.g (φ (auto.step n.r0 V))))) -/ ring
    --> h✝ : ¬sc = 0
    --> G : Mean (owns j t) (fun d => ↑(X d)) (↑s + ↑… * ↑sc / 2 ^ 96 * (2 ^ 62 * ((∑ x ∈ Ico (k_first (k_src n.r0)) (k_first (k_src n.r0 + 1)), fine x) * (E.model.Ex (N + 1) (k_src n.r0)) fun V => E.H n.l0 n.l1 (look n.a n.g (φ (auto.step n.r0 V)))) - (2 ^ 62 * ∑ x ∈ Ico (k_first (k_src n.r0)) (k_first (k_src n.r0 + 1)), fine x) * val n.lb))
    --> ⊢ Mean (owns j t) (fun d => ↑(X d)) (↑s + ↑w * ↑sc / 2 ^ 96 * (2 ^ 62 * ((ρ * ∑ x ∈ Ico (k_first (k_src n.r0)) (k_first (k_src n.r0 + 1)), fine x) * (E.model.Ex (N + 1) (k_src n.r0)) fun V => E.H n.l0 n.l1 (look n.a n.g (φ (auto.step n.r0 V)))) - 2 ^ 62 * (ρ * ∑ x ∈ Ico (k_first (k_src n.r0)) (k_first (k_src n.r0 + 1)), fine x) * val n.lb))
    · exact G.mono le_rfl (by grw [a]; /-> ⊢ ↑s + ↑w * ρ * ↑sc / 2 ^ 96 * (2 ^ 62 * ((∑ x ∈ …, fine x) * …) - (2 ^ 62 * …) * val n.lb) ≤ ↑s + ↑w * ↑sc / 2 ^ 96 * (2 ^ 62 * ((ρ * ∑ x ∈ Ico (k_first (k_src n.r0)) (k_first (k_src n.r0 + 1)), fine x) * (E.model.Ex (N + 1) (k_src n.r0)) fun V => E.H n.l0 n.l1 (look n.a n.g (φ (auto.step n.r0 V)))) - 2 ^ 62 * (ρ * ∑ x ∈ Ico (k_first (k_src n.r0)) (k_first (k_src n.r0 + 1)), fine x) * val n.lb) -/ linarith)
  --> ⊢ { l0 := n.l0, l1 := n.l1, r0 := k_first (k_src n.r0), r1 := k_first (k_src n.r0 + 1), a := n.a, g := n.g, k := n.k + 1, top := if n.k = 0 then n.r0 else n.top, p0 := kpush n.p0 0 n.k n.r0, p1 := kpush n.p1 1 n.k n.r0, p2 := kpush n.p2 2 n.k n.r0, J := n.J, lb := n.lb }.r1 ≤ 3 * k_n
  · have := c1.2.2 (k_first (k_src n.r0 + 1) - k_first (k_src n.r0) - 1); dsimp; /-> this : k_first (k_src n.r0 + 1) - k_first (k_src n.r0) - 1 < k_first (k_src n.r0 + 1) - k_first (k_src n.r0) → k_first (k_src n.r0) + (k_first (k_src n.r0 + 1) - k_first (k_src n.r0) - 1) < 3 * k_n ∧ k_tgt (k_first (k_src n.r0) + (k_first (k_src n.r0 + 1) - k_first (k_src n.r0) - 1)) = k_src n.r0  ⊢ k_first (k_src n.r0 + 1) ≤ 3 * k_n -/ omega
  --> e k p : ℕ;  V : ℝ → ℝ;  hV : auto.Reach E.Tube k (k_tgt e) p V  ⊢ (long)
  · convert v.path _ he (k + 1) (n.r0 - k_first (k_tgt n.r0) + 16 * p) (auto.step n.r0 V) (by
      --> ⊢ auto.Reach E.Tube (k + 1) (k_tgt n.r0) (n.r0 - k_first (k_tgt n.r0) + 16 * p) (auto.step n.r0 V)
      rw [Auto.Reach, show auto.first _ + _ % 16 = n.r0 by dsimp; omega, show (_ + 16 * p) / 16 = p by omega]
      --> ⊢ n.r0 < auto.first (k_tgt n.r0 + 1) ∧ ∃ V', auto.Reach E.Tube k (auto.src n.r0) p V' ∧ auto.step n.r0 V = auto.step n.r0 V'
      exact ⟨by dsimp; omega, V, by rwa [tg h'] at hV, rfl⟩) using 1
    --> ⊢ { l0 := n.l0, l1 := n.l1, r0 := k_first (k_src n.r0), r1 := k_first (k_src n.r0 + 1), a := n.a, g := n.g, k := n.k + 1, top := if n.k = 0 then n.r0 else n.top, p0 := kpush n.p0 0 n.k n.r0, p1 := kpush n.p1 1 n.k n.r0, p2 := kpush n.p2 2 n.k n.r0, J := n.J, lb := n.lb }.k + k = n.k + (k + 1)
    · dsimp; /-> ⊢ n.k + 1 + k = n.k + (k + 1) -/ omega
    · rfl
    · simp only [mul_add, pow_succ 16 n.k, mul_assoc]
      --> ⊢ kpush n.p0 0 n.k n.r0 + 2 ^ 64 * kpush n.p1 1 n.k n.r0 + 2 ^ 128 * kpush n.p2 2 n.k n.r0 + 16 ^ n.k * (16 * p) = n.p0 + 2 ^ 64 * n.p1 + 2 ^ 128 * n.p2 + (16 ^ n.k * (n.r0 - k_first (k_tgt n.r0)) + 16 ^ n.k * (16 * p))
      split_ifs at p0 p1 p2 <;> omega

open Lean Elab Tactic in
/-- `exact`, checked by the kernel alone. -/
elab "kernel_exact " t:term : tactic => closeMainGoalUsing `kernel_exact fun _ _ => elabTerm t none

/-! ### The main theorem -/

def job (i : ℕ) : Node :=
  let l := i / 18 / k_nR; let r := i / 18 % k_nR
  ⟨k_cutL l, k_cutL (l + 1), k_cutR r, k_cutR (r + 1), i % 18 / 6, i % 18 % 6, 0, 0, 0, 0, 0, k_all 0,
    kpart (k_cutL l) (k_cutL (l + 1)) (k_all 0)⟩

def Cuts (c : ℕ → ℕ) (n : ℕ) : Prop := c 0 = 0 ∧ c n = 3 * k_n ∧ ∀ i < n, c i ≤ c (i + 1) ∧ c (i + 1) ≤ 3 * k_n

theorem Cuts.sum {c n} (h : Cuts c n) (f : ℕ → ℝ) :
    ∑ i ∈ range n, ∑ e ∈ Ico (c i) (c (i + 1)), f e = ∑ e ∈ Ico 0 (3 * k_n), f e := by
  rw [sum_congr rfl fun i hi => sum_Ico_eq_sub f (h.2.2 i (mem_range.1 hi)).1,
    sum_range_sub fun i => ∑ e ∈ range (c i), f e]
  --> ⊢ ∑ e ∈ range (c n), f e - ∑ e ∈ range (c 0), f e = ∑ e ∈ Ico 0 (3 * k_n), f e
  simp [h.1, h.2.1]

theorem sum_jobs (E : Env) (hL : Cuts k_cutL k_nL) (hR : Cuts k_cutR k_nR) (N) :
    ∑ i ∈ range (k_nL * k_nR * 18), E.T (job i) id N = 2 ^ 136 * ∑ a ∈ range 3, ∑ g ∈ range 6,
      E.model.R N 0 (3 * k_n) fun V => ∑ e ∈ Ico 0 (3 * k_n),
        fine e * Z (auto.Pos E.U k_c k_side) (auto.Neg E.U k_c k_side) e (look a g V) := by
  let f (l r a g) := 2 ^ 62 * E.model.R N (k_cutR r) (k_cutR (r + 1)) fun V =>
    E.H (k_cutL l) (k_cutL (l + 1)) (look a g V)
  refine (sum_div_mod _ 18 fun x y => f (x / k_nR) (x % k_nR) (y / 6) (y % 6)).trans <| sum_comm.trans <|
    (sum_div_mod 3 6 fun a g => ∑ x ∈ range _, f (x / k_nR) (x % k_nR) a g).trans ?_
  --> ⊢ ∑ x ∈ range 3, ∑ y ∈ range 6, ∑ x_1 ∈ range (k_nL * k_nR), f (x_1 / k_nR) (x_1 % k_nR) x y = …
  simp only [mul_sum]; congr! 2 with a _ g _
  --> a : ℕ;  a✝¹ : a ∈ range 3;  g : ℕ;  a✝ : g ∈ range 6
  --> ⊢ ∑ x ∈ range (k_nL * k_nR), f (x / k_nR) (x % k_nR) a g = 2 ^ 136 * …
  rw [sum_div_mod _ _ (f · · a g), pow_add 2 62 74, mul_assoc, ← smul_eq_mul (2 ^ 74), ← map_smul]
  --> ⊢ ∑ x ∈ range k_nL, ∑ y ∈ range k_nR, f x y a g = 2 ^ 62 * (E.model.R N 0 (3 * k_n)) (2 ^ 74 • …)
  simp only [f, ← mul_sum, Model.R_apply, hR.sum]
  --> ⊢ (2 ^ 62 * ∑ i ∈ range k_nL, ∑ x ∈ Ico 0 (3 * k_n), fine x * (E.model.Ex N (k_src x)) fun V => E.H (k_cutL i) (k_cutL (i + 1)) (look a g (auto.step x V))) = 2 ^ 62 * ∑ x ∈ Ico 0 (3 * k_n), fine x * (E.model.Ex N (k_src x)) fun V => … (auto.step x V)
  rw [sum_comm]; simp only [← mul_sum, ← map_sum, sum_fn, Env.H, hL.sum]; /-> ⊢ (2 ^ 62 * ∑ y ∈ Ico 0 (3 * k_n), fine y * (E.model.Ex N (k_src y)) fun a_1 => 2 ^ 74 * ∑ e ∈ Ico 0 (3 * k_n), fine e * Z (auto.Pos E.U k_c k_side) (auto.Neg E.U k_c k_side) e (look a g (auto.step y a_1))) = … -/ rfl

theorem final (E : Env) (hL : Cuts k_cutL k_nL) (hR : Cuts k_cutR k_nR)
    (hw : 0 < k_w ∧ k_w ≤ 17592186044416) {X : ℕ → Draw → ℕ} (G : ∀ i, Good E 0 1 (job i) k_w 0 0 (X i))
    {s b} (hs : 1 / 10 ^ 9 < law.real s) (h : ∀ d ∈ s,
      let t (o) := ∑ i ∈ range (k_nL * k_nR * 18), (OFF - (X i (part d (o + i)) : ℝ)) / 1099511627776
      ∃ x, (x = t 0 + Real.log 0.99 ∨ x = (t 0 + t (k_nL * k_nR * 18) + Real.log 0.01 + 9 * Real.log 10) / 2) ∧
        Model.sign k_side * b ≤ Model.sign k_side * kfinal x) :
    Model.sign k_side * b ≤ Model.sign k_side * value := by
  have M : E.model.total = kM := sum_range_sub kfine _
  have hM : 0 < kM := M ▸ sum_pos (fun e he => E.model.m_pos e (mem_range.1 he))
    ⟨0, by simpa using E.checks.size.1⟩
  have D : E.model.defect = kdefect := sum_congr rfl fun e he => by
    --> e : ℕ;  he : e ∈ range (3 * k_n)
    --> ⊢ |E.model.m e - E.model.mc (E.model.src e) / 3| = |kfine (e + 1) - kfine e - kthird e|
    rw [kthird, ← sum_fine (E.checks.cell _ (E.checks.edge e (mem_range.1 he)).1).1.le]; /-> ⊢ … = |kfine (e + 1) - kfine e - (∑ e ∈ Ico (k_first (k_src e)) (k_first (k_src e + 1)), fine e) / 3| -/ rfl
  have w0 := hw.1
  --> w0 : 0 < k_w
  let L := (Model.sign k_side * (b * kM - kbase) + 260 * kdefect) * kM
  have := E.model.identity (fun j hj => ⟨E.atoms.nice j hj, E.atoms.abs_le j hj⟩) (M ▸ hM)
    (c := k_c) (side := k_side) (N₀ := 48) (L := L) fun N hN => ?_
  --> this : E.model.total * (Model.sign k_side * ∑ e ∈ range (3 * E.model.n), E.model.m e * k_c e - 260 * E.model.defect) + L ≤ E.model.total ^ 2 * (Model.sign k_side * value)
  · rw [M, D, show ∑ e ∈ range (3 * E.model.n), E.model.m e * k_c e = kbase from rfl] at this
    --> this : kM * (Model.sign k_side * kbase - 260 * kdefect) + L ≤ kM ^ 2 * (Model.sign k_side * value)
    exact le_of_mul_le_mul_left (by linarith) (sq_pos_of_pos hM)
  --> N : ℕ;  hN : N ≥ 48
  --> ⊢ 18 * L ≤ ∑ a ∈ range 3, ∑ g ∈ range 6, (E.model.R N 0 (3 * E.model.n)) fun V => ∑ e ∈ Ico 0 (3 * E.model.n), E.model.m e * Z (E.model.Pos E.model.U k_c k_side) (E.model.Neg E.model.U k_c k_side) e (look a g V)
  have := markov_retry (x := k_w * (18 * L)) (n := k_nL * k_nR * 18) (fun i hi =>
    (G i).out id N one_pos hN ?_ k_w ⟨le_rfl, by simp, mod_cast hw.2⟩) hs fun d hd => ?_
  --> this : ↑k_w * (18 * L) ≤ ∑ i ∈ range (k_nL * k_nR * 18), ↑k_w / 2 ^ 96 * E.T (job i) id N / 2 ^ 40
  · rw [← sum_div, ← mul_sum, sum_jobs E hL hR] at this
    --> this : ↑k_w * (18 * L) ≤ ↑k_w / 2 ^ 96 * (2 ^ 136 * ∑ a ∈ range 3, ∑ g ∈ range 6, (E.model.R N 0 (3 * k_n)) fun V => ∑ e ∈ Ico 0 (3 * k_n), fine e * Z (auto.Pos E.U k_c k_side) (auto.Neg E.U k_c k_side) e (look a g V)) / 2 ^ 40
    exact le_of_mul_le_mul_left (this.trans_eq (by ring)) (by positivity)
  --> i : ℕ;  hi : i < k_nL * k_nR * 18  ⊢ E.Valid (job i) id
  · have r := hR.2.2 (i / 18 % k_nR) (Nat.mod_lt _ (Nat.pos_of_ne_zero fun h => by simp [h] at hi))
    --> r : k_cutR (i / 18 % k_nR) ≤ k_cutR (i / 18 % k_nR + 1) ∧ k_cutR (i / 18 % k_nR + 1) ≤ 3 * k_n
    have l := hL.2.2 (i / 18 / k_nR) (Nat.div_lt_of_lt_mul (by rw [mul_comm]; /-> ⊢ i / 18 < k_nL * k_nR -/ omega))
    --> l : k_cutL (i / 18 / k_nR) ≤ k_cutL (i / 18 / k_nR + 1) ∧ k_cutL (i / 18 / k_nR + 1) ≤ 3 * k_n
    have a : i % 18 / 6 < 3 ∧ i % 18 % 6 < 6 := by omega
    exact ⟨l, r, a.1, a.2, by simpa [job] using E.checks.size.1, by simp [job], by simp [job],
      fun _ _ _ _ _ _ t _ => E.all t,
      fun e he V hV => E.kpart_le l.2 a.1 a.2 ((mem_Ico.1 he).2.trans_le r.2) hV fun _ _ t _ => E.all t⟩
  --> d : Draw;  hd : d ∈ s
  --> ⊢ have t := fun o => ∑ i ∈ range (k_nL * k_nR * 18), val (X i (part d (o + i))) / 2 ^ 40; ↑k_w * (18 * L) ≤ t 0 + Real.log 0.99 - 9 * Real.log 10 ∨ ↑k_w * (18 * L) + ↑k_w * (18 * L) ≤ t 0 + t (k_nL * k_nR * 18) + Real.log 1e-2 - 9 * Real.log 10
  · obtain ⟨x, hx, this⟩ := h d hd
    --> x : ℝ
    --> hx : x = (fun o => ∑ i ∈ range (k_nL * k_nR * 18), (576460752303423488 - ↑(X i (part d (o + i)))) / 1099511627776) 0 + Real.log 0.99 ∨ x = ((fun o => ∑ i ∈ range (k_nL * k_nR * 18), (576460752303423488 - ↑(X i (part d (o + i)))) / 1099511627776) 0 + (fun o => ∑ i ∈ range (k_nL * k_nR * 18), (576460752303423488 - ↑(X i (part d (o + i)))) / 1099511627776) (k_nL * k_nR * 18) + Real.log 1e-2 + 9 * Real.log 10) / 2
    --> this : Model.sign k_side * b ≤ Model.sign k_side * kfinal x
    suffices k_w * (18 * L) ≤ x - 9 * Real.log 10 by
      --> this : ↑k_w * (18 * L) ≤ x - 9 * Real.log 10
      simp only [val, show (2 : ℝ) ^ 59 = OFF by norm_num, show (2 : ℝ) ^ 40 = 1099511627776 by norm_num]
      refine hx.imp ?_ ?_ <;> rintro rfl <;> linarith only [this]
    simp only [L]
    --> ⊢ ↑k_w * (18 * ((Model.sign k_side * (b * kM - kbase) + 260 * kdefect) * kM)) ≤ x - 9 * Real.log 10
    unfold kfinal at this; unfold Model.sign at this ⊢
    --> this : (if k_side = 0 then 1 else -1) * b ≤ (if k_side = 0 then 1 else -1) * ((kbase + (if k_side = 0 then 1 else -1) * ((x - 9 * Real.log 10) / ↑k_w / 18 / kM - 260 * kdefect)) / kM)
    --> ⊢ ↑k_w * (18 * (((if k_side = 0 then 1 else -1) * (b * kM - kbase) + 260 * kdefect) * kM)) ≤ x - 9 * Real.log 10
    split_ifs at this ⊢ <;> field_simp at this <;> linarith

end
end XY.K
end

section -- RF.KSplit
/-! The soundness of `split`. -/

namespace XY.K
noncomputable section
open Finset Numerics Chance

local notation "OFF" => 576460752303423488

/-- `f (z 0) .. (z 14)` -/
macro "spread% " f:term:max z:term:max : term => (List.range 15).foldlM (fun f i => `($f ($z $(Lean.quote i)))) f

variable {E : Env} {n : Node} {φ : (ℝ → ℝ) → ℝ → ℝ} {S : Set ℕ} {N j t w sc m i q x y : ℕ} {X : Draw → ℕ} {P : ℕ → Node}

theorem kadd_eq (z : ℕ → ℕ) (h : m ≤ 15) : spread% kadd (fun i => if i < m then z i else 0) = ∑ i ∈ range m, z i := by
  rw [show range m = {i ∈ range 15 | i < m} by ext; simp; omega, sum_filter]
  --> ⊢ … = ∑ a ∈ range 15, if a < m then z a else 0
  simp only [kadd, sum_range_succ, sum_range_zero, zero_add]

theorem kselect_eq (z : ℕ → ℕ) (h : i < 15) : spread% (kselect i) z = z i := by interval_cases i <;> rfl

theorem kpick_eq (u v o) (z : ℕ → ℕ) : spread% (kpick u m v o) z =
    letI q i := if i < m then kchance (z i) v o else 0
    if ∑ i ∈ range 15, q i ≤ 65536 then pick q 15 u else 16 := by
  simp only [kpick, kadd, pick, sum_range_succ, sum_range_zero, zero_add]

theorem kvalid_spec {z v} (h : kvalid q z v ≤ 65536) : kstake z ≤ kvalid q z v * v := by
  unfold kvalid at *; /-> h : (if kstake z ≤ q * v then q else 65537) ≤ 65536  ⊢ kstake z ≤ (if kstake z ≤ q * v then q else 65537) * v -/ split_ifs at * <;> omega

/-! ### The parts -/

structure Parts (E : Env) (n : Node) (φ N m) (P : ℕ → Node) (B : ℕ) : Prop where
  valid : ∀ i < m, E.Valid (P i) φ ∧ (P i).k = n.k
  sum : ∑ i ∈ range m, E.T (P i) φ N = E.T n φ N
  lb : μ n.r0 n.r1 * val B ≤ ∑ i ∈ range m, μ (P i).r0 (P i).r1 * val (P i).lb

theorem sum_cuts {c : ℕ → ℕ} (h : Monotone c) (f : ℕ → ℝ) : ∑ i ∈ range m, ∑ e ∈ Ico (c i) (c (i + 1)), f e = ∑ e ∈ Ico (c 0) (c m), f e := by
  simp only [sum_Ico_eq_sub f (h (Nat.le_add_right _ 1)), sum_range_sub fun i => ∑ e ∈ range (c i), f e, sum_Ico_eq_sub f (h m.zero_le)]

theorem Env.Valid.right (v : E.Valid n φ) {c} (h : Monotone c) (h0 : c 0 = n.r0) (h1 : c m = n.r1) :
    Parts E n φ N m (fun i => n.sub false (c i) (c (i + 1)) 0) n.lb where
  valid i hi := ⟨v.sub (left := false) ⟨h0.ge.trans (h i.zero_le), h i.le_succ, (h hi).trans h1.le⟩, rfl⟩
  sum := by simp only [Env.T, Node.sub, cond, ← mul_sum, Model.R_apply, sum_cuts h, h0, h1]
  lb := by simp only [μ, Node.sub, cond, ← mul_sum, ← sum_mul, sum_cuts h, h0, h1, le_rfl]

theorem Env.Valid.left (v : E.Valid n φ) {c b : ℕ → ℕ} {B} (h : Monotone c) (h0 : c 0 = n.l0) (h1 : c m = n.l1)
    (hb : ∀ i < m, b i = kpart (c i) (c (i + 1)) n.J) (hB : val B ≤ ∑ i ∈ range m, val (b i)) :
    Parts E n φ N m (fun i => n.sub true (c i) (c (i + 1)) (b i)) B where
  valid i hi := ⟨hb i hi ▸ v.sub ⟨h0.ge.trans (h i.zero_le), h i.le_succ, (h hi).trans h1.le⟩, rfl⟩
  sum := by simp only [Env.T, Node.sub, cond, ← mul_sum, ← map_sum, sum_fn, Env.H, sum_cuts h, h0, h1]
  lb := by grw [hB, mul_sum]; /-> ⊢ ∑ i ∈ range m, μ n.r0 n.r1 * val (b i) ≤ ∑ i ∈ range m, μ (n.sub true (c i) (c (i + 1)) (b i)).r0 (n.sub true (c i) (c (i + 1)) (b i)).r1 * val (n.sub true (c i) (c (i + 1)) (b i)).lb -/ exacts [le_rfl, μ_nonneg E.checks v.r]

theorem kcount_spec {most c0 c1 c2 c3 c4} (h : kcount x most c0 c1 c2 c3 c4 y = m) (h0 : m ≠ 0) :
    m ≤ most ∧ Monotone (kcut · c0 c1 c2 c3 c4) ∧ kcut m c0 c1 c2 c3 c4 = y := by
  unfold kcount at h; split_ifs at h with k <;> subst h
  --> k : kcut x c0 c1 c2 c3 c4 = y ∧ x ≤ most ∧ c0 ≤ c1 ∧ c1 ≤ c2 ∧ c2 ≤ c3 ∧ c3 ≤ c4;  h0 : x ≠ 0
  --> ⊢ x ≤ most ∧ (Monotone fun x => kcut x c0 c1 c2 c3 c4) ∧ kcut x c0 c1 c2 c3 c4 = y
  · refine ⟨k.2.1, monotone_nat_of_le_succ ?_, k.1⟩
    --> ⊢ ∀ (n : ℕ), kcut n c0 c1 c2 c3 c4 ≤ kcut (n + 1) c0 c1 c2 c3 c4
    rintro (_ | _ | _ | _ | i) <;> simp +arith [kcut, k.2]
  --> k : ¬(kcut x c0 c1 c2 c3 c4 = y ∧ x ≤ most ∧ c0 ≤ c1 ∧ c1 ≤ c2 ∧ c2 ≤ c3 ∧ c3 ≤ c4);  h0 : 0 ≠ 0
  --> ⊢ 0 ≤ most ∧ (Monotone fun x => kcut x c0 c1 c2 c3 c4) ∧ kcut 0 c0 c1 c2 c3 c4 = y
  · contradiction

theorem kplus_spec (h : kplus x y < 4611686018427387904) :
    x < 4611686018427387904 ∧ y < 4611686018427387904 ∧ val (kplus x y) ≤ val x + val y := by
  unfold kplus at *; split_ifs at * with k; /-> k : x < 4611686018427387904 ∧ y < 4611686018427387904;  h : x + y - 576460752303423488 < 4611686018427387904  ⊢ x < 4611686018427387904 ∧ y < 4611686018427387904 ∧ val (x + y - 576460752303423488) ≤ val x + val y -/ exacts [⟨k.1, k.2, val_add x y⟩, h.false.elim]

def Node.part (n : Node) (left x y b : ℕ) : Node := { n with
  l0 := if left = 0 then n.l0 else x, l1 := if left = 0 then n.l1 else y, lb := if left = 0 then n.lb else b
  r0 := if left = 0 then x else n.r0, r1 := if left = 0 then y else n.r1 }

theorem Env.Valid.parts (v : E.Valid n φ) {left c1 c2 c3 c4} (h0 : m ≠ 0) :
    let c0 := if left = 0 then n.r0 else n.l0
    let c i := kcut i c0 c1 c2 c3 c4
    let b i x y := if left ≠ 0 ∧ i < m then ktry x y n.J else OFF
    let B := if left = 0 then n.lb else kplus (kplus (kplus (b 0 c0 c1) (b 1 c1 c2)) (b 2 c2 c3)) (b 3 c3 c4)
    kcount x (if left = 0 then 15 else 4) c0 c1 c2 c3 c4 (if left = 0 then n.r1 else n.l1) = m → B < 4611686018427387904 →
    m ≤ 15 ∧ Parts E n φ N m (fun i => n.part left (c i) (c (i + 1)) (kfour i (b 0 c0 c1) (b 1 c1 c2) (b 2 c2 c3) (b 3 c3 c4))) B := by
  intro c0 c b B h hB
  --> c0 : ℕ;  c : ℕ → ℕ;  b : ℕ → ℕ → ℕ → ℕ;  B : ℕ
  --> h : kcount x (if left = 0 then 15 else 4) c0 c1 c2 c3 c4 (if left = 0 then n.r1 else n.l1) = m
  --> hB : B < 4611686018427387904
  obtain ⟨le, mono, last⟩ := kcount_spec h h0
  --> le : m ≤ if left = 0 then 15 else 4;  mono : Monotone fun x => kcut x c0 c1 c2 c3 c4
  --> last : kcut m c0 c1 c2 c3 c4 = if left = 0 then n.r1 else n.l1
  by_cases l : left = 0 <;> simp only [B, Node.part, l, if_true, if_false] at le last hB ⊢
  --> l : left = 0;  le : m ≤ 15;  last : kcut m c0 c1 c2 c3 c4 = n.r1;  hB : n.lb < 4611686018427387904
  --> ⊢ m ≤ 15 ∧ Parts E n φ N m (fun i => { l0 := n.l0, l1 := n.l1, r0 := c i, r1 := c (i + 1), a := n.a, g := n.g, k := n.k, top := n.top, p0 := n.p0, p1 := n.p1, p2 := n.p2, J := n.J, lb := n.lb }) n.lb
  · exact ⟨le, v.right mono (if_pos l) last⟩
  --> l : ¬left = 0;  le : m ≤ 4;  last : kcut m c0 c1 c2 c3 c4 = n.l1
  --> hB : kplus (kplus (kplus (b 0 c0 c1) (b 1 c1 c2)) (b 2 c2 c3)) (b 3 c3 c4) < 4611686018427387904
  --> ⊢ m ≤ 15 ∧ Parts E n φ N m (fun i => { l0 := c i, l1 := c (i + 1), r0 := n.r0, r1 := n.r1, a := n.a, g := n.g, k := n.k, top := n.top, p0 := n.p0, p1 := n.p1, p2 := n.p2, J := n.J, lb := kfour i (b 0 c0 c1) (b 1 c1 c2) (b 2 c2 c3) (b 3 c3 c4) }) (kplus (kplus (kplus (b 0 c0 c1) (b 1 c1 c2)) (b 2 c2 c3)) (b 3 c3 c4))
  obtain ⟨h, _, _⟩ := kplus_spec hB
  --> h : kplus (kplus (b 0 c0 c1) (b 1 c1 c2)) (b 2 c2 c3) < 4611686018427387904
  --> left✝ : b 3 c3 c4 < 4611686018427387904
  --> right✝ : val (kplus (kplus (kplus (b 0 c0 c1) (b 1 c1 c2)) (b 2 c2 c3)) (b 3 c3 c4)) ≤ val (kplus (kplus (b 0 c0 c1) (b 1 c1 c2)) (b 2 c2 c3)) + val (b 3 c3 c4)
  obtain ⟨h, _, _⟩ := kplus_spec h
  --> h : kplus (b 0 c0 c1) (b 1 c1 c2) < 4611686018427387904;  left✝ : b 2 c2 c3 < 4611686018427387904
  --> right✝ : … ≤ val (kplus (b 0 c0 c1) (b 1 c1 c2)) + val (b 2 c2 c3)
  obtain ⟨h, _, _⟩ := kplus_spec h
  --> h : b 0 c0 c1 < 4611686018427387904;  left✝ : b 1 c1 c2 < 4611686018427387904
  --> right✝ : val (kplus (b 0 c0 c1) (b 1 c1 c2)) ≤ val (b 0 c0 c1) + val (b 1 c1 c2)
  have part {i x y} (hi : i < m) (h : b i x y < 4611686018427387904) : b i x y = kpart x y n.J := by
    have := E.tried x y n.J
    --> this : k_try x y n.J < 4611686018427387904 → k_bound x y n.J = k_try x y n.J
    simp only [b, ktry, kpart] at h ⊢; clear * - h hi l this; /-> h : (if left ≠ 0 ∧ i < m then if x < y then k_try x y n.J else 576460752303423488 else 576460752303423488) < 4611686018427387904  ⊢ (if left ≠ 0 ∧ i < m then if x < y then k_try x y n.J else 576460752303423488 else 576460752303423488) = if x < y then k_bound x y n.J else 576460752303423488 -/ grind
  refine ⟨by omega, v.left mono (if_neg l) last (fun i hi => ?_) ?_⟩
  --> i : ℕ;  hi : i < m
  --> ⊢ kfour i (b 0 c0 c1) (b 1 c1 c2) (b 2 c2 c3) (b 3 c3 c4) = kpart (c i) (c (i + 1)) n.J
  · have : i < 4 := by omega
    interval_cases i <;> exact part hi ‹_›
  --> ⊢ val … ≤ ∑ i ∈ range m, val (kfour i (b 0 c0 c1) (b 1 c1 c2) (b 2 c2 c3) (b 3 c3 c4))
  · rw [sum_subset (range_mono le)]
    --> ⊢ … ≤ ∑ x ∈ range 4, val (kfour x (b 0 c0 c1) (b 1 c1 c2) (b 2 c2 c3) (b 3 c3 c4))
    · simp [sum_range_succ, kfour]; /-> ⊢ … ≤ val (b 0 c0 c1) + val (b 1 c1 c2) + val (b 2 c2 c3) + val (b 3 c3 c4) -/ linarith
    --> ⊢ ∀ x ∈ range 4, x ∉ range m → val (kfour x (b 0 c0 c1) (b 1 c1 c2) (b 2 c2 c3) (b 3 c3 c4)) = 0
    · simp only [mem_range]; intro i hi h
      --> i : ℕ;  hi : i < 4;  h : ¬i < m  ⊢ val (kfour i (b 0 c0 c1) (b 1 c1 c2) (b 2 c2 c3) (b 3 c3 c4)) = 0
      interval_cases i <;> simp [kfour, b, val_off, h]

/-! ### Enum mode -/

theorem Good.divided (G : Good E j t n (kdivw w q) (kdivsc w sc q) (y - 1 - x * 65536 / q) X)
    (ht : 0 < t) (hN : 48 ≤ N + n.k) (v : E.Valid n φ) (hs : sc ≠ 0) {k} (hx : x ≤ q * k) (hy : k * 65536 < y) :
    letI c := w * sc / 2 ^ 96 * E.excess n φ N - x
    (q = 0 → 0 ≤ c) ∧ (q ≠ 0 → Mean (owns j t) (fun d => X d) (y + 65536 * (c / q))) := by
  have := v.nonneg N
  --> this : 0 ≤ E.excess n φ N
  refine ⟨fun h => by rw [show x = 0 by simpa [h] using hx]; simp; positivity, fun hq => ?_⟩
  --> hq : q ≠ 0
  --> ⊢ Mean (owns j t) (fun d => ↑(X d)) (↑y + 65536 * ((↑w * ↑sc / 2 ^ 96 * E.excess n φ N - ↑x) / ↑q))
  have G := G.out φ N ht hN v
  --> G : if kdivsc w sc q = 0 then ∀ (ω : ℝ), Near (kdivw w q) ω → Score (owns j t) X (ω / 2 ^ 96 * E.T n φ N) else Mean (owns j t) (fun d => ↑(X d)) (↑(y - 1 - x * 65536 / q) + ↑(kdivw w q) * ↑(kdivsc w sc q) / 2 ^ 96 * E.excess n φ N)
  rw [if_neg (by unfold kdivsc; split_ifs <;> omega)] at G
  --> G : Mean (owns j t) (fun d => ↑(X d)) (↑(y - 1 - x * 65536 / q) + ↑(kdivw w q) * ↑(kdivsc w sc q) / 2 ^ 96 * E.excess n φ N)
  refine G.mono le_rfl ?_
  --> ⊢ ↑(y - 1 - x * 65536 / q) + ↑(kdivw w q) * ↑(kdivsc w sc q) / 2 ^ 96 * E.excess n φ N ≤ ↑y + …
  have a := kdiv_le w sc q
  --> a : kdivw w q * kdivsc w sc q * q ≤ w * sc * 65536
  have b := (div_spec (x * 65536) (Nat.pos_of_ne_zero hq)).2
  --> b : ↑(x * 65536) < ↑q * (↑(x * 65536 / q) + 1)
  have c : x * 65536 / q + 1 ≤ y := Nat.div_lt_of_lt_mul (by grw [hx, mul_assoc]; /-> ⊢ q * (k * 65536) < q * y -/ gcongr)
  rify at a
  --> a : ↑(kdivw w q) * ↑(kdivsc w sc q) * ↑q ≤ ↑w * ↑sc * 65536
  rw [← le_div_iff₀ (by positivity)] at a; rw [← div_lt_iff₀' (by positivity)] at b
  --> b : ↑(x * 65536) / ↑q < ↑(x * 65536 / q) + 1
  --> a : ↑(kdivw w q) * ↑(kdivsc w sc q) ≤ ↑w * ↑sc * 65536 / ↑q
  grw [a, Nat.sub_sub, add_comm 1]; push_cast [c] at b ⊢
  --> b : ↑x * 65536 / ↑q < ↑(x * 65536 / q) + 1
  --> ⊢ ↑y - (↑(x * 65536 / q) + 1) + ↑w * ↑sc * 65536 / ↑q / 2 ^ 96 * E.excess n φ N ≤ …
  linear_combination b

theorem owns_next : {j} ∪ owns (j + t) t ⊆ owns j t := by
  rintro _ (rfl | ⟨q, rfl⟩); /-> ⊢ a✝ ∈ owns a✝ t -/ exacts [⟨0, rfl⟩, ⟨q + 1, by ring⟩]

theorem not_owns (ht : 0 < t) : j ∉ owns (j + t) t := fun ⟨q, h⟩ => by dsimp at h; /-> h : j + t + t * q = j  ⊢ False -/ omega

theorem Good.leaf (G : Good E (j + t) t n (kdivw w q) (kdivsc w 1 q) (1099511627775 - 1 - x * 65536 / q) X)
    (ht : 0 < t) (hN : 48 ≤ N + n.k) (v : E.Valid n φ) {ω} (hω : Near w ω) (hq : q ≤ 65536) (hx : x ≤ q * 16777215) :
    Mixed (owns j t) 16 (fun u d => Real.exp (val (kscore w n.r0 n.r1 n.lb +
      (if u < q / 4096 ∨ u = q / 4096 ∧ randint d j 4096 < q % 4096 then klog 64 (X d + 1) 0 else 576460752303423489) - (OFF + x)) / 2 ^ 40))
      (Real.exp (ω / 2 ^ 96 * E.T n φ N / 2 ^ 40)) := by
  have a := (Mixed.bet (m := 1) (q := fun _ => q) (Nat.cast_nonneg _) (by simpa)
    fun _ _ => G.divided ht hN v one_ne_zero hx (by simp)).draw (n := 16) (k := 4096) (by simp) (not_owns ht)
  --> a : Mixed ({j} ∪ owns (j + t) t) 16 (fun u d => if pick (fun x => q) 1 (4096 * u + randint d j 4096) < 1 then ↑(X d) else ↑1099511627775) (↑1099511627775 + ∑ i ∈ range 1, (↑w * ↑1 / 2 ^ 96 * E.excess n φ N - ↑x))
  have coin (u d) : pick (fun _ => q) 1 (4096 * u + randint d j 4096) < 1 ↔ u < q / 4096 ∨ u = q / 4096 ∧ randint d j 4096 < q % 4096 := by
    have := @randint_lt d j 4096
    --> this : 0 < 4096 → randint d j 4096 < 4096
    simp [pick, -sum_boole]; /-> ⊢ 4096 * u + randint d j 4096 < q ↔ u < q / 4096 ∨ u = q / 4096 ∧ randint d j 4096 < q % 4096 -/ omega
  --> coin : ∀ (u : ℕ) (d : Draw), pick (fun x => q) 1 (4096 * u + randint d j 4096) < 1 ↔ u < q / 4096 ∨ u = q / 4096 ∧ randint d j 4096 < q % 4096
  have e (c : Prop) [Decidable c] (y) : (if c then klog 64 (y + 1) 0 else 576460752303423489) =
      klog 64 ((if c then y else 1099511627775) + 1) 0 := by split_ifs; /-> h✝ : c  ⊢ klog 64 (y + 1) 0 = klog 64 (y + 1) 0 -/ exacts [rfl, by rw [klog.eq_def]; /-> h✝ : ¬c  ⊢ (long) -/ simp]
  simp only [coin, ← Nat.cast_ite, e, sum_range_one] at a ⊢
  --> a : Mixed ({j} ∪ owns (j + t) t) 16 (fun u d => ↑(if u < q / 4096 ∨ u = q / 4096 ∧ randint d j 4096 < q % 4096 then X d else 1099511627775)) (↑1099511627775 + …)
  --> ⊢ Mixed (owns j t) 16 (fun u d => Real.exp (val (kscore w n.r0 n.r1 n.lb + klog 64 ((if … then X d else 1099511627775) + 1) 0 - (576460752303423488 + x)) / 2 ^ 40)) …
  refine (a.succ.comp (fun y => y + 1) (fun y => Real.exp (val (kscore w n.r0 n.r1 n.lb + klog 64 (y + 1) 0 - (OFF + x)) / 2 ^ 40))
    (b := Real.exp ((val (kscore w n.r0 n.r1 n.lb) + x) / 2 ^ 40) / 2 ^ 40) (fun _ _ => by simp) (by positivity)
    (fun _ => by positivity) fun y => ?_).mono owns_next ?_
  --> y : ℕ
  --> ⊢ Real.exp (val (kscore w n.r0 n.r1 n.lb + klog 64 (y + 1) 0 - (576460752303423488 + x)) / 2 ^ 40) ≤ (↑y + 1) * (Real.exp ((val (kscore w n.r0 n.r1 n.lb) + ↑x) / 2 ^ 40) / 2 ^ 40)
  · have := klog_le 64 (y + 1) (by omega)
    --> this : val (klog 64 (y + 1) 0) / 2 ^ 40 ≤ Real.log (↑(y + 1) / 2 ^ 40)
    grw [← mul_comm_div, ← Real.exp_log (x := (y + 1) / 2 ^ 40) (by positivity), ← Real.exp_add, val, ← sub_le_cast]
    --> ⊢ Real.exp ((2 ^ 59 - (↑(kscore w n.r0 n.r1 n.lb + klog 64 (y + 1) 0) - ↑(576460752303423488 + x))) / 2 ^ 40) ≤ Real.exp (Real.log ((↑y + 1) / 2 ^ 40) + … / 2 ^ 40)
    gcongr 1; push_cast [val] at this ⊢; /-> this : (2 ^ 59 - ↑(klog 64 (y + 1) 0)) / 2 ^ 40 ≤ Real.log ((↑y + 1) / 2 ^ 40)  ⊢ (2 ^ 59 - (↑(kscore w n.r0 n.r1 n.lb) + ↑(klog 64 (y + 1) 0) - (576460752303423488 + ↑x))) / 2 ^ 40 ≤ Real.log ((↑y + 1) / 2 ^ 40) + (2 ^ 59 - ↑(kscore w n.r0 n.r1 n.lb) + ↑x) / 2 ^ 40 -/ linarith
  --> ⊢ (↑1099511627775 + (↑w * ↑1 / 2 ^ 96 * E.excess n φ N - ↑x) + 1) * (Real.exp ((val (kscore w n.r0 n.r1 n.lb) + ↑x) / 2 ^ 40) / 2 ^ 40) ≤ Real.exp (ω / 2 ^ 96 * E.T n φ N / 2 ^ 40)
  · have := v.nonneg N
    --> this : 0 ≤ E.excess n φ N
    grw [hω.1, ← mul_comm_div, show (_ + 1) / 2 ^ 40 = (ω / 2 ^ 96 * E.excess n φ N - x) / 2 ^ 40 + 1 by
      push_cast; ring, Real.add_one_le_exp, ← Real.exp_add, kscore_le E.checks v.r hω, Env.excess]
    --> ⊢ Real.exp ((ω / 2 ^ 96 * (E.T n φ N - μ n.r0 n.r1 * val n.lb) - ↑x) / 2 ^ 40 + (ω / 2 ^ 96 * (μ n.r0 n.r1 * val n.lb) + ↑x) / 2 ^ 40) ≤ …
    gcongr 1; /-> ⊢ … + … ≤ ω / 2 ^ 96 * E.T n φ N / 2 ^ 40 -/ linarith

theorem Good.enum {s} (G : Good E (j + t) t n (kdivw w 65536) (kdivsc w 0 65536) s X)
    (ht : 0 < t) (hN : 48 ≤ N + n.k) (v : E.Valid n φ) {ω} (hω : Near w ω) : Score (owns j t) X (ω / 2 ^ 96 * E.T n φ N) := by
  have : w ≤ 2 ^ 44 := mod_cast hω.1.trans hω.2.2
  rw [show kdivsc w 0 65536 = 0 by simp [kdivsc], show kdivw w 65536 = w by unfold kdivw; split_ifs <;> omega] at G
  --> G : Good E (j + t) t n w 0 s X
  exact (G.out φ N ht hN v ω hω).mono (Set.subset_union_right.trans owns_next) le_rfl

def lane (j t m i : ℕ) : Set ℕ := (j + t + t * ·) '' {q | q % m = i}

theorem lanes (ht : 0 < t) (i k) (h : i ≠ k) : Disjoint (lane j t m i) (lane j t m k) :=
  Set.disjoint_image_of_injective (fun _ _ => by simp [ht.ne']) (Set.disjoint_left.2 fun q => by simp only [Set.mem_ofPred]; /-> ⊢ q % m = i → ¬q % m = k -/ omega)

theorem owns_lane (hi : i < m) : owns (j + t * (i + 1)) (t * m) ⊆ lane j t m i := by
  rintro _ ⟨q, rfl⟩; /-> q : ℕ  ⊢ (fun q => j + t * (i + 1) + t * m * q) q ∈ lane j t m i -/ exact ⟨i + m * q, by simp [Nat.mod_eq_of_lt hi], by ring⟩

theorem score_fork {f : ℕ → ℕ → Draw → ℕ} {c : ℕ → ℝ} (ht : 0 < t) (h0 : m ≠ 0) (hm : m ≤ 15)
    (h : ∀ i < m, Mixed (owns (j + t * (i + 1)) (t * m)) 16 (fun u d => Real.exp (val (f i u d) / 2 ^ 40)) (Real.exp (c i / 2 ^ 40))) :
    Score (owns j t) (fun d => ∑ i ∈ range m, f i (randint d j (16 ^ 15) / 16 ^ i % 16) d + OFF - m * OFF) (∑ i ∈ range m, c i) := by
  have a := Mixed.digits 15 (n := 16) (S := lane j t m)
    (f := fun i u d => if i < m then Real.exp (val (f i u d) / 2 ^ 40) else 1) (c := fun i => if i < m then Real.exp (c i / 2 ^ 40) else 1)
    (fun i => ?_) (lanes ht)
  --> a : Mixed (⋃ i, lane j t m i) (16 ^ 15) (fun u d => ∏ i ∈ range 15, if i < m then Real.exp (val (f i (u / 16 ^ i % 16) d) / 2 ^ 40) else 1) (∏ i ∈ range 15, if i < m then Real.exp (c i / 2 ^ 40) else 1)
  · have a := (a.mono (Set.iUnion_subset fun _ => Set.image_subset_range ..) le_rfl).mean (by simp) (not_owns ht)
    --> a : Mean ({j} ∪ owns (j + t) t) (fun d => ∏ i ∈ range 15, if i < m then Real.exp (val (f i (randint d j (16 ^ 15) / 16 ^ i % 16) d) / 2 ^ 40) else 1) …
    simp only [← prod_filter, show {i ∈ range 15 | i < m} = range m by ext; simp; omega, ← Real.exp_sum, ← sum_div, val,
      sum_sub_distrib, ← Nat.cast_sum, sum_const, card_range, nsmul_eq_mul] at a
    --> a : Mean ({j} ∪ owns (j + t) t) (fun d => Real.exp ((↑m * 2 ^ 59 - ↑(∑ x ∈ range m, f x (randint d j (16 ^ 15) / 16 ^ x % 16) d)) / 2 ^ 40)) (Real.exp ((∑ i ∈ range m, c i) / 2 ^ 40))
    refine (a.comp (fun y => Real.exp ((m * 2 ^ 59 - y) / 2 ^ 40)) (fun y => Real.exp (val (y + OFF - m * OFF) / 2 ^ 40))
      (fun _ _ => by simp) zero_le_one (fun _ => by positivity) fun y => ?_).mono owns_next (mul_one _).le
    --> y : ℕ
    --> ⊢ Real.exp (val (y + 576460752303423488 - m * 576460752303423488) / 2 ^ 40) ≤ Real.exp ((↑m * 2 ^ 59 - ↑y) / 2 ^ 40) * 1
    grw [mul_one, val, ← sub_le_cast]; gcongr 2; push_cast; /-> ⊢ 2 ^ 59 - (↑y + 576460752303423488 - ↑m * 576460752303423488) ≤ ↑m * 2 ^ 59 - ↑y -/ linarith
  --> i : ℕ
  --> ⊢ Mixed (lane j t m i) 16 (fun u d => if i < m then Real.exp (val (f i u d) / 2 ^ 40) else 1) (if i < m then Real.exp (c i / 2 ^ 40) else 1)
  split_ifs with hi
  --> hi : i < m
  --> ⊢ Mixed (lane j t m i) 16 (fun u d => Real.exp (val (f i u d) / 2 ^ 40)) (Real.exp (c i / 2 ^ 40))
  exacts [(h i hi).mono (owns_lane hi) le_rfl, .const (.const zero_le_one le_rfl)]

/-! ### Path mode -/

theorem Parts.bet {B s v o} {z : ℕ → ℕ} {go : (i z q : ℕ) → Draw → ℕ} (p : Parts E n φ N m P B) (V : E.Valid n φ)
    (ht : 0 < t) (hN : 48 ≤ N + n.k) (hs : sc ≠ 0) (hm : m ≤ 15) (hv : v * 65536 < y)
    (hy : y = kshift w sc n.r0 n.r1 n.lb B (s + ∑ i ∈ range m, kstake (z i)))
    (G : ∀ i z q, Good E (j + t) t (P i) (kdivw w q) (kdivsc w sc q) (y - 1 - kstake z * 65536 / q) (go i z q)) :
    Mean (owns j t) (fun d => letI i := spread% (kpick (randint d j 65536) m v o) z; letI z := spread% (kselect i) z
      (if i ≠ 16 then if i < 15 then go i z (kchance z v o) d else y else s : ℕ)) (s + w * sc / 2 ^ 96 * E.excess n φ N) := by
  have := V.nonneg N
  --> this : 0 ≤ E.excess n φ N
  simp only [kpick_eq]
  generalize hq : (fun i => if i < m then kchance (z i) v o else 0) = q
  --> q : ℕ → ℕ;  hq : (fun i => if i < m then kchance (z i) v o else 0) = q  ⊢ (long)
  by_cases Q : (range 15).sum q ≤ 65536 <;> simp only [Q, if_true, if_false]
  on_goal 2 => exact .const (a := s) (by simp) (le_add_of_nonneg_right (by positivity))
  --> Q : (range 15).sum q ≤ 65536  ⊢ (long)
  have a := Mixed.bet (S := owns (j + t) t) (f := fun i d => go i (z i) (kchance (z i) v o) d)
    (c := fun i => if i < m then w * sc / 2 ^ 96 * E.excess (P i) φ N - kstake (z i) else 0) y.cast_nonneg Q fun i hi => ?_
  --> a : Mixed (owns (j + t) t) 65536 (fun u d => if pick q 15 u < 15 then ↑(go (pick q 15 u) (z (pick q 15 u)) (kchance (z (pick q 15 u)) v o) d) else ↑y) (↑y + ∑ i ∈ range 15, if i < m then ↑w * ↑sc / 2 ^ 96 * E.excess (P i) φ N - ↑(kstake (z i)) else 0)
  --> ⊢ (long)
  · have ne (u) : pick q 15 u ≠ 16 := by have := pick_spec q 15 u; /-> this : if ∑ k ∈ range 15, q k ≤ u then pick q 15 u = 15 else pick q 15 u < 15 ∧ q (pick q 15 u) ≠ 0 -/ split_ifs at this <;> omega
    simp +contextual only [ne, kselect_eq, ne_eq, not_false_eq_true, if_true, Nat.cast_ite]
    --> ⊢ Mean (owns j t) (fun d => if pick q 15 (randint d j 65536) < 15 then ↑(go (pick q 15 (randint d j 65536)) (z (pick q 15 (randint d j 65536))) (kchance (z (pick q 15 (randint d j 65536))) v o) d) else ↑y) …
    refine (a.mean (by simp) (not_owns ht)).mono owns_next ?_
    --> ⊢ (↑y + ∑ i ∈ range 15, if i < m then ↑w * ↑sc / 2 ^ 96 * E.excess (P i) φ N - ↑(kstake (z i)) else 0) ≤ ↑s + ↑w * ↑sc / 2 ^ 96 * E.excess n φ N
    rw [← sum_filter, show {i ∈ range 15 | i < m} = range m by ext; simp; /-> ⊢ a✝ < m → a✝ < 15 -/ omega]
    --> ⊢ ↑y + ∑ a ∈ range m, (↑w * ↑sc / 2 ^ 96 * E.excess (P a) φ N - ↑(kstake (z a))) ≤ …
    simp only [Env.excess, sum_sub_distrib, ← mul_sum, p.sum]
    --> ⊢ ↑y + (↑w * ↑sc / 2 ^ 96 * (E.T n φ N - ∑ x ∈ range m, μ (P x).r0 (P x).r1 * val (P x).lb) - ∑ x ∈ range m, ↑(kstake (z x))) ≤ ↑s + ↑w * ↑sc / 2 ^ 96 * (E.T n φ N - μ n.r0 n.r1 * val n.lb)
    grw [hy, kshift_le E.checks V.r (by omega), ← p.lb]; push_cast; /-> ⊢ ↑s + ∑ x ∈ range m, ↑(kstake (z x)) + ↑w * ↑sc / 2 ^ 96 * (μ n.r0 n.r1 * (val B - val n.lb)) + (↑w * ↑sc / 2 ^ 96 * (E.T n φ N - μ n.r0 n.r1 * val B) - ∑ x ∈ range m, ↑(kstake (z x))) ≤ … -/ linarith
  --> i : ℕ;  hi : i < 15
  --> ⊢ (q i = 0 → 0 ≤ if i < m then ↑w * ↑sc / 2 ^ 96 * E.excess (P i) φ N - ↑(kstake (z i)) else 0) ∧ (q i ≠ 0 → Mean (owns (j + t) t) (fun d => ↑(go i (z i) (kchance (z i) v o) d)) (↑y + 65536 * ((if i < m then ↑w * ↑sc / 2 ^ 96 * E.excess (P i) φ N - ↑(kstake (z i)) else 0) / ↑(q i))))
  have le := (single_le_sum (by simp) (mem_range.2 hi)).trans Q
  --> le : q i ≤ 65536
  subst hq; beta_reduce at le ⊢; split_ifs at le ⊢ with hi
  --> Q : (∑ i ∈ range 15, if i < m then kchance (z i) v o else 0) ≤ 65536;  hi : i < m
  --> le : kchance (z i) v o ≤ 65536
  --> ⊢ (kchance (z i) v o = 0 → 0 ≤ …) ∧ (kchance (z i) v o ≠ 0 → Mean (owns (j + t) t) … (↑y + 65536 * ((… - ↑(kstake (z i))) / ↑(kchance (z i) v o))))
  · exact (G ..).divided ht ((p.valid i hi).2 ▸ hN) (p.valid i hi).1 hs (kvalid_spec le) hv
  --> Q : (∑ i ∈ range 15, if i < m then kchance (z i) v o else 0) ≤ 65536;  hi : ¬i < m;  le : 0 ≤ 65536
  --> ⊢ (0 = 0 → 0 ≤ 0) ∧ (0 ≠ 0 → Mean (owns (j + t) t) … (↑y + 65536 * (0 / ↑0)))
  · simp

def turn (j z q s : ℕ) (go : (q y : ℕ) → Draw → ℕ) (d : Draw) : ℕ :=
  if q ≤ 65536 then if randint d j 65536 < q then go q (s + kstake z) d else s + kstake z else s

theorem capital_lt (h : y ≠ 0) : min (y - 1) 140737488355328 / 65536 * 65536 < y := by omega

theorem mean_turn {z s} {go : (q y : ℕ) → Draw → ℕ} (ht : 0 < t) (hN : 48 ≤ N + n.k) (v : E.Valid n φ) (hs : sc ≠ 0)
    (G : ∀ q y, Good E (j + t) t n (kdivw w q) (kdivsc w sc q) (y - 1 - kstake z * 65536 / q) (go q y)) :
    Mean (owns j t) (fun d => turn j z (kalone z s) s go d) (s + w * sc / 2 ^ 96 * E.excess n φ N) := by
  have := v.nonneg N
  --> this : 0 ≤ E.excess n φ N
  by_cases Q : kalone z s ≤ 65536 <;> simp only [turn, Q, if_true, if_false]
  on_goal 2 => exact .const (a := s) (by simp) (le_add_of_nonneg_right (by positivity))
  --> Q : kalone z s ≤ 65536
  --> ⊢ Mean (owns j t) (fun d => ↑(if randint d j 65536 < kalone z s then go (kalone z s) (s + kstake z) d else s + kstake z)) …
  obtain ⟨k, hx, hy⟩ : ∃ k, kstake z ≤ kalone z s * k ∧ k * 65536 < s + kstake z := by
    simp only [kalone] at Q ⊢; split_ifs at Q ⊢
    --> h✝ : s ≠ 0 ∧ s < 72057594037927936
    --> Q : kvalid (k_alone z (min (s + kstake z - 1) 140737488355328 / 65536) % 4294967296) z (min (s + kstake z - 1) 140737488355328 / 65536) ≤ 65536
    --> ⊢ ∃ k, kstake z ≤ kvalid (k_alone z (min (s + kstake z - 1) 140737488355328 / 65536) % 4294967296) z (min (s + kstake z - 1) 140737488355328 / 65536) * k ∧ k * 65536 < s + kstake z
    exacts [⟨_, kvalid_spec Q, capital_lt (by omega)⟩, by omega]
  have a := (Mixed.bet (m := 1) (q := fun _ => kalone z s) (Nat.cast_nonneg _) (by simpa)
    fun _ _ => (G ..).divided ht hN v hs hx hy).mean (by simp) (not_owns ht)
  --> a : Mean ({j} ∪ owns (j + t) t) (fun d => if pick (fun x => kalone z s) 1 (randint d j 65536) < 1 then ↑(go (kalone z s) (s + kstake z) d) else ↑(s + kstake z)) (↑(s + kstake z) + ∑ i ∈ range 1, (↑w * ↑sc / 2 ^ 96 * E.excess n φ N - ↑(kstake z)))
  have coin (q u) : pick (fun _ => q) 1 u < 1 ↔ u < q := by simp [pick, -sum_boole]
  --> coin : ∀ (q u : ℕ), pick (fun x => q) 1 u < 1 ↔ u < q
  simp only [coin, ← Nat.cast_ite] at a
  --> a : Mean ({j} ∪ owns (j + t) t) (fun d => ↑(if randint d j 65536 < kalone z s then go (kalone z s) (s + kstake z) d else s + kstake z)) …
  exact a.mono owns_next (by simp)

theorem Parts.turns {B s} {z : ℕ → ℕ} {go : (i q y : ℕ) → Draw → ℕ} (p : Parts E n φ N m P B) (V : E.Valid n φ)
    (ht : 0 < t) (hN : 48 ≤ N + n.k) (hs : sc ≠ 0) (hm : m ≤ 15) (h0 : y ≠ 0) (hx : x ≤ y) (hy : y = kshift w sc n.r0 n.r1 n.lb B (s + x))
    (G : ∀ i q y, Good E (j + t * (i + 1) + t * m) (t * m) (P i) (kdivw w q) (kdivsc w sc q) (y - 1 - kstake (z i) * 65536 / q) (go i q y)) :
    Mean (owns j t) (fun d => ((List.range 15).foldl (fun s i => turn (j + t * (i + 1)) (z i) (if i < m then kalone (z i) s else 65537) s (go i) d) (y - x) : ℕ))
      (s + w * sc / 2 ^ 96 * E.excess n φ N) := by
  refine (Mean.chain (c := fun i => if i < m then w * sc / 2 ^ 96 * E.excess (P i) φ N else 0) (fun i s => ?_) (lanes (j := j) (m := m) ht) _ _).mono
    (Set.iUnion₂_subset fun _ _ => (Set.image_subset_range ..).trans (Set.subset_union_right.trans owns_next)) ?_
  --> hy : y = kshift w sc n.r0 n.r1 n.lb B (s✝ + x);  i : ℕ
  --> ⊢ Mean (lane j t m i) (fun d => ↑(turn (j + t * (i + 1)) (z i) … s (go i) d)) (↑s + if i < m then ↑w * ↑sc / 2 ^ 96 * E.excess (P i) φ N else 0)
  · split_ifs with hi
    --> hi : i < m
    --> ⊢ Mean (lane j t m i) (fun d => ↑(turn (j + t * (i + 1)) (z i) (kalone (z i) s) s (go i) d)) (↑s + …)
    · exact (mean_turn (mul_pos ht hi.pos) ((p.valid i hi).2 ▸ hN) (p.valid i hi).1 hs (G i)).mono (owns_lane hi) le_rfl
    --> hi : ¬i < m
    --> ⊢ Mean (lane j t m i) (fun d => ↑(turn (j + t * (i + 1)) (z i) 65537 s (go i) d)) (↑s + 0)
    · exact .const (a := s) (by simp) (by simp)
  --> ⊢ (↑(y - x) + ∑ i ∈ range 15, if i < m then ↑w * ↑sc / 2 ^ 96 * E.excess (P i) φ N else 0) ≤ ↑s + ↑w * ↑sc / 2 ^ 96 * E.excess n φ N
  · rw [← sum_filter, show {i ∈ range 15 | i < m} = range m by ext; simp; omega, Nat.cast_sub hx]
    --> ⊢ ↑y - ↑x + ∑ a ∈ range m, ↑w * ↑sc / 2 ^ 96 * E.excess (P a) φ N ≤ ↑s + ↑w * ↑sc / 2 ^ 96 * E.excess n φ N
    simp only [Env.excess, sum_sub_distrib, ← mul_sum, p.sum]
    --> ⊢ ↑y - ↑x + ↑w * ↑sc / 2 ^ 96 * (E.T n φ N - ∑ x ∈ range m, μ (P x).r0 (P x).r1 * val (P x).lb) ≤ ↑s + ↑w * ↑sc / 2 ^ 96 * (E.T n φ N - μ n.r0 n.r1 * val n.lb)
    grw [hy, kshift_le E.checks V.r (by omega), ← p.lb]; push_cast; /-> ⊢ ↑s + ↑x + ↑w * ↑sc / 2 ^ 96 * (μ n.r0 n.r1 * (val B - val n.lb)) - ↑x + ↑w * ↑sc / 2 ^ 96 * (E.T n φ N - μ n.r0 n.r1 * val B) ≤ … -/ linarith

/-! ### Both -/

def splitting (j t w sc s : ℕ) (n : Node) (m : ℕ) (P : ℕ → Node) (B : ℕ) (offer : ℕ → ℕ) (go : (i z q sc y lone : ℕ) → Draw → ℕ) (d : Draw) : ℕ :=
  let one i u :=
    let z := offer i
    let q := if sc = 0 then kleaf z else 0
    if sc = 0 then if q ≤ 65536 then kscore w (P i).r0 (P i).r1 (P i).lb +
      (if u < q / 4096 ∨ u = q / 4096 ∧ randint d (j + t * (i + 1)) 4096 < q % 4096 then
        klog 64 (go i z q 1 1099511627775 0 d + 1) 0 else 576460752303423489) - (OFF + kstake z) else go i z 65536 0 0 0 d else z
  let z i := if i < m then one i (randint d j (if sc = 0 then 16 ^ 15 else 65536) / 16 ^ i % 16) else 0
  let X := spread% kadd (z · % 16777216)
  let y := if sc = 0 then 1 else kshift w sc n.r0 n.r1 n.lb B (s + X * 262144)
  let v := min (y - 1) 140737488355328 / 65536
  let o := if sc = 0 then 0 else spread% (k_odds m v X) z
  let all := if sc = 0 then 1 else kturns o t X y
  let i := if all = 0 then spread% (kpick (randint d j (if sc = 0 then 16 ^ 15 else 65536)) m v o) z else 15
  let chosen := spread% (kselect i) z
  if m ≠ 0 ∧ B < 4611686018427387904 ∧ y ≠ 0 ∧ i ≠ 16 then
    if sc = 0 then spread% kadd z + OFF - m * OFF else if i < 15 then go i chosen (kchance chosen v o) sc y 1 d else if all = 0 then y else
      (List.range 15).foldl (fun s i => turn (j + t * (i + 1)) (z i) (if i < m then kalone (z i) s else 65537) s (go i (z i) · sc · 0) d) (y - X * 262144)
  else kstop w sc n.r0 n.r1 n.lb s

theorem good_splitting {s B offer go} (H : m ≠ 0 → B < 4611686018427387904 → ∀ φ N, E.Valid n φ → m ≤ 15 ∧ Parts E n φ N m P B)
    (G : ∀ i z q sc' y lone, Good E (if lone = 0 then j + t * (i + 1) + t * m else j + t) (if lone = 0 then t * m else t) (P i)
      (kdivw w q) (kdivsc w sc' q) (y - 1 - kstake z * 65536 / q) (go i z q sc' y lone)) :
    Good E j t n w sc s (splitting j t w sc s n m P B offer go) := by
  have G1 (i z q sc' y) := G i z q sc' y 1
  --> G1 : ∀ (i z q sc' y : ℕ), Good E (if 1 = 0 then j + t * (i + 1) + t * m else j + t) (if 1 = 0 then t * m else t) (P i) (kdivw w q) (kdivsc w sc' q) (y - 1 - kstake z * 65536 / q) (go i z q sc' y 1)
  replace G (i z q sc' y) := G i z q sc' y 0
  --> G : ∀ (i z q sc' y : ℕ), Good E (if 0 = 0 then j + t * (i + 1) + t * m else j + t) (if 0 = 0 then t * m else t) (P i) (kdivw w q) (kdivsc w sc' q) (y - 1 - kstake z * 65536 / q) (go i z q sc' y 0)
  unfold splitting
  by_cases hs : sc = 0 <;> simp only [hs, if_true, if_false, ite_and, one_ne_zero] at G ⊢ <;>
    refine .guard fun h0 => .guard fun hB => .guard fun hy => ⟨fun φ N ht hN v => ?_⟩ <;> obtain ⟨hm, p⟩ := H h0 hB φ N v
  --> hs : sc = 0
  --> G : ∀ (i z q sc' y : ℕ), Good E (j + t * (i + 1) + t * m) (t * m) (P i) (kdivw w q) (kdivsc w sc' q) (y - 1 - kstake z * 65536 / q) (go i z q sc' y 0)
  --> h0 : m ≠ 0;  hB : B < 4611686018427387904;  hy : 1 ≠ 0;  φ : (ℝ → ℝ) → ℝ → ℝ;  N : ℕ;  ht : 0 < t
  --> hN : 48 ≤ N + n.k;  v : E.Valid n φ;  hm : m ≤ 15;  p : Parts E n φ N m P B  ⊢ (long)
  · intro ω hω
    --> ω : ℝ;  hω : Near w ω  ⊢ (long)
    rw [← p.sum, mul_sum]
    have := score_fork (j := j) (c := fun i => ω / 2 ^ 96 * E.T (P i) φ N) ht h0 hm fun i hi =>
      have ht := mul_pos ht (Nat.pos_of_ne_zero h0)
      have ⟨v, k⟩ := p.valid i hi
      Mixed.ite (fun y => Real.exp (val y / 2 ^ 40))
        (fun h : kleaf (offer i) ≤ 65536 => (G i (offer i) ..).leaf ht (k ▸ hN) v hω h (kvalid_spec h))
        (.const ((G i (offer i) _ _ 0).enum ht (k ▸ hN) v hω))
    simp only [← kadd_eq _ hm] at this
    simp only [eq_true (by simp : 15 ≠ 16), if_true]
    exact this
  --> hs : ¬sc = 0
  --> G : ∀ (i z q sc' y : ℕ), Good E (j + t * (i + 1) + t * m) (t * m) (P i) (kdivw w q) (kdivsc w sc' q) (y - 1 - kstake z * 65536 / q) (go i z q sc' y 0)
  --> h0 : m ≠ 0;  hB : B < 4611686018427387904;  φ : (ℝ → ℝ) → ℝ → ℝ;  N : ℕ;  ht : 0 < t
  --> hN : 48 ≤ N + n.k;  v : E.Valid n φ;  hm : m ≤ 15;  p : Parts E n φ N m P B  ⊢ (long)
  · simp only [kstop, if_neg hs]
    generalize e : kturns _ _ _ _ = all
    --> all : ℕ  ⊢ (long)
    by_cases h : all = 0 <;> simp only [h, if_true, if_false]
    on_goal 2 =>
      --> h : ¬all = 0  ⊢ (long)
      simp only [eq_true (by simp : 15 ≠ 16), lt_irrefl, if_true, if_false]
      exact p.turns v ht hN hs hm hy (ite_ne_right_iff.1 (e.trans_ne h)).1.1 rfl fun _ _ _ => G ..
    --> h : all = 0  ⊢ (long)
    refine p.bet (z := fun i => if i < m then offer i else 0) (go := fun i z q => go i z q sc _ 1) v ht hN hs hm (capital_lt hy) ?_ fun _ _ _ => G1 ..
    simp +contextual only [kstake, ← sum_mul, apply_ite (· % 16777216), Nat.zero_mod]
    simp +contextual only [← kadd_eq _ hm, if_true]

theorem good_split (j t w sc s) (n : Node) (left count c1 c2 c3 c4 : ℕ) (offer : (i l0 l1 r0 r1 lb W : ℕ) → ℕ)
    (k : Draw → (i z q j t l0 l1 r0 r1 lb w sc s : ℕ) → ℕ)
    (G : ∀ i z q j t l0 l1 r0 r1 lb w sc s, Good E j t { n with l0, l1, r0, r1, lb } w sc s (k · i z q j t l0 l1 r0 r1 lb w sc s)) :
    let c0 := if left = 0 then n.r0 else n.l0
    let c i := kcut i c0 c1 c2 c3 c4
    let m := kcount (if sc ≠ 0 ∨ t < 1125899906842624 then count else 0) (if left = 0 then 15 else 4) c0 c1 c2 c3 c4 (if left = 0 then n.r1 else n.l1)
    let b i x y := if left ≠ 0 ∧ i < m then ktry x y n.J else OFF
    let B := if left = 0 then n.lb else kplus (kplus (kplus (b 0 c0 c1) (b 1 c1 c2)) (b 2 c2 c3)) (b 3 c3 c4)
    let P i := n.part left (c i) (c (i + 1)) (kfour i (b 0 c0 c1) (b 1 c1 c2) (b 2 c2 c3) (b 3 c3 c4))
    Good E j t n w sc s <| splitting j t w sc s n m P B (fun i => let p := P i; offer i p.l0 p.l1 p.r0 p.r1 p.lb (kweight w p.r0 p.r1))
      fun i z q sc' y lone d => let p := P i; k d i z q (if lone = 0 then j + t * (i + 1) + t * m else j + t) (if lone = 0 then t * m else t)
        p.l0 p.l1 p.r0 p.r1 p.lb (kdivw w q) (kdivsc w sc' q) (y - 1 - kstake z * 65536 / q) :=
  good_splitting (fun h0 hB _ _ v => v.parts h0 rfl hB) fun _ _ _ _ _ _ => G ..

end
end XY.K
end

section -- RF.KWalk
/-! `kernel_good f` proves `f.good : ∀ E args, Good E registers fun d => f ..`, for a node function `f`
and all those that it calls. It only assembles a term; the kernel does the checking. -/

namespace XY.K

theorem Good.branch {E j t n w sc s} (c : Prop) (i : Decidable c) (X Y) (a : Good E j t n w sc s X)
    (b : ¬c → Good E j t n w sc s Y) : Good E j t n w sc s fun d => if c then X d else Y d := by
  split_ifs with h; exacts [a, b h]

theorem Good.unfold {E j t n w sc s} (X Y : Chance.Draw → ℕ) (h : ∀ d, X d = Y d)
    (a : Good E j t n w sc s Y) : Good E j t n w sc s X := funext h ▸ a

theorem fuel_rec (P : ℕ → Prop) (h : ∀ n, (¬n = 0 → P (n - 1)) → P n) : ∀ n, P n
  | 0 => h 0 (absurd rfl)
  | n + 1 => h _ fun _ => fuel_rec P h n

namespace Walk
open Lean Meta

def regNames := "j t l0 l1 r0 r1 a g k top p0 p1 p2 J lb w sc s".splitOn

structure Ctx where
  (E d : Expr)
  regs : Array Expr
  /-- Inner defs, as functions of the draw, with their specifications. -/
  known : List (Expr × Expr) := []
  self : Name
  (fuel ih : Expr)
  fuelPos : Option Expr := none

def Ctx.app (c : Ctx) (f : Name) (args : Array Expr) : Expr := mkAppN (mkConst f) <|
  #[c.E] ++ c.regs.take 2 ++ #[mkAppRange (mkConst ``Node.mk) 2 15 c.regs] ++ c.regs.drop 15 ++ args

def Ctx.lam (c : Ctx) (e : Expr) : Expr := .lam `Kd (mkConst ``Chance.Draw) (e.abstract #[c.d]) .default

def regsOf (good : Expr) : Array Expr :=
  let a := good.getAppArgs; a.extract 1 3 ++ a[3]!.getAppArgs ++ a.extract 4 7

def Ctx.bind (c : Ctx) (xs : Array Expr) : MetaM Ctx := xs.foldlM (init := c) fun c x => do
  let n := toString (← x.fvarId!.getUserName)
  return { c with regs := c.regs.setIfInBounds (regNames.findIdx fun r => n.startsWith s!"K{r}_" || n.startsWith s!"tbp_K{r}_") x }

/-- Reads off the values of the pattern's loose variables. Variable 1 is the continuation. tools/turbo.py adds lets to inner defs. -/
partial def read (flat : Bool) (types : List Expr) (p e : Expr) : StateM (Array Expr) Unit := do
  let set (i v) := modify fun a => if v.hasLooseBVars || !a[i]!.isSort then a else a.set! i v
  if flat && p.getAppFn == .bvar (types.length + 1) then
    return ← set 1 (types.foldl (fun e t => .lam `x t e .default) e)
  match p.consumeMData, e.consumeMData with
  | .bvar i, e => if types.length ≤ i then set (i - types.length) e
  | .app f x, .app g y => if types.length < p.looseBVarRange then read flat types f g; read flat types x y
  | .lam _ t p _, .lam _ _ e _ => read flat (t :: types) p e
  | p, .letE n _ y e _ =>
    if let .letE m t x p _ := p then
      if n.toString.startsWith (m.toString.dropEnd 1) then read flat types x y; return ← read flat (t :: types) p e
    read flat types p (e.instantiate1 y)
  | _, _ => return

def Ctx.isTail (c : Ctx) (v : Expr) : Bool :=
  (v.find? fun e => e == c.d || e.isConstOf ``Numerics.kstop).isSome

def isRule (n : Name) : Bool := n.toString.startsWith "Krule_"

/-- Opens a run of the controller's assignments. `rs` are the terms for them, and `xs` those that are forgotten. -/
partial def Ctx.forget (c : Ctx) (k : Expr → MetaM Expr) (rs xs : Array Expr) (e : Expr) : MetaM Expr := do
  if let .letE n t v b _ := e.consumeMData then
    let v := v.instantiateRev rs
    unless isRule n || !v.isFVar && c.isTail v do
      if v.isFVar then return ← c.forget k (rs.push v) xs b
      return ← withLetDecl n t v fun x => c.forget k (rs.push x) (xs.push x) b
  let lctx ← getLCtx
  let p := xs.foldr (fun x p => .lam `x (lctx.getFVar! x).type p .default) ((← k (e.instantiateRev rs)).abstract xs)
  return lctx.mkLambda xs (mkAppN p xs)

partial def walk (callee : Name → MetaM Unit) (c : Ctx) (e : Expr) : MetaM Expr := do
  c.forget (rs := #[]) (xs := #[]) (e := e) fun e => do
  let e := e.consumeMData
  if let .letE n t v b _ := e then
    if isRule n then
      let name := `XY.K ++ .mkSimple ("_".intercalate ("rule" :: (n.toString.splitOn "_").tail.dropLast))
      let type := (← getConstInfo name).type
      let names := type.getForallBinderNames
      let init := .replicate (names.length - 19) (.sort 0) ++ (#[c.E] ++ c.regs).reverse
      let args := (read (`Kflat ∈ names) [] type.getForallBody.appArg! (c.lam e) init).2.reverse.pop
      if args.any (·.isSort) then throwError "{n} doesn't match its template, or an operand uses the draw"
      let hyp := (type.getForallBodyMaxDepth args.size).bindingDomain!.instantiateRev args
      return .app (mkAppN (mkConst name) args) <| ← forallTelescope hyp fun xs g => do
        mkLambdaFVars xs (← walk callee { c with regs := regsOf g } (g.appArg!.beta #[c.d]).headBeta)
    return ← withLocalDeclD n (← mkArrow (mkConst ``Chance.Draw) t) fun F => do
      let (spec, p) ← lambdaTelescope v fun xs body => do
        let c ← c.bind xs
        let args ← xs.mapM fun x => return if (← inferType x).isConstOf ``Chance.Draw then c.d else x
        let ys := args.filter (· != c.d)
        return (← mkForallFVars ys (c.app ``Good #[c.lam (mkAppN (F.app c.d) args)]),
          ← mkLambdaFVars ys (← walk callee c (body.replaceFVars xs args)))
      withLocalDeclD `h spec fun h => do
        let rest ← walk callee { c with known := (F, h) :: c.known } (b.instantiate1 (F.app c.d))
        return mkApp2 (← mkLambdaFVars #[F, h] rest) (c.lam v) p
  if let (``ite, #[_, t, i, a, b]) := e.getAppFnArgs then
    if c.isTail t then throwError "the test {t} uses the draw"
    let isFuel := t.eq?.any fun (_, x, z) => x == c.fuel && z.nat? == some 0
    return c.app ``Good.branch #[t, i, c.lam a, c.lam b, ← walk callee c a,
      ← withLocalDeclD `h (mkNot t) fun h => do
        mkLambdaFVars #[h] (← walk callee (if isFuel then { c with fuelPos := h } else c) b)]
  if e.isAppOf ``Numerics.kstop then return c.app ``good_stop #[]
  let args := e.getAppArgs.filter (· != c.d)
  let p ← match c.known.lookup e.getAppFn, e.getAppFn with
    | some h, _ => pure (mkAppN h args)
    | _, .const f _ =>
      if f != c.self then callee f; pure (mkAppN (.app (mkConst (f ++ `good)) c.E) args) else
      let some h := c.fuelPos | throwError "{e} must be in the else branch of `{c.fuel} == 0`"
      pure (mkAppN c.ih (args.set! 0 h))
    | _, _ => throwError "{e} is not a tail call"
  unless regsOf (← inferType p) == c.regs do throwError "{e} doesn't get the current registers {c.regs}"
  return p

partial def prove (self : Name) : MetaM Unit := do
  let name := self ++ `good
  if (← getEnv).contains name then return
  let some eq ← getUnfoldEqnFor? self true | throwError "can't unfold {self}"
  withLCtx {} {} <| withLocalDeclD `E (mkConst ``Env) fun E => do
    forallTelescope (← getConstInfo eq).type fun all g => do
      let some d ← all.findM? fun x => return (← inferType x).isConstOf ``Chance.Draw
        | throwError "{self} is not a node function"
      let (fuel, xs) := (all[0]!, (all.erase d).drop 1)
      let c ← Ctx.bind { E, d, self, fuel, ih := E, regs := .replicate 18 E } xs
      let X := c.lam g.appFn!.appArg!
      let spec ← mkForallFVars xs (c.app ``Good #[X])
      let ind := mkApp (mkConst ``fuel_rec) (← mkLambdaFVars #[fuel] spec)
      withLocalDeclD `ih (← instantiateForall (← inferType ind).bindingDomain! #[fuel]).bindingDomain! fun ih => do
        let p := c.app ``Good.unfold
          #[X, c.lam g.appArg!, c.lam (mkAppN (mkConst eq) all), ← walk prove { c with ih } g.appArg!]
        addDecl <| .thmDecl ⟨⟨name, [], ← mkForallFVars #[E, fuel] spec⟩,
          ← mkLambdaFVars #[E] (ind.app (← mkLambdaFVars (#[fuel, ih] ++ xs) p)), [name]⟩

elab "kernel_good " f:ident : command => Elab.Command.liftTermElabM do prove (← resolveGlobalConstNoOverload f)

end Walk
end XY.K
end

section -- RF.Tubes
/-! src/tubes.py: T1 to T5 and S1. The results are at the end. -/

namespace XY.tubes
noncomputable section
open Set model tube image atomtube tubehints
variable [Fx.Env] {f V : ℝ → ℝ} {a e g i j k kL kR p q r x J0 J1 J2 J3 K0 K1 K2 K3 : ℕ} {s t lo hi lo' hi' : ℝ}

def hints : ℕ → Row := family HINT_LINES tubehints.summed1.SUMS_lo tubehints.summed1.SUMS_hi

def cells : ℕ → Row := family CELL_LINES CELL_SUMS.lo CELL_SUMS.hi

def hulls.leaf (E : hulls) : ℕ → Row := family E.LEAVES_packed E.LEAVES_sums_lo E.LEAVES_sums_hi

def hulls.node (E : hulls) : ℕ → Row := family E.NODE_LINES E.NODE_SUMS_lo E.NODE_SUMS_hi

def Left (k : ℕ) : (ℝ → ℝ) → Prop := Fits (hulls1.node k)

def Tube (k : ℕ) : (ℝ → ℝ) → Prop := Fits (hulls2.node k)

abbrev OUTER := preimages4

abbrev PRE := layer1.preimages1

abbrev ATOM_PRE := preimages5

theorem fits_congr {P P' lo lo' hi hi'} (lines : ∀ x < 384, P' j x = P k x)
    (sums : ∀ x < 385, lo' j x = lo k x ∧ hi' j x = hi k x) : Fits (family P' lo' hi' j) = Fits (family P lo hi k) := by
  ext V; /-> V : ℝ → ℝ  ⊢ Fits (family P' lo' hi' j) V ↔ Fits (family P lo hi k) V -/ constructor <;> refine (·.copy (fun x hx => ?_) fun x hx => ?_) <;> simp [family, *]

theorem inside.spec (h : inside p lo hi q lo' hi' r) (hr : r ≠ 0) (hV : Tile V x p lo hi) : Tile V x q lo' hi' := by
  run h
  --> p_in : p < 18446744073709551616;  q_in : q < 18446744073709551616;  r_lo0 r_lo1 r_hi0 r_hi1 : ℝ
  --> h_unpack : unpack q r_lo0 r_lo1 r_hi0 r_hi1;  r_lo0_2 r_lo1_2 r_hi0_2 r_hi1_2 : ℝ
  --> h_unpack_2 : unpack p r_lo0_2 r_lo1_2 r_hi0_2 r_hi1_2;  r' : ℕ
  --> hr' : r' = if (r_lo0 ≤ r_lo0_2 ∧ r_lo1 ≤ r_lo1_2 ∧ r_hi0_2 ≤ r_hi0 ∧ r_hi1_2 ≤ r_hi1) ∧ lo' ≤ lo ∧ hi ≤ hi' then 1 else 0
  --> hr : r' ≠ 0
  obtain ⟨⟨le, h⟩, -⟩ := ite_ne_right_iff.1 (hr' ▸ hr)
  --> le : r_lo0 ≤ r_lo0_2 ∧ r_lo1 ≤ r_lo1_2 ∧ r_hi0_2 ≤ r_hi0 ∧ r_hi1_2 ≤ r_hi1;  h : lo' ≤ lo ∧ hi ≤ hi'
  exact ⟨hV.1.mono (by rwa [h_unpack.eq, h_unpack_2.eq]), Icc_subset_Icc h.1 h.2 hV.2⟩

variable [ok : tubes.Ok]

/-! ### Classes -/

theorem sizes : hinted + classes = rows_before0 ∧ nodes = n + clusters := by run ok.ordered; /-> h_ok : hinted + classes = rows_before0 ∧ (rows_before0 ≤ rows_before1 ∧ rows_before1 ≤ rows_before2 ∧ rows_before2 ≤ rows_before3) ∧ nodes = n + clusters -/ omega

theorem placed.spec (hj : j < n) : CELL (ROW j) = j ∧ (ROW j < hinted ∨ rows_before0 ≤ ROW j) ∧ ROW j < layer1.rows ∧ tube_class j < classes := by
  run ok.ordered; run (ok.placed j hj); /-> h_ok : hinted + classes = rows_before0 ∧ (rows_before0 ≤ rows_before1 ∧ rows_before1 ≤ rows_before2 ∧ rows_before2 ≤ rows_before3) ∧ nodes = n + clusters;  j_in : j < n;  h_ok' : CELL (ROW j) = j;  r : ℕ;  hr : r = if ROW j < hinted then 1 else if rows_before0 ≤ ROW j then if ROW j < rows_before3 then 1 else 0 else 0;  h_ok_2 : r ≠ 0;  h_ok_3 : tube_class j < classes -/ grind

theorem classified.spec (hj : j < n) (hV : Fits (cells j) V ∨ Fits (atoms j) V) : Fits (hints (hinted + tube_class j)) V := by
  have := sizes; have := placed.spec hj
  --> this✝ : hinted + classes = rows_before0 ∧ nodes = n + clusters
  --> this : CELL (ROW j) = j ∧ (ROW j < hinted ∨ rows_before0 ≤ ROW j) ∧ ROW j < layer1.rows ∧ tube_class j < classes
  refine fits_of_tiles (hV.elim (·.1) (·.1)) (tubehints.Ok.summed1.zero (by dsimp only; omega)) fun x hx => ?_
  --> x : ℕ;  hx : x < 384
  --> ⊢ Tile V x (HINT_LINES (hinted + tube_class j) x) (tubehints.summed1.SUMS_lo (hinted + tube_class j) (x + 1) - tubehints.summed1.SUMS_lo (hinted + tube_class j) x) (tubehints.summed1.SUMS_hi (hinted + tube_class j) (x + 1) - tubehints.summed1.SUMS_hi (hinted + tube_class j) x)
  run (ok.classified j hj x hx); subst_vars
  --> j_in : j < n;  x_in : x < 384;  r : ℕ;  tube_outside_its_class : r ≠ 0;  r_2 : ℕ
  --> atom_outside_its_class : r_2 ≠ 0
  --> outer0_in : HINT_LINES (hinted + tube_class j) x < 18446744073709551616
  --> h_inside : inside (CELL_LINES j x) (CELL_SUMS.lo j (x + 1) - CELL_SUMS.lo j x) (CELL_SUMS.hi j (x + 1) - CELL_SUMS.hi j x) (HINT_LINES (hinted + tube_class j) x) (tubehints.summed1.SUMS_lo (hinted + tube_class j) (x + 1) - tubehints.summed1.SUMS_lo (hinted + tube_class j) x) (tubehints.summed1.SUMS_hi (hinted + tube_class j) (x + 1) - tubehints.summed1.SUMS_hi (hinted + tube_class j) x) r
  --> h_inside_2 : inside (ATOM_LINES j x) (ATOM_SUMS.lo j (x + 1) - ATOM_SUMS.lo j x) (ATOM_SUMS.hi j (x + 1) - ATOM_SUMS.hi j x) (HINT_LINES (hinted + tube_class j) x) (tubehints.summed1.SUMS_lo (hinted + tube_class j) (x + 1) - tubehints.summed1.SUMS_lo (hinted + tube_class j) x) (tubehints.summed1.SUMS_hi (hinted + tube_class j) (x + 1) - tubehints.summed1.SUMS_hi (hinted + tube_class j) x) r_2
  exact hV.elim (fun h => h_inside.spec ‹_› (h.at hx)) fun h => h_inside_2.spec ‹_› (h.at hx)

abbrev Finds (E : preimages) (e g : ℕ) (V : ℝ → ℝ) : Prop :=
  ∀ x < 384, Pre g V 1 x (E.PRE_start e x) (E.PRE_span e x) (E.PRE_head e x) (E.PRE_tail e x)

theorem outer (hj : j < n) (hg : g < 6) (hV : Fits (cells j) V ∨ Fits (atoms j) V) : Finds OUTER (6 * tube_class j + g) g V := by
  have := placed.spec hj
  --> this : CELL (ROW j) = j ∧ (ROW j < hinted ∨ rows_before0 ≤ ROW j) ∧ ROW j < layer1.rows ∧ tube_class j < classes
  replace hV := classified.spec hj hV
  --> hV : Fits (hints (hinted + tube_class j)) V
  generalize eq : 6 * tube_class j + g = e
  --> e : ℕ;  eq : 6 * tube_class j + g = e  ⊢ Finds OUTER e g V
  have he : e < 6 * classes := by omega
  rw [show tube_class j = e / 6 by omega] at hV
  --> hV : Fits (hints (hinted + e / 6)) V
  rw [show g = e % 6 by omega]
  --> ⊢ Finds OUTER e (e % 6) V
  exact fun x hx => ok.preimages4.spec he hV <| .quarter <| ok.preimages3.spec he hV <| .quarter <|
    ok.preimages2.spec he hV <| .quarter <| ok.preimages1.spec he hV .all

/-! ### Layers -/

structure layer.Wired (E : layer) : Prop extends E.images1.Wired where
  outer : E.preimages = OUTER := by rfl

def Agrees (R : ℕ → Row) (rows : ℕ) : Prop := ∀ j < n, ROW j < rows → Fits (R j) = Fits (cells j)

def layer.old (E : layer) (j : ℕ) : Row := E.sieve.right (E.row_of j)

/-- `R` has the tubes of the cells in the first `rows` rows, and T2 is known for the edges into the others. -/
structure Done (R : ℕ → Row) (rows : ℕ) : Prop where
  agrees : Agrees R rows
  step : ∀ e < 3 * n, rows ≤ ROW (tgt e) → ∀ V, Fits (cells (src e)) V → Fits (cells (tgt e)) (auto.step e V)

theorem done_last (hA : auto.OK) : Done (fun j => family extend3.PACKED extend3.SUMMED_lo extend3.SUMMED_hi (ROW j)) layer1.rows :=
  ⟨fun j hj _ => (fits_congr (fun x hx => by run (ok.CELL_LINES j hj x hx); /-> j_in : j < n;  x_in : x < 384;  hout : CELL_LINES j x = extend3.PACKED (ROW j) x  ⊢ CELL_LINES j x = extend3.PACKED (ROW j) x -/ assumption)
    fun x hx => by run (ok.CELL_SUMS j hj x hx); exact ⟨‹_›, ‹_›⟩).symm,
   fun e he le => absurd (placed.spec (hA.tgt_lt e he)).2.2.1 le.not_gt⟩

theorem layer.Ok.pre {E : layer} (h : E.Ok) (wired : E.Wired) (hA : auto.OK) (he : e < 3 * n)
    (hV : Fits (cells (src e)) V) (old : Fits (E.old (src e)) V) : Finds E.preimages1 e (sym e) V := fun x hx =>
  h.preimages1.spec he old (by simpa only [wired.outer] using outer (j := src e) (g := sym e) (hA.src_lt e he) (hA.g_lt e he) (.inl hV) x hx) wired.left

theorem layer.Ok.tile {E : layer} (h : E.Ok) (wired : E.Wired) (hA : auto.OK) (agrees : Agrees E.old E.rows)
    (he : e < 3 * n) (hi : i < E.count) (row : ROW (tgt e) = E.row0 + i) (hV : Fits (cells (src e)) V) (hx : x < 384) :
    Tile (auto.step e V) x (E.images1.LINES i x) (E.images1.STEPS_lo i x) (E.images1.STEPS_hi i x) := by
  have old := agrees (src e) (hA.src_lt e he) (by run (h.scheduled e he); run h_join <;> grind) ▸ hV
  --> old : Fits (E.old (src e)) V
  have hj : tgt e < n := hA.tgt_lt e he
  refine h.images1.spec wired.1 hi hx ?_ old (h.pre wired hA he hV old x hx)
  --> ⊢ E.images1.e0 i ≤ e ∧ e < E.images1.e1 i
  simpa only [← row, (placed.spec hj).1, auto] using (hA.into _ hj e).2 ⟨he, rfl⟩

theorem extend.Ok.done {E : extend} (h : E.Ok) (hA : auto.OK) (done : Done (fun j => family E.PACKED E.SUMMED_lo E.SUMMED_hi (ROW j)) E.more_rows)
    (le : E.rows ≤ E.more_rows := by run Ok.ordered; dsimp only; omega) (wired : E.layer1.Wired := by exact {})
    (right : E.sieve.right = family E.OLD_packed E.OLD_sums_lo E.OLD_sums_hi := by rfl) : Done E.layer1.old E.rows := by
  have agrees : Agrees E.layer1.old E.rows := fun j hj lt => by
    --> j : ℕ;  hj : j < n;  lt : ROW j < E.rows  ⊢ Fits (E.layer1.old j) = Fits (cells j)
    have hk := lt.trans_le le
    --> hk : ROW j < E.more_rows
    rw [layer.old, right, ← done.agrees j hj hk]
    --> ⊢ Fits (family E.OLD_packed E.OLD_sums_lo E.OLD_sums_hi (E.layer1.row_of j)) = Fits ((fun j => family E.PACKED E.SUMMED_lo E.SUMMED_hi (ROW j)) j)
    refine (fits_congr (fun x hx => ?_) fun x hx => ?_).symm
    --> x : ℕ;  hx : x < 384  ⊢ E.PACKED (ROW j) x = E.OLD_packed (E.layer1.row_of j) x
    · run (h.PACKED _ hk x hx) <;> omega
    --> x : ℕ;  hx : x < 385
    --> ⊢ E.SUMMED_lo (ROW j) x = E.OLD_sums_lo (E.layer1.row_of j) x ∧ E.SUMMED_hi (ROW j) x = E.OLD_sums_hi (E.layer1.row_of j) x
    · run (h.SUMMED _ hk x hx); /-> k_in : ROW j < E.more_rows;  x_in : x < 385;  h_if : ROW j < E.rows;  hout_lo : E.SUMMED_lo (ROW j) x = E.OLD_sums_lo (ROW j) x;  hout_hi : E.SUMMED_hi (ROW j) x = E.OLD_sums_hi (ROW j) x -/ exacts [⟨‹_›, ‹_›⟩, by omega]
  refine ⟨agrees, fun e he ge V hV => ?_⟩
  --> e : ℕ;  he : e < 3 * n;  ge : E.rows ≤ ROW (tgt e);  V : ℝ → ℝ;  hV : Fits (cells (src e)) V
  --> ⊢ Fits (cells (tgt e)) (auto.step e V)
  obtain later | hk := le_or_gt E.more_rows (ROW (tgt e))
  --> later : E.more_rows ≤ ROW (tgt e)
  · exact done.step e he later V hV
  --> hk : ROW (tgt e) < E.more_rows
  obtain ⟨i, row⟩ := Nat.exists_eq_add_of_le ge
  --> i : ℕ;  row : ROW (tgt e) = E.rows + i
  have hi : i < E.layer1.count := by dsimp only; /-> ⊢ i < (max (↑E.more_rows - ↑E.rows) 0).toNat -/ omega
  have eq : (max (ROW (tgt e) - E.rows : ℤ) 0).toNat = i := by omega
  rw [← done.agrees (tgt e) (hA.tgt_lt e he) hk, fits_congr (k := i) (P := E.layer1.images1.LINES) (fun x hx => ?_) fun x hx => ?_]
  --> ⊢ Fits (family E.layer1.images1.LINES ?m.220 ?m.222 i) (auto.step e V)
  · exact h.summed1.fits hi (hV.look _ _).soft_bond fun x => h.layer1.tile wired hA agrees he hi row hV
  --> x : ℕ;  hx : x < 384  ⊢ E.PACKED (ROW (tgt e)) x = E.layer1.images1.LINES i x
  · run (h.PACKED _ hk x hx); /-> k_in : ROW (tgt e) < E.more_rows;  x_in : x < 384;  h_if : ROW (tgt e) < E.rows;  hout : E.PACKED (ROW (tgt e)) x = E.OLD_packed (ROW (tgt e)) x -/ exacts [by omega, eq ▸ hout]
  --> x : ℕ;  hx : x < 385
  --> ⊢ E.SUMMED_lo (ROW (tgt e)) x = E.summed1.SUMS_lo i x ∧ E.SUMMED_hi (ROW (tgt e)) x = E.summed1.SUMS_hi i x
  · run (h.SUMMED _ hk x hx); /-> k_in : ROW (tgt e) < E.more_rows;  x_in : x < 385;  h_if : ROW (tgt e) < E.rows;  hout_lo : E.SUMMED_lo (ROW (tgt e)) x = E.OLD_sums_lo (ROW (tgt e)) x;  hout_hi : E.SUMMED_hi (ROW (tgt e)) x = E.OLD_sums_hi (ROW (tgt e)) x -/ exacts [by omega, eq ▸ ⟨hout_lo, hout_hi⟩]

theorem cells_step (hA : auto.OK) (he : e < 3 * n) (hV : Fits (cells (src e)) V) : Fits (cells (tgt e)) (auto.step e V) := by
  have done : Done (fun j => hints (ROW j)) rows_before0 := ok.extend1.done hA <| ok.extend2.done hA <| ok.extend3.done hA (done_last hA)
  have hj : tgt e < n := hA.tgt_lt e he
  obtain hk | later := (placed.spec hj).2.1; swap
  --> later : rows_before0 ≤ ROW (tgt e)
  · exact done.step e he later V hV
  --> hk : ROW (tgt e) < hinted
  have lt : ROW (tgt e) < rows_before0 := by have := sizes; /-> this : hinted + classes = rows_before0 ∧ nodes = n + clusters -/ omega
  rw [← done.agrees _ hj lt]
  --> ⊢ Fits ((fun j => hints (ROW j)) (tgt e)) (auto.step e V)
  refine fits_of_tiles (hV.look _ _).soft_bond (tubehints.Ok.summed1.zero lt) fun x hx => ?_
  --> x : ℕ;  hx : x < 384
  --> ⊢ Tile (auto.step e V) x (HINT_LINES (ROW (tgt e)) x) (tubehints.summed1.SUMS_lo (ROW (tgt e)) (x + 1) - tubehints.summed1.SUMS_lo (ROW (tgt e)) x) (tubehints.summed1.SUMS_hi (ROW (tgt e)) (x + 1) - tubehints.summed1.SUMS_hi (ROW (tgt e)) x)
  run (ok.closed _ hk x hx); subst_vars
  --> k_in : ROW (tgt e) < hinted;  x_in : x < 384;  r : ℕ;  h_ok : r ≠ 0
  --> h_inside : inside (layer1.images1.LINES (ROW (tgt e)) x) (layer1.images1.STEPS_lo (ROW (tgt e)) x) (layer1.images1.STEPS_hi (ROW (tgt e)) x) (HINT_LINES (ROW (tgt e)) x) (tubehints.summed1.SUMS_lo (ROW (tgt e)) (x + 1) - tubehints.summed1.SUMS_lo (ROW (tgt e)) x) (tubehints.summed1.SUMS_hi (ROW (tgt e)) (x + 1) - tubehints.summed1.SUMS_hi (ROW (tgt e)) x) r
  exact h_inside.spec h_ok (ok.layer1.tile {} hA (fun _ _ _ => rfl) he hk (zero_add _).symm hV hx)

/-! ### No tube is empty -/

theorem contains_atom.spec (h : contains_atom j 0 r) (hr : r ≠ 0) (hj : j < n) : ∀ x < 384,
    Tile (U j) x (CELL_LINES j x) (CELL_SUMS.lo j (x + 1) - CELL_SUMS.lo j x) (CELL_SUMS.hi j (x + 1) - CELL_SUMS.hi j x) := by
  refine fun x hx => h (fun i y r => i = j → r ≠ 0 → y ≤ x → _) ?_ rfl hr x.zero_le
  --> x : ℕ;  hx : x < 384  ⊢ closed fun i y r => i = j → r ≠ 0 → y ≤ x → …
  rintro j y r h rfl hr le
  --> hr✝ : r✝ ≠ 0;  y : ℕ;  h✝ : contains_atom j 0 r✝
  --> h : step (fun i y r => i = j → r ≠ 0 → y ≤ x → Tile (U j) x (CELL_LINES j x) (CELL_SUMS.lo j (x + 1) - CELL_SUMS.lo j x) (CELL_SUMS.hi j (x + 1) - CELL_SUMS.hi j x)) j y r
  --> le : y ≤ x
  run h; run h_join <;> try omega
  --> h : contains_atom j 0 r;  j_in : j < 1048576;  x_in : y < 385;  h_if : y < 384;  a_lo : ℝ
  --> ha_lo : a_lo = ATOM_SUMS.lo j y;  a_hi : ℝ;  ha_hi : a_hi = ATOM_SUMS.hi j y;  b_lo : ℝ
  --> hb_lo : b_lo = ATOM_SUMS.lo j (y + 1);  b_hi : ℝ;  hb_hi : b_hi = ATOM_SUMS.hi j (y + 1);  a_lo_2 : ℝ
  --> ha_lo_2 : a_lo_2 = CELL_SUMS.lo j y;  a_hi_2 : ℝ;  ha_hi_2 : a_hi_2 = CELL_SUMS.hi j y;  b_lo_2 : ℝ
  --> hb_lo_2 : b_lo_2 = CELL_SUMS.lo j (y + 1);  b_hi_2 : ℝ;  hb_hi_2 : b_hi_2 = CELL_SUMS.hi j (y + 1)
  --> r' : ℕ
  --> h_inside : inside (ATOM_LINES j y) (b_lo - a_lo) (b_hi - a_hi) (CELL_LINES j y) (b_lo_2 - a_lo_2) (b_hi_2 - a_hi_2) r'
  --> h_if_2 : r' ≠ 0;  r_2 : ℕ
  --> h_contains_atom : j = j → r_2 ≠ 0 → y + 1 ≤ x → Tile (U j) x (CELL_LINES j x) (CELL_SUMS.lo j (x + 1) - CELL_SUMS.lo j x) (CELL_SUMS.hi j (x + 1) - CELL_SUMS.hi j x)
  --> r_2_in : r_2 < 2;  h_if_3 : r_2 ≠ 0;  hr : 1 ≠ 0
  obtain rfl | lt := le.eq_or_lt
  --> hx : y < 384;  le : y ≤ y
  --> h_contains_atom : j = j → r_2 ≠ 0 → y + 1 ≤ y → Tile (U j) y (CELL_LINES j y) (CELL_SUMS.lo j (y + 1) - CELL_SUMS.lo j y) (CELL_SUMS.hi j (y + 1) - CELL_SUMS.hi j y)
  --> ⊢ Tile (U j) y (CELL_LINES j y) (CELL_SUMS.lo j (y + 1) - CELL_SUMS.lo j y) (CELL_SUMS.hi j (y + 1) - CELL_SUMS.hi j y)
  · subst_vars; /-> h_inside : inside (ATOM_LINES j y) (ATOM_SUMS.lo j (y + 1) - ATOM_SUMS.lo j y) (ATOM_SUMS.hi j (y + 1) - ATOM_SUMS.hi j y) (CELL_LINES j y) (CELL_SUMS.lo j (y + 1) - CELL_SUMS.lo j y) (CELL_SUMS.hi j (y + 1) - CELL_SUMS.hi j y) r' -/ exact h_inside.spec h_if_2 ((fits_atoms hj).at hx)
  --> lt : y < x
  · exact h_contains_atom rfl h_if_3 lt

omit ok in
theorem extend.Ok.zero {E : extend} (h : E.Ok) (old : k < E.rows → E.OLD_sums_lo k 0 = 0 ∧ E.OLD_sums_hi k 0 = 0)
    (hk : k < E.more_rows) : E.SUMMED_lo k 0 = 0 ∧ E.SUMMED_hi k 0 = 0 := by
  run (h.SUMMED k hk 0 (by omega)) <;> rw [hout_lo, hout_hi]
  --> k_in : k < E.more_rows;  x_in : 0 < 385;  h_if : k < E.rows
  --> hout_lo : E.SUMMED_lo k 0 = E.OLD_sums_lo k 0;  hout_hi : E.SUMMED_hi k 0 = E.OLD_sums_hi k 0
  --> ⊢ E.OLD_sums_lo k 0 = 0 ∧ E.OLD_sums_hi k 0 = 0
  exacts [old h_if, h.summed1.zero (by dsimp only; /-> h_if : E.rows ≤ k;  h_nat : 0 ≤ max (↑k - ↑E.rows) 0;  hout_lo : E.SUMMED_lo k 0 = E.summed1.SUMS_lo (max (↑k - ↑E.rows) 0).toNat 0;  hout_hi : E.SUMMED_hi k 0 = E.summed1.SUMS_hi (max (↑k - ↑E.rows) 0).toNat 0  ⊢ (max (↑k - ↑E.rows) 0).toNat < (max (↑E.more_rows - ↑E.rows) 0).toNat -/ omega)]

theorem cells_zero (hj : j < n) : CELL_SUMS.lo j 0 = 0 ∧ CELL_SUMS.hi j 0 = 0 := by
  run (ok.CELL_SUMS j hj 0 (by omega)); rw [hout_lo, hout_hi]
  --> j_in : j < n;  x_in : 0 < 385;  hout_lo : CELL_SUMS.lo j 0 = extend3.SUMMED_lo (ROW j) 0
  --> hout_hi : CELL_SUMS.hi j 0 = extend3.SUMMED_hi (ROW j) 0
  --> ⊢ extend3.SUMMED_lo (ROW j) 0 = 0 ∧ extend3.SUMMED_hi (ROW j) 0 = 0
  exact ok.extend3.zero (ok.extend2.zero (ok.extend1.zero tubehints.Ok.summed1.zero)) (placed.spec hj).2.2.1

theorem cells_inhabited (hA : auto.OK) (hj : j < n) : ∃ V, Fits (cells j) V := by
  run (ok.inhabited j hj)
  --> j_in : j < n;  r : ℕ;  h_reaches_atom : reaches_atom j r;  r_in : r < 2;  h_ok : r ≠ 0
  refine h_reaches_atom (fun j r => r ≠ 0 → ∃ V, Fits (cells j) V) (fun {j r} h hr => ?_) h_ok
  --> hj j_in : j✝ < n;  h_reaches_atom : reaches_atom j✝ r✝;  r_in : r✝ < 2;  h_ok : r✝ ≠ 0
  --> h : reaches_atom.step (fun j r => r ≠ 0 → ∃ V, Fits (cells j) V) j r;  hr : r ≠ 0
  run h; subst h_ok_2; run h_join
  --> hj j_in : j < n;  h_reaches_atom : reaches_atom j r;  r_in : r < 2;  h_ok : r ≠ 0;  e : ℕ
  --> e_in : e < 4194304;  h_ok' : e < 3 * n;  r' : ℕ;  r_in' : r' < 2;  j_in' : tgt e < 1048576
  --> h_contains_atom : contains_atom (tgt e) 0 r';  h_if : r' ≠ 0;  hr : 1 ≠ 0
  --> ⊢ ∃ V, Fits (cells (tgt e)) V
  · have hj := hA.tgt_lt e ‹_›
    --> hj : auto.tgt e < auto.n
    exact ⟨_, fits_of_tiles (isAtom hj).soft (cells_zero hj) (h_contains_atom.spec h_if hj)⟩
  --> hj j_in : j < n;  h_reaches_atom : reaches_atom j r;  r_in : r < 2;  h_ok : r ≠ 0;  e : ℕ
  --> e_in : e < 4194304;  h_ok' : e < 3 * n;  r' : ℕ;  r_in' : r' < 2;  j_in' : tgt e < 1048576
  --> h_contains_atom : contains_atom (tgt e) 0 r';  h_if : r' = 0;  r_2 : ℕ
  --> h_reaches_atom' : r_2 ≠ 0 → ∃ V, Fits (cells (src e)) V;  r_2_in : r_2 < 2;  h_if_2 : r_2 ≠ 0
  --> hr : 1 ≠ 0  ⊢ ∃ V, Fits (cells (tgt e)) V
  · exact ⟨_, cells_step hA ‹_› (h_reaches_atom' h_if_2).choose_spec⟩
  --> hj j_in : j < n;  h_reaches_atom : reaches_atom j r;  r_in : r < 2;  h_ok : r ≠ 0;  e : ℕ
  --> e_in : e < 4194304;  h_ok' : e < 3 * n;  r' : ℕ;  r_in' : r' < 2;  j_in' : tgt e < 1048576
  --> h_contains_atom : contains_atom (tgt e) 0 r';  h_if : r' = 0;  r_2 : ℕ
  --> h_reaches_atom' : r_2 ≠ 0 → ∃ V, Fits (cells (src e)) V;  r_2_in : r_2 < 2;  h_if_2 : r_2 = 0
  --> hr : 0 ≠ 0  ⊢ ∃ V, Fits (cells (tgt e)) V
  · contradiction

/-! ### Left tubes -/

theorem finds_atom (hA : auto.OK) (he : e < 3 * n) : Finds ATOM_PRE e (sym e) (U (src e)) := fun x hx =>
  have hj := hA.src_lt e he
  ok.preimages5.spec he (fits_atoms hj) (outer hj (hA.g_lt e he) (.inr (fits_atoms hj)) x hx)

theorem fits_neg (hA : auto.OK) (c : ℕ → ℝ) (he : e < 3 * n) : Fits (hulls1.leaf (tgt e)) (auto.Neg U c side e) := by
  have hj : tgt e < n := hA.tgt_lt e he
  rw [Auto.Neg, hulls.leaf]; split_ifs with h
  --> h : side = 0
  --> ⊢ Fits (family hulls1.LEAVES_packed hulls1.LEAVES_sums_lo hulls1.LEAVES_sums_hi (tgt e)) (auto.M U e)
  on_goal 1 => rw [fits_congr (k := tgt e) (P := ATOM_LINES) (fun x hx => ?_) fun x hx => ?_]; /-> ⊢ Fits (family ATOM_LINES ?m.51 ?m.53 (tgt e)) (auto.M U e) -/ exact fits_atoms hj
  on_goal 3 =>
    --> h : ¬side = 0
    --> ⊢ Fits (family hulls1.LEAVES_packed hulls1.LEAVES_sums_lo hulls1.LEAVES_sums_hi (tgt e)) (auto.P U c e)
    have lt : tgt e < summed1.rows := lt_max_of_lt_left (hj.trans_le (Nat.le_mul_of_pos_left _ (by omega)))
    rw [fits_congr (k := tgt e) (P := images1.LINES) (fun x hx => ?_) fun x hx => ?_]
    --> ⊢ Fits (family images1.LINES ?m.97 ?m.99 (tgt e)) (auto.P U c e)
    have hV := fits_atoms (hA.src_lt e he)
    --> hV : Fits (atoms (auto.src e)) (U (auto.src e))
    exact (ok.summed1.fits lt (hV.look _ _).soft_bond fun x hx =>
      ok.images1.spec {} lt hx ((hA.into _ hj e).2 ⟨he, rfl⟩) hV (finds_atom hA he x hx)).add_const (-c e)
  --> x : ℕ;  hx : x < 384  ⊢ hulls1.LEAVES_packed (tgt e) x = ATOM_LINES (tgt e) x
  all_goals first | run (ok.NEG_LINES _ hj x hx) | run (ok.NEG_SUMS _ hj x hx)
  --> j_in : tgt e < n;  x_in : x < 384;  h_if : side = 0
  --> hout : NEG_LINES (tgt e) x = ATOM_LINES (tgt e) x
  all_goals trivial

/-! ### Clusters -/

namespace hulls
variable {E : hulls} (h : E.Ok)
include h

omit ok in
theorem own_lines.eq (own : E.own_lines k x p) (hk : k < nodes) (hx : x < 384) : p = E.NODE_LINES k x := by
  run (h.NODE_LINES k hk x hx); rw [hout]
  --> k_in : k < nodes;  x_in : x < 384;  r : ℕ;  h_own_lines : E.own_lines k x r
  --> hout : E.NODE_LINES k x = r  ⊢ p = r
  run own <;> run h_own_lines <;> omega

omit ok in
theorem own_sums.eq (own : E.own_sums k x lo hi) (hk : k < nodes) (hx : x < 385) : lo = E.NODE_SUMS_lo k x ∧ hi = E.NODE_SUMS_hi k x := by
  run (h.NODE_SUMS k hk x hx); rw [hout_lo, hout_hi]
  --> k_in : k < nodes;  x_in : x < 385;  r_lo r_hi : ℝ;  h_own_sums : E.own_sums k x r_lo r_hi
  --> hout_lo : E.NODE_SUMS_lo k x = r_lo;  hout_hi : E.NODE_SUMS_hi k x = r_hi  ⊢ lo = r_lo ∧ hi = r_hi
  run own <;> run h_own_sums <;> first | omega | exact ⟨rfl, rfl⟩

theorem Ok.leaf (hj : j < n) : Fits (E.node j) = Fits (E.leaf j) := by
  have lt : j < nodes := by have := sizes; omega
  refine fits_congr (fun x hx => ?_) fun x hx => ?_
  --> x : ℕ;  hx : x < 384  ⊢ E.NODE_LINES j x = E.LEAVES_packed j x
  · run (h.NODE_LINES j lt x hx); /-> k_in : j < nodes;  x_in : x < 384;  r : ℕ;  h_own_lines : E.own_lines j x r;  hout : E.NODE_LINES j x = r -/ run h_own_lines <;> omega
  --> x : ℕ;  hx : x < 385
  --> ⊢ E.NODE_SUMS_lo j x = E.LEAVES_sums_lo j x ∧ E.NODE_SUMS_hi j x = E.LEAVES_sums_hi j x
  · run (h.NODE_SUMS j lt x hx); run h_own_sums; /-> k_in : j < nodes;  x_in : x < 385;  h_if : j < n;  hout_lo : E.NODE_SUMS_lo j x = E.LEAVES_sums_lo j x;  hout_hi : E.NODE_SUMS_hi j x = E.LEAVES_sums_hi j x -/ exacts [⟨hout_lo, hout_hi⟩, by omega]

theorem Ok.cluster (hi : i < clusters) (hc : j < 4) (lt : CHILD i j < nodes) (hV : Fits (E.node (CHILD i j)) V) : Fits (E.node (n + i)) V := by
  have hk : n + i < nodes := by have := sizes; omega
  rw [node, fits_congr (k := i) (P := E.CLUSTER_LINES) (lo := E.CLUSTER_SUMS_lo) (hi := E.CLUSTER_SUMS_hi)
    (fun x hx => by run (h.NODE_LINES _ hk x hx); run h_own_lines; omega; /-> x : ℕ;  hx : x < 384;  k_in : n + i < nodes;  x_in : x < 384;  h_if : n ≤ n + i;  h_nat : 0 ≤ max (↑(n + i) - ↑n) 0;  hout : E.NODE_LINES (n + i) x = E.CLUSTER_LINES (max (↑(n + i) - ↑n) 0).toNat x  ⊢ E.NODE_LINES (n + i) x = E.CLUSTER_LINES i x -/ simp [hout])
    fun x hx => by run (h.NODE_SUMS _ hk x hx); run h_own_sums; omega; /-> x : ℕ;  hx : x < 385;  k_in : n + i < nodes;  x_in : x < 385;  h_if : n ≤ n + i;  h_nat : 0 ≤ max (↑(n + i) - ↑n) 0;  hout_lo : E.NODE_SUMS_lo (n + i) x = E.CLUSTER_SUMS_lo (max (↑(n + i) - ↑n) 0).toNat x;  hout_hi : E.NODE_SUMS_hi (n + i) x = E.CLUSTER_SUMS_hi (max (↑(n + i) - ↑n) 0).toNat x  ⊢ E.NODE_SUMS_lo (n + i) x = E.CLUSTER_SUMS_lo i x ∧ E.NODE_SUMS_hi (n + i) x = E.CLUSTER_SUMS_hi i x -/ simp [hout_lo, hout_hi]]
  --> ⊢ Fits (family E.CLUSTER_LINES E.CLUSTER_SUMS_lo E.CLUSTER_SUMS_hi i) V
  refine fits_of_tiles hV.1 (by run (h.CLUSTER_SUMS i hi 0 (by omega)) <;> trivial) fun x hx => ⟨(hV.at hx).1.mono ?_, ?_⟩
  --> x : ℕ;  hx : x < 384  ⊢ lines (E.NODE_LINES (CHILD i j) x) ≤ lines (E.CLUSTER_LINES i x)
  · have le {p a b c d} (own : E.own_lines (CHILD i j) x p) (e : unpack p a b c d) := ((own.eq h lt hx) ▸ e).eq.le
    --> le : ∀ {p : ℕ} {a b c d : ℝ}, E.own_lines (CHILD i j) x p → unpack p a b c d → lines (E.NODE_LINES (CHILD i j) x) ≤ { lo0 := a, lo1 := b, hi0 := c, hi1 := d }
    run (h.CLUSTER_LINES i hi x hx); rw [hout]
    --> i_in : i < clusters;  x_in : x < 384;  r : ℕ;  h_own_lines : E.own_lines (CHILD i 0) x r
    --> a_lo0 a_lo1 a_hi0 a_hi1 : ℝ;  h_unpack : unpack r a_lo0 a_lo1 a_hi0 a_hi1;  r_2 : ℕ
    --> h_own_lines_2 : E.own_lines (CHILD i 1) x r_2;  b_lo0 b_lo1 b_hi0 b_hi1 : ℝ
    --> h_unpack_2 : unpack r_2 b_lo0 b_lo1 b_hi0 b_hi1;  r_3 : ℕ
    --> h_own_lines_3 : E.own_lines (CHILD i 2) x r_3;  c_lo0 c_lo1 c_hi0 c_hi1 : ℝ
    --> h_unpack_3 : unpack r_3 c_lo0 c_lo1 c_hi0 c_hi1;  r_4 : ℕ
    --> h_own_lines_4 : E.own_lines (CHILD i 3) x r_4;  d_lo0 d_lo1 d_hi0 d_hi1 : ℝ
    --> h_unpack_4 : unpack r_4 d_lo0 d_lo1 d_hi0 d_hi1;  r_5 : ℕ
    --> h_widen : widen 0 (min (min a_lo0 b_lo0) (min c_lo0 d_lo0)) (min (min a_lo1 b_lo1) (min c_lo1 d_lo1)) (max (max a_hi0 b_hi0) (max c_hi0 d_hi0)) (max (max a_hi1 b_hi1) (max c_hi1 d_hi1)) r_5
    --> r_5_in : r_5 < 18446744073709551616;  hout : E.CLUSTER_LINES i x = r_5
    --> ⊢ lines (E.NODE_LINES (CHILD i j) x) ≤ lines r_5
    refine le_trans (b := (⟨_, _, _, _⟩ ⊔ ⟨_, _, _, _⟩) ⊔ (⟨_, _, _, _⟩ ⊔ ⟨_, _, _, _⟩)) ?_ h_widen.spec.2.1
    --> ⊢ lines (E.NODE_LINES (CHILD i j) x) ≤ { lo0 := a_lo0, lo1 := a_lo1, hi0 := a_hi0, hi1 := a_hi1 } ⊔ { lo0 := b_lo0, lo1 := b_lo1, hi0 := b_hi0, hi1 := b_hi1 } ⊔ ({ lo0 := c_lo0, lo1 := c_lo1, hi0 := c_hi0, hi1 := c_hi1 } ⊔ { lo0 := d_lo0, lo1 := d_lo1, hi0 := d_hi0, hi1 := d_hi1 })
    interval_cases j
    --> hc : 0 < 4;  lt : CHILD i 0 < nodes;  hV : Fits (E.node (CHILD i 0)) V
    --> le : ∀ {p : ℕ} {a b c d : ℝ}, E.own_lines (CHILD i 0) x p → unpack p a b c d → lines (E.NODE_LINES (CHILD i 0) x) ≤ …
    --> ⊢ lines (E.NODE_LINES (CHILD i 0) x) ≤ …
    exacts [le_sup_of_le_left (le_sup_of_le_left (le h_own_lines h_unpack)), le_sup_of_le_left (le_sup_of_le_right (le h_own_lines_2 h_unpack_2)),
      le_sup_of_le_right (le_sup_of_le_left (le h_own_lines_3 h_unpack_3)), le_sup_of_le_right (le_sup_of_le_right (le h_own_lines_4 h_unpack_4))]
  --> x : ℕ;  hx : x < 384
  --> ⊢ V (↑x + 1) - V ↑x ∈ Icc (E.CLUSTER_SUMS_lo i (x + 1) - E.CLUSTER_SUMS_lo i x) (E.CLUSTER_SUMS_hi i (x + 1) - E.CLUSTER_SUMS_hi i x)
  · have mem {a b c d} (h0 : E.own_sums (CHILD i j) ((x + 1 : ℕ) - 1 : ℤ).toNat a b) (h1 : E.own_sums (CHILD i j) ((x + 1 : ℕ) - 1 + 1 : ℤ).toNat c d) :
        c - a ≤ V (x + 1) - V x ∧ V (x + 1) - V x ≤ d - b := by
      simpa [h0.eq h lt (by omega), h1.eq h lt (by omega)] using (hV.at hx).2
    run (h.CLUSTER_SUMS i hi (x + 1) (by omega)); /-> i_in : i < clusters;  x_in : x + 1 < 385;  h_if : x + 1 = 0;  hout_lo : E.CLUSTER_SUMS_lo i (x + 1) = 0;  hout_hi : E.CLUSTER_SUMS_hi i (x + 1) = 0 -/ omega
    --> i_in : i < clusters;  x_in : x + 1 < 385;  h_if : x + 1 ≠ 0;  k : ℕ;  hk' : k = CHILD i 0
    --> k_in : k < 4194304;  x_2 : ℤ;  hx_2 : x_2 = ↑(x + 1) - 1;  h_nat : 0 ≤ x_2;  a_lo a_hi : ℝ
    --> h_own_sums : E.own_sums k x_2.toNat a_lo a_hi;  h_nat_2 : 0 ≤ x_2 + 1;  b_lo b_hi : ℝ
    --> h_own_sums_2 : E.own_sums k (x_2 + 1).toNat b_lo b_hi;  k_2 : ℕ;  hk_2 : k_2 = CHILD i 1
    --> k_2_in : k_2 < 4194304;  x_3 : ℤ;  hx_3 : x_3 = ↑(x + 1) - 1;  h_nat_3 : 0 ≤ x_3;  a_lo_2 a_hi_2 : ℝ
    --> h_own_sums_3 : E.own_sums k_2 x_3.toNat a_lo_2 a_hi_2;  h_nat_4 : 0 ≤ x_3 + 1;  b_lo_2 b_hi_2 : ℝ
    --> h_own_sums_4 : E.own_sums k_2 (x_3 + 1).toNat b_lo_2 b_hi_2;  k_3 : ℕ;  hk_3 : k_3 = CHILD i 2
    --> k_3_in : k_3 < 4194304;  x_4 : ℤ;  hx_4 : x_4 = ↑(x + 1) - 1;  h_nat_5 : 0 ≤ x_4;  a_lo_3 a_hi_3 : ℝ
    --> h_own_sums_5 : E.own_sums k_3 x_4.toNat a_lo_3 a_hi_3;  h_nat_6 : 0 ≤ x_4 + 1;  b_lo_3 b_hi_3 : ℝ
    --> h_own_sums_6 : E.own_sums k_3 (x_4 + 1).toNat b_lo_3 b_hi_3;  k_4 : ℕ;  hk_4 : k_4 = CHILD i 3
    --> k_4_in : k_4 < 4194304;  x_5 : ℤ;  hx_5 : x_5 = ↑(x + 1) - 1;  h_nat_7 : 0 ≤ x_5;  a_lo_4 a_hi_4 : ℝ
    --> h_own_sums_7 : E.own_sums k_4 x_5.toNat a_lo_4 a_hi_4;  h_nat_8 : 0 ≤ x_5 + 1;  b_lo_4 b_hi_4 : ℝ
    --> h_own_sums_8 : E.own_sums k_4 (x_5 + 1).toNat b_lo_4 b_hi_4;  a_lo_5 : ℝ
    --> ha_lo_5 : a_lo_5 = b_lo - a_lo;  a_hi_5 : ℝ;  ha_hi_5 : a_hi_5 = b_hi - a_hi;  b_lo_5 : ℝ
    --> hb_lo_5 : b_lo_5 = b_lo_2 - a_lo_2;  b_hi_5 : ℝ;  hb_hi_5 : b_hi_5 = b_hi_2 - a_hi_2;  c_lo : ℝ
    --> hc_lo : c_lo = b_lo_3 - a_lo_3;  c_hi : ℝ;  hc_hi : c_hi = b_hi_3 - a_hi_3;  d_lo : ℝ
    --> hd_lo : d_lo = b_lo_4 - a_lo_4;  d_hi : ℝ;  hd_hi : d_hi = b_hi_4 - a_hi_4;  h_nat_9 : 1 ≤ x + 1
    --> hout_lo : E.CLUSTER_SUMS_lo i (x + 1) = E.CLUSTER_SUMS_lo i (x + 1 - 1) + min (min a_lo_5 b_lo_5) (min c_lo d_lo)
    --> hout_hi : E.CLUSTER_SUMS_hi i (x + 1) = E.CLUSTER_SUMS_hi i (x + 1 - 1) + max (max a_hi_5 b_hi_5) (max c_hi d_hi)
    subst_vars
    --> k_in : CHILD i 0 < 4194304;  h_nat : 0 ≤ ↑(x + 1) - 1;  h_nat_2 : 0 ≤ ↑(x + 1) - 1 + 1
    --> h_own_sums : E.own_sums (CHILD i 0) (↑(x + 1) - 1).toNat a_lo a_hi
    --> h_own_sums_2 : E.own_sums (CHILD i 0) (↑(x + 1) - 1 + 1).toNat b_lo b_hi
    --> k_2_in : CHILD i 1 < 4194304;  h_nat_3 : 0 ≤ ↑(x + 1) - 1;  h_nat_4 : 0 ≤ ↑(x + 1) - 1 + 1
    --> h_own_sums_3 : E.own_sums (CHILD i 1) (↑(x + 1) - 1).toNat a_lo_2 a_hi_2
    --> h_own_sums_4 : E.own_sums (CHILD i 1) (↑(x + 1) - 1 + 1).toNat b_lo_2 b_hi_2
    --> k_3_in : CHILD i 2 < 4194304;  h_nat_5 : 0 ≤ ↑(x + 1) - 1;  h_nat_6 : 0 ≤ ↑(x + 1) - 1 + 1
    --> h_own_sums_5 : E.own_sums (CHILD i 2) (↑(x + 1) - 1).toNat a_lo_3 a_hi_3
    --> h_own_sums_6 : E.own_sums (CHILD i 2) (↑(x + 1) - 1 + 1).toNat b_lo_3 b_hi_3
    --> k_4_in : CHILD i 3 < 4194304;  h_nat_7 : 0 ≤ ↑(x + 1) - 1;  h_nat_8 : 0 ≤ ↑(x + 1) - 1 + 1
    --> h_own_sums_7 : E.own_sums (CHILD i 3) (↑(x + 1) - 1).toNat a_lo_4 a_hi_4
    --> h_own_sums_8 : E.own_sums (CHILD i 3) (↑(x + 1) - 1 + 1).toNat b_lo_4 b_hi_4
    --> hout_lo : E.CLUSTER_SUMS_lo i (x + 1) = E.CLUSTER_SUMS_lo i (x + 1 - 1) + min (min (b_lo - a_lo) (b_lo_2 - a_lo_2)) (min (b_lo_3 - a_lo_3) (b_lo_4 - a_lo_4))
    --> hout_hi : E.CLUSTER_SUMS_hi i (x + 1) = E.CLUSTER_SUMS_hi i (x + 1 - 1) + max (max (b_hi - a_hi) (b_hi_2 - a_hi_2)) (max (b_hi_3 - a_hi_3) (b_hi_4 - a_hi_4))
    simp only [hout_lo, hout_hi, Nat.add_sub_cancel, add_sub_cancel_left, mem_Icc, min_le_iff, le_max_iff]
    --> ⊢ ((b_lo - a_lo ≤ V (↑x + 1) - V ↑x ∨ b_lo_2 - a_lo_2 ≤ V (↑x + 1) - V ↑x) ∨ b_lo_3 - a_lo_3 ≤ V (↑x + 1) - V ↑x ∨ b_lo_4 - a_lo_4 ≤ V (↑x + 1) - V ↑x) ∧ ((V (↑x + 1) - V ↑x ≤ b_hi - a_hi ∨ V (↑x + 1) - V ↑x ≤ b_hi_2 - a_hi_2) ∨ V (↑x + 1) - V ↑x ≤ b_hi_3 - a_hi_3 ∨ V (↑x + 1) - V ↑x ≤ b_hi_4 - a_hi_4)
    interval_cases j <;> simp only [mem ‹_› ‹_›, true_or, or_true, and_self]

theorem Ok.spec (hA : auto.OK) (hk : k < nodes) (lo : EDGES.lo k ≤ e) (hi : e < EDGES.hi k) (hV : Fits (E.leaf (tgt e)) V) : Fits (E.node k) V := by
  induction k using Nat.strong_induction_on with | _ k ih
  --> ih : ∀ m < k, m < nodes → EDGES.lo m ≤ e → e < EDGES.hi m → Fits (E.node m) V
  run (ok.covered k hk); run h_join
  --> k_in : k < nodes;  h_if : k < n;  h_ok : EDGES.lo k = first k;  h_ok_2 : EDGES.hi k = first (k + 1)
  · rwa [h.leaf h_if, ← ((hA.into k h_if e).1 ⟨h_ok.ge.trans lo, hi.trans_eq h_ok_2⟩).2]
  --> k_in : k < nodes;  h_if h_nat h_nat_2 h_nat_3 h_nat_4 : n ≤ k;  children0 : ℕ
  --> hchildren0 : children0 = CHILD (k - n) 0;  children0_in : children0 < 4194304;  children1 : ℕ
  --> hchildren1 : children1 = CHILD (k - n) 1;  children1_in : children1 < 4194304;  children2 : ℕ
  --> hchildren2 : children2 = CHILD (k - n) 2;  children2_in : children2 < 4194304;  children3 : ℕ
  --> hchildren3 : children3 = CHILD (k - n) 3;  children3_in : children3 < 4194304;  a_lo : ℕ
  --> ha_lo : a_lo = EDGES.lo children0;  a_lo_in : a_lo < 4194304;  a_hi : ℕ
  --> ha_hi : a_hi = EDGES.hi children0;  a_hi_in : a_hi < 4194304;  b_lo : ℕ
  --> hb_lo : b_lo = EDGES.lo children1;  b_lo_in : b_lo < 4194304;  b_hi : ℕ
  --> hb_hi : b_hi = EDGES.hi children1;  b_hi_in : b_hi < 4194304;  c_lo : ℕ
  --> hc_lo : c_lo = EDGES.lo children2;  c_lo_in : c_lo < 4194304;  c_hi : ℕ
  --> hc_hi : c_hi = EDGES.hi children2;  c_hi_in : c_hi < 4194304;  d_lo : ℕ
  --> hd_lo : d_lo = EDGES.lo children3;  d_lo_in : d_lo < 4194304;  d_hi : ℕ
  --> hd_hi : d_hi = EDGES.hi children3;  d_hi_in : d_hi < 4194304
  --> h_ok : children0 < k ∧ children1 < k ∧ children2 < k ∧ children3 < k;  h_ok_2 : a_lo ≤ EDGES.lo k
  --> h_ok_3 : b_lo ≤ a_hi;  h_ok_4 : c_lo ≤ b_hi;  h_ok_5 : d_lo ≤ c_hi;  h_ok_6 : EDGES.hi k ≤ d_hi
  obtain ⟨i, rfl⟩ := Nat.exists_eq_add_of_le h_if
  --> i : ℕ;  ih : ∀ m < n + i, m < nodes → EDGES.lo m ≤ e → e < EDGES.hi m → Fits (E.node m) V
  --> hk : n + i < nodes;  lo : EDGES.lo (n + i) ≤ e;  hi : e < EDGES.hi (n + i);  k_in : n + i < nodes
  --> h_if h_nat h_nat_2 h_nat_3 h_nat_4 : n ≤ n + i;  hchildren0 : children0 = CHILD (n + i - n) 0
  --> hchildren1 : children1 = CHILD (n + i - n) 1;  hchildren2 : children2 = CHILD (n + i - n) 2
  --> hchildren3 : children3 = CHILD (n + i - n) 3
  --> h_ok : children0 < n + i ∧ children1 < n + i ∧ children2 < n + i ∧ children3 < n + i
  --> h_ok_2 : a_lo ≤ EDGES.lo (n + i);  h_ok_6 : EDGES.hi (n + i) ≤ d_hi  ⊢ Fits (E.node (n + i)) V
  obtain ⟨j, hj, lt, lo, hi⟩ : ∃ j < 4, CHILD i j < n + i ∧ EDGES.lo (CHILD i j) ≤ e ∧ e < EDGES.hi (CHILD i j) := by
    subst_vars; simp only [Nat.exists_lt_succ_right, Nat.add_sub_cancel_left, Nat.not_lt_zero, false_and, exists_false, false_or] at *; omega
  exact h.cluster (by have := sizes; omega) hj (lt.trans hk) (ih _ lt (lt.trans hk) lo hi)

end hulls

/-! ### Results -/

theorem tube_eq (hj : j < n) : Tube j = Fits (cells j) := ok.hulls2.leaf hj

theorem tubes_ok (hA : auto.OK) : auto.Tubes Tube nodes EDGES.lo EDGES.hi where
  nice _ _ _ h := h.toNice
  T2 e he _ h := tube_eq (hA.tgt_lt e he) ▸ cells_step hA he (tube_eq (j := src e) (hA.src_lt e he) ▸ h)
  T3 _ hk e he lo hi _ h := ok.hulls2.spec hA hk lo hi (tube_eq (hA.tgt_lt e he) ▸ h :)

theorem atoms_ok (hA : auto.OK) : auto.Atoms Tube U :=
  ⟨fun _ hj => tube_eq hj ▸ cells_inhabited hA hj, fun _ hj => (isAtom hj).nice, fun _ => abs_U_le⟩

theorem left_ok (hA : auto.OK) (c : ℕ → ℝ) : T5 auto Left (auto.Neg U c side) nodes EDGES.lo EDGES.hi :=
  fun _ hk _ he lo hi => ok.hulls1.spec hA hk lo hi (fits_neg hA c he)

/-- S1. -/
theorem refine.spec (h : refine kL kR a g J0 J1 J2 J3 K0 K1 K2 K3) (hf : Left kL f) (hV : Tube kR V)
    (best : IsMaxAt f (look a g V) t) (ht : In t J0 J1 J2 J3) : In t K0 K1 K2 K3 := by
  run h; run h_join
  --> kL_in : kL < 4194304;  kR_in : kR < 4194304;  a_in : a < 3;  g_in : g < 6;  J_start_in : J0 < 524288
  --> J_span_in : J1 < 524288;  J_head_in : J2 < 4096;  J_tail_in : J3 < 4096
  --> r_start r_span r_head r_tail : ℕ
  --> h_refine : sieve6.refine kL kR a g 0 J0 J1 J2 J3 r_start r_span r_head r_tail
  --> r_start_in : r_start < 524288;  r_span_in : r_span < 524288;  r_head_in : r_head < 4096
  --> r_tail_in : r_tail < 4096  ⊢ In t r_start r_span r_head r_tail
  exacts [h_refine.spec (E := sieve6) hf hV (by simpa [sieve.Best]) ht, ht]

omit ok in
theorem everything.spec (h : everything J0 J1 J2 J3) : In t J0 J1 J2 J3 := by run h; /-> ⊢ In t 0 393216 4095 0 -/ exact .all

/-- T4. -/
theorem pre_ok (hA : auto.OK) (he : e < 3 * n) (hV : Tube (src e) V) {y : ℤ} (hx : x = y % 384) (ht : t ∈ Icc (y : ℝ) (y + 1))
    (hs : Attains (look 0 (sym e) V) t s) : In s (PRE.PRE_start e x) (PRE.PRE_span e x) (PRE.PRE_head e x) (PRE.PRE_tail e x) := by
  have hj : src e < n := hA.src_lt e he
  rw [tube_eq hj] at hV
  --> hV : Fits (cells (src e)) V
  exact (ok.layer1.pre {} hA he hV hV x (by omega)).mem_turn hV.toNice hx ht hs

/-- T4 for the atoms. -/
theorem atom_pre_ok (hA : auto.OK) (he : e < 3 * n) {y : ℤ} (hx : x = y % 384) (ht : t ∈ Icc (y : ℝ) (y + 1))
    (hs : Attains (look 0 (sym e) (U (src e))) t s) :
    In s (ATOM_PRE.PRE_start e x) (ATOM_PRE.PRE_span e x) (ATOM_PRE.PRE_head e x) (ATOM_PRE.PRE_tail e x) :=
  (finds_atom hA he x (by omega)).mem_turn (isAtom (hA.src_lt e he)).nice hx ht hs

end
end XY.tubes
end

section -- RF.Trig
/-! The proofs that src/trig.py refers to. -/

namespace XY
open Real

theorem om_bounds : Fx.Between (π / 192) 77269540886155976985 72 := by
  constructor <;> push_cast <;> linarith [pi_gt_d20, pi_lt_d20]

theorem cos_quartic (θ : ℝ) {z : ℝ} (hz : |z| ≤ 1) :
    |cos (θ + z) - (cos θ * (1 - z ^ 2 / 2 + z ^ 4 / 24) - sin θ * (z - z ^ 3 / 6))| ≤ |z| ^ 5 / 100 := by
  have h := Complex.exp_bound (x := z * .I) (by simpa) (n := 5) (by simp)
  --> h : ‖Complex.exp (↑z * Complex.I) - ∑ m ∈ Finset.range 5, (↑z * Complex.I) ^ m / ↑m.factorial‖ ≤ ‖↑z * Complex.I‖ ^ 5 * (↑(Nat.succ 5) * (↑(Nat.factorial 5) * ↑5)⁻¹)
  rw [← one_mul ‖_ - _‖, ← Complex.norm_exp_ofReal_mul_I θ, ← norm_mul] at h
  --> h : ‖Complex.exp (↑θ * Complex.I) * (Complex.exp (↑z * Complex.I) - …)‖ ≤ …
  convert (Complex.abs_re_le_norm _).trans h using 1 <;>
    norm_num [Finset.sum_range_succ, pow_succ, cos_add, Nat.factorial] <;> first | rfl | ring_nf

theorem cos_from_table {u θ z c s d : ℝ} (hu : |u - (θ + z)| ≤ d) (hz : |z| ≤ 0.000512)
    (hc : |cos θ - c| ≤ 0.51 / 2 ^ 61) (hs : |sin θ - s| ≤ 0.51 / 2 ^ 61) :
    |cos u - (c * (1 - z ^ 2 / 2 + z ^ 4 / 24) - s * (z - z ^ 3 / 6))| ≤ d + 11 / 2 ^ 64 := by
  have ha : |1 - z ^ 2 / 2 + z ^ 4 / 24| ≤ 1.01 := by
    grw [abs_add_le, abs_sub, abs_div, abs_div, abs_pow, abs_pow, hz]; /-> ⊢ |1| + 512e-6 ^ 2 / |2| + 512e-6 ^ 4 / |24| ≤ 1.01 -/ norm_num
  have hb : |z - z ^ 3 / 6| ≤ 0.01 := by grw [abs_sub, abs_div, abs_pow, hz]; /-> ⊢ 512e-6 + 512e-6 ^ 3 / |6| ≤ 1e-2 -/ norm_num
  have h := cos_quartic θ (hz.trans (by norm_num))
  --> h : |cos (θ + z) - (cos θ * (1 - z ^ 2 / 2 + z ^ 4 / 24) - sin θ * (z - z ^ 3 / 6))| ≤ |z| ^ 5 / 100
  generalize 1 - z ^ 2 / 2 + z ^ 4 / 24 = a, z - z ^ 3 / 6 = b at *
  --> a b : ℝ;  ha : |a| ≤ 1.01;  hb : |b| ≤ 1e-2
  --> h : |cos (θ + z) - (cos θ * a - sin θ * b)| ≤ |z| ^ 5 / 100
  --> ⊢ |cos u - (c * a - s * b)| ≤ d + 11 / 2 ^ 64
  grw [abs_sub_le _ (cos (θ + z)), abs_cos_sub_cos_le, hu, abs_sub_le _ (cos θ * a - sin θ * b), h, hz,
    sub_sub_sub_comm, ← sub_mul, ← sub_mul, abs_sub, abs_mul, abs_mul, hc, hs, ha, hb]
  --> ⊢ d + (512e-6 ^ 5 / 100 + (0.51 / 2 ^ 61 * 1.01 + 0.51 / 2 ^ 61 * 1e-2)) ≤ d + 11 / 2 ^ 64
  norm_num

theorem cssn_spec [Fx.Env] [T : trig.Tabulated] {x C S E} (h : trig.cssn x C S E) :
    |cs x - C| ≤ E ∧ |sn x - S| ≤ E := by
  run h
  --> t e : ℝ;  ht : |16 * x + 1 / 2 - t| ≤ e;  h_nat : 0 ≤ ⌊t⌋ % 6144;  k : ℕ;  hk : k = (⌊t⌋ % 6144).toNat
  --> k_in : k < 6144;  y : ℝ;  hy : y = Int.fract t - 1 / 2;  z : ℝ;  hz : z = π / 192 / 16 * y;  w : ℝ
  --> hw : w = z * z;  a : ℝ;  ha : a = w / 2 - w * w / 24;  b : ℝ;  hb : b = z - z * w / 6;  c : ℝ
  --> hc : c = trig.SIN (k + 1536);  s : ℝ;  hs : s = trig.SIN k
  --> ⊢ |cs x - (c - (c * a + s * b))| ≤ e / 512 + 11 / 2 ^ 64 ∧ |sn x - (s - (s * a - c * b))| ≤ e / 512 + 11 / 2 ^ 64
  have hk : (⌊t⌋ : ℝ) = k + 6144 * (⌊t⌋ / 6144 : ℤ) := by norm_cast; /-> ⊢ ⌊t⌋ = ↑k + 6144 * (⌊t⌋ / 6144) -/ omega
  have table (i) (hi : i ≤ 1536) := T.SIN (k + i) (by omega)
  --> table : ∀ i ≤ 1536, |sin (π / 192 * (↑(k + i) / 16)) - trig.SIN (k + i)| ≤ 0.51 / 2 ^ 61
  simp only [← sin_add_int_mul_two_pi (_ * _) (⌊t⌋ / 6144)] at table
  --> table : ∀ i ≤ 1536, |sin (π / 192 * (↑(k + i) / 16) + ↑(⌊t⌋ / 6144) * (2 * π)) - trig.SIN (k + i)| ≤ 0.51 / 2 ^ 61
  let θ := π / 192 * (⌊t⌋ / 16)
  have hs : |sin θ - s| ≤ 0.51 / 2 ^ 61 := by convert table 0 (by omega) using 3 <;> grind
  have hc : |cos θ - c| ≤ 0.51 / 2 ^ 61 := by rw [← sin_add_pi_div_two]; convert table _ le_rfl using 3; /-> ⊢ sin (θ + π / 2) = sin (π / 192 * (↑(k + 1536) / 16) + ↑(⌊t⌋ / 6144) * (2 * π)) -/ grind
  have hu : |π / 192 * x - (θ + z)| ≤ e / 512 := by
    grw [← ht, show π / 192 * x - (θ + z) = π / 3072 * (16 * x + 1 / 2 - t) by grind [Int.fract],
      abs_mul, abs_of_pos (by positivity), pi_le_four]
    --> ⊢ 4 / 3072 * |16 * x + 1 / 2 - t| ≤ |16 * x + 1 / 2 - t| / 512
    grind
  have hz : |z| ≤ 0.000512 := by
    have : |y| ≤ 1 / 2 := by grind [Int.fract_nonneg t, Int.fract_lt_one t]
    grw [hz, abs_mul, this, abs_of_pos (by positivity), pi_lt_d4]; /-> ⊢ 3.1416 / 192 / 16 * (1 / 2) ≤ 512e-6 -/ norm_num
  subst ha hb hw
  --> ⊢ |cs x - (c - (c * (z * z / 2 - z * z * (z * z) / 24) + s * (z - z * (z * z) / 6)))| ≤ e / 512 + 11 / 2 ^ 64 ∧ |sn x - (s - (s * (z * z / 2 - z * z * (z * z) / 24) - c * (z - z * (z * z) / 6)))| ≤ e / 512 + 11 / 2 ^ 64
  constructor
  --> ⊢ |cs x - (c - (c * (z * z / 2 - z * z * (z * z) / 24) + s * (z - z * (z * z) / 6)))| ≤ e / 512 + 11 / 2 ^ 64
  · convert cos_from_table hu hz hc hs using 3; /-> ⊢ cs x = cos (π / 192 * x) -/ exacts [rfl, by ring]
  --> ⊢ |sn x - (s - (s * (z * z / 2 - z * z * (z * z) / 24) - c * (z - z * (z * z) / 6)))| ≤ e / 512 + 11 / 2 ^ 64
  · convert cos_from_table (u := π / 192 * x - π / 2) (θ := θ - π / 2) (c := s) (s := -c) (d := e / 512) (by grind) hz
      (by rwa [cos_sub_pi_div_two]) (by grind [sin_sub_pi_div_two]) using 3
    --> ⊢ sn x = cos (π / 192 * x - π / 2)
    exacts [(cos_sub_pi_div_two _).symm, by ring]

end XY
end

section -- RF.Quartic
/-! src/quartic.py. `off len o g` are the fields of a `Source`, and `G H C k3 k4` those of a `Bond`. -/

namespace XY.quartic
noncomputable section
open Set model
variable {f f' f'' : ℝ → ℝ} {g g' i j off len : ℕ} {o X A B : ℤ}
variable {q0 q1 q2 q3 q4 q5 p0 p1 p2 p3 p4 p5 a b c d k m p r s t u v w x y z G H C k3 k4 ru rv err out : ℝ}
variable {u0 u1 v0 v1 x0 x1 y0 y1 s0 s1 t0 t1 : ℝ}

def quart (q0 q1 q2 q3 q4 u : ℝ) : ℝ := q0 + q1 * u + q2 * u ^ 2 + q3 * u ^ 3 + q4 * u ^ 4

def phi (q0 q1 q2 q3 q4 d u v : ℝ) : ℝ := quart q0 q1 q2 q3 q4 u + cs (d + (v - u))

structure Form (q0 q1 q2 q3 q4 q5 u y : ℝ) : Prop where
  le : quart q0 q1 q2 q3 q4 u ≤ y
  ge {r : ℝ} : |u| ≤ r → y ≤ quart q0 q1 q2 q3 q4 u + q5 * r ^ 4

def reflect (k : ℕ) (u : ℝ) : ℝ := if k < 3 then u else -u

/-! ### Calculus -/

theorem quart_eq : quart q0 q1 q2 q3 q4 u = q0 + u * (q1 + u * (q2 + u * (q3 + u * q4))) := by unfold quart; /-> ⊢ q0 + q1 * u + q2 * u ^ 2 + q3 * u ^ 3 + q4 * u ^ 4 = q0 + u * (q1 + u * (q2 + u * (q3 + u * q4))) -/ ring

theorem abs_le_radius (h : x ∈ Icc a b) (c : ℝ) : |x - c| ≤ max (b - c) (c - a) := max_le_max (by grind) (by grind)

theorem Form.of_abs (h : |x| ≤ c * u ^ 4) (hc : 0 ≤ c) (hq : q5 = 2 * c) (hx : x + c * u ^ 4 = y - quart q0 q1 q2 q3 q4 u) :
    Form q0 q1 q2 q3 q4 q5 u y := by
  rw [abs_le] at h
  --> h : -(c * u ^ 4) ≤ x ∧ x ≤ c * u ^ 4
  exact ⟨by linarith, fun hr => by grw [hq, ← hr, Even.pow_abs (by decide)]; /-> hr : |u| ≤ r✝  ⊢ y ≤ quart q0 q1 q2 q3 q4 u + 2 * c * u ^ 4 -/ linarith⟩

theorem cos3 : OM ^ 3 / 2 ≤ 37 / 2 ^ 24 := by grw [Real.pi_lt_d4]; /-> ⊢ (3.1416 / 192) ^ 3 / 2 ≤ 37 / 2 ^ 24 -/ norm_num

theorem sn_near (d : ℝ) (h : |z| ≤ r) : |OM * sn (d + z) - (OM * sn d + OM ^ 2 * cs d * z)| ≤ r * (37 / 2 ^ 24 * r) := by
  have := (abs_nonneg z).trans h
  --> this : 0 ≤ r
  grw [sq, mul_assoc OM OM, mul_assoc OM, ← mul_add, ← mul_sub, abs_mul, sn_linear, h, ← cos3, abs_of_pos om_pos]
  --> ⊢ Real.pi / 192 * ((Real.pi / 192 * r) ^ 2 / 2) ≤ r * ((Real.pi / 192) ^ 3 / 2 * r)
  exact le_of_eq (by ring)

theorem cs_form (d : ℝ) (hu : |u| ≤ 4) :
    |cs (d + u) - quart (cs d) (-OM * sn d) (-OM ^ 2 / 2 * cs d) (OM ^ 3 / 6 * sn d) (OM ^ 4 / 24 * cs d) u| ≤ 1 / 2 ^ 34 * u ^ 4 := by
  have small : |OM * u| ≤ |u| / 61 := by grw [abs_mul, abs_of_pos om_pos, Real.pi_lt_d4]; /-> ⊢ 3.1416 / 192 * |u| ≤ |u| / 61 -/ linarith [abs_nonneg u]
  refine le_trans (congrArg _ ?_).le ((cos_quartic (OM * d) (by linarith : |OM * u| ≤ 1)).trans ?_)
  --> ⊢ … = Real.cos (Real.pi / 192 * d + Real.pi / 192 * u) - (Real.cos (Real.pi / 192 * d) * (1 - (Real.pi / 192 * u) ^ 2 / 2 + (Real.pi / 192 * u) ^ 4 / 24) - Real.sin (Real.pi / 192 * d) * (Real.pi / 192 * u - (Real.pi / 192 * u) ^ 3 / 6))
  · simp only [quart, cs, sn, mul_add]; ring
  --> ⊢ |Real.pi / 192 * u| ^ 5 / 100 ≤ 1 / 2 ^ 34 * u ^ 4
  · grw [small, ← Even.pow_abs (by decide) u]; /-> ⊢ (|u| / 61) ^ 5 / 100 ≤ 1 / 2 ^ 34 * |u| ^ 4 -/ nlinarith [pow_nonneg (abs_nonneg u) 4]

theorem rolle (hf : ∀ x, HasDerivAt f (f' x) x) (ne : a ≠ b) (ha : |a| ≤ m) (hb : |b| ≤ m) (e : f a = f b) :
    ∃ x, (a ≠ x ∧ |x| ≤ m) ∧ f' x = 0 := by
  have c {s} : ContinuousOn f s := fun x _ => (hf x).continuousAt.continuousWithinAt
  obtain lt | lt := ne.lt_or_gt
  --> lt : a < b
  · exact (exists_hasDerivAt_eq_zero lt c e fun x _ => hf x).imp fun x => .imp_left (by grind)
  --> lt : b < a
  · exact (exists_hasDerivAt_eq_zero lt c e.symm fun x _ => hf x).imp fun x => .imp_left (by grind)

theorem lagrange (hf : ∀ x, HasDerivAt f (f' x) x) (hf' : ∀ x, HasDerivAt f' (f'' x) x) (ha : |a| ≤ m) (hb : |b| ≤ m) :
    ∃ x, |x| ≤ m ∧ f b = f a + f' a * (b - a) + f'' x / 2 * (b - a) ^ 2 := by
  obtain rfl | ne := eq_or_ne a b
  --> hb : |a| ≤ m  ⊢ ∃ x, |x| ≤ m ∧ f a = f a + f' a * (a - a) + f'' x / 2 * (a - a) ^ 2
  · exact ⟨a, ha, by simp⟩
  --> ne : a ≠ b
  obtain ⟨c, hc⟩ : (b - a) ^ 2 ∣ f b - f a - f' a * (b - a) := (pow_ne_zero 2 (sub_ne_zero.2 ne.symm)).isUnit.dvd
  have d (x : ℝ) := (hasDerivAt_id' x).sub_const a
  --> d : ∀ (x : ℝ), HasDerivAt (fun x => x - a) 1 x
  obtain ⟨x, ⟨ne, hx⟩, e⟩ := rolle (f' := fun x => f' x - f' a - 2 * c * (x - a)) (fun x =>
    (((hf x).fun_sub ((d x).const_mul (f' a))).fun_sub (((d x).fun_pow 2).const_mul c)).congr_deriv (by push_cast; /-> x : ℝ  ⊢ f' x - f' a * 1 - c * (2 * (x - a) ^ 1 * 1) = f' x - f' a - 2 * c * (x - a) -/ ring))
    ne ha hb (by linarith only [hc])
  --> x : ℝ;  e : f' x - f' a - 2 * c * (x - a) = 0;  ne : a ≠ x;  hx : |x| ≤ m
  obtain ⟨y, ⟨-, hy⟩, e⟩ := rolle (fun x => ((hf' x).sub_const (f' a)).fun_sub ((d x).const_mul (2 * c))) ne ha hx (by simp [e])
  --> y : ℝ;  e : f'' y - 2 * c * 1 = 0;  hy : |y| ≤ m
  exact ⟨y, hy, by rw [sub_eq_zero.1 e]; /-> ⊢ f b = f a + f' a * (b - a) + 2 * c * 1 / 2 * (b - a) ^ 2 -/ linarith only [hc]⟩

variable [Fx.Env]

theorem halves.spec (h : halves u0 u1 v0 v1 x0 x1 y0 y1 s0 s1 t0 t1) (hu : u ∈ Icc u0 u1) (hv : v ∈ Icc v0 v1) :
    u ∈ Icc x0 x1 ∧ v ∈ Icc y0 y1 ∨ u ∈ Icc s0 s1 ∧ v ∈ Icc t0 t1 := by
  run h
  --> c : ℝ;  g : ℕ;  h_if : g ≠ 0  ⊢ u ∈ Icc u0 c ∧ v ∈ Icc v0 v1 ∨ u ∈ Icc c u1 ∧ v ∈ Icc v0 v1
  exacts [(Icc_subset_Icc_union_Icc hu).imp (⟨·, hv⟩) (⟨·, hv⟩), (Icc_subset_Icc_union_Icc hv).imp (⟨hu, ·⟩) (⟨hu, ·⟩)]

/-! ### Forms -/

theorem shift.spec (h : shift q0 q1 q2 q3 q4 s p0 p1 p2 p3 p4) (u : ℝ) : quart p0 p1 p2 p3 p4 u = quart q0 q1 q2 q3 q4 (s + u) := by
  run h; subst_vars; unfold quart; /-> ⊢ q0 + s * (q1 + s * (q2 + s * (q3 + s * q4))) + (q1 + s * (q2 + s * (q3 + s * q4)) + s * (q2 + s * (q3 + s * q4) + s * (q3 + s * q4 + s * q4))) * u + (q2 + s * (q3 + s * q4) + s * (q3 + s * q4 + s * q4) + s * (q3 + s * q4 + s * q4 + s * q4)) * u ^ 2 + (q3 + s * q4 + s * q4 + s * q4 + s * q4) * u ^ 3 + q4 * u ^ 4 = q0 + q1 * (s + u) + q2 * (s + u) ^ 2 + q3 * (s + u) ^ 3 + q4 * (s + u) ^ 4 -/ ring

theorem mirror.spec (h : mirror q0 q1 q2 q3 q4 g p0 p1 p2 p3 p4) (u : ℝ) :
    quart p0 p1 p2 p3 p4 u = quart q0 q1 q2 q3 q4 (reflect g u) := by
  rw [reflect]; run h
  --> h_if : g < 3  ⊢ quart q0 q1 q2 q3 q4 u = quart q0 q1 q2 q3 q4 (if g < 3 then u else -u)
  · rw [if_pos h_if]
  --> h_if : 3 ≤ g  ⊢ quart q0 (-q1) q2 (-q3) q4 u = quart q0 q1 q2 q3 q4 (if g < 3 then u else -u)
  · rw [if_neg h_if.not_gt, quart, quart]; /-> ⊢ q0 + -q1 * u + q2 * u ^ 2 + -q3 * u ^ 3 + q4 * u ^ 4 = q0 + q1 * -u + q2 * (-u) ^ 2 + q3 * (-u) ^ 3 + q4 * (-u) ^ 4 -/ ring

theorem with_field.spec (h : with_field q0 q1 q2 q3 q4 q5 c p0 p1 p2 p3 p4 p5) (form : Form q0 q1 q2 q3 q4 q5 u y) (hu : |u| ≤ 4) :
    Form p0 p1 p2 p3 p4 p5 u (cs (c + u) + y) := by
  have ⟨lo, hi⟩ := abs_le.1 (cs_form c hu)
  --> lo : -(1 / 2 ^ 34 * u ^ 4) ≤ cs (c + u) - quart (cs c) (-(Real.pi / 192) * sn c) (-(Real.pi / 192) ^ 2 / 2 * cs c) ((Real.pi / 192) ^ 3 / 6 * sn c) ((Real.pi / 192) ^ 4 / 24 * cs c) u
  --> hi : cs (c + u) - quart (cs c) (-(Real.pi / 192) * sn c) (-(Real.pi / 192) ^ 2 / 2 * cs c) ((Real.pi / 192) ^ 3 / 6 * sn c) ((Real.pi / 192) ^ 4 / 24 * cs c) u ≤ 1 / 2 ^ 34 * u ^ 4
  obtain ⟨le, ge⟩ := form
  --> le : quart q0 q1 q2 q3 q4 u ≤ y;  ge : ∀ {r : ℝ}, |u| ≤ r → y ≤ quart q0 q1 q2 q3 q4 u + q5 * r ^ 4
  run h; subst_vars
  --> ⊢ Form (q0 + cs c) (q1 + -(Real.pi / 192) * sn c) (q2 + -(Real.pi / 192) ^ 2 / 2 * cs c) (q3 + (Real.pi / 192) ^ 3 / 6 * sn c) (q4 + ((Real.pi / 192) ^ 4 / 24 * cs c - 1 / 2 ^ 34)) (q5 + 1 / 2 ^ 33) u (cs (c + u) + y)
  refine ⟨?_, fun hr => ?_⟩ <;> unfold quart at *
  --> lo : -(1 / 2 ^ 34 * u ^ 4) ≤ cs (c + u) - (cs c + -(Real.pi / 192) * sn c * u + -(Real.pi / 192) ^ 2 / 2 * cs c * u ^ 2 + (Real.pi / 192) ^ 3 / 6 * sn c * u ^ 3 + (Real.pi / 192) ^ 4 / 24 * cs c * u ^ 4)
  --> hi : cs (c + u) - (cs c + -(Real.pi / 192) * sn c * u + -(Real.pi / 192) ^ 2 / 2 * cs c * u ^ 2 + (Real.pi / 192) ^ 3 / 6 * sn c * u ^ 3 + (Real.pi / 192) ^ 4 / 24 * cs c * u ^ 4) ≤ 1 / 2 ^ 34 * u ^ 4
  --> le : q0 + q1 * u + q2 * u ^ 2 + q3 * u ^ 3 + q4 * u ^ 4 ≤ y
  --> ge : ∀ {r : ℝ}, |u| ≤ r → y ≤ q0 + q1 * u + q2 * u ^ 2 + q3 * u ^ 3 + q4 * u ^ 4 + q5 * r ^ 4
  --> ⊢ q0 + cs c + (q1 + -(Real.pi / 192) * sn c) * u + … * u ^ 2 + … * u ^ 3 + … * u ^ 4 ≤ cs (c + u) + y
  · linear_combination lo + le
  --> lo : -(1 / 2 ^ 34 * u ^ 4) ≤ cs (c + u) - (cs c + -(Real.pi / 192) * sn c * u + -(Real.pi / 192) ^ 2 / 2 * cs c * u ^ 2 + (Real.pi / 192) ^ 3 / 6 * sn c * u ^ 3 + (Real.pi / 192) ^ 4 / 24 * cs c * u ^ 4)
  --> hi : cs (c + u) - (cs c + -(Real.pi / 192) * sn c * u + -(Real.pi / 192) ^ 2 / 2 * cs c * u ^ 2 + (Real.pi / 192) ^ 3 / 6 * sn c * u ^ 3 + (Real.pi / 192) ^ 4 / 24 * cs c * u ^ 4) ≤ 1 / 2 ^ 34 * u ^ 4
  --> le : q0 + q1 * u + q2 * u ^ 2 + q3 * u ^ 3 + q4 * u ^ 4 ≤ y
  --> ge : ∀ {r : ℝ}, |u| ≤ r → y ≤ q0 + q1 * u + q2 * u ^ 2 + q3 * u ^ 3 + q4 * u ^ 4 + q5 * r ^ 4
  --> hr : |u| ≤ r✝
  --> ⊢ cs (c + u) + y ≤ q0 + cs c + (q1 + -(Real.pi / 192) * sn c) * u + … * u ^ 2 + … * u ^ 3 + … * u ^ 4 + (q5 + 1 / 2 ^ 33) * r✝ ^ 4
  · linear_combination hi + ge hr + 1 / 2 ^ 33 * (pow_le_pow_left₀ (abs_nonneg u) hr 4 - Even.pow_abs (n := 4) (by decide) u)

theorem push.spec (h : push q0 q1 q2 q3 q4 (cs d) (sn d) a p0 p1 p2 p3 p4 p5) (hv : |v| ≤ 2) (ha : |a * v| ≤ 2) :
    Form p0 p1 p2 p3 p4 p5 v (phi q0 q1 q2 q3 q4 d (a * v) v) := by
  have := cs_form d (u := (1 - a) * v) (by grw [one_sub_mul, abs_sub, hv, ha]; /-> ⊢ 2 + 2 ≤ 4 -/ norm_num)
  --> this : |cs (d + (1 - a) * v) - quart (cs d) (-(Real.pi / 192) * sn d) (-(Real.pi / 192) ^ 2 / 2 * cs d) ((Real.pi / 192) ^ 3 / 6 * sn d) ((Real.pi / 192) ^ 4 / 24 * cs d) ((1 - a) * v)| ≤ 1 / 2 ^ 34 * ((1 - a) * v) ^ 4
  rw [mul_pow, ← mul_assoc] at this
  --> this : … ≤ 1 / 2 ^ 34 * (1 - a) ^ 4 * v ^ 4
  run h; subst_vars
  --> ⊢ Form (q0 + cs d) (a * q1 + (1 - a) * (-(Real.pi / 192) * sn d)) (a ^ 2 * q2 + (1 - a) ^ 2 * (-(Real.pi / 192) ^ 2 / 2 * cs d)) (a ^ 3 * q3 + (1 - a) ^ 3 * ((Real.pi / 192) ^ 3 / 6 * sn d)) (a ^ 4 * q4 + (1 - a) ^ 4 * ((Real.pi / 192) ^ 4 / 24 * cs d - 1 / 2 ^ 34)) ((1 - a) ^ 4 * (1 / 2 ^ 33)) v (phi q0 q1 q2 q3 q4 d (a * v) v)
  exact .of_abs this (by positivity) (by ring) (by simp only [phi, quart, one_sub_mul]; ring)

theorem dip.spec (h : dip q1 q2 q3 q4 r out) (hu : |u| ≤ r) : -out ≤ quart 0 q1 q2 q3 q4 u := by
  have := (abs_nonneg u).trans hu
  --> this : 0 ≤ r
  have two (a) {b c : ℝ} (h : -b ≤ c) : -(u * (a + u * b)) ≤ r * (|a| + r * max c 0) := by
    grw [← hu, ← hu, mul_add |u|, ← abs_mul, ← neg_le_abs (u * a), ← mul_assoc, abs_mul_abs_self, ← sq, ← le_max_left, ← h]
    --> ⊢ -(u * (a + u * b)) ≤ -(u * a) + u ^ 2 * -b
    exact le_of_eq (by ring)
  run h
  --> ⊢ -(r * (|q1| + r * max (r * (|q3| + r * max (-q4) 0) - q2) 0)) ≤ quart 0 q1 q2 q3 q4 u
  grw [← two q1 (b := q2 + u * (q3 + u * q4)) (by linarith only [two q3 (le_refl (-q4))]), neg_neg, quart_eq, zero_add]

/-! ### Atoms -/

def source (off : ℕ) (o : ℤ) (k : ℕ) (x : ℝ) : ℝ := spline (off + reflect k (x - o))

def Valid (off len : ℕ) (o : ℤ) (k : ℕ) (f : ℝ → ℝ) : Prop := ∀ x, reflect k (x - o) ∈ Icc 0 (len : ℝ) → source off o k x ≤ f x

theorem taylor.spec (h : taylor i s q0 q1 q2 q3 q4) (u : ℝ) : sheet i (s + u) = quart q0 q1 q2 q3 q4 u + poly i 5 * u ^ 5 := by
  run h; subst_vars; simp only [sheet, poly, quart]; ring

theorem fifth.spec (h : fifth i r) : (|poly i 5| ≤ r ∧ |poly (i + 1) 5| ≤ r) ∧ |poly (i + 2) 5| ≤ r := by
  rw [← max_le_iff, ← max_le_iff]; run h; subst_vars; /-> ⊢ max (max |poly i 5| |poly (i + 1) 5|) |poly (i + 2) 5| ≤ max (max |coef (i + 5) - coef i - 5 * (coef (i + 4) - coef (i + 1)) + 10 * (coef (i + 3) - coef (i + 2))| |coef (i + 1 + 5) - coef (i + 1) - 5 * (coef (i + 1 + 4) - coef (i + 1 + 1)) + 10 * (coef (i + 1 + 3) - coef (i + 1 + 2))|) |coef (i + 2 + 5) - coef (i + 2) - 5 * (coef (i + 2 + 4) - coef (i + 2 + 1)) + 10 * (coef (i + 2 + 3) - coef (i + 2 + 2))| -/ rfl

theorem taylor.error (h : taylor (i + 1) s q0 q1 q2 q3 q4) (hr : fifth i r) (hs : s ∈ Icc 0 1) (hu : |u| ≤ 1) :
    |spline (i + 1 + s + u) - quart q0 q1 q2 q3 q4 u| ≤ r * |u ^ 5| := by
  obtain ⟨⟨r0, r1⟩, r2⟩ := hr.spec
  --> r2 : |poly (i + 2) 5| ≤ r;  r0 : |poly i 5| ≤ r;  r1 : |poly (i + 1) 5| ≤ r
  obtain ⟨c, hc, w, hw, e⟩ : ∃ c, |c| ≤ r ∧ ∃ w ∈ uIcc 0 u, spline (i + 1 + s + u) = sheet (i + 1) (s + u) + (c - poly (i + 1) 5) * w ^ 5 := by
    simp only [mem_uIcc]
    --> ⊢ ∃ c, |c| ≤ r ∧ ∃ w, (0 ≤ w ∧ w ≤ u ∨ u ≤ w ∧ w ≤ 0) ∧ …
    obtain _ | _ | _ : s + u < 0 ∨ s + u ∈ Icc 0 1 ∨ 1 < s + u := by grind
    · exact ⟨_, r0, s + u, by grind, by rw [sheet_succ, ← spline_eq (by grind)]; /-> ⊢ spline (↑i + 1 + s + u) = spline (↑i + (s + u + 1)) + (poly (i + 1) 5 - poly i 5) * (s + u) ^ 5 + (poly i 5 - poly (i + 1) 5) * (s + u) ^ 5 -/ ring_nf⟩
    · exact ⟨_, r1, 0, by grind, by rw [← spline_eq ‹_›]; /-> ⊢ spline (↑i + 1 + s + u) = spline (↑(i + 1) + (s + u)) + (poly (i + 1) 5 - poly (i + 1) 5) * 0 ^ 5 -/ simp [add_assoc]⟩
    · have := sheet_succ (i := i + 1) (u := s + u - 1)
      --> this : sheet (i + 1 + 1) (s + u - 1) = sheet (i + 1) (s + u - 1 + 1) + (poly (i + 1 + 1) 5 - poly (i + 1) 5) * (s + u - 1) ^ 5
      exact ⟨_, r2, s + u - 1, by grind, by rw [← spline_eq (by grind), sub_add_cancel] at this; rw [← this]; push_cast; /-> this : spline (↑(i + 1 + 1) + (s + u - 1)) = sheet (i + 1) (s + u) + …  ⊢ spline (↑i + 1 + s + u) = spline (↑i + 1 + 1 + (s + u - 1)) -/ ring_nf⟩
  replace hw := mem_uIcc.1 ((Odd.strictMono_pow (n := 5) (by decide)).monotone.mapsTo_uIcc hw)
  --> hw : 0 ^ 5 ≤ w ^ 5 ∧ w ^ 5 ≤ u ^ 5 ∨ u ^ 5 ≤ w ^ 5 ∧ w ^ 5 ≤ 0 ^ 5
  calc _ = |poly (i + 1) 5 * (u ^ 5 - w ^ 5) + c * w ^ 5| := by rw [e, h.spec]; congr 1; /-> ⊢ quart q0 q1 q2 q3 q4 u + poly (i + 1) 5 * u ^ 5 + (c - poly (i + 1) 5) * w ^ 5 - quart q0 q1 q2 q3 q4 u = … -/ ring
    _ ≤ r * (|u ^ 5 - w ^ 5| + |w ^ 5|) := by grw [abs_add_le, abs_mul, abs_mul, r1, hc, mul_add]
    _ = _ := congrArg _ (by clear * - hw; /-> ⊢ |u ^ 5 - w ^ 5| + |w ^ 5| = |u ^ 5| -/ grind)

theorem expand.both (h : expand off len o g c r q0 q1 q2 q3 q4 q5) (hu : |u| ≤ r) :
    reflect g (c + u - o) ∈ Icc 0 (len : ℝ) ∧ Form q0 q1 q2 q3 q4 q5 u (source off o g (c + u)) := by
  run h
  --> source_off_in : off < 1073741824;  source_len_in : len < 512;  source_origin_in : -2048 ≤ o ∧ o < 2048
  --> source_g_in : g < 6;  y : ℝ;  hy : y = if g < 3 then c - ↑o else ↑o - c;  k : ℕ;  k_in : k < 512
  --> f : ℝ;  hf : f = y - (↑k + 1);  expand : (0 ≤ f ∧ f ≤ 1) ∧ r ≤ 1 ∧ k + 3 ≤ len;  r0 r1 r2 r3 r4 : ℝ
  --> h_taylor : taylor (off + k + 1) f r0 r1 r2 r3 r4;  q0' q1' q2' q3' q4' : ℝ
  --> h_mirror : mirror r0 r1 r2 r3 r4 g q0' q1' q2' q3' q4';  r' : ℝ;  h_fifth : fifth (off + k) r';  e : ℝ
  --> he : e = r * r'
  --> ⊢ reflect g (c + u - ↑o) ∈ Icc 0 ↑len ∧ Form q0' q1' q2' q3' (q4' - e) (2 * e) u (source off o g (c + u))
  have hv : |reflect g u| = |u| := by unfold reflect; /-> ⊢ |if g < 3 then u else -u| = |u| -/ split_ifs <;> simp
  have e : reflect g (c + u - o) = k + 1 + f + reflect g u := by rw [hf, hy, reflect, reflect]; /-> ⊢ (if g < 3 then c + u - ↑o else -(c + u - ↑o)) = ↑k + 1 + ((if g < 3 then c - ↑o else ↑o - c) - (↑k + 1)) + if g < 3 then u else -u -/ split_ifs <;> ring
  --> ⊢ reflect g (c + u - ↑o) ∈ Icc 0 ↑len ∧ Form q0' q1' q2' q3' (q4' - e✝) (2 * e✝) u (source off o g (c + u))
  have small := hv.trans_le (hu.trans expand.2.1)
  --> small : |reflect g u| ≤ 1
  have error := h_taylor.error h_fifth expand.1 small
  --> error : |spline (↑(off + k) + 1 + f + reflect g u) - quart r0 r1 r2 r3 r4 (reflect g u)| ≤ r' * |reflect g u ^ 5|
  have := (abs_nonneg _).trans h_fifth.spec.2; have := (abs_nonneg _).trans hu
  --> this✝ : 0 ≤ r';  this : 0 ≤ r
  grw [← h_mirror.spec, abs_pow, hv, pow_succ', Even.pow_abs (by decide), hu, ← mul_assoc] at error
  --> error : |spline (↑(off + k) + 1 + f + reflect g u) - quart q0' q1' q2' q3' q4' u| ≤ r' * r * u ^ 4
  rify at expand; rw [source, e, he]
  --> expand : (0 ≤ f ∧ f ≤ 1) ∧ r ≤ 1 ∧ ↑k + 3 ≤ ↑len
  --> ⊢ ↑k + 1 + f + reflect g u ∈ Icc 0 ↑len ∧ Form q0' q1' q2' q3' (q4' - r * r') (2 * (r * r')) u (spline (↑off + (↑k + 1 + f + reflect g u)))
  exact ⟨by constructor <;> linarith only [expand, abs_le.1 small],
    .of_abs error (by positivity) (by ring) (by simp only [quart, Nat.cast_add, add_assoc]; /-> ⊢ spline (↑off + (↑k + (1 + (f + reflect g u)))) - (q0' + (q1' * u + (q2' * u ^ 2 + (q3' * u ^ 3 + q4' * u ^ 4)))) + r' * r * u ^ 4 = spline (↑off + (↑k + (1 + (f + reflect g u)))) - (q0' + (q1' * u + (q2' * u ^ 2 + (q3' * u ^ 3 + (q4' - r * r') * u ^ 4)))) -/ ring)⟩

theorem expand.spec (h : expand off len o g c r q0 q1 q2 q3 q4 q5) (hu : |u| ≤ r) : Form q0 q1 q2 q3 q4 q5 u (source off o g (c + u)) :=
  (h.both hu).2

theorem expand.le (h : expand off len o g c r q0 q1 q2 q3 q4 q5) (valid : Valid off len o g f) (hu : |u| ≤ r) :
    source off o g (c + u) ≤ f (c + u) := valid _ (h.both hu).1

theorem place.valid [model.Ok] (h : place i g X off len o g' A B) (hj : j < n) (h0 : 3 * bptr j ≤ i) (h1 : i < 3 * bptr (j + 1)) :
    Valid off len o g' fun x => U j (act g x) := by
  have hb : i / 3 ∈ Ico (bptr j) (bptr (j + 1)) := ⟨by omega, by omega⟩
  run h; subst hb_len hb_off hb_x0
  --> origin ahead lo : ℤ;  hlo : lo = X - (X - origin - ahead) % 384 - 384 * ↑(i % 3)
  --> b_len_in : branch.len (i / 3) < 512;  hahead : ahead = if g < 3 then 1 else 1 - ↑(branch.len (i / 3))
  --> b_off_in : branch.off (i / 3) < 1073741824;  b_x0_in : branch.x0 (i / 3) < 384
  --> horigin : origin = if g < 3 then ↑(branch.x0 (i / 3)) - 128 * ↑g else 128 * ↑g - ↑(branch.x0 (i / 3))
  --> ⊢ Valid (branch.off (i / 3)) (branch.len (i / 3)) (lo - ahead) g fun x => U j (act g x)
  refine fun t ht => ((isAtom hj).spline_le hb ht.1 ht.2).trans_eq ?_
  --> t : ℝ;  ht : reflect g (t - ↑(lo - ahead)) ∈ Icc 0 ↑(branch.len (i / 3))
  --> ⊢ U j (↑(branch.x0 (i / 3)) + reflect g (t - ↑(lo - ahead))) = (fun x => U j (act g x)) t
  simp only [reflect, act]
  --> ⊢ U j (↑(branch.x0 (i / 3)) + if g < 3 then t - ↑(lo - ahead) else -(t - ↑(lo - ahead))) = U j ((if g < 3 then t else -t) + 128 * ↑(g % 3))
  generalize hk : g % 3 = k, ho : lo - ahead = o
  --> k : ℕ;  hk : g % 3 = k;  ho : lo - ahead = o
  --> ⊢ U j (↑(branch.x0 (i / 3)) + if g < 3 then t - ↑o else -(t - ↑o)) = U j ((if g < 3 then t else -t) + 128 * ↑k)
  split_ifs at horigin hahead ⊢
  --> h✝ : g < 3;  horigin : origin = ↑(branch.x0 (i / 3)) - 128 * ↑g;  hahead : ahead = 1
  --> ⊢ U j (↑(branch.x0 (i / 3)) + (t - ↑o)) = U j (t + 128 * ↑k)
  exacts [(isAtom hj).nice.congr (branch.x0 (i / 3) - o - 128 * k), (isAtom hj).nice.congr (branch.x0 (i / 3) + o - 128 * k)]

theorem place.complete [model.Ok] (hj : j < n) (g : ℕ) (hx : x ∈ Icc a b) (short : b - a ≤ 512) : ∃ i, 3 * bptr j ≤ i ∧ i < 3 * bptr (j + 1) ∧
    ∀ {off len o g' A B}, place i g ⌊b⌋ off len o g' A B → x ∈ Icc (A : ℝ) B ∧ source off o g' x = U j (act g x) := by
  obtain ⟨c, ⟨c0, c1⟩, y, m, y0, y1, turn, value⟩ := (isAtom hj).attained (act g x)
  --> c : ℕ;  c0 : bptr j ≤ c;  c1 : c < bptr (j + 1);  y : ℝ;  m : ℤ;  y0 : 1 ≤ y
  --> y1 : y + 1 ≤ ↑(branch.len c);  turn : act g x = ↑(branch.x0 c) + y + 384 * ↑m
  --> value : U j (act g x) = spline (↑(branch.off c) + y)
  have size := ((isAtom hj).len c ⟨c0, c1⟩).2
  --> size : branch.len c < 512
  rw [act] at turn; generalize hk : g % 3 = k at turn
  --> k : ℕ;  hk : g % 3 = k;  turn : (if g < 3 then x else -x) + 128 * ↑k = ↑(branch.x0 c) + y + 384 * ↑m
  obtain ⟨o, ho⟩ : ∃ o : ℤ, o = if g < 3 then branch.x0 c + 384 * m - 128 * k else 128 * k - branch.x0 c - 384 * m := ⟨_, rfl⟩
  obtain ⟨l, hl⟩ : ∃ l : ℤ, l = o + if g < 3 then 1 else 1 - (branch.len c : ℤ) := ⟨_, rfl⟩
  obtain ⟨hy, l0, l1⟩ : reflect g (x - o) = y ∧ l ≤ x ∧ x ≤ (l + branch.len c - 2 : ℤ) := by
    rw [hl, ho, reflect]; split_ifs at turn ⊢ <;> push_cast <;> and_intros <;> linarith only [turn, y0, y1]
  have f0 : l ≤ ⌊b⌋ := Int.le_floor.2 (l0.trans hx.2)
  have f1 : ⌊b⌋ < l + 1152 := Int.floor_lt.2 (by rify at size l1 ⊢; /-> size : ↑(branch.len c) < 512;  l1 : x ≤ ↑l + ↑(branch.len c) - 2  ⊢ b < ↑l + 1152 -/ linarith only [size, l1, short, hx.1])
  obtain ⟨i, rfl, hi, i0, i1⟩ : ∃ i : ℕ, i / 3 = c ∧ (i % 3 : ℕ) = (⌊b⌋ - l) / 384 ∧ 3 * bptr j ≤ i ∧ i < 3 * bptr (j + 1) :=
    ⟨3 * c + (⌊b⌋ - l).toNat / 384, by clear * - f0 f1 c0 c1; /-> ⊢ (3 * c + (⌊b⌋ - l).toNat / 384) / 3 = c ∧ ↑((3 * c + (⌊b⌋ - l).toNat / 384) % 3) = (⌊b⌋ - l) / 384 ∧ 3 * bptr j ≤ 3 * c + (⌊b⌋ - l).toNat / 384 ∧ 3 * c + (⌊b⌋ - l).toNat / 384 < 3 * bptr (j + 1) -/ omega⟩
  refine ⟨i, i0, i1, fun {off len o' g' A B} h => ?_⟩
  --> off len : ℕ;  o' : ℤ;  g' : ℕ;  A B : ℤ;  h : place i g ⌊b⌋ off len o' g' A B
  --> ⊢ x ∈ Icc ↑A ↑B ∧ source off o' g' x = U j (act g x)
  obtain ⟨rfl, rfl, rfl, rfl, rfl⟩ : off = branch.off (i / 3) ∧ o' = o ∧ g' = g ∧ A = l ∧ B = l + branch.len (i / 3) - 2 := by
    clear * - h ho hl hi hk; run h; split_ifs at * <;> omega
  --> ⊢ x ∈ Icc ↑A ↑(A + ↑(branch.len (i / 3)) - 2) ∧ source (branch.off (i / 3)) o' g' x = U j (act g' x)
  exact ⟨⟨l0, l1⟩, by rw [source, value, hy]⟩

/-! ### One bond -/

theorem linearise.eq (h : linearise q1 q2 q3 q4 c s G H C k3 k4) : C = OM ^ 2 * c := by run h; /-> C' : ℝ;  hC : C' = (Real.pi / 192) ^ 2 * c  ⊢ C' = (Real.pi / 192) ^ 2 * c -/ exact hC

theorem linearise.spec (h : linearise q1 q2 q3 q4 (cs d) (sn d) G H C k3 k4) (q0 : ℝ) (hk : k3 + k4 * m ≤ k)
    (hu : |u| ≤ r) (hr : r ≤ m) (hv : |v| ≤ rv) (hy : |v - u| ≤ y) :
    ∃ D, |D - (G - H * u + C * v)| ≤ r * (k * r) + y * (37 / 2 ^ 24 * y) ∧ ∀ x, |x| ≤ m →
      |phi q0 q1 q2 q3 q4 d x v - (phi q0 q1 q2 q3 q4 d u v + D * (x - u) - H / 2 * (x - u) ^ 2)| ≤
        (k * m + 37 / 2 ^ 24 * (m + rv)) * (x - u) ^ 2 := by
  have horner {f : ℝ → ℝ} {p x} (c) (h : HasDerivAt f p x) := ((hasDerivAt_id' x).fun_mul h).const_add c
  --> horner : ∀ {f : ℝ → ℝ} {p x : ℝ} (c : ℝ), HasDerivAt f p x → HasDerivAt (fun x => c + x * f x) (1 * f x + x * p) x
  have inner (x : ℝ) := ((hasDerivAt_id' x).const_sub v).const_add d
  --> inner : ∀ (x : ℝ), HasDerivAt (fun x => d + (v - x)) (-1) x
  let D (x : ℝ) := q1 + x * (2 * q2 + x * (3 * q3 + x * (4 * q4))) + OM * sn (d + (v - x))
  have d1 (x) : HasDerivAt (phi q0 q1 q2 q3 q4 d · v) (D x) x := by
    simp only [phi, quart_eq]
    --> ⊢ HasDerivAt (fun x => q0 + x * (q1 + x * (q2 + x * (q3 + x * q4))) + cs (d + (v - x))) (D x) x
    exact ((horner _ <| horner _ <| horner _ <| horner _ <| hasDerivAt_const x _).fun_add ((hasDerivAt_cs _).comp x (inner x))).congr_deriv (by ring)
  have d2 (x) : HasDerivAt D (2 * q2 + 2 * ((3 * q3 + 6 * q4 * x) * x) - OM ^ 2 * cs (d + (v - x))) x :=
    ((horner _ <| horner _ <| horner _ <| hasDerivAt_const x _).fun_add (((hasDerivAt_sn _).comp x (inner x)).const_mul _)).congr_deriv (by ring)
  have r0 := (abs_nonneg u).trans hu; have m0 := r0.trans hr
  --> r0 : 0 ≤ r;  m0 : 0 ≤ m
  run h; subst hC
  --> hk : 3 * |q3| + 6 * |q4| * m ≤ k
  --> ⊢ ∃ D, |D - (q1 + Real.pi / 192 * sn d - ((Real.pi / 192) ^ 2 * cs d - 2 * q2) * u + (Real.pi / 192) ^ 2 * cs d * v)| ≤ r * (k * r) + y * (37 / 2 ^ 24 * y) ∧ ∀ (x : ℝ), |x| ≤ m → |phi q0 q1 q2 q3 q4 d x v - (… - ((Real.pi / 192) ^ 2 * cs d - 2 * q2) / 2 * (x - u) ^ 2)| ≤ …
  have cubic {c x : ℝ} (hc : |c| ≤ 6) (hx : |x| ≤ m) : |3 * q3 + c * q4 * x| ≤ k := by
    grw [abs_add_le, abs_mul, abs_mul, abs_mul, hc, hx, ← hk, Nat.abs_ofNat]
  have k0 : 0 ≤ k := le_trans (by positivity) hk
  refine ⟨D u, ?_, fun x hx => ?_⟩
  --> ⊢ |D u - …| ≤ r * (k * r) + y * (37 / 2 ^ 24 * y)
  · calc _ = |u * ((3 * q3 + 4 * q4 * u) * u) + (OM * sn (d + (v - u)) - (OM * sn d + OM ^ 2 * cs d * (v - u)))| := congrArg _ (by ring)
      _ ≤ _ := by grw [abs_add_le, sn_near d hy, abs_mul, abs_mul, cubic (by norm_num) (hu.trans hr), hu, hu]
  --> x : ℝ;  hx : |x| ≤ m
  --> ⊢ |phi q0 q1 q2 q3 q4 d x v - (phi q0 q1 q2 q3 q4 d u v + D u * (x - u) - …)| ≤ …
  obtain ⟨z, hz, e⟩ := lagrange d1 d2 (hu.trans hr) hx
  --> z : ℝ;  hz : |z| ≤ m
  --> e : phi q0 q1 q2 q3 q4 d x v = phi q0 q1 q2 q3 q4 d u v + D u * (x - u) + (2 * q2 + 2 * ((3 * q3 + 6 * q4 * z) * z) - (Real.pi / 192) ^ 2 * cs (d + (v - z))) / 2 * (x - u) ^ 2
  have lip : |cs (d + (v - z)) - cs d| ≤ OM * (m + rv) := by
    grw [cs, cs, Real.abs_cos_sub_cos_le, ← mul_sub, add_sub_cancel_left, abs_mul, abs_sub, hz, hv, abs_of_pos om_pos, add_comm]
  calc _ = |((3 * q3 + 6 * q4 * z) * z - OM ^ 2 / 2 * (cs (d + (v - z)) - cs d)) * (x - u) ^ 2| := congrArg _ (by rw [e]; /-> ⊢ … + (2 * q2 + 2 * ((3 * q3 + 6 * q4 * z) * z) - (Real.pi / 192) ^ 2 * cs (d + (v - z))) / 2 * (x - u) ^ 2 - (phi q0 q1 q2 q3 q4 d u v + D u * (x - u) - …) = ((3 * q3 + 6 * q4 * z) * z - (Real.pi / 192) ^ 2 / 2 * (cs (d + (v - z)) - cs d)) * (x - u) ^ 2 -/ ring)
    _ ≤ _ := by
      have := (abs_nonneg v).trans hv
      --> this : 0 ≤ rv
      grw [abs_mul, abs_sq, abs_sub, abs_mul, abs_mul, cubic (by norm_num) hz, hz, lip, ← cos3, abs_of_pos (by positivity)]
      --> ⊢ (k * m + (Real.pi / 192) ^ 2 / 2 * (Real.pi / 192 * (m + rv))) * (x - u) ^ 2 ≤ (k * m + (Real.pi / 192) ^ 3 / 2 * (m + rv)) * (x - u) ^ 2
      exact le_of_eq (by ring)

theorem climb.spec (h : climb G H r out) (hp : |p| ≤ G) (hu : |u| ≤ r) : p * u - H * u ^ 2 / 2 ≤ out := by
  run h
  --> g_2 : ℝ;  hg_2 : G ≤ g_2;  H_2 : ℝ;  hH_2 : H_2 ≤ H;  x : ℝ;  h_join : if1 r g_2 H_2 x;  u_2 : ℝ
  --> hu_2 : max (g_2 / 2) (g_2 - H_2 * x / 2) ≤ u_2  ⊢ p * u - H * u ^ 2 / 2 ≤ x * u_2
  have g0 : 0 ≤ g_2 := (abs_nonneg p).trans (hp.trans hg_2)
  have u0 := abs_nonneg u
  --> u0 : 0 ≤ |u|
  grw [le_abs_self (p * u), abs_mul, hp, hg_2, ← hH_2, ← sq_abs]
  --> ⊢ g_2 * |u| - H_2 * |u| ^ 2 / 2 ≤ x * u_2
  generalize |u| = v at *
  --> v : ℝ;  hu : v ≤ r;  u0 : 0 ≤ v  ⊢ g_2 * v - H_2 * v ^ 2 / 2 ≤ x * u_2
  obtain ⟨pos, le⟩ | ⟨far, le⟩ : 0 < H_2 ∧ g_2 / H_2 ≤ x ∨ v ≤ x ∧ H_2 * x ≤ g_2 := by
    have : 0 < H_2 ∧ g_2 / H_2 ≤ r ∨ v ≤ r ∧ H_2 * r ≤ g_2 := (lt_or_ge g_2 (H_2 * r)).imp (fun h =>
      have pos := pos_of_mul_pos_left (g0.trans_lt h) (u0.trans hu); ⟨pos, (div_le_iff₀' pos).2 h.le⟩) (⟨hu, ·⟩)
    run h_join; rw [min_def]; split_ifs
    --> h_if : 1 / 2 ^ 31 ≤ H_2;  u' : ℝ;  hu' : g_2 / H_2 ≤ u'
    --> hu_2 : max (g_2 / 2) (g_2 - H_2 * min r u' / 2) ≤ u_2;  h✝ : r ≤ u'
    --> ⊢ 0 < H_2 ∧ g_2 / H_2 ≤ r ∨ v ≤ r ∧ H_2 * r ≤ g_2
    exacts [this, .inl ⟨by positivity, hu'⟩, this]
  · have : 0 ≤ x := le_trans (by positivity) le
    grw [← hu_2, ← le_max_left, ← le, div_mul_eq_mul_div, le_div_iff₀ pos]
    --> ⊢ (g_2 * v - H_2 * v ^ 2 / 2) * H_2 ≤ g_2 * (g_2 / 2)
    linarith only [sq_nonneg (g_2 - H_2 * v)]
  · have := u0.trans far
    --> this : 0 ≤ x
    have : H_2 * v ≤ g_2 := by obtain h | h := le_total 0 H_2 <;> nlinarith only [h, le, far, u0, g0]
    grw [← hu_2, ← le_max_right]
    --> ⊢ g_2 * v - H_2 * v ^ 2 / 2 ≤ x * (g_2 - H_2 * x / 2)
    nlinarith only [this, le, far]

theorem loss.spec (h : loss G H C k3 k4 a ru rv out) (b : linearise q1 q2 q3 q4 (cs d) (sn d) G H C k3 k4) (q0 : ℝ)
    (hu : |u| ≤ ru) (hv : |v| ≤ rv) : phi q0 q1 q2 q3 q4 d u v ≤ phi q0 q1 q2 q3 q4 d (a * v) v + out := by
  run h
  --> x : ℝ;  hx : |a| * rv ≤ x;  y : ℝ;  hy : |1 - a| * rv ≤ y;  m : ℝ;  hm : m = max ru x;  k : ℝ
  --> hk : k3 + k4 * m ≤ k;  r : ℝ
  --> h_climb : climb (|G| + |C - H * a| * rv + x * (k * x) + y * (37 / 2 ^ 24 * y)) (H - 2 * (k * m + 37 / 2 ^ 24 * (m + rv))) (ru + x) r
  --> ⊢ phi q0 q1 q2 q3 q4 d u v ≤ phi q0 q1 q2 q3 q4 d (a * v) v + r
  grw [← hv, ← abs_mul] at hx hy
  --> hx : |a * v| ≤ x;  hy : |(1 - a) * v| ≤ y
  obtain ⟨D, hD, taylor⟩ := b.spec q0 hk hx (hm ▸ le_max_right ..) hv (one_sub_mul a v ▸ hy)
  --> D : ℝ;  hD : |D - (G - H * (a * v) + C * v)| ≤ x * (k * x) + y * (37 / 2 ^ 24 * y)
  --> taylor : ∀ (x : ℝ), |x| ≤ m → |phi q0 q1 q2 q3 q4 d x v - (phi q0 q1 q2 q3 q4 d (a * v) v + D * (x - a * v) - H / 2 * (x - a * v) ^ 2)| ≤ (k * m + 37 / 2 ^ 24 * (m + rv)) * (x - a * v) ^ 2
  have := h_climb.spec (p := D) (u := u - a * v) ?_ (by grw [abs_sub, hu, hx])
  --> this : D * (u - a * v) - (H - 2 * (k * m + 37 / 2 ^ 24 * (m + rv))) * (u - a * v) ^ 2 / 2 ≤ r
  · linear_combination this + le_of_abs_le (taylor u (hm ▸ le_max_of_le_left hu))
  --> ⊢ |D| ≤ |G| + |C - H * a| * rv + x * (k * x) + y * (37 / 2 ^ 24 * y)
  · grw [add_assoc, ← hD, ← hv, ← abs_mul, ← abs_add_three]; /-> ⊢ |D| ≤ |G + (C - H * a) * v + (D - (G - H * (a * v) + C * v))| -/ exact (congrArg _ (by ring)).le

theorem strip.spec (h : strip H k3 k4 err z ru rv out) (b : linearise q1 q2 q3 q4 (cs d) (sn d) G H C k3 k4)
    (hz : 0 < z) (hu : |u| ≤ ru) (hv : |v| ≤ rv)
    (best : ∀ x, |x| ≤ ru + z → phi q0 q1 q2 q3 q4 d x v ≤ phi q0 q1 q2 q3 q4 d u v + err) :
    |G - H * u + C * v| ≤ out := by
  run h
  --> k : ℝ;  hk : k3 + k4 * (ru + z) ≤ k;  w : ℝ
  --> hw : err / z + (H / 2 + (k * (ru + z) + 37 / 2 ^ 24 * (ru + z + rv))) * z ≤ w;  h_if : w < 0
  --> ⊢ |G - H * u + C * v| ≤ w
  all_goals
    obtain ⟨D, hD, taylor⟩ := b.spec (y := ru + rv) q0 hk hu (by simp [hz.le]) hv (by grw [abs_sub, hu, hv, add_comm])
    have side (s) (hs : |s| = z) : D * s ≤ w * z := by
      have near : |u + s| ≤ ru + z := by grw [abs_add_le, hu, hs]
      have := neg_le_of_abs_le (taylor _ near)
      rw [add_sub_cancel_left, ← sq_abs, hs] at this
      grw [← hw, add_mul, div_mul_cancel₀ _ hz.ne']
      linear_combination this + best _ near
    have : |D| ≤ w := abs_le'.2 ⟨le_of_mul_le_mul_right (side z (abs_of_pos hz)) hz,
      le_of_mul_le_mul_right (neg_mul_comm D z ▸ side (-z) (by simp [hz.le])) hz⟩
  --> D : ℝ;  hD : |D - (G - H * u + C * v)| ≤ ru * (k * ru) + (ru + rv) * (37 / 2 ^ 24 * (ru + rv))
  --> taylor : ∀ (x : ℝ), |x| ≤ ru + z → |phi q0 q1 q2 q3 q4 d x v - (phi q0 q1 q2 q3 q4 d u v + D * (x - u) - H / 2 * (x - u) ^ 2)| ≤ (k * (ru + z) + 37 / 2 ^ 24 * (ru + z + rv)) * (x - u) ^ 2
  --> side : ∀ (s : ℝ), |s| = z → D * s ≤ w * z;  this : |D| ≤ w
  · cases ((abs_nonneg D).trans this).not_gt h_if
  --> h_if : 0 ≤ w;  u' : ℝ;  hu' : w + ru * (k * ru) + (ru + rv) * (37 / 2 ^ 24 * (ru + rv)) ≤ u';  D : ℝ
  --> hD : |D - (G - H * u + C * v)| ≤ ru * (k * ru) + (ru + rv) * (37 / 2 ^ 24 * (ru + rv))
  --> taylor : ∀ (x : ℝ), |x| ≤ ru + z → |phi q0 q1 q2 q3 q4 d x v - (phi q0 q1 q2 q3 q4 d u v + D * (x - u) - H / 2 * (x - u) ^ 2)| ≤ (k * (ru + z) + 37 / 2 ^ 24 * (ru + z + rv)) * (x - u) ^ 2
  --> side : ∀ (s : ℝ), |s| = z → D * s ≤ w * z;  this : |D| ≤ w  ⊢ |G - H * u + C * v| ≤ u'
  · grw [← hu', add_assoc w, ← hD, ← this, ← abs_sub, sub_sub_cancel]

theorem trim.spec (h : trim x0 x1 a b c p y0 y1) (hx : x ∈ Icc x0 x1) (lo : a + b * x ≤ 0) (hi : 0 ≤ c + p * x) : x ∈ Icc y0 y1 := by
  run h
  --> u : ℝ;  hu : max |b| |p| ≤ u;  rate : ℝ;  hrate : rate = max u (1 / 2 ^ 31);  d : ℝ
  --> hd : d ≤ max (a + b * x0) (-(c + p * x0));  d_2 : ℝ;  hd_2 : d_2 ≤ min (max d 0) 1 / rate;  d_3 : ℝ
  --> hd_3 : d_3 ≤ max (a + b * x1) (-(c + p * x1));  d_4 : ℝ;  hd_4 : d_4 ≤ min (max d_3 0) 1 / rate
  --> ⊢ x ∈ Icc (x0 + d_2) (x1 - d_4)
  have pos : 0 < rate := by rw [hrate]; /-> ⊢ 0 < max u (1 / 2 ^ 31) -/ positivity
  obtain ⟨hb, hp⟩ := max_le_iff.1 (hrate ▸ le_max_of_le_left hu : _ ≤ rate)
  --> hb : |b| ≤ rate;  hp : |p| ≤ rate
  have far {y d} (h : d ≤ max (a + b * y) (-(c + p * y))) : min (max d 0) 1 / rate ≤ |x - y| := by
    refine (div_le_iff₀' pos).2 (min_le_of_left_le (max_le (h.trans (max_le ?_ ?_)) (by positivity)))
    --> ⊢ a + b * y ≤ rate * |x - y|
    · grw [← hb, ← abs_mul, ← neg_le_abs]; /-> ⊢ a + b * y ≤ -(b * (x - y)) -/ linear_combination lo
    --> ⊢ -(c + p * y) ≤ rate * |x - y|
    · grw [← hp, ← abs_mul, ← le_abs_self]; /-> ⊢ -(c + p * y) ≤ p * (x - y) -/ linear_combination hi
  constructor
  --> ⊢ x0 + d_2 ≤ x
  · grw [hd_2, far hd, abs_of_nonneg (sub_nonneg.2 hx.1), add_sub_cancel]
  --> ⊢ x ≤ x1 - d_4
  · grw [hd_4, far hd_3, abs_of_nonpos (sub_nonpos.2 hx.2)]; /-> ⊢ x ≤ x1 - -(x - x1) -/ simp

theorem trim_next.spec (h : trim_next v0 v1 G H C w ru y0 y1) (hw : |G - H * u + C * v| ≤ w) (hu : |u| ≤ ru)
    (hv : v ∈ Icc v0 v1) : v ∈ Icc y0 y1 := by
  have : |H * u| ≤ |H| * ru := by grw [abs_mul, hu]
  run h; /-> r_lo r_hi : ℝ;  h_trim : trim v0 v1 (G - w - |H| * ru) C (G + w + |H| * ru) C r_lo r_hi  ⊢ v ∈ Icc r_lo r_hi -/ apply h_trim.spec hv <;> linarith only [abs_le.1 hw, abs_le.1 this]

theorem trim_this.spec (h : trim_this u0 u1 G H C w v0 v1 x0 x1) (hw : |G - H * u + C * v| ≤ w) (hu : u ∈ Icc u0 u1)
    (hv : v ∈ Icc v0 v1) : u ∈ Icc x0 x1 := by
  run h; /-> r_lo r_hi : ℝ;  h_trim : trim u0 u1 (-G - w - max (C * v0) (C * v1)) H (-G + w - min (C * v0) (C * v1)) H r_lo r_hi  ⊢ u ∈ Icc r_lo r_hi -/ apply h_trim.spec hu <;> linarith only [abs_le.1 hw, image.mul_between C hv]

end
end XY.quartic
end

section -- RF.Minima
/-! src/minima.py. `e0 e1 X a b` are the fields of a `Task`. The result is `minimum.spec`. -/

namespace XY.minima
noncomputable section
open Set model quartic arcs
open tubes (side)
open dipoles (OFFSET)
variable {f : ℝ → ℝ} {e e0 e1 g g' j off len flag X y : ℕ} {o : ℤ} {pushed : Prop} [Decidable pushed]
variable {q0 q1 q2 q3 q4 p0 p1 p2 p3 p4 n0 n1 n2 n3 n4 a b c d r t u v x x0 x1 t0 t1 rv err least out : ℝ} [Fx.Env]

def gap (e : ℕ) (t : ℝ) : ℝ := auto.Pos U OFFSET side e t - auto.Neg U OFFSET side e t

def mass (e : ℕ) : ℝ := (k_cum (e + 1) - k_cum e) / 2 ^ 62

def total (e0 e1 : ℕ) (t : ℝ) : ℝ := ∑ e ∈ .Ico e0 e1, mass e * gap e t

def atom (e : ℕ) (pushed : Prop) [Decidable pushed] (x : ℝ) : ℝ := if pushed then U (src e) (act (sym e) x) else U (tgt e) x

def pole (e : ℕ) (pushed : Prop) [Decidable pushed] : ℝ → ℝ := if pushed then bond (look 0 (sym e) (U (src e))) else U (tgt e)

/-- The negative pole at `t` comes from its atom at `x`. -/
def Best (e : ℕ) (x t : ℝ) : Prop := if side = 0 then x = t else Attains (look 0 (sym e) (U (src e))) t x

structure Hit (e off len : ℕ) (o : ℤ) (g : ℕ) (x t : ℝ) : Prop where
  best : Best e x t
  valid : Valid off len o g (atom e (side ≠ 0))
  eq : source off o g x = atom e (side ≠ 0) x

structure Alike (e0 e1 : ℕ) : Prop where
  lt : e0 < e1
  one : side ≠ 0 → e1 = e0 + 1
  same : ∀ e, e0 ≤ e → e < e1 → e < 3 * n ∧ tgt e = tgt e0

def Low (e0 e1 X : ℕ) (a b t r : ℝ) : Prop := r ≤ total e0 e1 t - lerp a b (t - X)

theorem Alike.first (G : Alike e0 e1) : e0 < 3 * n := (G.same _ le_rfl G.lt).1

theorem Alike.single (he : e < 3 * n) : Alike e (e + 1) := ⟨by simp, by simp, by grind⟩

theorem centred.spec (h : centred a b c r) (hx : x ∈ Icc a b) : ∃ u, x = c + u ∧ |u| ≤ r ∧ r ≤ 7 / 8 := by
  run h; /-> c' r' : ℝ;  hr : r' = max (b - c') (c' - a);  h_ok : r' ≤ 7 / 8  ⊢ ∃ u, x = c' + u ∧ |u| ≤ r' ∧ r' ≤ 7 / 8 -/ exact ⟨_, (add_sub_cancel ..).symm, hr ▸ abs_le_radius hx _, h_ok⟩

theorem atom_form.le (h : atom_form off len o g c r q0 q1 q2 q3 q4 err) (valid : Valid off len o g f) (hu : |u| ≤ 1) :
    quart q0 q1 q2 q3 q4 u ≤ cs (c + u) + f (c + u) := by
  run h; grw [(h_with_field.spec (h_expand.spec hu) (by linarith only [hu])).le, h_expand.le valid hu]

theorem atom_form.ge (h : atom_form off len o g c r q0 q1 q2 q3 q4 err) (hv : |v| ≤ r ∧ r ≤ 7 / 8) :
    cs (c + v) + source off o g (c + v) ≤ quart q0 q1 q2 q3 q4 v + err := by
  run h; grw [(h_with_field.spec (h_expand.spec (by linarith only [hv])) (by linarith only [hv])).ge (hv.1.trans hu), hu_2]

omit [Fx.Env] in
theorem phi_eq : phi q0 q1 q2 q3 q4 (t - c) u v = quart q0 q1 q2 q3 q4 u + cs (c + u - (t + v)) := by rw [phi, cs_sub_comm]; /-> ⊢ quart q0 q1 q2 q3 q4 u + cs (t - c + (v - u)) = quart q0 q1 q2 q3 q4 u + cs (t + v - (c + u)) -/ ring_nf

theorem neg_form.spec (h : neg_form off len o g x0 x1 t rv q0 q1 q2 q3 q4 err) (hv : |v| ≤ rv ∧ rv ≤ 7 / 8)
    (hit : Hit e off len o g x (t + v)) (hx : x ∈ Icc x0 x1) : pole e (side ≠ 0) (t + v) ≤ quart q0 q1 q2 q3 q4 v + err := by
  obtain ⟨best, -, eq⟩ := hit
  --> best : Best e x (t + v);  eq : source off o g x = atom e (side ≠ 0) x
  have even : |v| ^ 4 = v ^ 4 := Even.pow_abs (by decide) v
  run h <;> simp only [Best, atom, pole, h_if, ne_eq, not_true, not_false_iff, ↓reduceIte] at best eq ⊢
  --> h_if : side = 0;  q0' q1' q2' q3' q4' q5 : ℝ
  --> h_expand : expand off len o g t rv q0' q1' q2' q3' q4' q5;  best : x = t + v
  --> eq : source off o g x = U (tgt e) x  ⊢ U (tgt e) (t + v) ≤ quart q0' q1' q2' q3' (q4' + q5) v + 0
  · grw [← best, ← eq, best, (h_expand.spec hv.1).ge le_rfl, even, quart, quart]; /-> ⊢ q0' + q1' * v + q2' * v ^ 2 + q3' * v ^ 3 + q4' * v ^ 4 + q5 * v ^ 4 ≤ q0' + q1' * v + q2' * v ^ 2 + q3' * v ^ 3 + (q4' + q5) * v ^ 4 + 0 -/ linarith only
  --> h_if : side ≠ 0;  c ru : ℝ;  h_centred : centred x0 x1 c ru;  q0' q1' q2' q3' q4' own : ℝ
  --> h_atom_form : atom_form off len o g c ru q0' q1' q2' q3' q4' own;  bond0 : ℝ
  --> hbond0 : bond0 = cs (t - c);  bond1 : ℝ;  hbond1 : bond1 = sn (t - c);  b_g b_H b_C b_k3 b_k4 : ℝ
  --> h_linearise : linearise q1' q2' q3' q4' bond0 bond1 b_g b_H b_C b_k3 b_k4;  a : ℝ
  --> h_ok : |a| * rv ≤ 1;  p0 p1 p2 p3 p4 p5 : ℝ
  --> h_push : push q0' q1' q2' q3' q4' bond0 bond1 a p0 p1 p2 p3 p4 p5;  r : ℝ
  --> h_loss : loss b_g b_H b_C b_k3 b_k4 a ru rv r;  u : ℝ;  hu : own + r ≤ u
  --> best : Attains (look 0 (sym e) (U (src e))) (t + v) x
  --> eq : source off o g x = U (src e) (act (sym e) x)
  --> ⊢ bond (look 0 (sym e) (U (src e))) (t + v) ≤ quart p0 p1 p2 p3 (p4 + p5) v + u
  obtain ⟨y, rfl, hy⟩ := h_centred.spec hx
  --> y : ℝ;  hy : |y| ≤ ru ∧ ru ≤ 7 / 8;  hx : c + y ∈ Icc x0 x1
  --> best : Attains (look 0 (sym e) (U (src e))) (t + v) (c + y)
  --> eq : source off o g (c + y) = U (src e) (act (sym e) (c + y))
  subst hbond0 hbond1
  --> h_linearise : linearise q1' q2' q3' q4' (cs (t - c)) (sn (t - c)) b_g b_H b_C b_k3 b_k4
  --> h_push : push q0' q1' q2' q3' q4' (cs (t - c)) (sn (t - c)) a p0 p1 p2 p3 p4 p5
  have push := (h_push.spec (v := v) (by linarith only [hv]) (by grw [abs_mul, hv.1, h_ok, one_le_two])).ge le_rfl
  --> push : phi q0' q1' q2' q3' q4' (t - c) (a * v) v ≤ quart p0 p1 p2 p3 p4 v + p5 * |v| ^ 4
  have loss := h_loss.spec h_linearise q0' hy.1 hv.1
  --> loss : phi q0' q1' q2' q3' q4' (t - c) y v ≤ phi q0' q1' q2' q3' q4' (t - c) (a * v) v + r
  have top := h_atom_form.ge hy
  --> top : cs (c + y) + source off o g (c + y) ≤ quart q0' q1' q2' q3' q4' y + own
  simp only [best.eq, cs_sub_comm (t + v), phi_eq, quart, even, look, Nat.cast_zero, mul_zero, sub_zero] at push loss top ⊢
  --> top : cs (c + y) + source off o g (c + y) ≤ q0' + q1' * y + q2' * y ^ 2 + q3' * y ^ 3 + q4' * y ^ 4 + own
  --> push : q0' + q1' * (a * v) + q2' * (a * v) ^ 2 + q3' * (a * v) ^ 3 + q4' * (a * v) ^ 4 + cs (c + a * v - (t + v)) ≤ p0 + p1 * v + p2 * v ^ 2 + p3 * v ^ 3 + p4 * v ^ 4 + p5 * v ^ 4
  --> loss : q0' + q1' * y + q2' * y ^ 2 + q3' * y ^ 3 + q4' * y ^ 4 + cs (c + y - (t + v)) ≤ q0' + q1' * (a * v) + q2' * (a * v) ^ 2 + q3' * (a * v) ^ 3 + q4' * (a * v) ^ 4 + cs (c + a * v - (t + v)) + r
  --> ⊢ cs (c + y) + U (src e) (act (sym e) (c + y)) + cs (c + y - (t + v)) ≤ p0 + p1 * v + p2 * v ^ 2 + p3 * v ^ 3 + (p4 + p5) * v ^ 4 + u
  linear_combination push + loss + top + hu - eq

theorem cuts.spec (h : cuts (x0 - c) (x1 - c) t0 t1 a b) (old : c + x ∈ Icc x0 x1) (new : x ∈ Icc t0 t1) : c + x ∈ Icc (x0 + a) (x1 - b) := by
  run h; /-> x' : ℝ;  hx : x' = t0 - (x0 - c);  d : ℝ;  hd : d ≤ min (max x' 0) 2;  x_2 : ℝ;  hx_2 : x_2 = x1 - c - t1;  d_2 : ℝ;  hd_2 : d_2 ≤ min (max x_2 0) 2  ⊢ c + x ∈ Icc (x0 + d) (x1 - d_2) -/ grind

theorem narrow.spec (h : narrow off len o g x0 x1 t0 t1 a b c d) (upper : side ≠ 0) (hit : Hit e off len o g x t)
    (box : x ∈ Icc x0 x1 ∧ t ∈ Icc t0 t1) : x ∈ Icc (x0 + a) (x1 - b) ∧ t ∈ Icc (t0 + c) (t1 - d) := by
  obtain ⟨best, valid, eq⟩ := hit
  --> best : Best e x t;  valid : Valid off len o g (atom e (side ≠ 0))
  --> eq : source off o g x = atom e (side ≠ 0) x
  rw [Best, if_neg upper] at best
  --> best : Attains (look 0 (sym e) (U (src e))) t x
  run h; subst hus_lo hus_hi hvs_lo hvs_hi
  --> source_off_in : off < 1073741824;  source_len_in : len < 512;  source_origin_in : -2048 ≤ o ∧ o < 2048
  --> source_g_in : g < 6;  c' ru : ℝ;  h_centred : centred x0 x1 c' ru;  t' rv : ℝ
  --> h_centred_2 : centred t0 t1 t' rv;  q0 q1 q2 q3 q4 own : ℝ
  --> h_atom_form : atom_form off len o g c' ru q0 q1 q2 q3 q4 own;  b_g b_H b_C b_k3 b_k4 : ℝ
  --> h_linearise : linearise q1 q2 q3 q4 (cs (t' - c')) (sn (t' - c')) b_g b_H b_C b_k3 b_k4;  z : ℝ
  --> h_ok : 0 < z ∧ z ≤ 1 / 8;  w : ℝ;  h_strip : strip b_H b_k3 b_k4 own z ru rv w
  --> r_lo r_hi r_lo_2 r_hi_2 r_lo_3 r_hi_3 r_lo_4 r_hi_4 : ℝ
  --> h_cuts : cuts (x0 - c') (x1 - c') r_lo r_hi r_lo_2 r_hi_2
  --> h_trim_next : trim_next (t0 - t') (t1 - t') b_g b_H b_C w ru r_lo_3 r_hi_3
  --> h_cuts_2 : cuts (t0 - t') (t1 - t') r_lo_3 r_hi_3 r_lo_4 r_hi_4
  --> h_trim_this : trim_this (x0 - c') (x1 - c') b_g b_H b_C w (t0 - t') (t1 - t') r_lo r_hi
  --> ⊢ x ∈ Icc (x0 + r_lo_2) (x1 - r_hi_2) ∧ t ∈ Icc (t0 + r_lo_4) (t1 - r_hi_4)
  obtain ⟨u, rfl, hu⟩ := h_centred.spec box.1
  --> u : ℝ;  hu : |u| ≤ ru ∧ ru ≤ 7 / 8;  box : c' + u ∈ Icc x0 x1 ∧ t ∈ Icc t0 t1
  --> best : Attains (look 0 (sym e) (U (src e))) t (c' + u)
  --> eq : source off o g (c' + u) = atom e (side ≠ 0) (c' + u)
  --> ⊢ c' + u ∈ Icc (x0 + r_lo_2) (x1 - r_hi_2) ∧ t ∈ Icc (t0 + r_lo_4) (t1 - r_hi_4)
  obtain ⟨v, rfl, hv⟩ := h_centred_2.spec box.2
  --> v : ℝ;  hv : |v| ≤ rv ∧ rv ≤ 7 / 8;  box : c' + u ∈ Icc x0 x1 ∧ t' + v ∈ Icc t0 t1
  --> best : Attains (look 0 (sym e) (U (src e))) (t' + v) (c' + u)
  --> ⊢ c' + u ∈ Icc (x0 + r_lo_2) (x1 - r_hi_2) ∧ t' + v ∈ Icc (t0 + r_lo_4) (t1 - r_hi_4)
  have near := h_strip.spec (q0 := q0) h_linearise h_ok.1 hu.1 hv.1 fun y hy => by
    --> y : ℝ;  hy : |y| ≤ ru + z
    --> ⊢ phi q0 q1 q2 q3 q4 (t' - c') y v ≤ phi q0 q1 q2 q3 q4 (t' - c') u v + own
    have := best (c' + y)
    --> this : (fun s => cs (s - (t' + v))) (c' + y) + look 0 (sym e) (U (src e)) (c' + y) ≤ (fun s => cs (s - (t' + v))) (c' + u) + look 0 (sym e) (U (src e)) (c' + u)
    have le := h_atom_form.le (u := y) valid (by linarith only [hy, hu, h_ok])
    --> le : quart q0 q1 q2 q3 q4 y ≤ cs (c' + y) + atom e (side ≠ 0) (c' + y)
    simp only [phi_eq, look, atom, if_pos upper, Nat.cast_zero, mul_zero, sub_zero] at this le eq ⊢
    --> this : cs (c' + y - (t' + v)) + (cs (c' + y) + U (src e) (act (sym e) (c' + y))) ≤ cs (c' + u - (t' + v)) + (cs (c' + u) + U (src e) (act (sym e) (c' + u)))
    --> le : quart q0 q1 q2 q3 q4 y ≤ cs (c' + y) + U (src e) (act (sym e) (c' + y))
    --> eq : source off o g (c' + u) = U (src e) (act (sym e) (c' + u))
    --> ⊢ quart q0 q1 q2 q3 q4 y + cs (c' + y - (t' + v)) ≤ quart q0 q1 q2 q3 q4 u + cs (c' + u - (t' + v)) + own
    linarith only [this, le, eq, h_atom_form.ge hu]
  --> near : |b_g - b_H * u + b_C * v| ≤ w
  have rel := box.imp add_mem_Icc_iff_right.1 add_mem_Icc_iff_right.1
  --> rel : u ∈ Icc (x0 - c') (x1 - c') ∧ v ∈ Icc (t0 - t') (t1 - t')
  exact ⟨h_cuts.spec box.1 (h_trim_this.spec near rel.1 rel.2), h_cuts_2.spec box.2 (h_trim_next.spec near hu.1 rel.2)⟩

theorem round_form.spec (h : round_form q0 q1 q2 q3 q4 n0 n1 n2 n3 n4) (hv : |v| ≤ 1) : quart n0 n1 n2 n3 n4 v ≤ quart q0 q1 q2 q3 q4 v := by
  have (k : ℕ) {x r : ℝ} (h : |x| ≤ r) : -(x * v ^ k) ≤ r := by grw [neg_le_abs, abs_mul, abs_pow, hv, one_pow, mul_one, h]
  run h; unfold quart
  --> p0 errors0 : ℝ;  hp0 : |q0 - p0| ≤ errors0;  p1 errors1 : ℝ;  hp1 : |q1 - p1| ≤ errors1
  --> p2 errors2 : ℝ;  hp2 : |q2 - p2| ≤ errors2;  p3 errors3 : ℝ;  hp3 : |q3 - p3| ≤ errors3
  --> p4 errors4 : ℝ;  hp4 : |q4 - p4| ≤ errors4;  d : ℝ
  --> hd : d ≤ p0 - (errors0 + errors1 + errors2 + errors3 + errors4)
  --> ⊢ d + p1 * v + p2 * v ^ 2 + p3 * v ^ 3 + p4 * v ^ 4 ≤ q0 + q1 * v + q2 * v ^ 2 + q3 * v ^ 3 + q4 * v ^ 4
  linear_combination hd + this 0 hp0 + this 1 hp1 + this 2 hp2 + this 3 hp3 + this 4 hp4

theorem conclude.spec (h : conclude X a b q0 q1 q2 q3 q4 t rv out flag) (hv : |v| ≤ rv) (le : quart q0 q1 q2 q3 q4 v ≤ total e0 e1 (t + v)) :
    Low e0 e1 X a b (t + v) out := by
  run h
  --> tilt : ℝ;  htilt : tilt = b - a;  spread : ℝ;  h_dip : dip (q1 - tilt) q2 q3 q4 rv spread;  centre : ℝ
  --> hcentre : centre = q0 - (a + tilt * (t - ↑X));  d : ℝ;  hd : d ≤ centre - spread;  r : ℕ
  --> hr : r = 1 ∨ r = 0  ⊢ Low e0 e1 X a b (t + v) d
  have dip := h_dip.spec hv
  --> dip : -spread ≤ quart 0 (q1 - tilt) q2 q3 q4 v
  subst_vars; simp only [Low, lerp, quart] at *
  --> le : q0 + q1 * v + q2 * v ^ 2 + q3 * v ^ 3 + q4 * v ^ 4 ≤ total e0 e1 (t + v)
  --> h_dip : quartic.dip (q1 - (b - a)) q2 q3 q4 rv spread
  --> dip : -spread ≤ 0 + (q1 - (b - a)) * v + q2 * v ^ 2 + q3 * v ^ 3 + q4 * v ^ 4
  --> hd : d ≤ q0 - (a + (b - a) * (t - ↑X)) - spread
  --> ⊢ d ≤ total e0 e1 (t + v) - (a + (b - a) * (t + v - ↑X))
  linear_combination dip + hd + le

variable [ok : minima.Ok]

theorem only_source.spec (h : only_source j g X flag off o g') (hj : j < n) (hg : g < 6) (alone : flag ≠ 0) :
    (Valid off 3 o g' fun x => U j (act g x)) ∧ ∀ x ∈ Icc (X - 1 : ℝ) (X + 2), source off o g' x = U j (act g x) := by
  run h
  --> r : ℕ;  h_act_tile : tube.act_tile g X r;  at_2 : ℕ;  hat_2 : at_2 = atomtube.TOP.at j r
  --> at_2_in : at_2 < 2147483648;  h_nat : 0 ≤ max (↑at_2) 1 - 1;  off' : ℕ
  --> hoff : off' = (max (↑at_2) 1 - 1).toNat;  r_2 : ℤ;  hr_2 : r_2 = if g < 3 then ↑X - 1 else ↑X + 2
  --> alone : atomtube.TOP.alone j r ≠ 0
  --> ⊢ (Valid off' 3 r_2 g fun x => U j (act g x)) ∧ ∀ x ∈ Icc (↑X - 1) (↑X + 2), source off' r_2 g x = U j (act g x)
  have iff (x : ℝ) : reflect g (x - r_2) ∈ Icc 0 3 ↔ x ∈ Icc (X - 1 : ℝ) (X + 2) := by
    rw [hr_2, reflect]; clear * -; /-> ⊢ (if g < 3 then x - ↑(if g < 3 then ↑X - 1 else ↑X + 2) else -(x - ↑(if g < 3 then ↑X - 1 else ↑X + 2))) ∈ Icc 0 3 ↔ x ∈ Icc (↑X - 1) (↑X + 2) -/ split_ifs <;> push_cast <;> grind
  suffices ∀ x, reflect g (x - r_2) ∈ Icc 0 3 → _ = U j (act g x) from ⟨fun x hx => (this x hx).le, fun x hx => this x ((iff x).2 hx)⟩
  --> ⊢ ∀ (x : ℝ), reflect g (x - ↑r_2) ∈ Icc 0 3 → source off' r_2 g x = U j (act g x)
  have only (i) (mem : i ∈ sheets 0 j r) := ((atomtube.Ok.TOP j hj r (by run h_act_tile; omega)).spec (isAtom hj) mem).2.2 alone
  --> only : ∀ i ∈ sheets 0 j ↑r, i = atomtube.TOP.at j r
  intro x hx
  --> x : ℝ;  hx : reflect g (x - ↑r_2) ∈ Icc 0 3
  rw [source, show off' = atomtube.TOP.at j r - 1 by omega, (isAtom hj).only only hx, hr_2, reflect, act]
  --> ⊢ U j (↑r - 1 + if g < 3 then x - ↑(if g < 3 then ↑X - 1 else ↑X + 2) else -(x - ↑(if g < 3 then ↑X - 1 else ↑X + 2))) = U j ((if g < 3 then x else -x) + 128 * ↑(g % 3))
  have : (r : ℤ) = ((if g < 3 then X else -X - 1 : ℤ) + 128 * (g % 3 : ℕ)) % 384 := by run h_act_tile; split_ifs at * <;> omega
  generalize g % 3 = k at *; split_ifs at this ⊢
  --> k : ℕ;  h✝ : g < 3;  this : ↑r = (↑X + 128 * ↑k) % 384
  --> ⊢ U j (↑r - 1 + (x - ↑(↑X - 1))) = U j (x + 128 * ↑k)
  exacts [(isAtom hj).nice.congr (r - X - 128 * k), (isAtom hj).nice.congr (r + X + 1 - 128 * k)]

theorem gap_eq (he : e < 3 * n) (t : ℝ) : gap e t = pole e (side = 0) t - pole e (side ≠ 0) t + (2 * side - 1) * OFFSET e := by
  obtain h | h : side = 0 ∨ side = 1 := by run (ok.small_offset e he); /-> e_in : e < 3 * n;  h_ok : |OFFSET e| ≤ 16;  h_ok_2 : side ≤ 1;  h_ok_3 : k_cum e ≤ k_cum (e + 1) -/ omega
  all_goals simp [gap, pole, Auto.Pos, Auto.Neg, Auto.P, Auto.M, Auto.step, auto, h]; ring

variable (hA : auto.OK)
include hA

section
variable (he : e < 3 * n)
include he

omit ok in
theorem atom_of_spec (h : atom_of e flag j g) (eq : flag = if pushed then 1 else 0) : j < n ∧ g < 6 ∧ (fun x => U j (act g x)) = atom e pushed := by
  run h
  --> h_if : flag ≠ 0  ⊢ src e < n ∧ sym e < 6 ∧ (fun x => U (src e) (act (sym e) x)) = atom e pushed
  · exact ⟨hA.src_lt e he, hA.g_lt e he, funext fun x => (if_pos (by grind)).symm⟩
  --> h_if : flag = 0  ⊢ tgt e < n ∧ 0 < 6 ∧ (fun x => U (tgt e) (act 0 x)) = atom e pushed
  · exact ⟨hA.tgt_lt e he, by simp, funext fun x => by rw [atom, if_neg (by grind)]; /-> x : ℝ  ⊢ U (tgt e) (act 0 x) = U (tgt e) x -/ simp [act]⟩

theorem pos_source.spec (h : pos_source e off len o g c) : Valid off len o g (atom e (side = 0)) := by
  run h <;> have ⟨hj, hg, eq⟩ := atom_of_spec hA he h_atom_of hr <;> rw [← eq]
  --> r : ℕ;  hr : r = if side = 0 then 1 else 0;  j g' : ℕ;  h_atom_of : atom_of e r j g';  c' : ℝ
  --> h_nat : 0 ≤ ⌊c'⌋;  r0 source_off : ℕ;  source_origin : ℤ;  source_g : ℕ
  --> h_only_source : only_source j g' ⌊c'⌋.toNat r0 source_off source_origin source_g
  --> h_if : r0 ≠ 0 ∧ True;  hj : j < n;  hg : g' < 6;  eq : (fun x => U j (act g' x)) = atom e (side = 0)
  --> ⊢ Valid source_off 3 source_origin source_g fun x => U j (act g' x)
  exacts [(h_only_source.spec hj hg h_if.1).1, h_place.valid hj witness witness_2]

theorem pos_form.spec (h : pos_form e t rv q0 q1 q2 q3 q4) (hv : |v| ≤ rv ∧ rv ≤ 7 / 8) : quart q0 q1 q2 q3 q4 v ≤ pole e (side = 0) (t + v) := by
  have small : |v| ≤ 1 := by linarith only [hv]
  run h <;> have valid := h_pos_source.spec hA he
  --> source_off source_len : ℕ;  source_origin : ℤ;  source_g : ℕ;  c : ℝ
  --> h_pos_source : pos_source e source_off source_len source_origin source_g c;  h_if : side ≠ 0
  --> r0 r1 r2 r3 r4 r5 : ℝ
  --> h_expand : expand source_off source_len source_origin source_g t 1 r0 r1 r2 r3 r4 r5
  --> valid : Valid source_off source_len source_origin source_g (atom e (side = 0))
  --> ⊢ quart r0 r1 r2 r3 r4 v ≤ pole e (side = 0) (t + v)
  · grw [(h_expand.spec small).le, h_expand.le valid small]; /-> ⊢ atom e (side = 0) (t + v) ≤ pole e (side = 0) (t + v) -/ simp [atom, pole, h_if]
  --> source_off source_len : ℕ;  source_origin : ℤ;  source_g : ℕ;  c : ℝ
  --> h_pos_source : pos_source e source_off source_len source_origin source_g c;  h_if : side = 0
  --> r0 r1 r2 r3 r4 r5 : ℝ
  --> h_expand : expand source_off source_len source_origin source_g c 1 r0 r1 r2 r3 r4 r5
  --> q0' q1' q2' q3' q4' r5_2 : ℝ;  h_with_field : with_field r0 r1 r2 r3 r4 r5 c q0' q1' q2' q3' q4' r5_2
  --> bond0 : ℝ;  hbond0 : bond0 = cs (t - c);  bond1 : ℝ;  hbond1 : bond1 = sn (t - c);  a : ℝ
  --> h_ok : |a| * rv ≤ 1;  r0_2 r1_2 r2_2 r3_2 r4_2 r5_3 : ℝ
  --> h_push : push q0' q1' q2' q3' q4' bond0 bond1 a r0_2 r1_2 r2_2 r3_2 r4_2 r5_3
  --> valid : Valid source_off source_len source_origin source_g (atom e (side = 0))
  --> ⊢ quart r0_2 r1_2 r2_2 r3_2 r4_2 v ≤ pole e (side = 0) (t + v)
  have hu : |a * v| ≤ 1 := by grw [abs_mul, hv.1, h_ok]
  subst hbond0 hbond1
  --> h_push : push q0' q1' q2' q3' q4' (cs (t - c)) (sn (t - c)) a r0_2 r1_2 r2_2 r3_2 r4_2 r5_3
  grw [(h_push.spec (small.trans one_le_two) (hu.trans one_le_two)).le, phi, (h_with_field.spec (h_expand.spec hu) (by linarith only [hu])).le,
    h_expand.le valid hu, atom, pole, if_pos h_if, if_pos h_if, ← le_bond ((isAtom (j := src e) (hA.src_lt e he)).nice.look ..) (c + a * v), look]
  --> ⊢ cs (c + a * v) + U (src e) (act (sym e) (c + a * v)) + cs (t - c + (v - a * v)) ≤ cs (c + a * v - 128 * ↑0) + U (src e) (act (sym e) (c + a * v)) + cs (t + v - (c + a * v))
  exact le_of_eq (by ring_nf)

theorem add_edge.spec (h : add_edge q0 q1 q2 q3 q4 e n0 n1 n2 n3 n4 err t rv p0 p1 p2 p3 p4) (hv : |v| ≤ rv ∧ rv ≤ 7 / 8) (le : e0 ≤ e)
    (neg : pole e (side ≠ 0) (t + v) ≤ quart n0 n1 n2 n3 n4 v + err) (old : quart q0 q1 q2 q3 q4 v ≤ total e0 e (t + v)) :
    quart p0 p1 p2 p3 p4 v ≤ total e0 (e + 1) (t + v) := by
  have : 0 ≤ mass e := by run (ok.small_offset e he); exact div_nonneg (by simpa) (by simp)
  run h
  --> a a_2 a_3 a_4 a_5 : ℝ;  h_pos_form : pos_form e t rv a a_2 a_3 a_4 a_5;  m : ℝ
  --> hm : m = (↑↑(k_cum (e + 1)) - ↑↑(k_cum e)) / 2 ^ 62;  d0 : ℝ;  hd0 : d0 = a - n0;  d1 : ℝ
  --> hd1 : d1 = a_2 - n1;  d2 : ℝ;  hd2 : d2 = a_3 - n2;  d3 : ℝ;  hd3 : d3 = a_4 - n3;  d4 : ℝ
  --> hd4 : d4 = a_5 - n4;  b b_2 b_3 b_4 b_5 : ℝ
  --> h_round_form : round_form (d0 + (2 * ↑↑side - 1) * OFFSET e - err) d1 d2 d3 d4 b b_2 b_3 b_4 b_5
  --> ⊢ quart (q0 + m * b) (q1 + m * b_2) (q2 + m * b_3) (q3 + m * b_4) (q4 + m * b_5) v ≤ total e0 (e + 1) (t + v)
  have round := mul_le_mul_of_nonneg_left (h_round_form.spec (v := v) (by linarith only [hv])) this
  --> round : mass e * quart b b_2 b_3 b_4 b_5 v ≤ mass e * quart (d0 + (2 * ↑↑side - 1) * OFFSET e - err) d1 d2 d3 d4 v
  grw [total, Finset.sum_Ico_succ_top le, ← total, ← old, gap_eq he, neg, ← h_pos_form.spec hA he hv]
  --> ⊢ … ≤ quart q0 q1 q2 q3 q4 v + mass e * (quart a a_2 a_3 a_4 a_5 v - (quart n0 n1 n2 n3 n4 v + err) + (2 * ↑side - 1) * OFFSET e)
  subst_vars; simp only [quart, mass, Int.cast_natCast] at round ⊢; /-> h_round_form : round_form (a - n0 + (2 * ↑↑side - 1) * OFFSET e - err) (a_2 - n1) (a_3 - n2) (a_4 - n3) (a_5 - n4) b b_2 b_3 b_4 b_5;  round : (↑(k_cum (e + 1)) - ↑(k_cum e)) / 2 ^ 62 * (b + b_2 * v + b_3 * v ^ 2 + b_4 * v ^ 3 + b_5 * v ^ 4) ≤ (↑(k_cum (e + 1)) - ↑(k_cum e)) / 2 ^ 62 * (a - n0 + (2 * ↑side - 1) * OFFSET e - err + (a_2 - n1) * v + (a_3 - n2) * v ^ 2 + (a_4 - n3) * v ^ 3 + (a_5 - n4) * v ^ 4)  ⊢ (long) -/ linear_combination round

theorem abs_gap_le (t : ℝ) : |gap e t| ≤ 128 := by
  have hj : src e < n := hA.src_lt e he
  have all (s) : |look 0 (sym e) (U (src e)) s + cs (t - s)| ≤ 1 + 32 + 1 := by grw [look, abs_add_three, abs_cs_le, abs_cs_le, abs_U_le hj]
  have hi := bond_le fun s => le_of_abs_le (all s)
  --> hi : bond (look 0 (sym e) (U (src e))) t ≤ 1 + 32 + 1
  have lo := (neg_le_of_abs_le (all 0)).trans (le_bond ((isAtom hj).nice.look ..) ..)
  --> lo : -(1 + 32 + 1) ≤ bond (look 0 (sym e) (U (src e))) t
  have := abs_le.1 (abs_U_le (j := tgt e) (hA.tgt_lt e he) t)
  --> this : -32 ≤ U (tgt e) t ∧ U (tgt e) t ≤ 32
  run (ok.small_offset e he)
  --> e_in : e < 3 * n;  h_ok : |OFFSET e| ≤ 16;  h_ok_2 : side ≤ 1;  h_ok_3 : k_cum e ≤ k_cum (e + 1)
  obtain h | h : side = 0 ∨ side = 1 := by omega
  all_goals rw [abs_le]; constructor <;> norm_num [gap_eq he, pole, h] <;> linarith only [hi, lo, this, abs_le.1 h_ok]

end

variable (G : Alike e0 e1)
include G

theorem estimate.spec (h : estimate e0 e1 X a b off len o g x0 x1 t0 t1 out flag)
    (old : Low e0 e1 X a b t least ∨ Hit e0 off len o g x t ∧ x ∈ Icc x0 x1 ∧ t ∈ Icc t0 t1) : Low e0 e1 X a b t (min least out) := by
  refine min_le_iff.2 (old.imp_right fun ⟨hit, hx, ht⟩ => ?_)
  --> x✝ : Hit e0 off len o g x t ∧ x ∈ Icc x0 x1 ∧ t ∈ Icc t0 t1;  hit : Hit e0 off len o g x t
  --> hx : x ∈ Icc x0 x1;  ht : t ∈ Icc t0 t1  ⊢ out ≤ total e0 e1 t - lerp a b (t - ↑X)
  have zero (v t) : quart 0 0 0 0 0 v ≤ total e0 e0 t := by simp [quart, total]
  run h <;> obtain ⟨v, rfl, hv⟩ := h_centred.spec ht <;> have neg := h_neg_form.spec hv hit hx
  --> task_e0_in : e0 < 4194304;  task_e1_in : e1 < 4194304;  task_x_in : X < 2048
  --> source_off_in : off < 1073741824;  source_len_in : len < 512;  source_origin_in : -2048 ≤ o ∧ o < 2048
  --> source_g_in : g < 6;  t' rv : ℝ;  h_centred : centred t0 t1 t' rv;  neg0 neg1 neg2 neg3 neg4 err : ℝ
  --> h_neg_form : neg_form off len o g x0 x1 t' rv neg0 neg1 neg2 neg3 neg4 err;  h_if : side ≠ 0
  --> r0 r1 r2 r3 r4 : ℝ
  --> h_add_edge : add_edge 0 0 0 0 0 e0 neg0 neg1 neg2 neg3 neg4 err t' rv r0 r1 r2 r3 r4;  r_low : ℝ
  --> r_good : ℕ;  h_conclude : conclude X a b r0 r1 r2 r3 r4 t' rv r_low r_good;  v : ℝ
  --> hv : |v| ≤ rv ∧ rv ≤ 7 / 8
  --> old : Low e0 e1 X a b (t' + v) least ∨ Hit e0 off len o g x (t' + v) ∧ x ∈ Icc x0 x1 ∧ t' + v ∈ Icc t0 t1
  --> x✝ : Hit e0 off len o g x (t' + v) ∧ x ∈ Icc x0 x1 ∧ t' + v ∈ Icc t0 t1
  --> hit : Hit e0 off len o g x (t' + v);  ht : t' + v ∈ Icc t0 t1
  --> neg : pole e0 (side ≠ 0) (t' + v) ≤ quart neg0 neg1 neg2 neg3 neg4 v + err
  --> ⊢ r_low ≤ total e0 e1 (t' + v) - lerp a b (t' + v - ↑X)
  · exact h_conclude.spec hv.1 (G.one h_if ▸ h_add_edge.spec hA G.first hv le_rfl neg (zero ..))
  --> task_e0_in : e0 < 4194304;  task_e1_in : e1 < 4194304;  task_x_in : X < 2048
  --> source_off_in : off < 1073741824;  source_len_in : len < 512;  source_origin_in : -2048 ≤ o ∧ o < 2048
  --> source_g_in : g < 6;  t' rv : ℝ;  h_centred : centred t0 t1 t' rv;  neg0 neg1 neg2 neg3 neg4 err : ℝ
  --> h_neg_form : neg_form off len o g x0 x1 t' rv neg0 neg1 neg2 neg3 neg4 err;  h_if : side = 0
  --> r_low_2 : ℝ;  r_good_2 : ℕ
  --> h_loop : loop1 e1 X a b t' rv neg0 neg1 neg2 neg3 neg4 err 0 0 0 0 0 e0 r_low_2 r_good_2
  --> r_good_2_in : r_good_2 < 2;  v : ℝ;  hv : |v| ≤ rv ∧ rv ≤ 7 / 8
  --> old : Low e0 e1 X a b (t' + v) least ∨ Hit e0 off len o g x (t' + v) ∧ x ∈ Icc x0 x1 ∧ t' + v ∈ Icc t0 t1
  --> x✝ : Hit e0 off len o g x (t' + v) ∧ x ∈ Icc x0 x1 ∧ t' + v ∈ Icc t0 t1
  --> hit : Hit e0 off len o g x (t' + v);  ht : t' + v ∈ Icc t0 t1
  --> neg : pole e0 (side ≠ 0) (t' + v) ≤ quart neg0 neg1 neg2 neg3 neg4 v + err
  --> ⊢ r_low_2 ≤ total e0 e1 (t' + v) - lerp a b (t' + v - ↑X)
  run h_loop fun q0 q1 q2 q3 q4 e => e0 ≤ e ∧ e < e1 ∧ quart q0 q1 q2 q3 q4 v ≤ total e0 e (t' + v)
  --> ⊢ e0 ≤ e0 ∧ e0 < e1 ∧ quart 0 0 0 0 0 v ≤ total e0 e0 (t' + v)
  · exact ⟨le_rfl, G.lt, zero ..⟩
  --> total0 total1 total2 total3 total4 : ℝ;  e : ℕ
  --> inv : e0 ≤ e ∧ e < e1 ∧ quart total0 total1 total2 total3 total4 v ≤ total e0 e (t' + v)
  --> e_in : e < 4194304;  r0 r1 r2 r3 r4 : ℝ
  --> h_add_edge : add_edge total0 total1 total2 total3 total4 e neg0 neg1 neg2 neg3 neg4 err t' rv r0 r1 r2 r3 r4
  --> total0_2 total1_2 total2_2 total3_2 total4_2 : ℝ
  --> h_round_form : round_form r0 r1 r2 r3 r4 total0_2 total1_2 total2_2 total3_2 total4_2;  e_2 : ℕ
  --> he_2 : e_2 = e + 1;  e_2_in : e_2 < 4194304;  h_if_2 : e1 ≤ e_2;  r_low : ℝ;  r_good : ℕ
  --> h_conclude : conclude X a b total0_2 total1_2 total2_2 total3_2 total4_2 t' rv r_low r_good
  --> r_good_2_in : r_good < 2  ⊢ r_low ≤ total e0 e1 (t' + v) - lerp a b (t' + v - ↑X)
  all_goals
    have ⟨he, same⟩ := G.same e inv.1 inv.2.1
    have new := (h_round_form.spec (by linarith only [hv])).trans (h_add_edge.spec hA he hv inv.1 (by simpa [pole, h_if, same] using neg) inv.2.2)
  --> he : e < 3 * n;  same : tgt e = tgt e0
  --> new : quart total0_2 total1_2 total2_2 total3_2 total4_2 v ≤ total e0 (e + 1) (t' + v)
  exacts [h_conclude.spec hv.1 ((by omega : e + 1 = e1) ▸ new), ⟨by omega, h_if_2, he_2 ▸ new⟩]

theorem examine.spec (h : examine e0 e1 X a b off len o g x0 x1 t0 t1 least out) :
    Low e0 e1 X a b t least ∨ Hit e0 off len o g x t ∧ x ∈ Icc x0 x1 ∧ t ∈ Icc t0 t1 → Low e0 e1 X a b t out := by
  let P e0 e1 X a b off len o g x0 x1 t0 t1 least := Low e0 e1 X a b t least ∨ Hit e0 off len o g x t ∧ x ∈ Icc x0 x1 ∧ t ∈ Icc t0 t1
  refine h (fun e0 e1 X a b off len o g x0 x1 t0 t1 least out => Alike e0 e1 → P e0 e1 X a b off len o g x0 x1 t0 t1 least → Low e0 e1 X a b t out) ?_ G
  --> ⊢ closed fun e0 e1 X a b off len o g x0 x1 t0 t1 least out => Alike e0 e1 → P e0 e1 X a b off len o g x0 x1 t0 t1 least → Low e0 e1 X a b t out
  clear h G; intro e0 e1 X a b off len o g _ _ _ _ least _ h G old
  --> h : step (fun e0 e1 X a b off len o g x0 x1 t0 t1 least out => Alike e0 e1 → P e0 e1 X a b off len o g x0 x1 t0 t1 least → Low e0 e1 X a b t out) e0 e1 X a b off len o g xs_lo✝ xs_hi✝ ts_lo✝ ts_hi✝ least out✝
  --> old : P e0 e1 X a b off len o g xs_lo✝ xs_hi✝ ts_lo✝ ts_hi✝ least  ⊢ Low e0 e1 X a b t out✝
  run h
  --> task_e0_in : e0 < 4194304;  task_e1_in : e1 < 4194304;  task_x_in : X < 2048
  --> source_off_in : off < 1073741824;  source_len_in : len < 512;  source_origin_in : -2048 ≤ o ∧ o < 2048
  --> source_g_in : g < 6;  xs_lo_3 xs_hi_3 ts_lo_3 ts_hi_3 : ℝ;  exit : ℕ;  r_2 : ℝ
  --> h_join : if1 (fun e0 e1 X a b off len o g x0 x1 t0 t1 least out => Alike e0 e1 → P e0 e1 X a b off len o g x0 x1 t0 t1 least → Low e0 e1 X a b t out) e0 e1 X a b off len o g xs_lo✝ xs_hi✝ ts_lo✝ ts_hi✝ least xs_lo_3 xs_hi_3 ts_lo_3 ts_hi_3 exit r_2
  --> h_if_3 : exit ≠ 0  ⊢ Low e0 e1 X a b t r_2
  all_goals
    replace old : if exit = 0 then P e0 e1 X a b off len o g xs_lo_3 xs_hi_3 ts_lo_3 ts_hi_3 least else Low e0 e1 X a b t r_2 := by
      clear h_if_3; run h_join
      case yes => exact old.imp_right fun ⟨hit, hx, _⟩ => ⟨hit, hx, (if_pos h_if).mp hit.best ▸ hx⟩
      case no_no => exact old
      all_goals replace old := old.imp_right fun ⟨hit, box⟩ => And.intro hit (h_narrow.spec h_if hit box); subst_vars
      exacts [old.resolve_right (by clear * - h_if_2; grind), h_examine G old, old]
    simp only [h_if_3, ↓reduceIte] at old
  --> old : Low e0 e1 X a b t r_2
  · exact old
  --> h_if_3 : exit = 0;  exit_2 : ℕ;  r_3 : ℝ
  --> h_join_2 : if2 e0 e1 X a b off len o g least xs_lo_3 xs_hi_3 ts_lo_3 ts_hi_3 exit_2 r_3
  --> h_if_5 : exit_2 ≠ 0;  old : P e0 e1 X a b off len o g xs_lo_3 xs_hi_3 ts_lo_3 ts_hi_3 least
  --> ⊢ Low e0 e1 X a b t r_3
  · run h_join_2 <;> try contradiction
    --> low : ℝ;  r_good : ℕ
    --> h_estimate : estimate e0 e1 X a b off len o g xs_lo_3 xs_hi_3 ts_lo_3 ts_hi_3 low r_good
    --> r_good_in : r_good < 2;  h_if_4 : r_good ≠ 0;  h_if_5 : 1 ≠ 0  ⊢ Low e0 e1 X a b t (min least low)
    exact h_estimate.spec hA G old
  --> h_if_3 : exit = 0;  exit_2 : ℕ;  r_3 : ℝ
  --> h_join_2 : if2 e0 e1 X a b off len o g least xs_lo_3 xs_hi_3 ts_lo_3 ts_hi_3 exit_2 r_3
  --> h_if_5 : exit_2 = 0;  xs0_lo xs0_hi xs1_lo xs1_hi ts0_lo ts0_hi ts1_lo ts1_hi : ℝ
  --> h_join_3 : if3 xs_lo_3 xs_hi_3 ts_lo_3 ts_hi_3 xs0_lo xs0_hi xs1_lo xs1_hi ts0_lo ts0_hi ts1_lo ts1_hi
  --> r_4 : ℝ
  --> h_examine_2 : Alike e0 e1 → P e0 e1 X a b off len o g xs0_lo xs0_hi ts0_lo ts0_hi least → Low e0 e1 X a b t r_4
  --> r_5 : ℝ
  --> h_examine_3 : Alike e0 e1 → P e0 e1 X a b off len o g xs1_lo xs1_hi ts1_lo ts1_hi r_4 → Low e0 e1 X a b t r_5
  --> old : P e0 e1 X a b off len o g xs_lo_3 xs_hi_3 ts_lo_3 ts_hi_3 least  ⊢ Low e0 e1 X a b t r_5
  obtain old | ⟨hit, hx, ht⟩ := old
  --> old : Low e0 e1 X a b t least
  · exact h_examine_3 G (.inl (h_examine_2 G (.inl old)))
  --> hit : Hit e0 off len o g x t;  hx : x ∈ Icc xs_lo_3 xs_hi_3;  ht : t ∈ Icc ts_lo_3 ts_hi_3
  refine h_examine_3 G (.imp (fun h => h_examine_2 G (.inr ⟨hit, h⟩)) (⟨hit, ·⟩) ?_)
  --> ⊢ x ∈ Icc xs0_lo xs0_hi ∧ t ∈ Icc ts0_lo ts0_hi ∨ x ∈ Icc xs1_lo xs1_hi ∧ t ∈ Icc ts1_lo ts1_hi
  run h_join_3 <;> run h_bisect
  --> c : ℝ
  --> h_examine_2 : Alike e0 e1 → P e0 e1 X a b off len o g xs_lo_3 c ts_lo_3 ts_hi_3 least → Low e0 e1 X a b t r_4
  --> h_examine_3 : Alike e0 e1 → P e0 e1 X a b off len o g c xs_hi_3 ts_lo_3 ts_hi_3 r_4 → Low e0 e1 X a b t r_5
  --> ⊢ x ∈ Icc xs_lo_3 c ∧ t ∈ Icc ts_lo_3 ts_hi_3 ∨ x ∈ Icc c xs_hi_3 ∧ t ∈ Icc ts_lo_3 ts_hi_3
  exacts [(Icc_subset_Icc_union_Icc hx).imp (⟨·, ht⟩) (⟨·, ht⟩), (Icc_subset_Icc_union_Icc ht).imp (⟨hx, ·⟩) (⟨hx, ·⟩)]

theorem on_arc.spec (h : on_arc e0 e1 X a b x0 x1 t0 t1 least out)
    (old : Low e0 e1 X a b t least ∨ Best e0 x t ∧ x ∈ Icc x0 x1 ∧ t ∈ Icc t0 t1) : Low e0 e1 X a b t out := by
  run h
  --> task_e0_in : e0 < 4194304;  task_e1_in : e1 < 4194304;  task_x_in : X < 2048;  h_ok : x1 - x0 ≤ 512
  --> r : ℕ;  hr : r = if side ≠ 0 then 1 else 0;  j g : ℕ;  h_atom_of : atom_of e0 r j g;  i_from : ℕ
  --> hi_from : i_from = 3 * bptr j;  i_to : ℕ;  hi_to : i_to = max i_from (3 * bptr (j + 1));  state_4 : ℝ
  --> h_loop : loop1 e0 e1 X a b x0 x1 t0 t1 g i_from i_to i_from least state_4
  --> ⊢ Low e0 e1 X a b t state_4
  have ⟨hj, _, eq⟩ := atom_of_spec hA G.first h_atom_of hr
  --> hj : j < n;  left✝ : g < 6;  eq : (fun x => U j (act g x)) = atom e0 (side ≠ 0)
  obtain old | ⟨best, hx, ht⟩ := old
  --> old : Low e0 e1 X a b t least
  · run h_loop fun _ => Low e0 e1 X a b t
    on_goal 2 => run h_join
    --> ⊢ Low e0 e1 X a b t least
    exacts [old, h_examine.spec (x := x) hA G (.inl inv), inv, inv]
  --> best : Best e0 x t;  hx : x ∈ Icc x0 x1;  ht : t ∈ Icc t0 t1
  obtain ⟨k, k0, k1, hit⟩ := place.complete hj g hx h_ok
  --> k : ℕ;  k0 : 3 * bptr j ≤ k;  k1 : k < 3 * bptr (j + 1)
  --> hit : ∀ {off len : ℕ} {o : ℤ} {g' : ℕ} {A B : ℤ}, place k g ⌊x1⌋ off len o g' A B → x ∈ Icc ↑A ↑B ∧ source off o g' x = U j (act g x)
  run h_loop fun i r => k < i → Low e0 e1 X a b t r
  --> ⊢ k < i_from → Low e0 e1 X a b t least
  case init => omega
  case no => exact inv (by omega)
  --> i : ℕ;  state : ℝ;  inv : k < i → Low e0 e1 X a b t state;  h_if : i < i_to;  h_i : i_from ≤ i
  --> source_off source_len : ℕ;  source_origin : ℤ;  source_g : ℕ;  ys_lo ys_hi : ℤ
  --> h_place : place i g ⌊x1⌋ source_off source_len source_origin source_g ys_lo ys_hi;  state_3 : ℝ
  --> h_join : if1 e0 e1 X a b x0 x1 t0 t1 state source_off source_len source_origin source_g ys_lo ys_hi state_3
  --> ⊢ k < i + 1 → Low e0 e1 X a b t state_3
  rintro (_ | old) <;> run h_join
  --> inv : k < k → Low e0 e1 X a b t state;  h_if : k < i_to;  h_i : i_from ≤ k
  --> h_place : place k g ⌊x1⌋ source_off source_len source_origin source_g ys_lo ys_hi
  --> h_if_2 : x0 ≤ ↑ys_hi;  state_2 : ℝ
  --> h_examine : examine e0 e1 X a b source_off source_len source_origin source_g (max x0 ↑ys_lo) (min x1 ↑ys_hi) t0 t1 state state_2
  --> ⊢ Low e0 e1 X a b t state_2
  · obtain ⟨mem, value⟩ := hit h_place
    --> mem : x ∈ Icc ↑ys_lo ↑ys_hi;  value : source source_off source_origin source_g x = U j (act g x)
    exact h_examine.spec hA G (.inr ⟨⟨best, eq ▸ h_place.valid hj k0 k1, eq ▸ value⟩, ⟨max_le hx.1 mem.1, le_min hx.2 mem.2⟩, ht⟩)
  --> inv : k < k → Low e0 e1 X a b t state;  h_if : k < i_to;  h_i : i_from ≤ k
  --> h_place : place k g ⌊x1⌋ source_off source_len source_origin source_g ys_lo ys_hi
  --> h_if_2 : ↑ys_hi < x0  ⊢ Low e0 e1 X a b t state
  exacts [absurd (hx.1.trans (hit h_place).1.2) h_if_2.not_ge, h_examine.spec (x := x) hA G (.inl (inv old)), inv old]

theorem shortcut.spec (h : shortcut e0 e1 X a b x0 x1 t0 t1 least out)
    (old : Low e0 e1 X a b t least ∨ Best e0 x t ∧ x ∈ Icc x0 x1 ∧ t ∈ Icc t0 t1) : Low e0 e1 X a b t out := by
  run h; swap; exact h_on_arc.spec hA G old
  --> task_e0_in : e0 < 4194304;  task_e1_in : e1 < 4194304;  task_x_in : X < 2048;  x' : ℕ
  --> x_in : x' < 1024;  r : ℕ;  hr : r = if side ≠ 0 then 1 else 0;  r0 r1 : ℕ
  --> h_atom_of : atom_of e0 r r0 r1;  r0_2 source_off : ℕ;  source_origin : ℤ;  source_g : ℕ
  --> h_only_source : only_source r0 r1 x' r0_2 source_off source_origin source_g;  exit : ℕ;  r_2 : ℝ
  --> h_join : if1 e0 e1 X a b x0 x1 t0 t1 least x' r0_2 source_off source_origin source_g exit r_2
  --> h_if_3 : exit ≠ 0  ⊢ Low e0 e1 X a b t r_2
  run h_join <;> try contradiction
  --> h_if : r0_2 ≠ 0 ∧ True ∧ ↑↑x' - 1 ≤ x0 ∧ x1 ≤ ↑x' + 2;  low : ℝ;  r_good : ℕ
  --> h_estimate : estimate e0 e1 X a b source_off 3 source_origin source_g x0 x1 t0 t1 low r_good
  --> r_good_in : r_good < 2;  h_if_2 : r_good ≠ 0;  h_if_3 : 1 ≠ 0  ⊢ Low e0 e1 X a b t (min least low)
  have ⟨hj, hg, eq⟩ := atom_of_spec hA G.first h_atom_of hr
  --> hj : r0 < n;  hg : r1 < 6;  eq : (fun x => U r0 (act r1 x)) = atom e0 (side ≠ 0)
  have ⟨valid, value⟩ := h_only_source.spec hj hg h_if.1
  --> valid : Valid source_off 3 source_origin source_g fun x => U r0 (act r1 x)
  --> value : ∀ x ∈ Icc (↑x' - 1) (↑x' + 2), source source_off source_origin source_g x = U r0 (act r1 x)
  exact h_estimate.spec hA G (old.imp_right fun ⟨best, box⟩ =>
    ⟨⟨best, eq ▸ valid, eq ▸ value x (Icc_subset_Icc h_if.2.2.1 h_if.2.2.2 box.1)⟩, box⟩)

theorem minimum.spec (h : minimum e0 e1 X a b y t0 t1 least out) (old : Low e0 e1 X a b t least ∨ t ∈ Icc t0 t1 ∧ t ∈ Icc (y : ℝ) (y + 1)) :
    Low e0 e1 X a b t out := by
  run h
  --> task_e0_in : e0 < 4194304;  task_e1_in : e1 < 4194304;  task_x_in : X < 2048;  y_in : y < 2048
  --> h_if : side = 0;  r : ℝ;  h_shortcut : shortcut e0 e1 X a b t0 t1 t0 t1 least r
  --> ⊢ Low e0 e1 X a b t r
  · exact h_shortcut.spec (x := t) hA G (old.imp_right fun h => ⟨by simp [Best, h_if], h.1, h.1⟩)
  --> task_e0_in : e0 < 4194304;  task_e1_in : e1 < 4194304;  task_x_in : X < 2048;  y_in : y < 2048
  --> h_if : side ≠ 0;  J_start : ℕ;  hJ_start : J_start = tubes.preimages5.PRE_start e0 (y % 384)
  --> J_start_in : J_start < 524288;  J_span : ℕ;  hJ_span : J_span = tubes.preimages5.PRE_span e0 (y % 384)
  --> J_span_in : J_span < 524288;  J_head : ℕ;  hJ_head : J_head = tubes.preimages5.PRE_head e0 (y % 384)
  --> J_head_in : J_head < 4096;  J_tail : ℕ;  hJ_tail : J_tail = tubes.preimages5.PRE_tail e0 (y % 384)
  --> J_tail_in : J_tail < 4096;  r_a0 r_b0 r_a1 r_b1 : ℕ
  --> h_ends : ends J_start J_span J_head J_tail r_a0 r_b0 r_a1 r_b1;  state : ℝ
  --> h_shortcut : shortcut e0 e1 X a b (↑r_a0 / 1024) (↑r_b0 / 1024) t0 t1 least state
  --> h_if_2 : r_b0 < r_b1;  r : ℝ
  --> h_shortcut_2 : shortcut e0 e1 X a b (↑r_a1 / 1024) (↑r_b1 / 1024) t0 t1 state r
  --> ⊢ Low e0 e1 X a b t r
  all_goals
    obtain ⟨x, old⟩ : ∃ x, (Low e0 e1 X a b t least ∨ Best e0 x t ∧ x ∈ Icc (r_a0 / 1024 : ℝ) (r_b0 / 1024) ∧ t ∈ Icc t0 t1) ∨
        r_b0 < r_b1 ∧ Best e0 x t ∧ x ∈ Icc (r_a1 / 1024 : ℝ) (r_b1 / 1024) ∧ t ∈ Icc t0 t1 := by
      obtain old | ⟨ht, tile⟩ := old
      · exact ⟨0, .inl (.inl old)⟩
      have nice := (isAtom (j := src e0) (hA.src_lt _ G.first)).nice.look 0 (sym e0)
      obtain ⟨x, hx⟩ := nice.exists_attains t
      subst hJ_start hJ_span hJ_head hJ_tail
      obtain ⟨k, hk⟩ := (tubes.atom_pre_ok hA G.first (x := y % 384) (y := y) rfl tile hx).arcs h_ends
      have best : Best e0 (x + 384 * k) t := by simpa [Best, h_if] using hx.turn nice 0 k
      exact ⟨_, hk.imp (.inr ⟨best, ·, ht⟩) (.imp_right (⟨best, ·, ht⟩))⟩
    replace old := old.imp_left (h_shortcut.spec hA G)
  --> x : ℝ
  --> old : Low e0 e1 X a b t state ∨ r_b0 < r_b1 ∧ Best e0 x t ∧ x ∈ Icc (↑r_a1 / 1024) (↑r_b1 / 1024) ∧ t ∈ Icc t0 t1
  exacts [h_shortcut_2.spec hA G (old.imp_right (·.2)), old.resolve_right (h_if_2.not_gt ·.1)]

end
end XY.minima
end

section -- RF.Records
/-! src/records.py: S2. The results are at the end. -/

namespace XY.records
noncomputable section
open Set model minima arcs
open tubes (side)
open dipoles (OFFSET)
variable {f m τ : ℕ → ℝ} {pick : (ℝ → ℝ) → ℝ} {e i j j0 j1 l0 l1 A B X J0 J1 J2 J3 word : ℕ} {k Y : ℤ} {a b c d t u x out : ℝ}

/-! ### Polygons -/

def interp (f : ℕ → ℝ) (x : ℝ) : ℝ := lerp (f ⌊x⌋₊) (f (⌊x⌋₊ + 1)) (Int.fract x)

theorem fract_mem (x : ℝ) : Int.fract x ∈ Icc 0 1 := ⟨Int.fract_nonneg x, (Int.fract_lt_one x).le⟩

theorem floor_add_fract (h : 0 ≤ x) : ⌊x⌋₊ + Int.fract x = x := by rw [natCast_floor_eq_intCast_floor h, Int.floor_add_fract]

theorem interp_mono (h : ∀ X, f X ≤ f (X + 1)) (ha : 0 ≤ a) (le : a ≤ b) : interp f a ≤ interp f b := by
  unfold interp lerp
  --> ⊢ f ⌊a⌋₊ + (f (⌊a⌋₊ + 1) - f ⌊a⌋₊) * Int.fract a ≤ f ⌊b⌋₊ + (f (⌊b⌋₊ + 1) - f ⌊b⌋₊) * Int.fract b
  obtain eq | lt := (Nat.floor_le_floor le).eq_or_lt
  --> eq : ⌊a⌋₊ = ⌊b⌋₊
  · have := floor_add_fract ha
    --> this : ↑⌊a⌋₊ + Int.fract a = a
    rw [eq] at this ⊢; /-> this : ↑⌊b⌋₊ + Int.fract a = a  ⊢ f ⌊b⌋₊ + (f (⌊b⌋₊ + 1) - f ⌊b⌋₊) * Int.fract a ≤ f ⌊b⌋₊ + (f (⌊b⌋₊ + 1) - f ⌊b⌋₊) * Int.fract b -/ nlinarith only [this, floor_add_fract (ha.trans le), le, h ⌊b⌋₊]
  --> lt : ⌊a⌋₊ < ⌊b⌋₊
  · nlinarith only [monotone_nat_of_le_succ h (Nat.add_one_le_iff.2 lt), h ⌊a⌋₊, h ⌊b⌋₊, (fract_mem a).2, (fract_mem b).1]

theorem interp_sum (S : Finset ℕ) (f : ℕ → ℕ → ℝ) : ∑ e ∈ S, interp (f e) x = interp (fun X => ∑ e ∈ S, f e X) x := by
  simp only [interp, lerp, Finset.sum_add_distrib, ← Finset.sum_mul, Finset.sum_sub_distrib]

def descent (f : ℕ → ℝ) (X : ℕ) : ℝ := ∑ Y ∈ .range X, max (f Y - f (Y + 1)) 0

theorem le_interp (ha : 0 ≤ a) (hx : x ∈ Icc a b) : interp f a + interp (descent f) a - interp (descent f) b ≤ interp f x := by
  have step (X) : descent f (X + 1) = descent f X + _ := Finset.sum_range_succ ..
  --> step : ∀ (X : ℕ), descent f (X + 1) = descent f X + max (f X - f (X + 1)) 0
  have after := interp_mono (f := descent f) (by simp [step]) (ha.trans hx.1) hx.2
  --> after : interp (descent f) x ≤ interp (descent f) b
  have before := interp_mono (f := fun X => f X + descent f X) (by grind) ha hx.1
  --> before : interp (fun X => f X + descent f X) a ≤ interp (fun X => f X + descent f X) x
  simp only [interp, lerp] at after before ⊢
  --> after : descent f ⌊x⌋₊ + (descent f (⌊x⌋₊ + 1) - descent f ⌊x⌋₊) * Int.fract x ≤ descent f ⌊b⌋₊ + (descent f (⌊b⌋₊ + 1) - descent f ⌊b⌋₊) * Int.fract b
  --> before : f ⌊a⌋₊ + descent f ⌊a⌋₊ + (f (⌊a⌋₊ + 1) + descent f (⌊a⌋₊ + 1) - (f ⌊a⌋₊ + descent f ⌊a⌋₊)) * Int.fract a ≤ f ⌊x⌋₊ + descent f ⌊x⌋₊ + (f (⌊x⌋₊ + 1) + descent f (⌊x⌋₊ + 1) - (f ⌊x⌋₊ + descent f ⌊x⌋₊)) * Int.fract x
  --> ⊢ f ⌊a⌋₊ + (f (⌊a⌋₊ + 1) - f ⌊a⌋₊) * Int.fract a + (descent f ⌊a⌋₊ + (descent f (⌊a⌋₊ + 1) - descent f ⌊a⌋₊) * Int.fract a) - (descent f ⌊b⌋₊ + (descent f (⌊b⌋₊ + 1) - descent f ⌊b⌋₊) * Int.fract b) ≤ f ⌊x⌋₊ + (f (⌊x⌋₊ + 1) - f ⌊x⌋₊) * Int.fract x
  linear_combination after + before

/-- A running sum over one period, continued. -/
def unroll (f : ℕ → ℝ) (X : ℕ) : ℝ := f (X % 384) + (X / 384 : ℕ) * f 384

theorem unroll_succ (zero : f 0 = 0) : unroll f (X + 1) = f (X % 384 + 1) + (X / 384 : ℕ) * f 384 := by
  obtain h | h : (X + 1) % 384 = 0 ∧ (X + 1) / 384 = X / 384 + 1 ∧ X % 384 = 383 ∨ (X + 1) % 384 = X % 384 + 1 ∧ (X + 1) / 384 = X / 384 := by omega
  all_goals simp only [unroll, h]
  --> ⊢ f 0 + ↑(X / 384 + 1) * f 384 = f (383 + 1) + ↑(X / 384) * f 384
  rw [zero]; push_cast; /-> ⊢ 0 + (↑(X / 384) + 1) * f 384 = f 384 + ↑(X / 384) * f 384 -/ ring

def tiles (A B : ℕ) : Finset ℕ := .Ico (A / 1024) ((max B (A + 1) - 1) / 1024 + 1)

theorem exists_tile (lo : A ≤ 1024 * x) (hi : 1024 * x ≤ B) : ∃ X ∈ tiles A B, x - X ∈ Icc 0 1 := by
  rw [← div_le_iff₀' (by simp)] at lo
  --> lo : ↑A / 1024 ≤ x
  have pos : 0 ≤ x := le_trans (by positivity) lo
  have := Nat.floor_div_eq_div (K := ℝ) A 1024 ▸ Nat.floor_le_floor lo
  --> this : A / 1024 ≤ ⌊x⌋₊
  obtain ⟨Y, hY⟩ : ∃ Y, Y = (max B (A + 1) - 1) / 1024 := ⟨_, rfl⟩
  refine ⟨min ⌊x⌋₊ Y, Finset.mem_Ico.2 (by omega), ?_⟩
  --> ⊢ x - ↑(min ⌊x⌋₊ Y) ∈ Icc 0 1
  have : (B : ℝ) ≤ 1024 * (Y + 1) := by norm_cast; /-> ⊢ B ≤ 1024 * (Y + 1) -/ omega
  have := Nat.floor_le pos; have := Nat.lt_floor_add_one x
  --> this✝ : ↑⌊x⌋₊ ≤ x;  this : x < ↑⌊x⌋₊ + 1
  push_cast; /-> ⊢ x - min ↑⌊x⌋₊ ↑Y ∈ Icc 0 1 -/ grind

variable [Fx.Env]

/-! ### Groups. Those of cell `j` start at `group j`, and the edges of group `i` at `edge i`. -/

def group (j : ℕ) : ℕ := if side = 0 then j else first j

def edge (i : ℕ) : ℕ := if side = 0 then first i else i

def share (i : ℕ) : ℝ → ℝ := total (edge i) (edge (i + 1))

def level (i : ℕ) (Y : ℤ) : ℝ := (if side = 0 then LEVEL else EDGE_LEVEL) i (Y % 384).toNat

def chords (i : ℕ) (t : ℝ) : ℝ := lerp (level i ⌊t⌋) (level i (⌊t⌋ + 1)) (Int.fract t)

def fall (i X : ℕ) : ℝ := max (level i X - level i (X + 1 : ℕ)) 0

/-- Only the point at `u` of each tile matters. -/
def deficit (i : ℕ) (u : ℝ) (X : ℕ) : ℝ := max (lerp (level i X) (level i (X + 1 : ℕ)) u - share i (X + u)) 0

def across (j0 j1 : ℕ) (f : ℕ → ℝ) : ℝ := ∑ i ∈ .Ico (group j0) (group j1), f i

theorem level_nat : level i X = (if side = 0 then LEVEL else EDGE_LEVEL) i (X % 384) := rfl

theorem chords_eq (hu : u ∈ Icc 0 1) (h : t + 384 * k = Y + u) : chords i t = lerp (level i Y) (level i (Y + 1)) u := by
  obtain rfl : t = (Y - 384 * k : ℤ) + u := by push_cast; /-> ⊢ t = ↑Y - 384 * ↑k + u -/ linarith
  --> ⊢ chords i (↑(Y - 384 * k) + u) = lerp (level i Y) (level i (Y + 1)) u
  rw [chords, Int.floor_intCast_add, Int.fract_intCast_add]
  --> ⊢ lerp (level i (Y - 384 * k + ⌊u⌋)) (level i (Y - 384 * k + ⌊u⌋ + 1)) (Int.fract u) = …
  obtain rfl | lt := hu.2.eq_or_lt
  --> hu : 1 ∈ Icc 0 1;  h : ↑(Y - 384 * k) + 1 + 384 * ↑k = ↑Y + 1
  --> ⊢ lerp (level i (Y - 384 * k + ⌊1⌋)) (level i (Y - 384 * k + ⌊1⌋ + 1)) (Int.fract 1) = lerp (level i Y) (level i (Y + 1)) 1
  · simp [lerp, level, sub_add_eq_add_sub]
  --> lt : u < 1
  · simp [level, sub_add_eq_add_sub, Int.floor_eq_zero_iff.2 ⟨hu.1, lt⟩, Int.fract_eq_self.2 ⟨hu.1, lt⟩]

theorem least_level.spec (h : least_level e J0 J1 J2 J3 out) (upper : side ≠ 0) (ht : In t J0 J1 J2 J3) : out ≤ chords e t := by
  obtain ⟨k, ht⟩ := ht
  --> k : ℤ;  ht : From J0 (t + 384 * ↑k) J0 J1 J2 J3
  run h
  --> e_in : e < 4194304;  J_start_in : J0 < 524288;  J_span_in : J1 < 524288;  J_head_in : J2 < 4096
  --> J_tail_in : J3 < 4096;  at_2 : ℕ;  hat_2 : at_2 = J0;  at_2_in : at_2 < 1048576;  r : ℝ
  --> h_loop : loop1 e J0 J1 J2 J3 at_2 (144115188075855871 / 2 ^ 55) r  ⊢ r ≤ chords e t
  run h_loop fun i r => From i (t + 384 * k) J0 J1 J2 J3 ∨ r ≤ chords e t
  --> ⊢ From at_2 (t + 384 * ↑k) J0 J1 J2 J3 ∨ 144115188075855871 / 2 ^ 55 ≤ chords e t
  · exact .inl (hat_2 ▸ ht)
  --> at_3 : ℕ;  state : ℝ;  inv : From at_3 (t + 384 * ↑k) J0 J1 J2 J3 ∨ state ≤ chords e t
  --> at_3_in : at_3 < 1048576;  y a b at_4 : ℕ;  h_piece : piece J0 J1 J2 J3 at_3 y a b at_4;  left : ℝ
  --> hleft : left = EDGE_LEVEL e (y % 384);  right : ℝ;  hright : right = EDGE_LEVEL e ((y + 1) % 384)
  --> state_2 : ℝ
  --> hstate_2 : state_2 = min state (left + min ((right - left) * (↑a / 1024)) ((right - left) * (↑b / 1024)))
  --> h_if : at_4 = 1048575  ⊢ state_2 ≤ chords e t
  all_goals
    have := h_piece.step inv fun old => hstate_2.trans_le <| min_le_iff.2 <| old.imp_right fun ⟨u, h⟩ => by
      have ⟨hu, eq, lo, hi⟩ : u ∈ Icc 0 1 ∧ t + 384 * k = y + u ∧ a / 1024 ≤ u ∧ u ≤ b / 1024 := by clear * - h; grind
      rw [show chords e t = lerp left right u by simp only [chords_eq (Y := y) hu eq, level, if_neg upper, hleft, hright]; rfl, lerp, add_le_add_iff_left, min_le_iff]
      exact (le_total 0 _).imp (mul_le_mul_of_nonneg_left lo) (mul_le_mul_of_nonpos_left hi)
  --> this : at_4 ≠ 1048575 ∧ From at_4 (t + 384 * ↑k) J0 J1 J2 J3 ∨ state_2 ≤ chords e t
  exacts [this.resolve_left (·.1 h_if), this.imp_left (·.2)]

theorem least_levels.spec (h : least_levels l0 l1 J0 J1 J2 J3 out) (upper : side ≠ 0) (le : l0 ≤ l1) (ht : ∀ e, In (f e) J0 J1 J2 J3) :
    out ≤ ∑ e ∈ .Ico l0 l1, chords e (f e) := by
  run h
  --> l0_in : l0 < 4194304;  l1_in : l1 < 4194304;  J_start_in : J0 < 524288;  J_span_in : J1 < 524288
  --> J_head_in : J2 < 4096;  J_tail_in : J3 < 4096;  e_to : ℕ;  he_to : e_to = max l0 l1;  total_3 : ℝ
  --> h_loop : loop1 l0 J0 J1 J2 J3 e_to l0 0 total_3  ⊢ total_3 ≤ ∑ e ∈ Finset.Ico l0 l1, chords e (f e)
  obtain rfl := he_to.trans (max_eq_right le)
  --> le : l0 ≤ e_to;  l1_in : e_to < 4194304;  he_to : e_to = max l0 e_to
  --> ⊢ total_3 ≤ ∑ e ∈ Finset.Ico l0 e_to, chords e (f e)
  run h_loop fun e r => r ≤ ∑ e ∈ .Ico l0 e, chords e (f e)
  --> ⊢ 0 ≤ ∑ e ∈ Finset.Ico l0 l0, chords e (f e)
  exacts [by simp, by grw [Finset.sum_Ico_succ_top h_e, htotal_2, inv, h_least_level.spec upper (ht e)], h_e ▸ inv]

theorem gap_turn : gap e (t + 384 * k) = gap e t := by
  have per (f) : Function.Periodic (bond f) 384 := fun x => by simp only [bond, add_sub_right_comm x, cs_periodic _]
  refine mul_comm (k : ℝ) 384 ▸ Function.Periodic.int_mul (fun x => ?_) k t
  --> x : ℝ  ⊢ gap e (x + 384) = gap e x
  unfold gap Auto.Pos Auto.Neg; /-> ⊢ (if side = 0 then auto.P U OFFSET else auto.M U) e (x + 384) - (if side = 0 then auto.M U else auto.P U OFFSET) e (x + 384) = (if side = 0 then auto.P U OFFSET else auto.M U) e x - (if side = 0 then auto.M U else auto.P U OFFSET) e x -/ split_ifs <;> simp only [Auto.P, Auto.M, Auto.step, per _ x, U_periodic _ x]

theorem share_turn (k : ℤ) (h : t + 384 * k = x) : share i x = share i t := by simp only [← h, share, total, gap_turn]

theorem exists_offsets (j0 j1 : ℕ) (S T : Finset ℕ) (h : ∀ i, ∃ k : ℤ, (∃ X ∈ S, f i + 384 * k - X ∈ Icc 0 1) ∨ ∃ X ∈ T, f i + 384 * k - X ∈ Icc 0 1) :
    ∃ τ : ℕ → ℝ, (∀ i, τ i ∈ Icc 0 1) ∧ (across j0 j1 fun i => chords i (f i)) - (across j0 j1 fun i => ∑ X ∈ S, deficit i (τ i) X) -
      (across j0 j1 fun i => ∑ X ∈ T, deficit i (τ i) X) ≤ across j0 j1 fun i => share i (f i) := by
  suffices ∀ i, ∃ u ∈ Icc 0 1, chords i (f i) - ∑ X ∈ S, deficit i u X - ∑ X ∈ T, deficit i u X ≤ share i (f i) by
    --> this : ∀ (i : ℕ), ∃ u ∈ Icc 0 1, chords i (f i) - ∑ X ∈ S, deficit i u X - ∑ X ∈ T, deficit i u X ≤ share i (f i)
    choose τ hτ le using this
    --> τ : ℕ → ℝ;  hτ : ∀ (i : ℕ), τ i ∈ Icc 0 1
    --> le : ∀ (i : ℕ), chords i (f i) - ∑ X ∈ S, deficit i (τ i) X - ∑ X ∈ T, deficit i (τ i) X ≤ share i (f i)
    exact ⟨τ, hτ, by simpa only [across, ← Finset.sum_sub_distrib] using Finset.sum_le_sum fun i _ => le i⟩
  intro i
  --> i : ℕ
  have pos (u) (S : Finset ℕ) : ∀ X ∈ S, 0 ≤ deficit i u X := fun _ _ => le_max_right ..
  obtain ⟨k, ⟨X, mem, hu⟩ | ⟨X, mem, hu⟩⟩ := h i
  --> k : ℤ;  X : ℕ;  mem : X ∈ S;  hu : f i + 384 * ↑k - ↑X ∈ Icc 0 1
  all_goals
    refine ⟨_, hu, ?_⟩
    rw [chords_eq (Y := X) hu (add_sub_cancel ..).symm, ← share_turn k (add_sub_cancel (X : ℝ) _).symm, ← Nat.cast_add_one]
    generalize f i + 384 * k - X = u
    linarith only [(le_max_left _ 0).trans (Finset.single_le_sum (pos u _) mem), Finset.sum_nonneg (pos u S), Finset.sum_nonneg (pos u T)]

variable [ok : records.Ok] (hA : auto.OK)
include hA

omit ok in
theorem alike (hj : j < n) (lower : side = 0) : Alike (first j) (first (j + 1)) :=
  have lt := (hA.deg j hj).1
  ⟨lt, absurd lower, fun e h0 h1 => ((hA.into j hj e).1 ⟨h0, h1⟩).imp_right (·.trans ((hA.into j hj _).1 ⟨le_rfl, lt⟩).2.symm)⟩

omit ok in
theorem first_mono (le : j0 ≤ j1) (hj : j1 ≤ n) : first j0 ≤ first j1 := by
  induction le with | refl => rfl | step _ ih => exact (ih (by omega)).trans (hA.deg _ hj).1.le

omit ok in
theorem across_succ (le : j0 ≤ j) (hj : j < n) : across j0 (j + 1) f = across j0 j f + across j (j + 1) f := by
  have := first_mono hA le hj.le; have := first_mono hA (j.le_add_right 1) hj
  --> this✝ : first j0 ≤ first j;  this : first j ≤ first (j + 1)
  refine (Finset.sum_Ico_consecutive _ ?_ ?_).symm <;> unfold group <;> split_ifs <;> omega

theorem level_eq (hj : j < n) : LEVEL j (X % 384) = across j (j + 1) (level · X) := by
  by_cases lower : side = 0 <;> simp only [across, group, level_nat, lower, ↓reduceIte]
  --> lower : side = 0  ⊢ LEVEL j (X % 384) = ∑ i ∈ Finset.Ico j (j + 1), LEVEL i (X % 384)
  · simp
  --> lower : ¬side = 0
  --> ⊢ LEVEL j (X % 384) = ∑ i ∈ Finset.Ico (first j) (first (j + 1)), EDGE_LEVEL i (X % 384)
  run (ok.LEVEL j hj (X % 384) (by omega)); /-> j_in : j < n;  x_in : X % 384 < 384;  h_if : side = 0;  g : ℝ;  hout : LEVEL j (X % 384) = g -/ contradiction
  --> j_in : j < n;  x_in : X % 384 < 384;  h_if : side ≠ 0
  --> hout : LEVEL j (X % 384) = CELL_LEVEL j (X % 384)
  run (ok.CELL_LEVEL j hj _ x_in); subst he_from
  --> j_in' : j < n;  x_in' : X % 384 < 384;  e_to : ℕ;  total_3 : ℝ
  --> hout' : CELL_LEVEL j (X % 384) = total_3;  e_from_in : first j < 4194304
  --> he_to : e_to = max (first j) (first (j + 1))
  --> h_loop : CELL_LEVEL.loop1 (X % 384) (first j) e_to (first j) 0 total_3
  obtain rfl := he_to.trans (max_eq_right (hA.deg j hj).1.le)
  --> he_to : first (j + 1) = max (first j) (first (j + 1))
  --> h_loop : CELL_LEVEL.loop1 (X % 384) (first j) (first (j + 1)) (first j) 0 total_3
  run h_loop fun e r => r = ∑ i ∈ .Ico (first j) e, EDGE_LEVEL i (X % 384)
  --> ⊢ 0 = ∑ i ∈ Finset.Ico (first j) (first j), EDGE_LEVEL i (X % 384)
  exacts [by simp, by rw [Finset.sum_Ico_succ_top h_e, htotal_2, inv], by rw [hout, hout', inv, h_e]]

theorem add_loss.spec (h : add_loss a b (edge i) (edge (i + 1)) (X % 384) (level i X) (level i (X + 1 : ℕ)) c d)
    (G : Alike (edge i) (edge (i + 1))) (hu : u ∈ Icc 0 1) : a + fall i X ≤ c ∧ b + deficit i u X ≤ d := by
  run h
  --> low : ℝ
  --> h_minimum : minimum (edge i) (edge (i + 1)) (X % 384) (level i ↑X) (level i ↑(X + 1)) (X % 384) (↑(X % 384)) (↑(X % 384) + 1) 0 low
  --> u' : ℝ;  hu' : a + max (level i ↑X - level i ↑(X + 1)) 0 ≤ u';  u_2 : ℝ;  hu_2 : b - min low 0 ≤ u_2
  --> ⊢ a + fall i X ≤ u' ∧ b + deficit i u X ≤ u_2
  have := h_minimum.spec (t := (X % 384 : ℕ) + u) hA G (.inr (by simpa))
  --> this : Low (edge i) (edge (i + 1)) (X % 384) (level i ↑X) (level i ↑(X + 1)) (↑(X % 384) + u) low
  rw [Low, add_sub_cancel_left, ← share, ← share_turn (x := X + u) (X / 384 : ℕ) (by rw [Int.cast_natCast, add_right_comm, add_left_inj]; exact mod_cast X.mod_add_div 384)] at this
  --> this : low ≤ share i (↑X + u) - lerp (level i ↑X) (level i ↑(X + 1)) u
  exact ⟨hu', by clear * - this hu_2; /-> ⊢ b + deficit i u X ≤ u_2 -/ grind [deficit]⟩

theorem loss_le (hτ : ∀ i, τ i ∈ Icc 0 1) (hj : j < n) (X : ℕ) :
    across j (j + 1) (fall · X) ≤ LOSS.drop j (X % 384) ∧ across j (j + 1) (fun i => deficit i (τ i) X) ≤ LOSS.deficit j (X % 384) := by
  have step {i a b c d} := @add_loss.spec i X a b c d (τ i) _ _ hA
  --> step : ∀ {i : ℕ} {a b c d : ℝ}, add_loss a b (edge i) (edge (i + 1)) (X % 384) (level i ↑X) (level i ↑(X + 1)) c d → Alike (edge i) (edge (i + 1)) → τ i ∈ Icc 0 1 → a + fall i X ≤ c ∧ b + deficit i (τ i) X ≤ d
  run (ok.LOSS j hj (X % 384) (by omega)) <;> rw [hout_drop, hout_deficit] <;>
    simp only [across, group, edge, level_nat, h_if, ↓reduceIte, ← X.mod_add_mod] at step ⊢
  --> j_in : j < n;  x_in : X % 384 < 384;  h_if : side = 0;  r_drop r_deficit : ℝ
  --> h_add_loss : add_loss 0 0 (first j) (first (j + 1)) (X % 384) (LEVEL j (X % 384)) (LEVEL j ((X % 384 + 1) % 384)) r_drop r_deficit
  --> hout_drop : LOSS.drop j (X % 384) = r_drop;  hout_deficit : LOSS.deficit j (X % 384) = r_deficit
  --> step : ∀ {i : ℕ} {a b c d : ℝ}, add_loss a b (first i) (first (i + 1)) (X % 384) (LEVEL i (X % 384)) (LEVEL i ((X % 384 + 1) % 384)) c d → Alike (first i) (first (i + 1)) → …
  --> ⊢ ∑ x ∈ Finset.Ico j (j + 1), fall x X ≤ r_drop ∧ ∑ x ∈ Finset.Ico j (j + 1), deficit x (τ x) X ≤ r_deficit
  · simpa using step h_add_loss (alike hA hj h_if) (hτ j)
  --> j_in : j < n;  x_in : X % 384 < 384;  h_if : side ≠ 0;  e_from : ℕ;  he_from : e_from = first j
  --> e_from_in : e_from < 4194304;  e_to : ℕ;  he_to : e_to = max e_from (first (j + 1))
  --> loss_drop_3 loss_deficit_3 : ℝ
  --> h_loop : LOSS.loop1 (X % 384) e_from e_to e_from 0 0 loss_drop_3 loss_deficit_3
  --> hout_drop : LOSS.drop j (X % 384) = loss_drop_3
  --> hout_deficit : LOSS.deficit j (X % 384) = loss_deficit_3
  --> step : ∀ {i : ℕ} {a b c d : ℝ}, add_loss a b i (i + 1) (X % 384) (EDGE_LEVEL i (X % 384)) (EDGE_LEVEL i ((X % 384 + 1) % 384)) c d → Alike i (i + 1) → …
  --> ⊢ ∑ x ∈ Finset.Ico (first j) (first (j + 1)), fall x X ≤ loss_drop_3 ∧ ∑ x ∈ Finset.Ico (first j) (first (j + 1)), deficit x (τ x) X ≤ loss_deficit_3
  clear hout_drop hout_deficit; subst he_from
  --> e_from_in : first j < 4194304;  he_to : e_to = max (first j) (first (j + 1))
  --> h_loop : LOSS.loop1 (X % 384) (first j) e_to (first j) 0 0 loss_drop_3 loss_deficit_3
  obtain rfl := he_to.trans (max_eq_right (hA.deg j hj).1.le)
  --> he_to : first (j + 1) = max (first j) (first (j + 1))
  --> h_loop : LOSS.loop1 (X % 384) (first j) (first (j + 1)) (first j) 0 0 loss_drop_3 loss_deficit_3
  run h_loop fun e a b => ∑ i ∈ .Ico (first j) e, fall i X ≤ a ∧ ∑ i ∈ .Ico (first j) e, deficit i (τ i) X ≤ b
  --> ⊢ ∑ i ∈ Finset.Ico (first j) (first j), fall i X ≤ 0 ∧ ∑ i ∈ Finset.Ico (first j) (first j), deficit i (τ i) X ≤ 0
  · simp
  --> e : ℕ;  loss_drop loss_deficit : ℝ
  --> inv : ∑ i ∈ Finset.Ico (first j) e, fall i X ≤ loss_drop ∧ ∑ i ∈ Finset.Ico (first j) e, deficit i (τ i) X ≤ loss_deficit
  --> h_if_2 : e < first (j + 1);  h_e : first j ≤ e;  r_drop r_deficit : ℝ
  --> h_add_loss : add_loss loss_drop loss_deficit e (e + 1) (X % 384) (EDGE_LEVEL e (X % 384)) (EDGE_LEVEL e ((X % 384 + 1) % 384)) r_drop r_deficit
  --> loss_drop_2 : ℝ;  hloss_drop_2 : loss_drop_2 = r_drop;  loss_deficit_2 : ℝ
  --> hloss_deficit_2 : loss_deficit_2 = r_deficit
  --> ⊢ ∑ i ∈ Finset.Ico (first j) (e + 1), fall i X ≤ loss_drop_2 ∧ ∑ i ∈ Finset.Ico (first j) (e + 1), deficit i (τ i) X ≤ loss_deficit_2
  · grw [Finset.sum_Ico_succ_top h_e, Finset.sum_Ico_succ_top h_e, inv.1, inv.2, hloss_drop_2, hloss_deficit_2]
    --> ⊢ loss_drop + fall e X ≤ r_drop ∧ loss_deficit + deficit e (τ e) X ≤ r_deficit
    exact step h_add_loss (.single ((hA.into j hj e).1 ⟨h_e, h_if_2⟩).1) (hτ e)
  --> e : ℕ;  loss_drop loss_deficit : ℝ
  --> inv : ∑ i ∈ Finset.Ico (first j) e, fall i X ≤ loss_drop ∧ ∑ i ∈ Finset.Ico (first j) e, deficit i (τ i) X ≤ loss_deficit
  --> h_if_2 : first (j + 1) ≤ e;  h_e : e = first (j + 1)  ⊢ … ≤ loss_drop ∧ … ≤ loss_deficit
  · exact h_e ▸ inv

/-- `V`, `D` and `F` are differences of `SUMS`. -/
structure Summed (j0 j1 : ℕ) (τ V D F : ℕ → ℝ) : Prop where
  zero : D 0 = 0 ∧ F 0 = 0
  value (X : ℕ) : V (X % 384) = across j0 j1 (level · X) ∧ V (X % 384 + 1) = across j0 j1 (level · (X + 1 : ℕ))
  loss (X : ℕ) : across j0 j1 (fall · X) ≤ D (X % 384 + 1) - D (X % 384) ∧ across j0 j1 (fun i => deficit i (τ i) X) ≤ F (X % 384 + 1) - F (X % 384)

section
variable (le : j0 ≤ j1) (hj : j1 ≤ n)
include le hj

theorem summed (hτ : ∀ i, τ i ∈ Icc 0 1) :
    Summed j0 j1 τ (SUMS.value j1 - SUMS.value j0) (SUMS.drop j1 - SUMS.drop j0) (SUMS.deficit j1 - SUMS.deficit j0) := by
  induction j1, le using Nat.le_induction with
  --> hj : j0 ≤ n
  --> ⊢ Summed j0 j0 τ (SUMS.value j0 - SUMS.value j0) (SUMS.drop j0 - SUMS.drop j0) (SUMS.deficit j0 - SUMS.deficit j0)
  | base => constructor <;> simp [across]
  | succ j le ih
  --> j : ℕ;  le : j0 ≤ j
  --> ih : j ≤ n → Summed j0 j τ (SUMS.value j - SUMS.value j0) (SUMS.drop j - SUMS.drop j0) (SUMS.deficit j - SUMS.deficit j0)
  --> hj : j + 1 ≤ n
  --> ⊢ Summed j0 (j + 1) τ (SUMS.value (j + 1) - SUMS.value j0) (SUMS.drop (j + 1) - SUMS.drop j0) (SUMS.deficit (j + 1) - SUMS.deficit j0)
  obtain ⟨zeros, values, losses⟩ := ih (by omega)
  --> zeros : (SUMS.drop j - SUMS.drop j0) 0 = 0 ∧ (SUMS.deficit j - SUMS.deficit j0) 0 = 0
  --> values : ∀ (X : ℕ), ((SUMS.value j - SUMS.value j0) (X % 384) = across j0 j fun x => level x ↑X) ∧ (SUMS.value j - SUMS.value j0) (X % 384 + 1) = across j0 j fun x => level x ↑(X + 1)
  --> losses : ∀ (X : ℕ), (across j0 j fun x => fall x X) ≤ (SUMS.drop j - SUMS.drop j0) (X % 384 + 1) - (SUMS.drop j - SUMS.drop j0) (X % 384) ∧ (across j0 j fun i => deficit i (τ i) X) ≤ (SUMS.deficit j - SUMS.deficit j0) (X % 384 + 1) - (SUMS.deficit j - SUMS.deficit j0) (X % 384)
  refine ⟨?_, fun X => ?_, fun X => ?_⟩ <;> simp only [Pi.sub_apply, across_succ hA le hj, ← level_eq hA hj] at zeros values losses ⊢
  --> zeros : SUMS.drop j 0 - SUMS.drop j0 0 = 0 ∧ SUMS.deficit j 0 - SUMS.deficit j0 0 = 0
  --> values : ∀ (X : ℕ), (SUMS.value j (X % 384) - SUMS.value j0 (X % 384) = across j0 j fun x => level x ↑X) ∧ SUMS.value j (X % 384 + 1) - SUMS.value j0 (X % 384 + 1) = …
  --> losses : ∀ (X : ℕ), (across j0 j fun x => fall x X) ≤ SUMS.drop j (X % 384 + 1) - SUMS.drop j0 (X % 384 + 1) - (SUMS.drop j (X % 384) - SUMS.drop j0 (X % 384)) ∧ … ≤ SUMS.deficit j (X % 384 + 1) - SUMS.deficit j0 (X % 384 + 1) - (SUMS.deficit j (X % 384) - SUMS.deficit j0 (X % 384))
  --> ⊢ SUMS.drop (j + 1) 0 - SUMS.drop j0 0 = 0 ∧ SUMS.deficit (j + 1) 0 - SUMS.deficit j0 0 = 0
  · run (ok.sums_agree j hj 0 (by omega)); subst_vars
    --> j_in : j < n;  x_in : 0 < 384;  hleft_value : LEVEL j 0 = SUMS.value (j + 1) 0 - SUMS.value j 0
    --> zero : 0 < 0 ∨ SUMS.drop (j + 1) 0 - SUMS.drop j 0 = 0 ∧ SUMS.deficit (j + 1) 0 - SUMS.deficit j 0 = 0
    --> hright_value : LEVEL j ((0 + 1) % 384) = SUMS.value (j + 1) (0 + 1) - SUMS.value j (0 + 1)
    --> loss : SUMS.drop (j + 1) (0 + 1) - SUMS.drop j (0 + 1) - (SUMS.drop (j + 1) 0 - SUMS.drop j 0) = LOSS.drop j 0
    --> loss_2 : SUMS.deficit (j + 1) (0 + 1) - SUMS.deficit j (0 + 1) - (SUMS.deficit (j + 1) 0 - SUMS.deficit j 0) = LOSS.deficit j 0
    constructor <;> linarith only [zeros, zero.resolve_left (lt_irrefl 0)]
  --> zeros : SUMS.drop j 0 - SUMS.drop j0 0 = 0 ∧ SUMS.deficit j 0 - SUMS.deficit j0 0 = 0
  --> values : ∀ (X : ℕ), (SUMS.value j (X % 384) - SUMS.value j0 (X % 384) = across j0 j fun x => level x ↑X) ∧ SUMS.value j (X % 384 + 1) - SUMS.value j0 (X % 384 + 1) = …
  --> losses : ∀ (X : ℕ), (across j0 j fun x => fall x X) ≤ SUMS.drop j (X % 384 + 1) - SUMS.drop j0 (X % 384 + 1) - (SUMS.drop j (X % 384) - SUMS.drop j0 (X % 384)) ∧ … ≤ SUMS.deficit j (X % 384 + 1) - SUMS.deficit j0 (X % 384 + 1) - (SUMS.deficit j (X % 384) - SUMS.deficit j0 (X % 384))
  --> X : ℕ
  --> ⊢ SUMS.value (j + 1) (X % 384) - SUMS.value j0 (X % 384) = (across j0 j fun x => level x ↑X) + LEVEL j (X % 384) ∧ SUMS.value (j + 1) (X % 384 + 1) - SUMS.value j0 (X % 384 + 1) = (across j0 j fun x => level x ↑(X + 1)) + LEVEL j ((X + 1) % 384)
  all_goals
    run (ok.sums_agree j hj (X % 384) (by omega)); rw [X.mod_add_mod] at value_2
    constructor <;> linarith [values X, losses X, loss_le hA hτ hj X]

theorem polygon.spec (h : polygon j0 j1 A a b) : a = interp (fun X => across j0 j1 (level · X)) (A / 1024) ∧
    b + (A / 1024 / 384 : ℕ) * (SUMS.drop j1 384 - SUMS.drop j0 384) = interp (unroll (SUMS.drop j1 - SUMS.drop j0)) (A / 1024) := by
  have S := summed (τ := 0) hA le hj (by simp)
  --> S : Summed j0 j1 0 (SUMS.value j1 - SUMS.value j0) (SUMS.drop j1 - SUMS.drop j0) (SUMS.deficit j1 - SUMS.deficit j0)
  rw [← Nat.cast_ofNat (n := 1024) (R := ℝ)]
  --> ⊢ a = interp … (↑A / ↑(OfNat.ofNat 1024)) ∧ … = interp … (↑A / ↑(OfNat.ofNat 1024))
  simp only [interp, Nat.floor_div_eq_div, Int.fract_div_natCast_eq_div_natCast_mod, unroll_succ S.zero.1]
  rw [← (S.value _).2, ← (S.value _).1]
  run h; subst_vars; simp only [lerp, unroll, Pi.sub_apply, Nat.cast_ofNat, true_and]; ring

theorem lowest.spec (h : lowest j0 j1 A B out) (ht : ∀ i, ∃ k : ℤ, 1024 * (f i + 384 * k) ∈ Icc (A : ℝ) B) :
    out ≤ across j0 j1 fun i => chords i (f i) := by
  have S := summed (τ := 0) hA le hj (by simp)
  --> S : Summed j0 j1 0 (SUMS.value j1 - SUMS.value j0) (SUMS.drop j1 - SUMS.drop j0) (SUMS.deficit j1 - SUMS.deficit j0)
  have pos : 0 ≤ (A / 1024 : ℝ) := by positivity
  choose k hk using ht
  --> k : ℕ → ℤ;  hk : ∀ (i : ℕ), 1024 * (f i + 384 * ↑(k i)) ∈ Icc ↑A ↑B
  replace hk i : f i + 384 * k i ∈ Icc (A / 1024 : ℝ) (B / 1024) := ⟨by linarith only [(hk i).1], by linarith only [(hk i).2]⟩
  have sum := Finset.sum_le_sum fun i (_ : i ∈ Finset.Ico (group j0) (group j1)) => (le_interp (f := (level i ·)) pos (hk i)).trans
    (chords_eq (Y := (_ : ℕ)) (fract_mem _) (floor_add_fract (pos.trans (hk i).1)).symm).ge
  --> sum : ∑ i ∈ Finset.Ico (group j0) (group j1), (interp (fun x => level i ↑x) (↑A / 1024) + interp (descent fun x => level i ↑x) (↑A / 1024) - interp (descent fun x => level i ↑x) (↑B / 1024)) ≤ ∑ i ∈ Finset.Ico (group j0) (group j1), chords i (f i)
  simp only [Finset.sum_sub_distrib, Finset.sum_add_distrib, interp_sum] at sum
  --> sum : interp (fun X => ∑ e ∈ Finset.Ico (group j0) (group j1), level e ↑X) (↑A / 1024) + interp (fun X => ∑ e ∈ Finset.Ico (group j0) (group j1), descent (fun x => level e ↑x) X) (↑A / 1024) - interp (fun X => ∑ e ∈ Finset.Ico (group j0) (group j1), descent (fun x => level e ↑x) X) (↑B / 1024) ≤ …
  have slack := interp_mono (f := fun X => unroll (SUMS.drop j1 - SUMS.drop j0) X - across j0 j1 fun i => descent (level i ·) X) (fun X => by
    --> X : ℕ
    --> ⊢ (unroll (SUMS.drop j1 - SUMS.drop j0) X - across j0 j1 fun i => descent (fun x => level i ↑x) X) ≤ unroll (SUMS.drop j1 - SUMS.drop j0) (X + 1) - across j0 j1 fun i => descent (fun x => level i ↑x) (X + 1)
    have := (S.loss X).1
    --> this : (across j0 j1 fun x => fall x X) ≤ (SUMS.drop j1 - SUMS.drop j0) (X % 384 + 1) - (SUMS.drop j1 - SUMS.drop j0) (X % 384)
    rw [unroll_succ S.zero.1]
    --> ⊢ … ≤ (SUMS.drop j1 - SUMS.drop j0) (X % 384 + 1) + ↑(X / 384) * (SUMS.drop j1 - SUMS.drop j0) 384 - …
    simp only [unroll, across, descent, fall, Finset.sum_range_succ, Finset.sum_add_distrib] at this ⊢
    --> this : ∑ i ∈ Finset.Ico (group j0) (group j1), max (level i ↑X - level i ↑(X + 1)) 0 ≤ …  ⊢ (long)
    linear_combination this) pos ((hk 0).1.trans (hk 0).2)
  --> slack : interp (fun X => unroll (SUMS.drop j1 - SUMS.drop j0) X - across j0 j1 fun i => descent (fun x => level i ↑x) X) (↑A / 1024) ≤ interp (fun X => unroll (SUMS.drop j1 - SUMS.drop j0) X - across j0 j1 fun i => descent (fun x => level i ↑x) X) (↑B / 1024)
  run h
  --> j0_in : j0 < 1048576;  j1_in : j1 < 1048576;  a_in : A < 1048576;  b_in : B < 2097152
  --> left0 left1 : ℝ;  h_polygon : polygon j0 j1 A left0 left1;  right0 right1 : ℝ
  --> h_polygon_2 : polygon j0 j1 B right0 right1;  turns : ℤ
  --> hturns : turns = ↑(B / 1024 / 384) - ↑(A / 1024 / 384);  r : ℝ
  --> hr : r = if turns = 0 then 0 else ↑turns * (SUMS.drop j1 384 - SUMS.drop j0 384);  d : ℝ
  --> hd : d ≤ left0 + left1 - right1 - r  ⊢ d ≤ across j0 j1 fun i => chords i (f i)
  have ⟨value, before⟩ := h_polygon.spec hA le hj
  --> value : left0 = interp (fun X => across j0 j1 fun x => level x ↑X) (↑A / 1024)
  --> before : left1 + ↑(A / 1024 / 384) * (SUMS.drop j1 384 - SUMS.drop j0 384) = interp (unroll (SUMS.drop j1 - SUMS.drop j0)) (↑A / 1024)
  have after := (h_polygon_2.spec hA le hj).2
  --> after : right1 + ↑(B / 1024 / 384) * (SUMS.drop j1 384 - SUMS.drop j0 384) = interp (unroll (SUMS.drop j1 - SUMS.drop j0)) (↑B / 1024)
  rw [ite_eq_right_iff.2 fun h => by simp [h], hturns] at hr
  --> hr : r = ↑(↑(B / 1024 / 384) - ↑(A / 1024 / 384)) * (SUMS.drop j1 384 - SUMS.drop j0 384)
  simp only [interp, lerp, across, Int.cast_sub, Int.cast_natCast] at sum slack value before after hr ⊢
  --> before : … = unroll (SUMS.drop j1 - SUMS.drop j0) ⌊↑A / 1024⌋₊ + (unroll (SUMS.drop j1 - SUMS.drop j0) (⌊↑A / 1024⌋₊ + 1) - unroll (SUMS.drop j1 - SUMS.drop j0) ⌊↑A / 1024⌋₊) * Int.fract (↑A / 1024)
  --> after : … = unroll (SUMS.drop j1 - SUMS.drop j0) ⌊↑B / 1024⌋₊ + (unroll (SUMS.drop j1 - SUMS.drop j0) (⌊↑B / 1024⌋₊ + 1) - unroll (SUMS.drop j1 - SUMS.drop j0) ⌊↑B / 1024⌋₊) * Int.fract (↑B / 1024)
  --> value : left0 = ∑ x ∈ Finset.Ico (group j0) (group j1), level x ↑⌊↑A / 1024⌋₊ + (∑ x ∈ Finset.Ico (group j0) (group j1), level x ↑(⌊↑A / 1024⌋₊ + 1) - ∑ x ∈ Finset.Ico (group j0) (group j1), level x ↑⌊↑A / 1024⌋₊) * Int.fract (↑A / 1024)
  --> hr : r = (↑(B / 1024 / 384) - ↑(A / 1024 / 384)) * (SUMS.drop j1 384 - SUMS.drop j0 384)
  --> ⊢ d ≤ ∑ x ∈ Finset.Ico (group j0) (group j1), chords x (f x)
  linear_combination hd + sum + slack + value + before - after - hr

theorem deficits.spec (h : deficits j0 j1 A B out) (hτ : ∀ i, τ i ∈ Icc 0 1) : across j0 j1 (fun i => ∑ X ∈ tiles A B, deficit i (τ i) X) ≤ out := by
  have S := summed hA le hj hτ
  --> S : Summed j0 j1 τ (SUMS.value j1 - SUMS.value j0) (SUMS.drop j1 - SUMS.drop j0) (SUMS.deficit j1 - SUMS.deficit j0)
  trans ∑ X ∈ tiles A B, (unroll (SUMS.deficit j1 - SUMS.deficit j0) (X + 1) - unroll (SUMS.deficit j1 - SUMS.deficit j0) X)
  --> ⊢ … ≤ ∑ X ∈ tiles A B, (unroll (SUMS.deficit j1 - SUMS.deficit j0) (X + 1) - unroll (SUMS.deficit j1 - SUMS.deficit j0) X)
  · exact Finset.sum_comm.trans_le (Finset.sum_le_sum fun X _ => by rw [unroll_succ S.zero.2, unroll, add_sub_add_right_eq_sub]; /-> X : ℕ;  x✝ : X ∈ tiles A B  ⊢ ∑ x ∈ Finset.Ico (group j0) (group j1), deficit x (τ x) X ≤ (SUMS.deficit j1 - SUMS.deficit j0) (X % 384 + 1) - (SUMS.deficit j1 - SUMS.deficit j0) (X % 384) -/ exact (S.loss X).2)
  --> ⊢ ∑ X ∈ tiles A B, (unroll (SUMS.deficit j1 - SUMS.deficit j0) (X + 1) - unroll (SUMS.deficit j1 - SUMS.deficit j0) X) ≤ out
  rw [tiles, Finset.sum_Ico_sub _ (by omega), unroll_succ S.zero.2]
  --> ⊢ (SUMS.deficit j1 - SUMS.deficit j0) ((max B (A + 1) - 1) / 1024 % 384 + 1) + ↑((max B (A + 1) - 1) / 1024 / 384) * (SUMS.deficit j1 - SUMS.deficit j0) 384 - unroll (SUMS.deficit j1 - SUMS.deficit j0) (A / 1024) ≤ out
  generalize hY : (max B (A + 1) - 1) / 1024 = Y
  --> Y : ℕ;  hY : (max B (A + 1) - 1) / 1024 = Y
  --> ⊢ (SUMS.deficit j1 - SUMS.deficit j0) (Y % 384 + 1) + ↑(Y / 384) * … - … ≤ out
  run h
  --> j0_in : j0 < 1048576;  j1_in : j1 < 1048576;  a_in : A < 1048576;  b_in : B < 1048576;  x : ℕ
  --> hx : x = A / 1024;  y : ℤ;  hy : y = (max (↑B) (↑A + 1) - 1) / 1024;  turns : ℤ
  --> hturns : turns = y / 384 - ↑(x / 384);  h_nat h_nat_2 : 0 ≤ y % 384 + 1;  a_2 : ℝ
  --> ha_2 : a_2 = SUMS.deficit j1 (y % 384 + 1).toNat;  b_2 : ℝ
  --> hb_2 : b_2 = SUMS.deficit j0 (y % 384 + 1).toNat;  a_3 : ℝ;  ha_3 : a_3 = SUMS.deficit j1 (x % 384)
  --> b_3 : ℝ;  hb_3 : b_3 = SUMS.deficit j0 (x % 384);  r : ℝ
  --> hr : r = if turns = 0 then 0 else ↑turns * (SUMS.deficit j1 384 - SUMS.deficit j0 384)
  --> ⊢ … ≤ a_2 - b_2 - (a_3 - b_3) + r
  obtain rfl : y = Y := by omega
  rw [ite_eq_right_iff.2 fun h => by simp [h]] at hr
  --> hr : r = ↑turns * (SUMS.deficit j1 384 - SUMS.deficit j0 384)
  clear hY hy; subst_vars
  --> ⊢ … ≤ SUMS.deficit j1 (↑Y % 384 + 1).toNat - SUMS.deficit j0 (↑Y % 384 + 1).toNat - (SUMS.deficit j1 (A / 1024 % 384) - SUMS.deficit j0 (A / 1024 % 384)) + ↑(↑Y / 384 - ↑(A / 1024 / 384)) * (SUMS.deficit j1 384 - SUMS.deficit j0 384)
  rw [show (Y / 384 : ℤ) = (Y / 384 : ℕ) from rfl, show (Y % 384 + 1 : ℤ).toNat = Y % 384 + 1 from rfl]
  --> ⊢ … ≤ SUMS.deficit j1 (Y % 384 + 1) - SUMS.deficit j0 (Y % 384 + 1) - … + ↑(↑(Y / 384) - ↑(A / 1024 / 384)) * …
  simp only [unroll, Pi.sub_apply, Int.cast_sub, Int.cast_natCast]; /-> ⊢ … + ↑(Y / 384) * … - (SUMS.deficit j1 (A / 1024 % 384) - SUMS.deficit j0 (A / 1024 % 384) + ↑(A / 1024 / 384) * (SUMS.deficit j1 384 - SUMS.deficit j0 384)) ≤ SUMS.deficit j1 (Y % 384 + 1) - SUMS.deficit j0 (Y % 384 + 1) - (SUMS.deficit j1 (A / 1024 % 384) - SUMS.deficit j0 (A / 1024 % 384)) + (↑(Y / 384) - ↑(A / 1024 / 384)) * (SUMS.deficit j1 384 - SUMS.deficit j0 384) -/ linarith only

theorem cellwise.spec (h : cellwise j0 j1 J0 J1 J2 J3 out) (ht : ∀ i, In (f i) J0 J1 J2 J3) : out ≤ across j0 j1 fun i => share i (f i) := by
  run h
  --> r_a0 r_b0 r_a1 r_b1 : ℕ;  h_ends : ends J0 J1 J2 J3 r_a0 r_b0 r_a1 r_b1;  r : ℕ
  --> hr : side ≠ 0 ∧ (r = 1 ∨ r = 0) ∨ side = 0 ∧ r = 0;  low_2 : ℝ
  --> h_join : if1 j0 j1 J0 J1 J2 J3 r_a0 r_b0 r_a1 r_b1 r low_2;  r_4 : ℝ
  --> h_deficits : deficits j0 j1 r_a0 r_b1 r_4  ⊢ low_2 - r_4 ≤ across j0 j1 fun i => share i (f i)
  all_goals
    have within i := ((ht i).ends h_ends).imp fun _ => within_iff.1
    have hull : low_2 ≤ across j0 j1 fun i => chords i (f i) := by
      have hull {low} (h : lowest j0 j1 r_a0 r_b1 low) := h.spec hA le hj fun i => (within i).imp fun _ h => ⟨h.1, h.2.1⟩
      have order := h_ends.spec
      run h_join
      · have upper : side ≠ 0 := by clear * - hr h_if; omega
        simpa only [across, group, if_neg upper] using h_least_levels.spec upper (first_mono hA le hj) ht
      swap; exact hull h_lowest
      refine hlow ▸ max_le (hull h_lowest) (h_lowest_2.spec hA le hj fun i => ?_)
      rify at order h_if_2
      obtain ⟨k, lo, hi, h | h⟩ := within i
      · use k + 1; push_cast; constructor <;> linarith only [order, h_if_2.1, lo, h]
      · use k, h; push_cast; linarith only [order, h_if_2.1, hi]
  --> within : ∀ (i : ℕ), ∃ a, ↑r_a0 ≤ 1024 * (f i + 384 * ↑a) ∧ 1024 * (f i + 384 * ↑a) ≤ ↑r_b1 ∧ (1024 * (f i + 384 * ↑a) ≤ ↑r_b0 ∨ ↑r_a1 ≤ 1024 * (f i + 384 * ↑a))
  --> hull : low_2 ≤ across j0 j1 fun i => chords i (f i)
  · have ⟨τ, hτ, near⟩ := exists_offsets j0 j1 (tiles r_a0 r_b1) ∅ fun i => (within i).imp fun _ h => .inl (exists_tile h.1 h.2.1)
    --> τ : ℕ → ℝ;  hτ : ∀ (i : ℕ), τ i ∈ Icc 0 1
    --> near : (((across j0 j1 fun i => chords i (f i)) - across j0 j1 fun i => ∑ X ∈ tiles r_a0 r_b1, deficit i (τ i) X) - across j0 j1 fun i => ∑ X ∈ ∅, deficit i (τ i) X) ≤ across j0 j1 fun i => share i (f i)
    grw [← near, hull, ← h_deficits.spec hA le hj hτ]; /-> ⊢ ((across j0 j1 fun i => chords i (f i)) - across j0 j1 fun i => ∑ X ∈ tiles r_a0 r_b1, deficit i (τ i) X) ≤ ((across j0 j1 fun i => chords i (f i)) - across j0 j1 fun i => ∑ X ∈ tiles r_a0 r_b1, deficit i (τ i) X) - across j0 j1 fun i => ∑ X ∈ ∅, deficit i (τ i) X -/ simp [across]
  --> h_deficits : deficits j0 j1 r_a0 r_b0 r_4;  r_5 : ℝ;  h_deficits_2 : deficits j0 j1 r_a1 r_b1 r_5
  --> within : ∀ (i : ℕ), ∃ a, ↑r_a0 ≤ 1024 * (f i + 384 * ↑a) ∧ 1024 * (f i + 384 * ↑a) ≤ ↑r_b1 ∧ (1024 * (f i + 384 * ↑a) ≤ ↑r_b0 ∨ ↑r_a1 ≤ 1024 * (f i + 384 * ↑a))
  --> hull : low_2 ≤ across j0 j1 fun i => chords i (f i)
  --> ⊢ low_2 - r_4 - r_5 ≤ across j0 j1 fun i => share i (f i)
  have ⟨τ, hτ, near⟩ := exists_offsets j0 j1 _ _ fun i => (within i).imp fun _ h => h.2.2.imp (exists_tile h.1) (exists_tile · h.2.1)
  --> τ : ℕ → ℝ;  hτ : ∀ (i : ℕ), τ i ∈ Icc 0 1
  --> near : (((across j0 j1 fun i => chords i (f i)) - across j0 j1 fun i => ∑ X ∈ tiles r_a0 r_b0, deficit i (τ i) X) - across j0 j1 fun i => ∑ X ∈ tiles r_a1 r_b1, deficit i (τ i) X) ≤ across j0 j1 fun i => share i (f i)
  grw [← near, h_deficits.spec hA le hj hτ, h_deficits_2.spec hA le hj hτ, hull]

omit ok in
theorem regroup : across j0 j1 (fun i => share i (pick (auto.Neg U OFFSET side (edge i)))) =
    ∑ e ∈ .Ico (first j0) (first j1), mass e * gap e (pick (auto.Neg U OFFSET side e)) := by
  by_cases lower : side = 0; swap
  --> lower : ¬side = 0
  · simp [across, share, total, edge, group, lower]
  --> lower : side = 0
  induction j1, le using Nat.le_induction with
  --> hj : j0 ≤ n  ⊢ (across j0 j0 …) = ∑ e ∈ Finset.Ico (first j0) (first j0), …
  | base => simp [across]
  | succ j le ih
  --> j : ℕ;  le : j0 ≤ j
  --> ih : j ≤ n → (across j0 j fun i => share i (pick (auto.Neg U OFFSET side (edge i)))) = ∑ e ∈ Finset.Ico (first j0) (first j), mass e * gap e (pick (auto.Neg U OFFSET side e))
  --> hj : j + 1 ≤ n  ⊢ (across j0 (j + 1) …) = ∑ e ∈ Finset.Ico (first j0) (first (j + 1)), …
  have G := alike hA hj lower
  --> G : Alike (first j) (first (j + 1))
  rw [across_succ hA le hj, ih (by omega), ← Finset.sum_Ico_consecutive _ (first_mono hA le (by omega)) G.lt.le]
  --> ⊢ (∑ e ∈ Finset.Ico (first j0) (first j), … + across j (j + 1) fun i => share i (pick (auto.Neg U OFFSET side (edge i)))) = ∑ i ∈ Finset.Ico (first j0) (first j), mass i * gap i (pick (auto.Neg U OFFSET side i)) + ∑ i ∈ Finset.Ico (first j) (first (j + 1)), mass i * gap i (pick (auto.Neg U OFFSET side i))
  simp only [across, share, total, edge, group, Auto.Neg, if_pos lower, Nat.Ico_succ_singleton, Finset.sum_singleton]
  --> ⊢ ∑ x ∈ Finset.Ico (first j0) (first j), mass x * gap x (pick (auto.M U x)) + ∑ x ∈ …, mass x * gap x (pick (auto.M U (first j))) = ∑ x ∈ Finset.Ico (first j0) (first j), mass x * gap x (pick (auto.M U x)) + ∑ x ∈ Finset.Ico (first j) (first (j + 1)), mass x * gap x (pick (auto.M U x))
  congr! 5 with e he
  --> e : ℕ;  he : e ∈ Finset.Ico (first j) (first (j + 1))  ⊢ auto.M U (first j) = auto.M U e
  exact congrArg U (G.same e (Finset.mem_Ico.1 he).1 (Finset.mem_Ico.1 he).2).2.symm

end

theorem on_set.spec (h : on_set e J0 J1 J2 J3 out) (he : e < 3 * n) (ht : From J0 t J0 J1 J2 J3) : Low e (e + 1) 0 0 0 t out := by
  run h
  --> e_in : e < 4194304;  J_start_in : J0 < 524288;  J_span_in : J1 < 524288;  J_head_in : J2 < 4096
  --> J_tail_in : J3 < 4096;  at_2 : ℕ;  hat_2 : at_2 = J0;  at_2_in : at_2 < 1048576;  r : ℝ
  --> h_loop : loop1 e J0 J1 J2 J3 at_2 (1 / 32) r  ⊢ Low e (e + 1) 0 0 0 t r
  run h_loop fun i r => From i t J0 J1 J2 J3 ∨ Low e (e + 1) 0 0 0 t r
  --> ⊢ From at_2 t J0 J1 J2 J3 ∨ Low e (e + 1) 0 0 0 t (1 / 32)
  · exact .inl (hat_2 ▸ ht)
  --> at_3 : ℕ;  state : ℝ;  inv : From at_3 t J0 J1 J2 J3 ∨ Low e (e + 1) 0 0 0 t state
  --> at_3_in : at_3 < 1048576;  y a b at_4 : ℕ;  h_piece : piece J0 J1 J2 J3 at_3 y a b at_4;  state_2 : ℝ
  --> h_minimum : minimum e (e + 1) 0 0 0 y (↑y + ↑a / 1024) (↑y + ↑b / 1024) state state_2
  --> h_if : at_4 = 1048575  ⊢ Low e (e + 1) 0 0 0 t state_2
  all_goals have := h_piece.step inv fun old => h_minimum.spec hA (.single he) (old.imp_right fun ⟨u, h⟩ => by clear * - h; grind)
  --> this : at_4 ≠ 1048575 ∧ From at_4 t J0 J1 J2 J3 ∨ Low e (e + 1) 0 0 0 t state_2
  exacts [this.resolve_left (·.1 h_if), this.imp_left (·.2)]

theorem edgewise.spec (h : edgewise l0 l1 J0 J1 J2 J3 out) (le : l0 ≤ l1) (hl : l1 ≤ 3 * n) (ht : ∀ e, In (f e) J0 J1 J2 J3) :
    out ≤ ∑ e ∈ .Ico l0 l1, mass e * gap e (f e) := by
  run h
  --> l0_in : l0 < 4194304;  l1_in : l1 < 4194304;  J_start_in : J0 < 524288;  J_span_in : J1 < 524288
  --> J_head_in : J2 < 4096;  J_tail_in : J3 < 4096;  e_to : ℕ;  he_to : e_to = max l0 l1;  total_3 : ℝ
  --> h_loop : loop1 l0 J0 J1 J2 J3 e_to l0 0 total_3
  --> ⊢ total_3 ≤ ∑ e ∈ Finset.Ico l0 l1, mass e * gap e (f e)
  obtain rfl := he_to.trans (max_eq_right le)
  --> le : l0 ≤ e_to;  hl : e_to ≤ 3 * n;  l1_in : e_to < 4194304;  he_to : e_to = max l0 e_to
  --> ⊢ total_3 ≤ ∑ e ∈ Finset.Ico l0 e_to, mass e * gap e (f e)
  run h_loop fun e r => r ≤ ∑ e ∈ .Ico l0 e, mass e * gap e (f e)
  --> ⊢ 0 ≤ ∑ e ∈ Finset.Ico l0 l0, mass e * gap e (f e)
  · simp
  --> e : ℕ;  total : ℝ;  inv : total ≤ ∑ e ∈ Finset.Ico l0 e, mass e * gap e (f e);  h_if : e < e_to
  --> h_e : l0 ≤ e;  r : ℝ;  h_on_set : on_set e J0 J1 J2 J3 r;  total_2 : ℝ
  --> htotal_2 : total_2 = total + r  ⊢ total_2 ≤ ∑ e ∈ Finset.Ico l0 (e + 1), mass e * gap e (f e)
  · obtain ⟨k, hk⟩ := ht e
    --> k : ℤ;  hk : From J0 (f e + 384 * ↑k) J0 J1 J2 J3
    grw [Finset.sum_Ico_succ_top h_e, htotal_2, inv]
    --> ⊢ ∑ e ∈ Finset.Ico l0 e, mass e * gap e (f e) + r ≤ ∑ k ∈ Finset.Ico l0 e, mass k * gap k (f k) + mass e * gap e (f e)
    simpa [Low, minima.total, lerp, gap_turn] using h_on_set.spec hA (h_if.trans_le hl) hk
  --> e : ℕ;  total : ℝ;  inv : total ≤ ∑ e ∈ Finset.Ico l0 e, mass e * gap e (f e);  h_if : e_to ≤ e
  --> h_e : e = e_to  ⊢ total ≤ ∑ e ∈ Finset.Ico l0 e_to, mass e * gap e (f e)
  · exact h_e ▸ inv

/-! ### Results -/

variable (M : Masses auto m k_cum)
include M

theorem bound.spec (h : bound l0 l1 J0 J1 J2 J3 word) (lt : l0 < l1) (hl : l1 ≤ 3 * n) (ht : ∀ f, In (pick f) J0 J1 J2 J3) :
    (2 ^ 59 - word) / 2 ^ 74 ≤ ∑ e ∈ .Ico l0 l1, m e * gap e (pick (auto.Neg U OFFSET side e)) := by
  have close (e) (he : e ∈ Finset.Ico l0 l1) (t) : mass e * gap e t - 1 / 2 ^ 55 ≤ m e * gap e t := by
    replace he := (Finset.mem_Ico.1 he).2.trans_le hl
    --> he : e < 3 * n
    have := neg_le_of_abs_le ((abs_mul _ _).trans_le (mul_le_mul (M.close e (e + 1) e.le_succ he).le (abs_gap_le hA he t) (abs_nonneg _) zero_le_one))
    --> this : -(1 * 128) ≤ (2 ^ 62 * ∑ e ∈ Finset.Ico e (e + 1), m e - (↑(k_cum (e + 1)) - ↑(k_cum e))) * gap e t
    rw [Nat.Ico_succ_singleton, Finset.sum_singleton] at this
    --> this : -(1 * 128) ≤ (2 ^ 62 * m e - (↑(k_cum (e + 1)) - ↑(k_cum e))) * gap e t
    rw [mass]; /-> ⊢ (↑(k_cum (e + 1)) - ↑(k_cum e)) / 2 ^ 62 * gap e t - 1 / 2 ^ 55 ≤ m e * gap e t -/ linear_combination this / 2 ^ 62
  grw [← Finset.sum_le_sum fun e he => close e he _, Finset.sum_sub_distrib]
  --> ⊢ (2 ^ 59 - ↑word) / 2 ^ 74 ≤ ∑ x ∈ Finset.Ico l0 l1, mass x * gap x (pick (auto.Neg U OFFSET side x)) - ∑ x ∈ Finset.Ico l0 l1, 1 / 2 ^ 55
  run h
  --> l0_in : l0 < 4194304;  l1_in : l1 < 4194304;  J_start_in : J0 < 524288;  J_span_in : J1 < 524288
  --> J_head_in : J2 < 4096;  J_tail_in : J3 < 4096;  h_nat : 1 ≤ l1;  j0 : ℕ;  hj0 : j0 = tgt l0
  --> j0_in : j0 < 1048576;  j1 : ℕ;  hj1 : j1 = tgt (l1 - 1) + 1;  r : ℕ
  --> hr : r = if first j0 = l0 then if first j1 = l1 ∧ j0 ≤ j1 then 1 else 0 else 0;  low : ℝ
  --> h_join : if1 l0 l1 J0 J1 J2 J3 j0 j1 r low;  high : ℝ
  --> hhigh : high = max ((↑↑l1 - ↑↑l0) * (1 / 2 ^ 55) - low) (-(1 / 2 ^ 15));  bound : high < 1 / 8192
  --> h_nat_2 : 0 ≤ ⌈2 ^ 59 + 2 ^ 74 * high⌉  ⊢ (2 ^ 59 - ↑⌈2 ^ 59 + 2 ^ 74 * high⌉.toNat) / 2 ^ 74 ≤ …
  trans low - (l1 - l0) * (1 / 2 ^ 55)
  --> ⊢ (2 ^ 59 - ↑⌈2 ^ 59 + 2 ^ 74 * high⌉.toNat) / 2 ^ 74 ≤ low - (↑l1 - ↑l0) * (1 / 2 ^ 55)
  · grw [Int.ceil_toNat, ← Nat.le_ceil, hhigh, ← le_max_left]; push_cast; /-> ⊢ (2 ^ 59 - (2 ^ 59 + 2 ^ 74 * ((↑l1 - ↑l0) * (1 / 2 ^ 55) - low))) / 2 ^ 74 ≤ low - (↑l1 - ↑l0) * (1 / 2 ^ 55) -/ linarith only
  --> ⊢ low - (↑l1 - ↑l0) * (1 / 2 ^ 55) ≤ …
  refine sub_le_sub ?_ (by simp [lt.le])
  --> ⊢ low ≤ ∑ x ∈ Finset.Ico l0 l1, mass x * gap x (pick (auto.Neg U OFFSET side x))
  run h_join
  --> h_if : r ≠ 0;  r_2 : ℝ;  h_cellwise : cellwise j0 j1 J0 J1 J2 J3 r_2
  --> hhigh : high = max ((↑↑l1 - ↑↑l0) * (1 / 2 ^ 55) - r_2) (-(1 / 2 ^ 15))
  --> ⊢ r_2 ≤ ∑ x ∈ Finset.Ico l0 l1, mass x * gap x (pick (auto.Neg U OFFSET side x))
  · obtain ⟨rfl, rfl, le⟩ : first j0 = l0 ∧ first j1 = l1 ∧ j0 ≤ j1 := by simpa [hr] using h_if
    --> ⊢ r_2 ≤ ∑ x ∈ Finset.Ico (first j0) (first j1), mass x * gap x (pick (auto.Neg U OFFSET side x))
    have hj := hj1.trans_le (hA.tgt_lt _ (show _ < 3 * n by omega))
    --> hj : j1 ≤ auto.n
    rw [← regroup hA le hj]; /-> ⊢ r_2 ≤ across j0 j1 fun i => share i (pick (auto.Neg U OFFSET side (edge i))) -/ exact h_cellwise.spec hA le hj fun _ => ht _
  --> h_if : r = 0;  r_2 : ℝ;  h_edgewise : edgewise l0 l1 J0 J1 J2 J3 r_2
  --> hhigh : high = max ((↑↑l1 - ↑↑l0) * (1 / 2 ^ 55) - r_2) (-(1 / 2 ^ 15))
  --> ⊢ r_2 ≤ ∑ x ∈ Finset.Ico l0 l1, mass x * gap x (pick (auto.Neg U OFFSET side x))
  · exact h_edgewise.spec hA lt.le hl fun _ => ht _

/-- For when `bound` fails. -/
theorem crude (hl : l1 ≤ 3 * n) : -2 ^ 49 ≤ ∑ e ∈ .Ico l0 l1, m e * gap e (f e) := by
  obtain le | le := le_total l1 l0
  --> le : l1 ≤ l0
  · simp [le]
  --> le : l0 ≤ l1
  have lt {e} (he : e ∈ Finset.Ico l0 l1) := (Finset.mem_Ico.1 he).2.trans_le hl
  --> lt : ∀ {e : ℕ}, e ∈ Finset.Ico l0 l1 → e < 3 * n
  refine le_trans ?_ (Finset.sum_le_sum fun e he => mul_le_mul_of_nonneg_left (neg_le_of_abs_le (abs_gap_le hA (lt he) (f e))) (M.pos e (lt he)).le)
  --> ⊢ -2 ^ 49 ≤ ∑ i ∈ Finset.Ico l0 l1, m i * -128
  have := M.cum_le l1 hl
  --> this : k_cum l1 < 2 ^ 62
  rify at this; rw [← Finset.sum_mul]
  --> this : ↑(k_cum l1) < 2 ^ 62  ⊢ -2 ^ 49 ≤ (∑ i ∈ Finset.Ico l0 l1, m i) * -128
  linarith only [this, lt_of_abs_lt (M.close l0 l1 le hl), (k_cum l0).cast_nonneg (α := ℝ)]

end
end XY.records
end

section -- RF.Solver
/-! src/solver.py: S3. `E` is the optimum that a search is after, and `D` the true `Z`. A tally is `o w`, and `m` is the mode. -/

namespace XY.solver
noncomputable section
open Set model quartic tube tubes

/-- `Reach`, from a function that satisfies `L`. -/
inductive Path [Fx.Env] (L : (ℝ → ℝ) → Prop) : (j k d0 d1 d2 : ℕ) → (ℝ → ℝ) → Prop
  | nil {j d0 d1 d2 V} (fits : Fits (cells j) V) (last : L V) : Path L j 0 d0 d1 d2 V
  | cons {e j k d0 d1 d2 V} (fits : Fits (cells j) (bond (look 0 (sym e) V))) (he : e = first j + d0 % 16) (pre : Finds PRE e (sym e) V)
    (path : Path L (src e) k (d0 / 16 + d1 % 16 * 0x1000000000000000) (d1 / 16 + d2 % 16 * 0x1000000000000000) (d2 / 16) V) :
    Path L j (k + 1) d0 d1 d2 (bond (look 0 (sym e) V))

variable {φ V V₀ W : ℝ → ℝ} {L : (ℝ → ℝ) → Prop} {P Q R : Prop} {base base' X : ℤ}
variable {a a' e e' g g' g'' j j' k k' d0 d1 d2 d0' d1' d2' m o o' o'' w w' y y' alive off len pushed J0 J1 J2 J3 K0 K1 K2 K3 : ℕ}
variable {p0 p1 p2 p3 p4 q0 q1 q2 q3 q4 q5 m0 m1 m2 m3 m4 m5 c d f f' r s t u v x z z' z'' C D E G H err gap k3 k4 out rad rad' ru rv : ℝ}
variable {s0 s1 t0 t1 u0 u1 v0 v1 x0 x1 : ℝ}

def Under (φ : ℝ → ℝ) (c rad : ℝ) (V : ℝ → ℝ) (E : ℝ) : Prop := ∀ u, |u| ≤ rad → φ u + V (c + u) ≤ E

def Tight (φ : ℝ → ℝ) (c rad : ℝ) (V : ℝ → ℝ) (E err u : ℝ) : Prop := Under φ c rad V E ∧ E ≤ φ u + V (c + u) + err

theorem abs_reflect (g : ℕ) (h : |u| ≤ r) : |reflect g u| ≤ r := by unfold reflect; /-> ⊢ |if g < 3 then u else -u| ≤ r -/ split_ifs <;> simpa

theorem reflect_reflect : reflect g (reflect g u) = u := by unfold reflect; /-> ⊢ (if g < 3 then if g < 3 then u else -u else -if g < 3 then u else -u) = u -/ split_ifs <;> simp

theorem sub_mem (h : x ∈ Icc x0 x1) (c : ℝ) : x - c ∈ Icc (x0 - c) (x1 - c) := by grind

theorem abs_le_max (h : x ∈ Icc x0 x1) : |x| ≤ max x1 (-x0) := max_le_max h.2 (neg_le_neg h.1)

theorem mem_tile (pos : 0 ≤ ⌊x0⌋) (hy : y = ⌊x0⌋.toNat) (le : x1 ≤ y + 1) (h : x ∈ Icc x0 x1) : x ∈ Icc (y : ℝ) (y + 1) :=
  Icc_subset_Icc (mod_cast Int.le_floor.1 (by omega : y ≤ ⌊x0⌋)) le h

def Hit (φ : ℝ → ℝ) (y f : ℝ) (V : ℝ → ℝ) (E err r : ℝ) : Prop := ∃ u, |u| ≤ r ∧ f + u ∈ Icc 0 1 ∧ E ≤ φ u + V (y + f + u) + err

variable [Fx.Env]

/-! ### Outcomes -/

def Below (o : ℕ) (D : ℝ) : Prop := ∀ x, low_of o x → x ≤ D

theorem outcome.spec (h : outcome x o) (le : x ≤ D) : Below o D := fun y hy => by
  --> ⊢ y ≤ D
  run h; run hy; run h_low_of; exact h_ok.trans le

theorem below_zero [ok : Ok] : Below 0 (max D (-1)) := fun y hy => by
  --> ⊢ y ≤ max D (-1)
  run ok.worthless; run hy; run h_low_of; exact le_max_of_le_right h_ok

theorem valid.spec (h : valid o x z) (below : Below o (max D (-1))) : x ≤ D := by
  run h; /-> low : ℝ;  h_low_of : low_of o low;  likely : ℝ;  useless : -1 < low  ⊢ low ≤ D -/ exact (le_max_iff.1 (below _ h_low_of)).resolve_right useless.not_ge

/-- A sound tally stays sound. If it is the least of its leaves, `P` makes it so. -/
def Improves (m : ℕ) (D : ℝ) (P : Prop) (o o' : ℕ) : Prop := Below o (max D (-1)) ∨ m = 0 ∧ P → Below o' (max D (-1))

theorem Improves.skip (h : m = 0 → ¬P) : Improves m D P o o := (·.resolve_right fun p => h p.1 p.2)

theorem Improves.mono (h : Improves m D P o o') (imp : Q → P) : Improves m D Q o o' := fun q => h (q.imp_right (·.imp_right imp))

theorem Improves.seq (h : Improves m D P o o') (h' : Improves m D Q o' o'') (imp : R → P ∨ Q) : Improves m D R o o'' := by
  unfold Improves at *; /-> h : Below o (max D (-1)) ∨ m = 0 ∧ P → Below o' (max D (-1));  h' : Below o' (max D (-1)) ∨ m = 0 ∧ Q → Below o'' (max D (-1))  ⊢ Below o (max D (-1)) ∨ m = 0 ∧ R → Below o'' (max D (-1)) -/ tauto

theorem merged.spec (h : merged m o x o') (le : (m = 0 → P) → x ≤ max D (-1)) : Improves m D P o o' := fun old => by
  --> ⊢ Below o' (max D (-1))
  run h
  --> xs0 : ℝ;  h_low_of : low_of o xs0;  r : ℝ;  hr : r = if m = 0 then min xs0 x else max xs0 x;  r_2 : ℕ
  --> h_outcome : outcome r r_2;  r_2_in : r_2 < 1152921504606846976  ⊢ Below r_2 (max D (-1))
  refine h_outcome.spec (hr ▸ ?_)
  --> ⊢ (if m = 0 then min xs0 x else max xs0 x) ≤ max D (-1)
  split_ifs with least
  --> least : m = 0  ⊢ min xs0 x ≤ max D (-1)
  · exact min_le_iff.2 (old.imp (· _ h_low_of) fun p => le fun _ => p.2)
  --> least : ¬m = 0  ⊢ max xs0 x ≤ max D (-1)
  · exact max_le (old.resolve_right (least ·.1) _ h_low_of) (le (absurd · least))

/-! ### One site -/

theorem settle.spec (h : settle (q0 - c) q1 q2 q3 q4 q5 err r p0 p1 p2 p3 p4 out) (form : Form q0 q1 q2 q3 q4 q5 x v) :
    c + quart p0 p1 p2 p3 p4 x ≤ v ∧ (|x| ≤ r → v + err ≤ c + quart p0 p1 p2 p3 p4 x + out) := by
  have even (x : ℝ) : x ^ 4 = |x| ^ 4 := (Even.pow_abs (by decide) x).symm
  have term {d e : ℝ} (h : |d| ≤ e) (i) (hi : i ≤ 4) : |d * (128 * x) ^ i| ≤ e * (1 + (128 * x) ^ 4) := by
    grw [← h, abs_mul, abs_pow, even]
    --> ⊢ |d| * |128 * x| ^ i ≤ |d| * (1 + |128 * x| ^ 4)
    gcongr
    --> ⊢ |128 * x| ^ i ≤ 1 + |128 * x| ^ 4
    obtain h | h := le_total |128 * x| 1
    --> h : |128 * x| ≤ 1
    exacts [le_add_of_le_of_nonneg (pow_le_one₀ (abs_nonneg _) h) (by positivity), le_add_of_nonneg_of_le zero_le_one (pow_le_pow_right₀ h hi)]
  run h
  --> q0_2 e0 : ℝ;  hq0_2 : |q0 - c - q0_2| ≤ e0;  q1_2 e1 : ℝ;  hq1_2 : |q1 - q1_2| ≤ e1;  q2_2 e2 : ℝ
  --> hq2_2 : |q2 - q2_2| ≤ e2;  q3_2 e3 : ℝ;  hq3_2 : |q3 - q3_2| ≤ e3;  q4_2 e4 : ℝ
  --> hq4_2 : |q4 - q4_2| ≤ e4;  e0_2 : ℝ;  he0_2 : e0 + e1 / 128 + e2 / 2 ^ 14 + e3 / 2 ^ 21 ≤ e0_2
  --> e4_2 : ℝ;  he4_2 : 2 ^ 21 * e1 + 2 ^ 14 * e2 + 128 * e3 + e4 ≤ e4_2;  u : ℝ;  hu : r ≤ u;  u_2 : ℝ
  --> hu_2 : err + 2 * e0_2 + (q5 + 2 * e4_2) * u ^ 4 ≤ u_2
  --> ⊢ c + quart (q0_2 - e0_2) q1_2 q2_2 q3_2 (q4_2 - e4_2) x ≤ v ∧ (|x| ≤ r → v + err ≤ c + quart (q0_2 - e0_2) q1_2 q2_2 q3_2 (q4_2 - e4_2) x + u_2)
  have ⟨lo, hi⟩ : quart q0 q1 q2 q3 q4 x - c - quart (q0_2 - e0_2) q1_2 q2_2 q3_2 (q4_2 - e4_2) x ∈ Icc 0 (2 * e0_2 + 2 * e4_2 * x ^ 4) := by
    have times {a b : ℝ} (h : a ≤ b) : a * x ^ 4 ≤ b * x ^ 4 := by grw [h]
    unfold quart
    --> ⊢ q0 + q1 * x + q2 * x ^ 2 + q3 * x ^ 3 + q4 * x ^ 4 - c - (q0_2 - e0_2 + q1_2 * x + q2_2 * x ^ 2 + q3_2 * x ^ 3 + (q4_2 - e4_2) * x ^ 4) ∈ Icc 0 (2 * e0_2 + 2 * e4_2 * x ^ 4)
    constructor <;> linarith only [abs_le.1 hq0_2, abs_le.1 (term hq1_2 1 (by decide)), abs_le.1 (term hq2_2 2 (by decide)),
      abs_le.1 (term hq3_2 3 (by decide)), (abs_le.1 hq4_2).imp times times, he0_2, times he4_2]
  have : 0 ≤ e4_2 := by grw [← he4_2, ← hq1_2, ← hq2_2, ← hq3_2, ← hq4_2]; /-> ⊢ 0 ≤ 2 ^ 21 * |q1 - q1_2| + 2 ^ 14 * |q2 - q2_2| + 128 * |q3 - q3_2| + |q4 - q4_2| -/ positivity
  refine ⟨by linarith only [lo, form.le], fun hx => ?_⟩
  --> hx : |x| ≤ r  ⊢ v + err ≤ c + quart (q0_2 - e0_2) q1_2 q2_2 q3_2 (q4_2 - e4_2) x + u_2
  grw [even, hx.trans hu] at hi
  --> hi : quart q0 q1 q2 q3 q4 x - c - quart (q0_2 - e0_2) q1_2 q2_2 q3_2 (q4_2 - e4_2) x ≤ 2 * e0_2 + 2 * e4_2 * u ^ 4
  linarith only [hi, form.ge (hx.trans hu), hu_2]

section
variable (h : arrive base q0 q1 q2 q3 q4 q5 err y f r rad a g p0 p1 p2 p3 p4 base' y' f' rad' out) (hg : g < 6)
include h hg

theorem arrive.turn (u : ℝ) : ∃ m : ℤ, y' + f' + reflect g u = act g (y + f + u) + 384 * m := by
  run h; run h_act_tile
  --> arrive : r ≤ rad ∧ rad ≤ 4;  q0_2 q1_2 q2_2 q3_2 q4_2 q5_2 : ℝ
  --> h_with_field : with_field q0 q1 q2 q3 q4 q5 (↑y + f - 128 * ↑a) q0_2 q1_2 q2_2 q3_2 q4_2 q5_2
  --> whole : ℤ;  q0_3 q1_3 q2_3 q3_3 q4_3 err_2 : ℝ
  --> h_settle : settle (q0_2 - ↑whole) q1_2 q2_2 q3_2 q4_2 q5_2 err r q0_3 q1_3 q2_3 q3_3 q4_3 err_2
  --> r0 r1 r2 r3 r4 : ℝ;  h_mirror : mirror q0_3 q1_3 q2_3 q3_3 q4_3 g r0 r1 r2 r3 r4;  r_3 : ℝ
  --> hr_3 : r_3 = if g < 3 then f else 1 - f;  r' : ℤ;  hr : r' = if g < 3 then ↑y else -↑y
  --> h_nat : 0 ≤ (r' + 128 * ↑(g % 3) - ↑(g / 3)) % 384
  --> ⊢ ∃ m, ↑((r' + 128 * ↑(g % 3) - ↑(g / 3)) % 384).toNat + r_3 + reflect g u = act g (↑y + f + u) + 384 * ↑m
  rw [hr_3, act, reflect]
  --> ⊢ ∃ m, ((… + if g < 3 then f else 1 - f) + if g < 3 then u else -u) = (if g < 3 then ↑y + f + u else -(↑y + f + u)) + 128 * ↑(g % 3) + 384 * ↑m
  generalize hy : Int.toNat _ = y'; generalize hk : g % 3 = k
  --> hy : ((r' + 128 * ↑(g % 3) - ↑(g / 3)) % 384).toNat = y';  k : ℕ;  hk : g % 3 = k
  --> ⊢ ∃ m, ((↑y' + if g < 3 then f else 1 - f) + if g < 3 then u else -u) = … + 128 * ↑k + 384 * ↑m
  obtain ⟨m, hm⟩ : 384 ∣ y' - (if g < 3 then y else -y - 1 : ℤ) - 128 * k := by split_ifs at hr ⊢ <;> lia
  use m; /-> ⊢ ((↑y' + if g < 3 then f else 1 - f) + if g < 3 then u else -u) = (if g < 3 then ↑y + f + u else -(↑y + f + u)) + 128 * ↑k + 384 * ↑m -/ split_ifs at hm ⊢ <;> rify at hm <;> linarith only [hm]

omit hg in
theorem arrive.tile (hu : y + f + u ∈ Icc (y : ℝ) (y + 1)) : f' + reflect g u ∈ Icc 0 1 := by
  run h; rw [hr_3, reflect]; split_ifs <;> constructor <;> linarith only [hu.1, hu.2]

variable (hV : Nice V) (form : ∀ u, |u| ≤ rad → Form q0 q1 q2 q3 q4 q5 u (φ u))
include hV form

theorem arrive.spec (u : ℝ) :
    let old := base + φ u + look a g V (y + f + u)
    let new := base' + quart p0 p1 p2 p3 p4 (reflect g u) + V (y' + f' + reflect g u)
    (|u| ≤ rad' → |u| ≤ rad ∧ new ≤ old) ∧ (|u| ≤ r → old + err ≤ new + out) := by
  obtain ⟨m, hm⟩ := h.turn hg u
  --> m : ℤ;  hm : ↑y' + f' + reflect g u = act g (↑y + f + u) + 384 * ↑m
  rw [hm, hV.congr (s := _ + _) (t := act g (y + f + u)) (384 * m), look, add_sub_right_comm]
  --> ⊢ let old := ↑base + φ u + (cs (↑y + f - 128 * ↑a + u) + V (act g (↑y + f + u))); let new := … + V (act g (↑y + f + u)); …
  run h
  --> arrive : r ≤ rad ∧ rad ≤ 4;  q0_2 q1_2 q2_2 q3_2 q4_2 q5_2 : ℝ
  --> h_with_field : with_field q0 q1 q2 q3 q4 q5 (↑y + f - 128 * ↑a) q0_2 q1_2 q2_2 q3_2 q4_2 q5_2
  --> whole : ℤ;  q0_3 q1_3 q2_3 q3_3 q4_3 err_2 : ℝ
  --> h_settle : settle (q0_2 - ↑whole) q1_2 q2_2 q3_2 q4_2 q5_2 err r q0_3 q1_3 q2_3 q3_3 q4_3 err_2
  --> r0 r1 r2 r3 r4 : ℝ;  h_mirror : mirror q0_3 q1_3 q2_3 q3_3 q4_3 g r0 r1 r2 r3 r4;  r_2 : ℕ
  --> h_act_tile : act_tile g y r_2;  r_3 : ℝ;  hr_3 : r_3 = if g < 3 then f else 1 - f
  --> hm : ↑r_2 + r_3 + reflect g u = act g (↑y + f + u) + 384 * ↑m
  --> ⊢ let old := …; let new := ↑(base + whole) + quart r0 r1 r2 r3 r4 (reflect g u) + V (act g (↑y + f + u)); (|u| ≤ rad → |u| ≤ rad ∧ new ≤ old) ∧ (|u| ≤ r → old + err ≤ new + err_2)
  have both hu := h_settle.spec (h_with_field.spec (form u hu) (hu.trans arrive.2))
  --> both : |u| ≤ rad → ↑whole + quart q0_3 q1_3 q2_3 q3_3 q4_3 u ≤ cs (↑y + f - 128 * ↑a + u) + φ u ∧ (|u| ≤ r → cs (↑y + f - 128 * ↑a + u) + φ u + err ≤ ↑whole + quart q0_3 q1_3 q2_3 q3_3 q4_3 u + err_2)
  rw [h_mirror.spec, reflect_reflect]; push_cast
  --> ⊢ (|u| ≤ rad → |u| ≤ rad ∧ ↑base + ↑whole + quart q0_3 q1_3 q2_3 q3_3 q4_3 u + V (act g (↑y + f + u)) ≤ …) ∧ (|u| ≤ r → ↑base + φ u + (cs (↑y + f - 128 * ↑a + u) + V (act g (↑y + f + u))) + err ≤ ↑base + ↑whole + quart q0_3 q1_3 q2_3 q3_3 q4_3 u + V (act g (↑y + f + u)) + err_2)
  exact ⟨fun hu => ⟨hu, by linarith only [(both hu).1]⟩, fun hu => by linarith only [(both (hu.trans arrive.1)).2 hu]⟩

theorem arrive.under (under : Under φ (y + f) rad (look a g V) (E - base)) : Under (quart p0 p1 p2 p3 p4) (y' + f') rad' V (E - base') := by
  intro u hu
  --> u : ℝ;  hu : |u| ≤ rad'  ⊢ quart p0 p1 p2 p3 p4 u + V (↑y' + f' + u) ≤ E - ↑base'
  obtain ⟨hu, le⟩ := (h.spec hg hV form _).1 (abs_reflect g hu)
  --> hu : |reflect g u| ≤ rad
  --> le : ↑base' + quart p0 p1 p2 p3 p4 (reflect g (reflect g u)) + V (↑y' + f' + reflect g (reflect g u)) ≤ ↑base + φ (reflect g u) + look a g V (↑y + f + reflect g u)
  rw [reflect_reflect] at le
  --> le : ↑base' + quart p0 p1 p2 p3 p4 u + V (↑y' + f' + u) ≤ …
  linarith only [le, under _ hu]

theorem arrive.tight (hu : |u| ≤ r) (tight : E - base ≤ φ u + look a g V (y + f + u) + err) :
    E - base' ≤ quart p0 p1 p2 p3 p4 (reflect g u) + V (y' + f' + reflect g u) + out := by
  linarith only [(h.spec hg hV form u).2 hu, tight]

end

theorem widest.spec (h : widest x r rad) (hv : |v| ≤ rad) : |v| ≤ 2 ∧ |x * v| ≤ r ∧ r ≤ 2 := by
  run h; grw [abs_mul, hv]; /-> rad' : ℝ;  widest : (|x| * rad' ≤ r ∧ r ≤ 2) ∧ rad' ≤ 2;  hv : |v| ≤ rad'  ⊢ rad' ≤ 2 ∧ |x| * rad' ≤ r ∧ r ≤ 2 -/ exact ⟨widest.2, widest.1⟩

theorem widest.form (h : widest x r rad) (push : push q0 q1 q2 q3 q4 (cs d) (sn d) x p0 p1 p2 p3 p4 q5) (v) (hv : |v| ≤ rad) :
    Form p0 p1 p2 p3 p4 q5 v (phi q0 q1 q2 q3 q4 d (x * v) v) :=
  have ⟨hv, hx, hr⟩ := h.spec hv; push.spec hv (hx.trans hr)

section
variable (hq : shift p0 p1 p2 p3 p4 s q0 q1 q2 q3 q4) (hW : Nice W)
include hq hW

theorem Under.bond (h : Under (quart p0 p1 p2 p3 p4) c rad (XY.bond W) E) (hx : |x| ≤ rad - |s|) (t v : ℝ) :
    phi q0 q1 q2 q3 q4 (t - (c + s)) x v + W (t + v) ≤ E := by
  grw [← h (s + x) (by grw [abs_add_le, hx, add_sub_cancel]), ← le_bond hW (t + v), phi, hq.spec, cs_sub_comm]
  --> ⊢ quart p0 p1 p2 p3 p4 (s + x) + cs (t - (c + s) + (v - x)) + W (t + v) ≤ quart p0 p1 p2 p3 p4 (s + x) + (W (t + v) + cs (t + v - (c + (s + x))))
  exact le_of_eq (by ring_nf)

omit hW in
theorem Tight.bond (h : Tight (quart p0 p1 p2 p3 p4) c rad (XY.bond W) E err u) (best : Attains W (c + u) x) (t : ℝ) :
    E ≤ phi q0 q1 q2 q3 q4 (t - (c + s)) (u - s) (x - t) + W (t + (x - t)) + err := by
  grw [h.2, best.eq, phi, hq.spec, cs_sub_comm]
  --> ⊢ quart p0 p1 p2 p3 p4 u + (W x + cs (x - (c + u))) + err ≤ quart p0 p1 p2 p3 p4 (s + (u - s)) + cs (t - (c + s) + (x - t - (u - s))) + W (t + (x - t)) + err
  exact le_of_eq (by ring_nf)

theorem Under.push (h : Under (quart p0 p1 p2 p3 p4) c rad (XY.bond W) E) (hr : widest x (rad - |s|) r) :
    Under (fun v => phi q0 q1 q2 q3 q4 (t - (c + s)) (x * v) v) t r W E := fun v hv => h.bond hq hW (hr.spec hv).2.1 t v

end

theorem trim_tile.spec [Ok] (h : trim_tile a g j t v0 v1 G H C (sn d) gap ru x0 x1) (hC : C = OM ^ 2 * cs d) (hg : g < 6) (hV : Fits (cells j) V)
    (strip : |G - H * u + C * v| ≤ gap) (hu : |u| ≤ ru) (hv : v ∈ Icc v0 v1)
    (flat : HasDerivAt (look a g V) (OM * sn (d + (v - u))) (t + v)) : v ∈ Icc x0 x1 := by
  run h; /-> y : ℕ;  y_in : y < 2048;  h_if : t + v0 < ↑y ∨ ↑y + 1 < t + v1  ⊢ v ∈ Icc v0 v1 -/ exact hv
  --> y : ℕ;  y_in : y < 2048;  h_if : ↑y ≤ t + v0 ∧ t + v1 ≤ ↑y + 1;  h : ℝ;  hh : h = t - ↑y
  --> r_lo r_hi : ℝ;  h_trim_tube : trim_tube a g j y h v0 v1 G H C (sn d) gap ru r_lo r_hi
  --> ⊢ v ∈ Icc r_lo r_hi
  run h_trim_tube; subst_vars
  --> a' : ℝ;  h_nat : 0 ≤ (↑y - 128 * ↑a) % 384;  r_lo0 r_lo1 r_hi0 r_hi1 : ℝ
  --> h_unpack : unpack (COS_LINES 0 ((↑y - 128 * ↑a) % 384).toNat) r_lo0 r_lo1 r_hi0 r_hi1;  r : ℕ
  --> h_act_tile : act_tile g y r;  r_lo0_2 r_lo1_2 r_hi0_2 r_hi1_2 : ℝ
  --> h_seen : seen (CELL_LINES j r) g r_lo0_2 r_lo1_2 r_hi0_2 r_hi1_2;  r_lo' r_hi' : ℝ
  --> strip : |G - H * u + (Real.pi / 192) ^ 2 * cs d * v| ≤ gap  ⊢ v ∈ Icc r_lo' r_hi'
  have ⟨lo, hi⟩ := (h_unpack.look h_seen h_act_tile hg hV).has (u := t - y + v) (p := sn (d + (v - u)))
    (by constructor <;> linarith only [h_if, hv.1, hv.2]) (by rwa [← add_assoc, add_sub_cancel])
  --> lo : lerp { lo0 := r_lo0 + r_lo0_2, lo1 := r_lo1 + r_lo1_2, hi0 := r_hi0 + r_hi0_2, hi1 := r_hi1 + r_hi1_2 }.lo0 { lo0 := r_lo0 + r_lo0_2, lo1 := r_lo1 + r_lo1_2, hi0 := r_hi0 + r_hi0_2, hi1 := r_hi1 + r_hi1_2 }.lo1 (t - ↑y + v) ≤ sn (d + (v - u))
  --> hi : sn (d + (v - u)) ≤ lerp { lo0 := r_lo0 + r_lo0_2, lo1 := r_lo1 + r_lo1_2, hi0 := r_hi0 + r_hi0_2, hi1 := r_hi1 + r_hi1_2 }.hi0 { lo0 := r_lo0 + r_lo0_2, lo1 := r_lo1 + r_lo1_2, hi0 := r_hi0 + r_hi0_2, hi1 := r_hi1 + r_hi1_2 }.hi1 (t - ↑y + v)
  have near := abs_le.1 (sn_near d (z := v - u) (r := ru + max v1 (-v0)) (by grw [abs_sub, hu, abs_le_max hv, add_comm]))
  --> near : -((ru + max v1 (-v0)) * (37 / 2 ^ 24 * (ru + max v1 (-v0)))) ≤ Real.pi / 192 * sn (d + (v - u)) - (Real.pi / 192 * sn d + (Real.pi / 192) ^ 2 * cs d * (v - u)) ∧ Real.pi / 192 * sn (d + (v - u)) - (Real.pi / 192 * sn d + (Real.pi / 192) ^ 2 * cs d * (v - u)) ≤ (ru + max v1 (-v0)) * (37 / 2 ^ 24 * (ru + max v1 (-v0)))
  have scale (c) {x r : ℝ} (h : |x| ≤ r) := abs_le.1 (by grw [abs_mul, h] : |c * x| ≤ |c| * r)
  --> scale : ∀ (c : ℝ) {x r : ℝ}, |x| ≤ r → -(|c| * r) ≤ c * x ∧ c * x ≤ |c| * r
  have times {x y : ℝ} (h : x ≤ y) : OM * x ≤ OM * y := by grw [h]
  simp only [lerp] at lo hi
  --> lo : r_lo0 + r_lo0_2 + (r_lo1 + r_lo1_2 - (r_lo0 + r_lo0_2)) * (t - ↑y + v) ≤ sn (d + (v - u))
  --> hi : sn (d + (v - u)) ≤ r_hi0 + r_hi0_2 + (r_hi1 + r_hi1_2 - (r_hi0 + r_hi0_2)) * (t - ↑y + v)
  apply h_trim.spec hv <;> linarith only [times lo, times hi, near, scale a' strip, scale (OM ^ 2 * cs d - a' * H) hu]

theorem narrow.spec [Ok] (h : narrow a g j p0 p1 p2 p3 p4 y f rad err u0 u1 t0 t1 alive x0 x1 s0 s1 c) (hg : g < 6) (hV : Fits (cells j) V)
    (best : Attains (look a g V) (y + f + u) x) (tight : Tight (quart p0 p1 p2 p3 p4) (y + f) rad (bond (look a g V)) E err u)
    (box : u ∈ Icc u0 u1 ∧ x ∈ Icc t0 t1) : alive ≠ 0 ∧ u ∈ Icc x0 x1 ∧ x ∈ Icc s0 s1 := by
  run h <;> subst_vars
  --> s t q0 q1 q2 q3 q4 : ℝ;  h_shift : shift p0 p1 p2 p3 p4 s q0 q1 q2 q3 q4
  --> b_g b_H b_C b_k3 b_k4 step w kept_lo kept_hi : ℝ;  h_if : w < 0 ∨ kept_hi < kept_lo
  --> h_trim_next : trim_next (t0 - t) (t1 - t) b_g b_H b_C w (max (u1 - s) (-(u0 - s))) kept_lo kept_hi
  --> h_strip : strip b_H b_k3 b_k4 err step (max (u1 - s) (-(u0 - s))) (max (t1 - t) (-(t0 - t))) w
  --> h_linearise : linearise q1 q2 q3 q4 (cs (t - (↑y + f + s))) (sn (t - (↑y + f + s))) b_g b_H b_C b_k3 b_k4
  --> probe : 0 < step ∧ step ≤ rad - |s| - max (u1 - s) (-(u0 - s))
  --> ⊢ 0 ≠ 0 ∧ u ∈ Icc u0 u1 ∧ x ∈ Icc t0 t1
  all_goals
    have hu := sub_mem box.1 s; have hv := sub_mem box.2 t
    have strip := h_strip.spec (q0 := q0) h_linearise probe.1 (abs_le_max hu) (abs_le_max hv) fun z hz => by
      linarith only [tight.bond h_shift best t, tight.1.bond h_shift (hV.look a g).1 (x := z) (by linarith only [hz, probe]) t (x - t)]
    replace hv := h_trim_next.spec strip (abs_le_max hu) hv
  --> hu : u - s ∈ Icc (u0 - s) (u1 - s);  strip : |b_g - b_H * (u - s) + b_C * (x - t)| ≤ w
  --> hv : x - t ∈ Icc kept_lo kept_hi
  · cases h_if.elim ((abs_nonneg _).trans strip).not_gt (hv.1.trans hv.2).not_gt
  --> vs_lo_2 vs_hi_2 kept_lo_2 kept_hi_2 : ℝ;  h_if_2 : kept_hi_2 < kept_lo_2
  --> h_trim_tile : trim_tile a g j t vs_lo_2 vs_hi_2 b_g b_H b_C (sn (t - (↑y + f + s))) w (max (u1 - s) (-(u0 - s))) kept_lo_2 kept_hi_2
  --> h_if : 0 ≤ w ∧ vs_lo_2 ≤ vs_hi_2
  --> h_trim_next : trim_next (t0 - t) (t1 - t) b_g b_H b_C w (max (u1 - s) (-(u0 - s))) vs_lo_2 vs_hi_2
  --> hu : u - s ∈ Icc (u0 - s) (u1 - s);  strip : |b_g - b_H * (u - s) + b_C * (x - t)| ≤ w
  --> hv : x - t ∈ Icc vs_lo_2 vs_hi_2
  all_goals replace hv := h_trim_tile.spec h_linearise.eq hg hV strip (abs_le_max hu) hv (by convert best.hasDerivAt (hV.look a g) using 3 <;> ring)
  --> hv : x - t ∈ Icc kept_lo_2 kept_hi_2
  · cases (hv.1.trans hv.2).not_gt h_if_2
  --> vs_lo_3 vs_hi_3 kept_lo_3 kept_hi_3 : ℝ;  h_if_3 : kept_hi_3 < kept_lo_3
  --> h_trim_this : trim_this (u0 - s) (u1 - s) b_g b_H b_C w vs_lo_3 vs_hi_3 kept_lo_3 kept_hi_3
  --> h_if_2 : vs_lo_3 ≤ vs_hi_3
  --> h_trim_tile : trim_tile a g j t vs_lo_2 vs_hi_2 b_g b_H b_C (sn (t - (↑y + f + s))) w (max (u1 - s) (-(u0 - s))) vs_lo_3 vs_hi_3
  --> hv : x - t ∈ Icc vs_lo_3 vs_hi_3
  all_goals replace hu := h_trim_this.spec strip hu hv
  --> hu : u - s ∈ Icc kept_lo_3 kept_hi_3
  · cases (hu.1.trans hu.2).not_gt h_if_3
  --> xs_lo_2 xs_hi_2 g' : ℝ;  h_if_3 : xs_lo_2 ≤ xs_hi_2
  --> h_trim_this : trim_this (u0 - s) (u1 - s) b_g b_H b_C w vs_lo_3 vs_hi_3 xs_lo_2 xs_hi_2
  --> hu : u - s ∈ Icc xs_lo_2 xs_hi_2
  --> ⊢ 1 ≠ 0 ∧ u ∈ Icc (xs_lo_2 + s) (xs_hi_2 + s) ∧ x ∈ Icc (vs_lo_3 + t) (vs_hi_3 + t)
  exact ⟨one_ne_zero, sub_mem_Icc_iff_left.1 hu, sub_mem_Icc_iff_left.1 hv⟩

/-! ### The end of the path -/

theorem apart.spec (h : apart p0 y f q0 q1 q2 q3 q4 y' f' r j out) (hV : Fits (cells j) V) (hu : |u| ≤ r) (tile : f' + u ∈ Icc 0 1) :
    out + quart q0 q1 q2 q3 q4 u + V (y' + f' + u) ≤ p0 + V (y + f) := by
  have := (abs_nonneg u).trans hu
  --> this : 0 ≤ r
  have bend : u * (q3 + u * q4) ≤ r * (|q3| + r * |q4|) := by grw [le_abs_self (u * _), abs_mul, abs_add_le, abs_mul, hu, hu]
  run h; subst htilt
  --> pos_y_in : y < 384;  neg_y_in : y' < 384;  j_in : j < 1048576;  apart : 0 ≤ f ∧ f ≤ 1
  --> k_lo0 k_lo1 k_hi0 k_hi1 : ℝ;  h_unpack : unpack (CELL_LINES j y) k_lo0 k_lo1 k_hi0 k_hi1
  --> l_lo0 l_lo1 l_hi0 l_hi1 : ℝ;  h_unpack_2 : unpack (CELL_LINES j y') l_lo0 l_lo1 l_hi0 l_hi1
  --> hill r_2 : ℝ
  --> h_better_way : better_way y' y (CELL_SUMS.lo j y') (CELL_SUMS.hi j y') (CELL_SUMS.lo j y) (CELL_SUMS.hi j y) (CELL_SUMS.lo j 384) (CELL_SUMS.hi j 384) r_2
  --> d : ℝ
  --> hd : d ≤ min (p0 + Real.pi / 192 * (f * (k_lo0 + (k_lo1 - k_lo0) * f / 2)) - r_2 - Real.pi / 192 * (f' * (l_hi0 + (l_hi1 - l_hi0) * f' / 2)) - q0 - hill) 15
  --> h_climb : climb |q1 + Real.pi / 192 * l_hi0 + Real.pi / 192 * (l_hi1 - l_hi0) * f'| (-(Real.pi / 192 * (l_hi1 - l_hi0)) - 2 * (q2 + r * (|q3| + r * |q4|))) r hill
  --> ⊢ d + quart q0 q1 q2 q3 q4 u + V (↑y' + f' + u) ≤ p0 + V (↑y + f)
  have lo := ((h_unpack.eq ▸ (hV.at pos_y_in).1).left apart).1
  --> lo : V ↑y + along { lo0 := k_lo0, lo1 := k_lo1, hi0 := k_hi0, hi1 := k_hi1 }.lo0 { lo0 := k_lo0, lo1 := k_lo1, hi0 := k_hi0, hi1 := k_hi1 }.lo1 f ≤ V (↑y + f)
  have hi := ((h_unpack_2.eq ▸ (hV.at neg_y_in).1).left tile).2
  --> hi : V (↑y' + (f' + u)) ≤ V ↑y' + along { lo0 := l_lo0, lo1 := l_lo1, hi0 := l_hi0, hi1 := l_hi1 }.hi0 { lo0 := l_lo0, lo1 := l_lo1, hi0 := l_hi0, hi1 := l_hi1 }.hi1 (f' + u)
  grw [hd, min_le_left, quart, add_assoc (y' : ℝ)]
  --> ⊢ p0 + Real.pi / 192 * (f * (k_lo0 + (k_lo1 - k_lo0) * f / 2)) - r_2 - Real.pi / 192 * (f' * (l_hi0 + (l_hi1 - l_hi0) * f' / 2)) - q0 - hill + (q0 + q1 * u + q2 * u ^ 2 + q3 * u ^ 3 + q4 * u ^ 4) + V (↑y' + (f' + u)) ≤ p0 + V (↑y + f)
  simp only [along] at lo hi
  --> lo : V ↑y + Real.pi / 192 * (f * (k_lo0 + (k_lo1 - k_lo0) * f / 2)) ≤ V (↑y + f)
  --> hi : V (↑y' + (f' + u)) ≤ V ↑y' + Real.pi / 192 * ((f' + u) * (l_hi0 + (l_hi1 - l_hi0) * (f' + u) / 2))
  linear_combination lo + hi + h_better_way.spec hV neg_y_in pos_y_in + h_climb.spec le_rfl hu + u ^ 2 * bend

theorem beside.spec (h : beside p0 p1 p2 p3 p4 q0 q1 q2 q3 q4 r s out) (hu : |u| ≤ r) :
    out + quart q0 q1 q2 q3 q4 u ≤ quart p0 p1 p2 p3 p4 (s + u) := by
  run h; subst_vars
  --> a a_2 a_3 a_4 a_5 : ℝ;  h_shift : shift p0 p1 p2 p3 p4 s a a_2 a_3 a_4 a_5;  r_2 : ℝ
  --> h_dip : dip (a_2 - q1) (a_3 - q2) (a_4 - q3) (a_5 - q4) r r_2
  --> ⊢ a - q0 - r_2 + quart q0 q1 q2 q3 q4 u ≤ quart p0 p1 p2 p3 p4 (s + u)
  have := h_dip.spec hu
  --> this : -r_2 ≤ quart 0 (a_2 - q1) (a_3 - q2) (a_4 - q3) (a_5 - q4) u
  rw [← h_shift.spec]; unfold quart at *
  --> this : -r_2 ≤ 0 + (a_2 - q1) * u + (a_3 - q2) * u ^ 2 + (a_4 - q3) * u ^ 3 + (a_5 - q4) * u ^ 4
  --> ⊢ a - q0 - r_2 + (q0 + q1 * u + q2 * u ^ 2 + q3 * u ^ 3 + q4 * u ^ 4) ≤ a + a_2 * u + a_3 * u ^ 2 + a_4 * u ^ 3 + a_5 * u ^ 4
  linear_combination this

def offset (e : ℕ) : ℝ := (2 * side - 1) * dipoles.OFFSET e

theorem compare.spec (h : compare e j p0 p1 p2 p3 p4 base y f rad q0 q1 q2 q3 q4 base' y' f' err r z) (hV : Fits (cells j) V)
    (pos : Under (quart p0 p1 p2 p3 p4) (y + f) rad V (D + E - offset e - base))
    (neg : Hit (quart q0 q1 q2 q3 q4) y' f' V (E - base') err r) : z ≤ max D (-1) := by
  obtain ⟨u, hu, tile, neg⟩ := neg
  --> u : ℝ;  hu : |u| ≤ r;  tile : f' + u ∈ Icc 0 1
  --> neg : E - ↑base' ≤ quart q0 q1 q2 q3 q4 u + V (↑y' + f' + u) + err
  run h
  --> e_in : e < 4194304;  j_in : j < 1048576;  pos_base_in : -256 ≤ base ∧ base < 256;  pos_y_in : y < 384
  --> window_p_base_in : -256 ≤ base' ∧ base' < 256;  window_p_y_in : y' < 384;  h_ok : 0 ≤ rad ∧ 0 ≤ err
  --> s : ℝ;  hs : s = ↑((↑y' - ↑y + 192) % 384) - 192 + (f' - f);  rest : ℝ
  --> hrest : rest = ↑base - ↑base' + (2 * ↑↑side - 1) * dipoles.OFFSET e;  low : ℝ
  --> h_join : if1 j p0 y f q0 q1 q2 q3 q4 y' f' r rest low;  low_3 : ℝ
  --> h_join_2 : if2 p0 p1 p2 p3 p4 rad q0 q1 q2 q3 q4 r s rest low low_3;  d : ℝ;  hd : d ≤ low_3 - err
  --> ⊢ min (max d (-1)) 1 ≤ max D (-1)
  rw [Int.cast_natCast, ← offset] at hrest
  --> hrest : rest = ↑base - ↑base' + offset e
  have far : low ≤ max (D + err) (-1) := by
    run h_join; /-> h_join_2 : if2 p0 p1 p2 p3 p4 rad q0 q1 q2 q3 q4 r s rest (-1) low_3  ⊢ -1 ≤ max (D + err) (-1) -/ exact le_max_right ..
    --> r' : ℝ;  h_apart : apart p0 y f q0 q1 q2 q3 q4 y' f' r j r'
    --> h_join_2 : if2 p0 p1 p2 p3 p4 rad q0 q1 q2 q3 q4 r s rest (min (max (rest + r') (-1)) 1) low_3
    --> ⊢ min (max (rest + r') (-1)) 1 ≤ max (D + err) (-1)
    have := pos 0 (by simpa using h_ok.1)
    --> this : quart p0 p1 p2 p3 p4 0 + V (↑y + f + 0) ≤ D + E - offset e - ↑base
    rw [quart, add_zero] at this
    --> this : p0 + p1 * 0 + p2 * 0 ^ 2 + p3 * 0 ^ 3 + p4 * 0 ^ 4 + V (↑y + f) ≤ D + E - offset e - ↑base
    exact min_le_of_left_le (max_le_max_right _ (by linarith only [this, hrest, neg, h_apart.spec hV hu tile]))
  have near : low_3 ≤ max (D + err) (-1) := by
    run h_join_2; swap; /-> h_if : rad < |s| + r ∨ rest < -2;  hd : d ≤ low - err  ⊢ low ≤ max (D + err) (-1) -/ exact far
    --> h_if : |s| + r ≤ rad ∧ -2 ≤ rest;  r_2 : ℝ;  h_beside : beside p0 p1 p2 p3 p4 q0 q1 q2 q3 q4 r s r_2
    --> low_2 : ℝ;  hlow_2 : low_2 = max low (min rest 2 + r_2);  hd : d ≤ low_2 - err
    --> ⊢ low_2 ≤ max (D + err) (-1)
    have := pos (s + u) (by grw [abs_add_le, hu, h_if.1])
    --> this : quart p0 p1 p2 p3 p4 (s + u) + V (↑y + f + (s + u)) ≤ D + E - offset e - ↑base
    rw [hV.congr (t := y' + f' + u) (y - y' + (y' - y + 192) % 384 - 192) (by omega) (by rw [hs]; push_cast; ring : y + f + (s + u) = _)] at this
    --> this : quart p0 p1 p2 p3 p4 (s + u) + V (↑y' + f' + u) ≤ D + E - offset e - ↑base
    exact hlow_2 ▸ max_le far (le_max_of_le_left (by linarith only [this, hrest, neg, h_beside.spec hu, min_le_left rest 2]))
  refine min_le_of_left_le (max_le (le_max_iff.2 ((le_max_iff.1 near).imp ?_ ?_)) (le_max_right ..)) <;> intro h <;> linarith only [h, hd, h_ok.2]

/-! ### Paths -/

theorem Path.fits (h : Path L j k d0 d1 d2 V) : Fits (cells j) V := by cases h <;> assumption

theorem exists_path [Ok] (hA : auto.OK) (hj : j < n) (h : auto.Reach Tube k j (d0 + 2 ^ 64 * d1 + 2 ^ 128 * d2) V) :
    ∃ V₀, ∀ ⦃L⦄, L V₀ → Path L j k d0 d1 d2 V := by
  induction k generalizing j d0 d1 d2 V with have fits : Fits (cells j) V := tube_eq hj ▸ h.tube hA (tubes_ok hA) hj
  --> h : auto.Reach Tube 0 j (d0 + 2 ^ 64 * d1 + 2 ^ 128 * d2) V;  fits : Fits (cells j) V
  --> ⊢ ∃ V₀, ∀ ⦃L : (ℝ → ℝ) → Prop⦄, L V₀ → Path L j 0 d0 d1 d2 V
  | zero => exact ⟨V, fun _ => .nil fits⟩
  | succ k ih =>
    --> ih : ∀ {V : ℝ → ℝ} {j d0 d1 d2 : ℕ}, j < n → auto.Reach Tube k j (d0 + 2 ^ 64 * d1 + 2 ^ 128 * d2) V → ∃ V₀, ∀ ⦃L : (ℝ → ℝ) → Prop⦄, L V₀ → Path L j k d0 d1 d2 V
    --> h : auto.Reach Tube (k + 1) j (d0 + 2 ^ 64 * d1 + 2 ^ 128 * d2) V;  fits : Fits (cells j) V
    --> ⊢ ∃ V₀, ∀ ⦃L : (ℝ → ℝ) → Prop⦄, L V₀ → Path L j (k + 1) d0 d1 d2 V
    obtain ⟨lt, V, hV, rfl⟩ := h
    --> lt : auto.first j + (d0 + 2 ^ 64 * d1 + 2 ^ 128 * d2) % 16 < auto.first (j + 1)
    --> hV : auto.Reach Tube k (auto.src (auto.first j + (d0 + 2 ^ 64 * d1 + 2 ^ 128 * d2) % 16)) ((d0 + 2 ^ 64 * d1 + 2 ^ 128 * d2) / 16) V
    --> fits : Fits (cells j) (auto.step (auto.first j + (d0 + 2 ^ 64 * d1 + 2 ^ 128 * d2) % 16) V)
    --> ⊢ ∃ V₀, ∀ ⦃L : (ℝ → ℝ) → Prop⦄, L V₀ → Path L j (k + 1) d0 d1 d2 (auto.step (auto.first j + (d0 + 2 ^ 64 * d1 + 2 ^ 128 * d2) % 16) V)
    rw [show (d0 + 2 ^ 64 * d1 + 2 ^ 128 * d2) % 16 = d0 % 16 by omega] at *
    --> lt : auto.first j + d0 % 16 < auto.first (j + 1)
    --> hV : auto.Reach Tube k (auto.src (auto.first j + d0 % 16)) ((d0 + 2 ^ 64 * d1 + 2 ^ 128 * d2) / 16) V
    --> fits : Fits (cells j) (auto.step (auto.first j + d0 % 16) V)
    --> ⊢ ∃ V₀, ∀ ⦃L : (ℝ → ℝ) → Prop⦄, L V₀ → Path L j (k + 1) d0 d1 d2 (auto.step (auto.first j + d0 % 16) V)
    have he := ((hA.into j hj _).1 ⟨by omega, lt⟩).1
    --> he : auto.first j + d0 % 16 < 3 * auto.n
    have hj := hA.src_lt _ he
    --> hj : auto.src (auto.first j + d0 % 16) < auto.n
    refine (ih hj (by convert hV using 1; omega)).imp fun _ h _ last => .cons fits rfl (fun x hx t ht _ => ?_) (h last)
    --> h : ∀ ⦃L : (ℝ → ℝ) → Prop⦄, L x✝² → Path L (auto.src (auto.first j + d0 % 16)) k (d0 / 16 + d1 % 16 * 1152921504606846976) (d1 / 16 + d2 % 16 * 1152921504606846976) (d2 / 16) V
    --> x✝¹ : (ℝ → ℝ) → Prop;  last : x✝¹ x✝²;  x : ℕ;  hx : x < 384;  t : ℝ
    --> ht : t ∈ Icc (↑x * ↑1) (↑x * ↑1 + ↑1);  x✝ : ℝ
    --> ⊢ Attains (look 0 (sym (auto.first j + d0 % 16)) V) t x✝ → In x✝ (PRE.PRE_start (auto.first j + d0 % 16) x) (PRE.PRE_span (auto.first j + d0 % 16) x) (PRE.PRE_head (auto.first j + d0 % 16) x) (PRE.PRE_tail (auto.first j + d0 % 16) x)
    exact pre_ok (y := x) hA he (hV.tube hA (tubes_ok hA) hj) (by omega) (by simpa using ht)

theorem exists_arc (pre : image.Pre g V 1 y' J0 J1 J2 J3) (h : arcs.ends J0 J1 J2 J3 K0 K1 K2 K3) (hV : Nice V) (hu : u ∈ Icc 0 1) (hy : y' = y % 384) :
    ∃ s, Attains (look 0 g V) (y + u) s ∧ (s ∈ Icc (K0 / 1024 : ℝ) (K1 / 1024) ∨ K1 < K3 ∧ s ∈ Icc (K2 / 1024 : ℝ) (K3 / 1024)) :=
  have ⟨_, hs⟩ := (hV.look 0 g).exists_attains (y + u)
  have ⟨m, hm⟩ := (pre.mem_turn (y := y) hV (by omega) (by simpa) hs).arcs h
  ⟨_, IsMaxAt.turn hs (nice_cs_sub _) (hV.look ..) m, hm⟩

/-! ### The first site -/

def left (e pushed : ℕ) : ℝ → ℝ := if pushed ≠ 0 then bond (look 0 (sym e) (U (src e))) else U (tgt e)

def atom (e pushed : ℕ) (x : ℝ) : ℝ := if pushed ≠ 0 then U (src e) (act (sym e) x) else U (tgt e) x

/-- The atom is at most this, with equality at the optimum. -/
def roof (pushed : ℕ) (W : ℝ → ℝ) (E x : ℝ) : ℝ := E - if pushed ≠ 0 then look 0 0 (bond W) x else W x

theorem atom_eq (h : atom_of e pushed j g) (hA : auto.OK) (he : e < 3 * n) : j < n ∧ ∀ x, U j (act g x) = atom e pushed x := by
  run h
  --> h_if : pushed ≠ 0  ⊢ src e < n ∧ ∀ (x : ℝ), U (src e) (act (sym e) x) = atom e pushed x
  exacts [⟨hA.src_lt e he, fun _ => (if_pos h_if).symm⟩, ⟨hA.tgt_lt e he, by simp [atom, act, h_if]⟩]

theorem nice_left [Ok] (hA : auto.OK) (he : e < 3 * n) : Nice (left e pushed) := by
  unfold left; split_ifs
  --> h✝ : pushed ≠ 0  ⊢ Nice (bond (look 0 (sym e) (U (src e))))
  exacts [((isAtom (hA.src_lt e he)).nice.look ..).bond, (isAtom (hA.tgt_lt e he)).nice]

theorem atom_le [Ok] (hA : auto.OK) (he : e < 3 * n) (hW : Nice W) (x : ℝ) : atom e pushed x ≤ roof pushed W (F (left e pushed) W) x := by
  have le := le_F (nice_left (pushed := pushed) hA he) hW
  --> le : ∀ (t : ℝ), left e pushed t + W t ≤ F (left e pushed) W
  simp only [atom, roof, left, le_sub_iff_add_le] at le ⊢
  --> le : ∀ (t : ℝ), (if pushed ≠ 0 then bond (look 0 (sym e) (U (src e))) else U (tgt e)) t + W t ≤ F (if pushed ≠ 0 then bond (look 0 (sym e) (U (src e))) else U (tgt e)) W
  --> ⊢ ((if pushed ≠ 0 then U (src e) (act (sym e) x) else U (tgt e) x) + if pushed ≠ 0 then look 0 0 (bond W) x else W x) ≤ F (if pushed ≠ 0 then bond (look 0 (sym e) (U (src e))) else U (tgt e)) W
  split_ifs at le ⊢; swap; /-> h✝ : ¬pushed ≠ 0;  le : ∀ (t : ℝ), U (tgt e) t + W t ≤ F (U (tgt e)) W  ⊢ U (tgt e) x + W x ≤ F (U (tgt e)) W -/ exact le x
  --> h✝ : pushed ≠ 0
  --> le : ∀ (t : ℝ), bond (look 0 (sym e) (U (src e))) t + W t ≤ F (bond (look 0 (sym e) (U (src e)))) W
  --> ⊢ U (src e) (act (sym e) x) + look 0 0 (bond W) x ≤ F (bond (look 0 (sym e) (U (src e)))) W
  obtain ⟨t, ht⟩ := bond_attained hW x
  --> t : ℝ;  ht : bond W x = W t + cs (x - t)
  grw [← le t, ← le_bond ((isAtom (j := src e) (hA.src_lt e he)).nice.look ..) x, look, look, show act 0 x = x by simp [act], ht, cs_sub_comm t]
  --> ⊢ U (src e) (act (sym e) x) + (cs (x - 128 * ↑0) + (W t + cs (x - t))) ≤ cs (x - 128 * ↑0) + U (src e) (act (sym e) x) + cs (x - t) + W t
  exact le_of_eq (by ring)

theorem valid_roof [Ok] {i Y A B} (h : place i g Y off len X g' A B) (ha : atom_of e pushed j g) (hA : auto.OK) (he : e < 3 * n) (hW : Nice W)
    (i0 : 3 * bptr j ≤ i) (i1 : i < 3 * bptr (j + 1)) : Valid off len X g' (roof pushed W (F (left e pushed) W)) := fun x hx =>
  have ⟨hj, eq⟩ := atom_eq ha hA he
  ((h.valid hj i0 i1 x hx).trans_eq (eq x)).trans (atom_le hA he hW x)

theorem atom_top [Ok] (hA : auto.OK) (he : e < 3 * n) (ne : pushed ≠ 0) (best : IsMaxAt (left e pushed) W t)
    (hx : Attains (look 0 (sym e) (U (src e))) t x) : Attains W x t ∧ atom e pushed x = roof pushed W (F (left e pushed) W) x := by
  simp only [atom, roof, left, if_pos ne] at best ⊢
  --> best : IsMaxAt (bond (look 0 (sym e) (U (src e)))) W t
  --> ⊢ Attains W x t ∧ U (src e) (act (sym e) x) = F (bond (look 0 (sym e) (U (src e)))) W - look 0 0 (bond W) x
  have ht : Attains W x t := fun s => by linarith [best s, hx.eq, le_bond ((isAtom (j := src e) (hA.src_lt e he)).nice.look 0 (sym e)) x s]
  rw [best.F_eq, hx.eq, look, look, show act 0 x = x by simp [act], ht.eq, cs_sub_comm t]
  --> ⊢ Attains W x t ∧ U (src e) (act (sym e) x) = cs (x - 128 * ↑0) + U (src e) (act (sym e) x) + cs (x - t) + W t - (cs (x - 128 * ↑0) + (W t + cs (x - t)))
  exact ⟨ht, by ring⟩

theorem under_source (h : expand off len X g c rad q0 q1 q2 q3 q4 q5) (valid : Valid off len X g fun x => E - W x) (y : ℝ) :
    Under (fun u => source off X g (c + u)) (y + (c - y)) rad W (E - (0 : ℤ)) := fun u hu => by
  --> ⊢ (fun u => source off X g (c + u)) u + W (y + (c - y) + u) ≤ E - ↑0
  simpa [le_sub_iff_add_le] using h.le valid hu

/-! ### The search, proved for both copies at once. The specifications are in continuation style, to share their many arguments. -/

def Leaf (D E : ℝ) (m : ℕ) (leaf : ℕ → ℝ → ℝ → ℝ → ℝ → ℝ → ℤ → ℕ → ℝ → ℝ → ℝ → ℝ → ℕ → ℕ → ℕ → ℕ → Prop) (V : ℝ → ℝ) : Prop :=
  ∀ ⦃j q0 q1 q2 q3 q4 base y f rad err r o w o' w'⦄, leaf j q0 q1 q2 q3 q4 base y f rad err r o w o' w' → Fits (cells j) V →
    Under (quart q0 q1 q2 q3 q4) (y + f) rad V (E - base) → Improves m D (Hit (quart q0 q1 q2 q3 q4) y f V (E - base) err r) o o'

abbrev Spec (α : Type) := (D E : ℝ) → (e pushed m : ℕ) → (L : (ℝ → ℝ) → Prop) → α

section
variable {α β : Type} (D E : ℝ) (P : Spec α) (Q : Spec β) (e pushed m : ℕ)

abbrev inner (p0 p1 p2 p3 p4 base y f rad err r) := P D E e pushed m (Leaf D E m (inner_leaf e m p0 p1 p2 p3 p4 base y f rad err r))

abbrev outer (e' a g j k d0 d1 d2 J0 J1 J2 J3) := P D E e pushed m (Leaf D E m fun _ => outer_leaf e pushed m e' a g j k d0 d1 d2 J0 J1 J2 J3)

abbrev inner₃ (closed : _ → _ → _ → Prop) := closed (inner D E P · 0) (inner D E P · 0) (inner D E Q · 0)

abbrev outer₃ (closed : _ → _ → _ → Prop) := closed (outer D E P) (outer D E P) (outer D E Q)

end

abbrev inTile (D E : ℝ) (_ _ m : ℕ) (L j k d0 d1 d2 q0 q1 q2 q3 q4) (base : ℤ) (y : ℕ) (f rad err r : ℝ) (o _ o' _ : ℕ) :=
  ∀ V, Path L j k d0 d1 d2 V → Under (quart q0 q1 q2 q3 q4) (y + f) rad V (E - base) →
    Improves m D (Hit (quart q0 q1 q2 q3 q4) y f V (E - base) err r) o o'

abbrev inBox (D E : ℝ) (_ _ m : ℕ) (L a g j k d0 d1 d2 q0 q1 q2 q3 q4) (base : ℤ) (y : ℕ) (f rad err u0 u1 t0 t1 : ℝ) (o _ o' _ : ℕ) :=
  ∀ V, Path L j k d0 d1 d2 V → Under (quart q0 q1 q2 q3 q4) (y + f) rad (bond (look a g V)) (E - base) →
    Improves m D (∃ u t, (u ∈ Icc u0 u1 ∧ t ∈ Icc t0 t1) ∧ Attains (look a g V) (y + f + u) t ∧
      E - base ≤ quart q0 q1 q2 q3 q4 u + bond (look a g V) (y + f + u) + err) o o'

abbrev Top (φ : ℝ → ℝ) (pushed W E) (x0 x1 t0 t1 : ℝ) :=
  ∃ x ∈ Icc x0 x1, φ x = roof pushed W E x ∧ (pushed ≠ 0 → ∃ t ∈ Icc t0 t1, Attains W x t)

abbrev inSource (D E : ℝ) (_ pushed m : ℕ) (L a g j k d0 d1 d2 off len X g' x0 x1 t0 t1) (o _ o' _ : ℕ) :=
  ∀ V, Path L j k d0 d1 d2 V → Valid off len X g' (roof pushed (look a g V) E) →
    Improves m D (Top (source off X g') pushed (look a g V) E x0 x1 t0 t1) o o'

theorem split.spec (D E) : inner₃ D E inBox inTile split.closed ∧ outer₃ D E inBox inTile split_2.closed := by
  refine ⟨fun h V path under => ?_, fun h V path under => ?_⟩ <;> run h
  --> job_call_e✝ job_call_mode✝ : ℕ;  job_goal0_p_base✝ : ℤ
  --> job_goal0_p_y✝ site_a✝ site_g✝ site_j✝ site_k✝ site_p0✝ site_p1✝ site_p2✝ : ℕ;  p_base✝ : ℤ
  --> p_y✝ tally_value✝ tally_work✝ : ℕ;  V : ℝ → ℝ
  --> path : Path (Leaf D E job_call_mode✝ (inner_leaf job_call_e✝ job_call_mode✝ job_goal0_p_q0✝ job_goal0_p_q1✝ job_goal0_p_q2✝ job_goal0_p_q3✝ job_goal0_p_q4✝ job_goal0_p_base✝ job_goal0_p_y✝ job_goal0_p_f✝ job_goal0_p_rad✝ job_goal0_err✝ job_goal0_r✝)) site_j✝ site_k✝ site_p0✝ site_p1✝ site_p2✝ V
  --> under : Under (quart p_q0✝ p_q1✝ p_q2✝ p_q3✝ p_q4✝) (↑p_y✝ + p_f✝) p_rad✝ (bond (look site_a✝ site_g✝ V)) (E - ↑p_base✝)
  --> job_call_e_in : job_call_e✝ < 4194304;  job_call_mode_in : job_call_mode✝ < 4
  --> job_goal0_p_base_in : -256 ≤ job_goal0_p_base✝ ∧ job_goal0_p_base✝ < 256
  --> job_goal0_p_y_in : job_goal0_p_y✝ < 384;  site_a_in : site_a✝ < 3;  site_g_in : site_g✝ < 6
  --> site_j_in : site_j✝ < 1048576;  site_k_in : site_k✝ < 49
  --> site_p0_in : site_p0✝ < 18446744073709551616;  site_p1_in : site_p1✝ < 18446744073709551616
  --> site_p2_in : site_p2✝ < 18446744073709551616;  p_base_in : -256 ≤ p_base✝ ∧ p_base✝ < 256
  --> p_y_in : p_y✝ < 384;  tally_value_in : tally_value✝ < 1152921504606846976
  --> tally_work_in : tally_work✝ < 8;  us0_lo us0_hi ts0_lo ts0_hi us1_lo us1_hi ts1_lo ts1_hi : ℝ
  --> h_halves : halves us_lo✝ us_hi✝ ts_lo✝ ts_hi✝ us0_lo us0_hi ts0_lo ts0_hi us1_lo us1_hi ts1_lo ts1_hi
  --> g work : ℕ;  hwork : work = tally_work✝ + g;  work_in : work < 8;  too_much_work : work < 7
  --> r_value r_work : ℕ
  --> h_visit : inner D E inBox job_call_e✝ 0 job_call_mode✝ job_goal0_p_q0✝ job_goal0_p_q1✝ job_goal0_p_q2✝ job_goal0_p_q3✝ job_goal0_p_q4✝ job_goal0_p_base✝ job_goal0_p_y✝ job_goal0_p_f✝ job_goal0_p_rad✝ job_goal0_err✝ job_goal0_r✝ site_a✝ site_g✝ site_j✝ site_k✝ site_p0✝ site_p1✝ site_p2✝ p_q0✝ p_q1✝ p_q2✝ p_q3✝ p_q4✝ p_base✝ p_y✝ p_f✝ p_rad✝ err✝ us0_lo us0_hi ts0_lo ts0_hi tally_value✝ work r_value r_work
  --> r_value_in : r_value < 1152921504606846976;  r_work_in : r_work < 8;  r_value_2 r_work_2 : ℕ
  --> h_visit_2 : inner D E inBox job_call_e✝ 0 job_call_mode✝ job_goal0_p_q0✝ job_goal0_p_q1✝ job_goal0_p_q2✝ job_goal0_p_q3✝ job_goal0_p_q4✝ job_goal0_p_base✝ job_goal0_p_y✝ job_goal0_p_f✝ job_goal0_p_rad✝ job_goal0_err✝ job_goal0_r✝ site_a✝ site_g✝ site_j✝ site_k✝ site_p0✝ site_p1✝ site_p2✝ p_q0✝ p_q1✝ p_q2✝ p_q3✝ p_q4✝ p_base✝ p_y✝ p_f✝ p_rad✝ err✝ us1_lo us1_hi ts1_lo ts1_hi r_value r_work r_value_2 r_work_2
  --> r_value_2_in : r_value_2 < 1152921504606846976;  r_work_2_in : r_work_2 < 8
  --> ⊢ Improves job_call_mode✝ D (∃ u t, (u ∈ Icc us_lo✝ us_hi✝ ∧ t ∈ Icc ts_lo✝ ts_hi✝) ∧ Attains (look site_a✝ site_g✝ V) (↑p_y✝ + p_f✝ + u) t ∧ E - ↑p_base✝ ≤ quart p_q0✝ p_q1✝ p_q2✝ p_q3✝ p_q4✝ u + bond (look site_a✝ site_g✝ V) (↑p_y✝ + p_f✝ + u) + err✝) tally_value✝ r_value_2
  all_goals exact (h_visit V path under).seq (h_visit_2 V path under) fun ⟨u, t, box, h⟩ => (h_halves.spec box.1 box.2).imp (⟨u, t, ·, h⟩) (⟨u, t, ·, h⟩)

variable [Ok]

theorem visit.spec (D E) : inner₃ D E inBox inTile visit.closed ∧ outer₃ D E inBox inTile visit_2.closed := by
  refine ⟨fun h V path under => ?_, fun h V path under => ?_⟩
  --> job_call_e✝ job_call_mode✝ : ℕ;  job_goal0_p_base✝ : ℤ
  --> job_goal0_p_y✝ site_a✝ site_g✝ site_j✝ site_k✝ site_p0✝ site_p1✝ site_p2✝ : ℕ;  p_base✝ : ℤ
  --> p_y✝ tally_value✝ tally_work✝ out_value✝ out_work✝ : ℕ;  V : ℝ → ℝ
  --> path : Path (Leaf D E job_call_mode✝ (inner_leaf job_call_e✝ job_call_mode✝ job_goal0_p_q0✝ job_goal0_p_q1✝ job_goal0_p_q2✝ job_goal0_p_q3✝ job_goal0_p_q4✝ job_goal0_p_base✝ job_goal0_p_y✝ job_goal0_p_f✝ job_goal0_p_rad✝ job_goal0_err✝ job_goal0_r✝)) site_j✝ site_k✝ site_p0✝ site_p1✝ site_p2✝ V
  --> under : Under (quart p_q0✝ p_q1✝ p_q2✝ p_q3✝ p_q4✝) (↑p_y✝ + p_f✝) p_rad✝ (bond (look site_a✝ site_g✝ V)) (E - ↑p_base✝)
  --> ⊢ Improves job_call_mode✝ D (∃ u t, (u ∈ Icc us_lo✝ us_hi✝ ∧ t ∈ Icc ts_lo✝ ts_hi✝) ∧ Attains (look site_a✝ site_g✝ V) (↑p_y✝ + p_f✝ + u) t ∧ E - ↑p_base✝ ≤ quart p_q0✝ p_q1✝ p_q2✝ p_q3✝ p_q4✝ u + bond (look site_a✝ site_g✝ V) (↑p_y✝ + p_f✝ + u) + err✝) tally_value✝ out_value✝
  all_goals
    run h; exact .skip (absurd · h_if.1); exact h_split V path under
    · exact .skip fun _ ⟨u, t, box, best, tight⟩ => (h_narrow.spec site_g_in path.fits best ⟨under, tight⟩ box).1 h_if
    all_goals subst hus_lo_2 hus_hi_2 hts_lo_2 hts_hi_2
    on_goal 2 =>
      subst hbond0 hbond1 hru hrv
      refine (h_onward V path (h_arrive.under site_g_in path.fits.toNice (h_widest.form h_push) (under.push h_shift (path.fits.look ..).1 h_widest))).mono
        fun ⟨u, t, box, best, tight⟩ => ?_
      replace box := (h_narrow.spec site_g_in path.fits best ⟨under, tight⟩ box).2
      have hv := abs_le_radius box.2 (y + h)
      refine ⟨_, abs_reflect _ hv, h_arrive.tile (by simpa using mem_tile h_nat hy h_if_2 box.2),
        h_arrive.tight site_g_in path.fits.toNice (h_widest.form h_push) hv ?_⟩
      linarith only [Tight.bond h_shift ⟨under, tight⟩ best (y + h), h_loss.spec h_linearise q0 (abs_le_radius box.1 s) hv]
    on_goal 2 => rename' h_visit => h_split
    all_goals exact (h_split V path under).mono fun ⟨u, t, box, h⟩ => ⟨u, t, (h_narrow.spec site_g_in path.fits h.1 ⟨under, h.2⟩ box).2, h⟩

omit [Ok] in
theorem onward.spec (D E) : inner₃ D E inBox inTile onward.closed ∧ outer₃ D E inBox inTile onward_2.closed := by
  refine ⟨fun h V path under => ?_, fun h V path under => ?_⟩
  --> job_call_e✝ job_call_mode✝ : ℕ;  job_goal0_p_base✝ : ℤ
  --> job_goal0_p_y✝ site_j✝ site_k✝ site_p0✝ site_p1✝ site_p2✝ : ℕ;  window_p_base✝ : ℤ
  --> window_p_y✝ tally_value✝ tally_work✝ out_value✝ out_work✝ : ℕ;  V : ℝ → ℝ
  --> path : Path (Leaf D E job_call_mode✝ (inner_leaf job_call_e✝ job_call_mode✝ job_goal0_p_q0✝ job_goal0_p_q1✝ job_goal0_p_q2✝ job_goal0_p_q3✝ job_goal0_p_q4✝ job_goal0_p_base✝ job_goal0_p_y✝ job_goal0_p_f✝ job_goal0_p_rad✝ job_goal0_err✝ job_goal0_r✝)) site_j✝ site_k✝ site_p0✝ site_p1✝ site_p2✝ V
  --> under : Under (quart window_p_q0✝ window_p_q1✝ window_p_q2✝ window_p_q3✝ window_p_q4✝) (↑window_p_y✝ + window_p_f✝) window_p_rad✝ V (E - ↑window_p_base✝)
  --> ⊢ Improves job_call_mode✝ D (Hit (quart window_p_q0✝ window_p_q1✝ window_p_q2✝ window_p_q3✝ window_p_q4✝) (↑window_p_y✝) window_p_f✝ V (E - ↑window_p_base✝) window_err✝ window_r✝) tally_value✝ out_value✝
  all_goals
    run h <;> subst_vars <;> obtain ⟨fits, last⟩ | ⟨-, rfl, pre, path⟩ := path <;> try contradiction
    · exact last ‹_› fits under
    on_goal 1 => apply (h_visit _ path under).seq (h_visit_2 _ path under)
    on_goal 2 => apply (h_visit _ path under).mono
    all_goals
      rintro ⟨u, hu, tile, tight⟩
      obtain ⟨t, best, arc⟩ := exists_arc (pre _ window_p_y_in) h_ends path.fits.toNice tile (Nat.mod_eq_of_lt window_p_y_in).symm
      rw [← add_assoc] at best
    · refine arc.imp (fun ht => ?_) fun ⟨_, ht⟩ => ?_ <;> exact ⟨u, t, ⟨abs_le.1 hu, ht⟩, best, tight⟩
    · exact ⟨u, t, ⟨abs_le.1 hu, arc.resolve_right (·.1.not_ge h_if_2)⟩, best, tight⟩

theorem begin.spec (D E) : begin.closed (inner D E inSource) ∧ begin_2.closed (outer D E inSource) := by
  have split := split.spec D E; have visit := visit.spec D E; have onward := onward.spec D E
  --> split : inner₃ D E inBox inTile solver.split.closed ∧ outer₃ D E inBox inTile split_2.closed
  --> visit : inner₃ D E inBox inTile solver.visit.closed ∧ outer₃ D E inBox inTile visit_2.closed
  --> onward : inner₃ D E inBox inTile solver.onward.closed ∧ outer₃ D E inBox inTile onward_2.closed
  refine ⟨fun h V path valid => ?_, fun h V path valid => ?_⟩
  on_goal 2 => replace split := split.symm; replace visit := visit.symm; replace onward := onward.symm
  --> job_call_e✝ job_call_pushed✝ job_call_mode✝ : ℕ;  job_goal0_p_base✝ : ℤ
  --> job_goal0_p_y✝ site_a✝ site_g✝ site_j✝ site_k✝ site_p0✝ site_p1✝ site_p2✝ source_off✝ source_len✝ : ℕ
  --> source_origin✝ : ℤ;  source_g✝ tally_value✝ tally_work✝ out_value✝ out_work✝ : ℕ;  V : ℝ → ℝ
  --> path : Path (Leaf D E job_call_mode✝ (inner_leaf job_call_e✝ job_call_mode✝ job_goal0_p_q0✝ job_goal0_p_q1✝ job_goal0_p_q2✝ job_goal0_p_q3✝ job_goal0_p_q4✝ job_goal0_p_base✝ job_goal0_p_y✝ job_goal0_p_f✝ job_goal0_p_rad✝ job_goal0_err✝ job_goal0_r✝)) site_j✝ site_k✝ site_p0✝ site_p1✝ site_p2✝ V
  --> valid : Valid source_off✝ source_len✝ source_origin✝ source_g✝ (roof job_call_pushed✝ (look site_a✝ site_g✝ V) E)
  --> ⊢ Improves job_call_mode✝ D (Top (source source_off✝ source_origin✝ source_g✝) job_call_pushed✝ (look site_a✝ site_g✝ V) E xs_lo✝ xs_hi✝ ts_lo✝ ts_hi✝) tally_value✝ out_value✝
  all_goals
    run h; exact .skip (absurd · h_if.1)
    iterate 2 exact (h_begin V path valid).seq (h_begin_2 V path valid) fun ⟨x, hx, h⟩ => (Icc_subset_Icc_union_Icc hx).imp (⟨x, ·, h⟩) (⟨x, ·, h⟩)
    on_goal 1 => have nice {a g} := (path.fits.look a g).1.bond; have site_g_in : 0 < 6 := by decide
    on_goal 2 => have nice := path.fits.toNice; rename' h_onward => h_visit
    all_goals
      unfold Top roof at *
      simp only [h_if, ne_eq, not_true, not_false_eq_true, reduceIte] at hr0 hr1 valid ⊢
      subst hr_2 hr hr0 hr1
      refine (h_visit _ _ _ split.1 visit.1 onward.1 V path (h_arrive.under site_g_in nice (fun _ => h_expand.spec) (under_source h_expand valid y))).mono
        fun ⟨x, hx, top, best⟩ => ?_
      have hu := abs_le_radius hx c
    · obtain ⟨t, ht, best⟩ := best trivial
      obtain ⟨m, hm⟩ := h_arrive.turn site_g_in (x - c)
      exact ⟨_, t, ⟨abs_le.1 (abs_reflect 0 hu), ht⟩, by rw [hm]; simpa [act] using best.turn (path.fits.look ..).1 m 0,
        h_arrive.tight site_g_in nice (fun _ => h_expand.spec) hu (by simp [top])⟩
    · exact ⟨_, abs_reflect _ hu, h_arrive.tile (by simpa using mem_tile h_nat hy one_tile hx),
        h_arrive.tight site_g_in nice (fun _ => h_expand.spec) hu (by simp [top])⟩

abbrev Both {α} (D E) (R₁ : _) (R₂ : _) (e pushed m : ℕ) (P : ((ℝ → ℝ) → Prop) → α → Prop) :=
  (∀ {p0 p1 p2 p3 p4 base y f rad err r}, P (Leaf D E m (inner_leaf e m p0 p1 p2 p3 p4 base y f rad err r))
    ((R₁ : ℕ → ℕ → ℕ → ℝ → ℝ → ℝ → ℝ → ℝ → ℤ → ℕ → ℝ → ℝ → ℝ → ℝ → α) e pushed m p0 p1 p2 p3 p4 base y f rad err r)) ∧
  ∀ {e' a g j k d0 d1 d2 J0 J1 J2 J3}, P (Leaf D E m fun _ => outer_leaf e pushed m e' a g j k d0 d1 d2 J0 J1 J2 J3)
    ((R₂ : (_ _ _ _ _ _ _ _ _ _ _ _ _ _ _ : ℕ) → α) e pushed m e' a g j k d0 d1 d2 J0 J1 J2 J3)

section
variable (hA : auto.OK) (he : e < 3 * n) (D pushed m a g j k d0 d1 d2 V)
include hA he

theorem in_atom.spec : Both D (F (left e pushed) (look a g V)) in_atom in_atom_2 e pushed m fun L R =>
    ∀ {x0 x1 t0 t1 o w o' w'}, R a g j k d0 d1 d2 x0 x1 t0 t1 o w o' w' → Path L j k d0 d1 d2 V →
    Improves m D (Top (atom e pushed) pushed (look a g V) (F (left e pushed) (look a g V)) x0 x1 t0 t1) o o' := by
  have begin := begin.spec D (F (left e pushed) (look a g V))
  --> begin : solver.begin.closed (inner D (F (left e pushed) (look a g V)) inSource) ∧ begin_2.closed (outer D (F (left e pushed) (look a g V)) inSource)
  refine ⟨fun h path => ?_, fun h path => ?_⟩
  on_goal 2 => replace begin := begin.symm
  --> base✝ : ℤ
  --> h : in_atom e pushed m p0✝ p1✝ p2✝ p3✝ p4✝ base✝ y✝ f✝ rad✝ err✝ r✝ a g j k d0 d1 d2 x0✝ x1✝ t0✝ t1✝ o✝ w✝ o'✝ w'✝
  --> path : Path (Leaf D (F (left e pushed) (look a g V)) m (inner_leaf e m p0✝ p1✝ p2✝ p3✝ p4✝ base✝ y✝ f✝ rad✝ err✝ r✝)) j k d0 d1 d2 V
  --> ⊢ Improves m D (Top (atom e pushed) pushed (look a g V) (F (left e pushed) (look a g V)) x0✝ x1✝ t0✝ t1✝) o✝ o'✝
  all_goals
    run h
    obtain ⟨hj, eq⟩ := atom_eq h_atom_of hA he
    rintro (old | ⟨least, x, hx, top, best⟩)
    · run h_loop fun _ o _ => Below o (max D (-1))
      on_goal 2 => run h_join
      exacts [old, h_begin _ begin.1 V path (valid_roof h_place h_atom_of hA he (path.fits.look ..).1 (by omega) (by omega)) (.inl inv), inv, inv]
    obtain ⟨i, i0, i1, hit⟩ := place.complete hj g' hx h_ok
    run h_loop fun i' o _ => i < i' → Below o (max D (-1))
    · omega
    on_goal 2 => exact inv (by omega)
    run h_join
    · refine fun lt => h_begin _ begin.1 V path (valid_roof h_place h_atom_of hA he (path.fits.look ..).1 (by omega) (by omega))
        ((Nat.lt_succ_iff_lt_or_eq.1 lt).imp inv fun h => ?_)
      obtain ⟨range, value⟩ := hit (h ▸ h_place)
      exact ⟨least, x, ⟨max_le hx.1 range.1, le_min hx.2 range.2⟩, by rw [value, eq, top], best⟩
    rintro (_ | old)
    exacts [(h_if_2.not_ge (hx.1.trans (hit h_place).1.2)).elim, inv old]

theorem on_tile.spec : Both D (F (left e pushed) (look a g V)) on_tile on_tile_2 e pushed m fun L R =>
    ∀ {y t0 t1 o w o' w'}, R a g j k d0 d1 d2 y t0 t1 o w o' w' → Path L j k d0 d1 d2 V →
    Improves m D (∃ u ∈ Icc (0 : ℝ) 1, y + u ∈ Icc t0 t1 ∧ IsMaxAt (left e pushed) (look a g V) (y + u)) o o' := by
  have one := in_atom.spec V a g j k d0 d1 d2 m pushed D hA he
  --> one : Both D (F (left e pushed) (look a g V)) in_atom in_atom_2 e pushed m fun L R => ∀ {x0 x1 t0 t1 : ℝ} {o w o' w' : ℕ}, R a g j k d0 d1 d2 x0 x1 t0 t1 o w o' w' → Path L j k d0 d1 d2 V → Improves m D (Top (atom e pushed) pushed (look a g V) (F (left e pushed) (look a g V)) x0 x1 t0 t1) o o'
  refine ⟨fun h path => ?_, fun h path => ?_⟩
  on_goal 2 => replace one := one.symm
  --> base✝ : ℤ
  --> h : on_tile e pushed m p0✝ p1✝ p2✝ p3✝ p4✝ base✝ y✝¹ f✝ rad✝ err✝ r✝ a g j k d0 d1 d2 y✝ t0✝ t1✝ o✝ w✝ o'✝ w'✝
  --> path : Path (Leaf D (F (left e pushed) (look a g V)) m (inner_leaf e m p0✝ p1✝ p2✝ p3✝ p4✝ base✝ y✝¹ f✝ rad✝ err✝ r✝)) j k d0 d1 d2 V
  --> ⊢ Improves m D (∃ u ∈ Icc 0 1, ↑y✝ + u ∈ Icc t0✝ t1✝ ∧ IsMaxAt (left e pushed) (look a g V) (↑y✝ + u)) o✝ o'✝
  all_goals
    run h
    · exact (one.1 h_in_atom path).mono fun ⟨_, _, ht, best⟩ => ⟨_, ht, by rw [best.F_eq]; simp [atom, roof, left, h_if]⟩
    on_goal 1 => apply (one.1 h_in_atom path).seq (one.1 h_in_atom_2 path)
    on_goal 2 => apply (one.1 h_in_atom path).mono
    all_goals
      rintro ⟨u, hu, ht, best⟩; subst_vars
      obtain ⟨x, hx, arc⟩ := exists_arc (finds_atom hA he _ (by omega)) h_ends (isAtom (hA.src_lt e he)).nice hu rfl
      obtain ⟨best, top⟩ := atom_top hA he h_if best hx
    · refine arc.imp (fun hx => ?_) fun ⟨_, hx⟩ => ?_ <;> exact ⟨x, hx, top, fun _ => ⟨_, ht, best⟩⟩
    · exact ⟨x, arc.resolve_right (·.1.not_ge h_if_2), top, fun _ => ⟨_, ht, best⟩⟩

theorem in_set.spec : Both D (F (left e pushed) (look a g V)) in_set in_set_2 e pushed m fun L R =>
    ∀ {K0 K1 K2 K3 o}, R a g j k d0 d1 d2 K0 K1 K2 K3 o → Path L j k d0 d1 d2 V →
    (m = 0 → ∀ t, IsMaxAt (left e pushed) (look a g V) t → In t K0 K1 K2 K3) → Below o (max D (-1)) := by
  have one := on_tile.spec V a g j k d0 d1 d2 m pushed D hA he
  --> one : Both D (F (left e pushed) (look a g V)) on_tile on_tile_2 e pushed m fun L R => ∀ {y : ℕ} {t0 t1 : ℝ} {o w o' w' : ℕ}, R a g j k d0 d1 d2 y t0 t1 o w o' w' → Path L j k d0 d1 d2 V → Improves m D (∃ u ∈ Icc 0 1, ↑y + u ∈ Icc t0 t1 ∧ IsMaxAt (left e pushed) (look a g V) (↑y + u)) o o'
  refine ⟨fun {_ _ _ _ _ _ _ _ _ _ _ K0 K1 K2 K3 _} h path hJ => ?_, fun {_ _ _ _ _ _ _ _ _ _ _ _ K0 K1 K2 K3 _} h path hJ => ?_⟩
  on_goal 2 => replace one := one.symm
  --> x✝⁶ : ℤ;  K0 K1 K2 K3 : ℕ
  --> h : in_set e pushed m x✝¹¹ x✝¹⁰ x✝⁹ x✝⁸ x✝⁷ x✝⁶ x✝⁵ x✝⁴ x✝³ x✝² x✝¹ a g j k d0 d1 d2 K0 K1 K2 K3 x✝
  --> path : Path (Leaf D (F (left e pushed) (look a g V)) m (inner_leaf e m x✝¹¹ x✝¹⁰ x✝⁹ x✝⁸ x✝⁷ x✝⁶ x✝⁵ x✝⁴ x✝³ x✝² x✝¹)) j k d0 d1 d2 V
  --> hJ : m = 0 → ∀ (t : ℝ), IsMaxAt (left e pushed) (look a g V) t → In t K0 K1 K2 K3
  --> ⊢ Below x✝ (max D (-1))
  all_goals
    run h
    split_ifs at hstart_value with least; swap
    · run h_loop fun _ o _ => Below o (max D (-1))
      · subst_vars; exact below_zero
      all_goals run h_join; exacts [inv, one.1 h_on_tile path (.inl inv)]
    obtain ⟨t, best, ht⟩ : ∃ t, IsMaxAt (left e pushed) (look a g V) t ∧ arcs.From K0 t K0 K1 K2 K3 :=
      have ⟨t, best⟩ := exists_isMaxAt (nice_left hA he) (path.fits.look a g).1
      have ⟨m, hm⟩ := hJ least t best
      ⟨_, best.turn (nice_left hA he) (path.fits.look a g).1 m, hm⟩
    run h_loop fun i o _ => arcs.From i t K0 K1 K2 K3 ∨ Below o (max D (-1))
    · exact .inl (hat_2 ▸ ht)
    on_goal 1 => refine (h_piece.step inv fun old => ?_).resolve_left (·.1 h_if_2)
    on_goal 2 => refine (h_piece.step inv fun old => ?_).imp_left (·.2)
    all_goals
      run h_join; cases h_if.1 least
      exact one.1 h_on_tile path (old.imp_right fun ⟨u, hu, e, h⟩ => ⟨least, u, hu, by constructor <;> linarith only [h.1, h.2], e ▸ best⟩)

end

/-! ### S3 -/

def gain (e : ℕ) (W : ℝ → ℝ) : ℝ := Z (auto.Pos U dipoles.OFFSET side) (auto.Neg U dipoles.OFFSET side) e W

theorem sides (hA : auto.OK) (he : e < 3 * n) (hW : Nice W) (le : side ≤ 1) :
    (∀ t, IsMaxAt (left e side) W t → IsMaxAt (auto.Neg U dipoles.OFFSET side e) W t) ∧
    F (left e (1 - side)) W = gain e W + F (left e side) W - offset e := by
  have lower (t) (h : IsMaxAt (left e 1) W t) : IsMaxAt (left e 1 · - dipoles.OFFSET e) W t := fun s => by linarith only [h s]
  obtain ⟨t, best⟩ := exists_isMaxAt (nice_left (pushed := 1) hA he) hW
  --> t : ℝ;  best : IsMaxAt (left e 1) W t
  have eq : F (auto.P U dipoles.OFFSET e) W = F (left e 1) W - dipoles.OFFSET e := (lower t best).F_eq.trans (by rw [best.F_eq]; /-> ⊢ left e 1 t - dipoles.OFFSET e + W t = left e 1 t + W t - dipoles.OFFSET e -/ ring)
  unfold offset gain
  --> ⊢ … ∧ F (left e (1 - side)) W = Z (auto.Pos U dipoles.OFFSET side) (auto.Neg U dipoles.OFFSET side) e W + F (left e side) W - (2 * ↑side - 1) * dipoles.OFFSET e
  generalize side = s at *
  --> s : ℕ;  le : s ≤ 1
  --> ⊢ (∀ (t : ℝ), IsMaxAt (left e s) W t → IsMaxAt (auto.Neg U dipoles.OFFSET s e) W t) ∧ F (left e (1 - s)) W = Z (auto.Pos U dipoles.OFFSET s) (auto.Neg U dipoles.OFFSET s) e W + F (left e s) W - (2 * ↑s - 1) * dipoles.OFFSET e
  obtain rfl | rfl : s = 0 ∨ s = 1 := by omega
  --> ⊢ (∀ (t : ℝ), IsMaxAt (left e 0) W t → IsMaxAt (auto.Neg U dipoles.OFFSET 0 e) W t) ∧ F (left e (1 - 0)) W = Z (auto.Pos U dipoles.OFFSET 0) (auto.Neg U dipoles.OFFSET 0) e W + F (left e 0) W - (2 * ↑0 - 1) * dipoles.OFFSET e
  on_goal 1 => use fun _ => id
  on_goal 2 => use lower
  --> ⊢ F (left e (1 - 0)) W = Z (auto.Pos U dipoles.OFFSET 0) (auto.Neg U dipoles.OFFSET 0) e W + F (left e 0) W - (2 * ↑0 - 1) * dipoles.OFFSET e
  all_goals simp only [Z, Auto.Pos, Auto.Neg, eq, show auto.M U e = left e 0 from rfl, one_ne_zero, reduceIte]; push_cast; ring

def gains (μ : ℕ → ℝ) (W : ℝ → ℝ) (e e' : ℕ) : ℝ := 2 ^ 14 * ∑ i ∈ .Ico e e', μ i * gain i W

variable {μ : ℕ → ℝ}

omit [Ok] in
theorem gains_succ (le : e ≤ e') (hs : s ≤ gains μ W e e') (hx : x ≤ gains μ W e' (e' + 1)) : s + x ≤ gains μ W e (e' + 1) := by
  grw [hs, hx, gains, gains, ← mul_add, Finset.sum_Ico_consecutive _ le e'.le_succ, gains]

omit [Ok] in
theorem weighted.spec (h : weighted e o x z) (M : Masses auto μ minima.k_cum) (he : e < 3 * n) (below : Below o (max (gain e W) (-1))) :
    x ≤ gains μ W e (e + 1) := by
  run h; subst_vars
  --> low likely : ℝ;  h_valid : valid o low likely;  part g : ℝ
  --> hpart : part ≤ 2 ^ 14 * ((↑↑(minima.k_cum (e + 1)) - ↑↑(minima.k_cum e)) / 2 ^ 62) * low - |low| / 2 ^ 48
  --> ⊢ part ≤ gains μ W e (e + 1)
  have := neg_le_of_abs_le ((abs_mul _ low).trans_le (mul_le_of_le_one_left (abs_nonneg _) (M.close e (e + 1) e.le_succ he).le))
  --> this : -|low| ≤ (2 ^ 62 * ∑ e ∈ Finset.Ico e (e + 1), μ e - (↑(minima.k_cum (e + 1)) - ↑(minima.k_cum e))) * low
  simp only [gains, Nat.Ico_succ_singleton, Finset.sum_singleton, Int.cast_natCast] at this hpart ⊢
  --> this : -|low| ≤ (2 ^ 62 * μ e - (↑(minima.k_cum (e + 1)) - ↑(minima.k_cum e))) * low
  --> hpart : part ≤ 2 ^ 14 * ((↑(minima.k_cum (e + 1)) - ↑(minima.k_cum e)) / 2 ^ 62) * low - |low| / 2 ^ 48
  --> ⊢ part ≤ 2 ^ 14 * (μ e * gain e W)
  linear_combination hpart + this / 2 ^ 48 + 2 ^ 14 * mul_le_mul_of_nonneg_left (h_valid.spec below) (M.pos e he).le

structure Task (W : ℝ → ℝ) (e e' J0 J1 J2 J3 : ℕ) : Prop where
  range : e < e' ∧ e' ≤ 3 * n
  covers : ∀ i, e ≤ i → i < e' → ∀ t, IsMaxAt (left i side) W t → In t J0 J1 J2 J3

section
variable (hA : auto.OK) (M : Masses auto μ minima.k_cum) (two : side ≤ 1) (path : ∀ ⦃L⦄, L V₀ → Path L j k d0 d1 d2 V)
variable (task : Task (look a g V) e e' J0 J1 J2 J3) (mode : m = if pushed = side then 0 else 1)
include hA M two path task mode

theorem total.spec (h : total e pushed m e' a g j k d0 d1 d2 J0 J1 J2 J3 p0 p1 p2 p3 p4 base y f rad err s o)
    (same : ∀ i, e ≤ i → i < e' → F (left i (1 - pushed)) (look a g V) = E) (under : Under (quart p0 p1 p2 p3 p4) (y + f) rad V₀ (E - base))
    (hit : pushed ≠ side → Hit (quart p0 p1 p2 p3 p4) y f V₀ (E - base) err s) : Below o (gains μ (look a g V) e e') := by
  replace mode : m = 0 ↔ pushed = side := by simp [mode]
  run h
  --> call_e_in : e < 4194304;  call_pushed_in : pushed < 2;  call_mode_in : m < 4
  --> task_end_in : e' < 4194304;  task_site_a_in : a < 3;  task_site_g_in : g < 6
  --> task_site_j_in : j < 1048576;  task_site_k_in : k < 49;  task_site_p0_in : d0 < 18446744073709551616
  --> task_site_p1_in : d1 < 18446744073709551616;  task_site_p2_in : d2 < 18446744073709551616
  --> task_J_start_in : J0 < 524288;  task_J_span_in : J1 < 524288;  task_J_head_in : J2 < 4096
  --> task_J_tail_in : J3 < 4096;  goal0_p_base_in : -256 ≤ base ∧ base < 256;  goal0_p_y_in : y < 384
  --> r_3 : ℕ
  --> h_loop : loop1 pushed m e' a g j k d0 d1 d2 J0 J1 J2 J3 p0 p1 p2 p3 p4 base y f rad err s e 0 r_3
  --> r_3_in : r_3 < 1152921504606846976  ⊢ Below r_3 (gains μ (look a g V) e e')
  run h_loop fun i x => e ≤ i ∧ i < e' ∧ x ≤ gains μ (look a g V) e i
  --> ⊢ e ≤ e ∧ e < e' ∧ 0 ≤ gains μ (look a g V) e e
  · exact ⟨le_rfl, task.range.1, by simp [gains]⟩
  --> state0 : ℕ;  state1 : ℝ;  inv : e ≤ state0 ∧ state0 < e' ∧ state1 ≤ gains μ (look a g V) e state0
  --> state0_in : state0 < 4194304;  r_start r_span r_head r_tail : ℕ
  --> h_join : if1 m J0 J1 J2 J3 r_start r_span r_head r_tail;  r : ℕ
  --> h_in_set : in_set state0 pushed m p0 p1 p2 p3 p4 base y f rad err s a g j k d0 d1 d2 r_start r_span r_head r_tail r
  --> r_in : r < 1152921504606846976;  b b_2 : ℝ;  h_weighted : weighted state0 r b b_2;  sums0 : ℝ
  --> hsums0 : sums0 = state1 + b;  h_if_2 : e' ≤ state0 + 1;  r_2 : ℕ;  h_outcome : outcome sums0 r_2
  --> r_2_in r_3_in : r_2 < 1152921504606846976  ⊢ Below r_2 (gains μ (look a g V) e e')
  on_goal 1 => apply h_outcome.spec; rw [le_antisymm h_if_2 inv.2.1]
  on_goal 2 => rw [hstate0_2, hstate1_2]; refine ⟨inv.1.step, h_if_2, ?_⟩
  --> ⊢ sums0 ≤ gains μ (look a g V) e (state0 + 1)
  all_goals
    have he := inv.2.1.trans_le task.range.2
    have eq := (sides hA he ((path (L := fun _ => True) trivial).fits.look a g).1 two).2
    obtain rfl := same _ inv.1 inv.2.1
    refine hsums0 ▸ gains_succ inv.1 inv.2.2 (h_weighted.spec M he ((in_set.spec (hA := hA) (he := he) ..).1 h_in_set (path ?_) fun least => ?_))
    · intro _ _ _ _ _ _ _ _ _ _ _ _ _ _ _ _ leaf fits own
      clear h_join; run leaf
      refine h_merged.spec fun found => ?_
      run h_join
      · obtain rfl := mode.1 h_if; exact h_compare.spec fits (eq ▸ under) (found h_if)
      · obtain rfl : pushed = 1 - side := by omega
        exact h_compare.spec fits (eq ▸ own) (Nat.sub_sub_self two ▸ hit (mt mode.2 h_if))
    · run h_join; exacts [mode.1 least ▸ task.covers _ inv.1 inv.2.1, absurd least h_if]

theorem certify.spec (h : certify e pushed m e' a g j k d0 d1 d2 J0 J1 J2 J3 o) (same : ∀ i, e ≤ i → i < e' → left i pushed = left e pushed) :
    Below o (max (gains μ (look a g V) e e') (-1)) := by
  replace mode : m ≠ 2 ∧ (m = 0 ↔ pushed = side) := by split_ifs at mode <;> omega
  suffices leaf : Leaf (gains μ (look a g V) e e') (F (left e pushed) (look a g V)) m (fun _ => outer_leaf e pushed m e' a g j k d0 d1 d2 J0 J1 J2 J3) V₀ by
    --> leaf : Leaf (gains μ (look a g V) e e') (F (left e pushed) (look a g V)) m (fun x => outer_leaf e pushed m e' a g j k d0 d1 d2 J0 J1 J2 J3) V₀
    run h <;> refine (in_set.spec (hA := hA) (he := task.range.1.trans_le task.range.2) ..).2 h_in_set (path leaf) fun least => ?_
    --> call_e_in : e < 4194304;  call_pushed_in : pushed < 2;  call_mode_in : m < 4
    --> task_end_in : e' < 4194304;  task_site_a_in : a < 3;  task_site_g_in : g < 6
    --> task_site_j_in : j < 1048576;  task_site_k_in : k < 49;  task_site_p0_in : d0 < 18446744073709551616
    --> task_site_p1_in : d1 < 18446744073709551616;  task_site_p2_in : d2 < 18446744073709551616
    --> task_J_start_in : J0 < 524288;  task_J_span_in : J1 < 524288;  task_J_head_in : J2 < 4096
    --> task_J_tail_in : J3 < 4096;  h_if : m = 0;  r : ℕ
    --> h_in_set : in_set_2 e pushed m e' a g j k d0 d1 d2 J0 J1 J2 J3 a g j k d0 d1 d2 J0 J1 J2 J3 r
    --> r_in : r < 1152921504606846976;  least : m = 0
    --> ⊢ ∀ (t : ℝ), IsMaxAt (left e pushed) (look a g V) t → In t J0 J1 J2 J3
    exacts [mode.2.1 least ▸ task.covers e le_rfl task.range.1, absurd least h_if]
  --> ⊢ Leaf (gains μ (look a g V) e e') (F (left e pushed) (look a g V)) m (fun x => outer_leaf e pushed m e' a g j k d0 d1 d2 J0 J1 J2 J3) V₀
  intro _ _ _ _ _ _ _ _ _ _ _ _ _ _ _ _ (leaf : outer_leaf ..) _ under
  --> q0✝ q1✝ q2✝ q3✝ q4✝ : ℝ;  base✝ : ℤ;  f✝ rad✝ err✝ r✝ : ℝ
  --> leaf : outer_leaf e pushed m e' a g j k d0 d1 d2 J0 J1 J2 J3 q0✝ q1✝ q2✝ q3✝ q4✝ base✝ y✝ f✝ rad✝ err✝ r✝ o✝ w✝ o'✝ w'✝
  --> a✝ : Fits (cells j✝) V₀
  --> under : Under (quart q0✝ q1✝ q2✝ q3✝ q4✝) (↑y✝ + f✝) rad✝ V₀ (F (left e pushed) (look a g V) - ↑base✝)
  --> ⊢ Improves m (gains μ (look a g V) e e') (Hit (quart q0✝ q1✝ q2✝ q3✝ q4✝) (↑y✝) f✝ V₀ (F (left e pushed) (look a g V) - ↑base✝) err✝ r✝) o✝ o'✝
  run leaf; cases mode.1 h_if
  --> call_e_in : e < 4194304;  call_pushed_in : pushed < 2;  call_mode_in : m < 4
  --> goal0_end_in : e' < 4194304;  goal0_site_a_in : a < 3;  goal0_site_g_in : g < 6
  --> goal0_site_j_in : j < 1048576;  goal0_site_k_in : k < 49
  --> goal0_site_p0_in : d0 < 18446744073709551616;  goal0_site_p1_in : d1 < 18446744073709551616
  --> goal0_site_p2_in : d2 < 18446744073709551616;  goal0_J_start_in : J0 < 524288
  --> goal0_J_span_in : J1 < 524288;  goal0_J_head_in : J2 < 4096;  goal0_J_tail_in : J3 < 4096
  --> own_p_base_in : -256 ≤ base✝ ∧ base✝ < 256;  own_p_y_in : y✝ < 384
  --> tally_value_in : o✝ < 1152921504606846976;  tally_work_in : w✝ < 8;  h_if : m ≠ 2;  exit : ℕ
  --> h_join : outer_leaf.if1 m w✝ exit;  h_if_3 : exit ≠ 0
  --> ⊢ Improves m (gains μ (look a g V) e e') … o✝ o✝
  · exact .skip fun least => by run h_join <;> contradiction
  --> call_e_in : e < 4194304;  call_pushed_in : pushed < 2;  call_mode_in : m < 4
  --> goal0_end_in : e' < 4194304;  goal0_site_a_in : a < 3;  goal0_site_g_in : g < 6
  --> goal0_site_j_in : j < 1048576;  goal0_site_k_in : k < 49
  --> goal0_site_p0_in : d0 < 18446744073709551616;  goal0_site_p1_in : d1 < 18446744073709551616
  --> goal0_site_p2_in : d2 < 18446744073709551616;  goal0_J_start_in : J0 < 524288
  --> goal0_J_span_in : J1 < 524288;  goal0_J_head_in : J2 < 4096;  goal0_J_tail_in : J3 < 4096
  --> own_p_base_in : -256 ≤ base✝ ∧ base✝ < 256;  own_p_y_in : y✝ < 384
  --> tally_value_in : o✝ < 1152921504606846976;  tally_work_in : w✝ < 8;  h_if : m ≠ 2;  exit : ℕ
  --> h_join : outer_leaf.if1 m w✝ exit;  h_if_3 : exit = 0;  r : ℕ
  --> hr : r = if 1 - ↑pushed = ↑side then 0 else 1;  h_nat : pushed ≤ 1;  r_2 : ℕ
  --> h_total : total e (1 - pushed) r e' a g j k d0 d1 d2 J0 J1 J2 J3 q0✝ q1✝ q2✝ q3✝ q4✝ base✝ y✝ f✝ rad✝ err✝ r✝ r_2
  --> r_2_in : r_2 < 1152921504606846976;  r_3 : ℝ;  h_low_of : low_of r_2 r_3;  r_4 : ℕ
  --> h_merged : merged m o✝ r_3 r_4;  g' : ℕ;  g_in : g' < 8
  --> ⊢ Improves m (gains μ (look a g V) e e') … o✝ r_4
  refine h_merged.spec fun hit => le_max_of_le_left (h_total.spec hA M two path task ?_ (fun i a b => ?_) under (fun _ => hit (by omega)) _ h_low_of)
  --> hit : m = 0 → Hit (quart q0✝ q1✝ q2✝ q3✝ q4✝) (↑y✝) f✝ V₀ (F (left e pushed) (look a g V) - ↑base✝) err✝ r✝
  --> ⊢ r = if 1 - pushed = side then 0 else 1
  · exact hr.trans (if_congr (by omega) rfl rfl)
  --> task : Task (look a✝¹ g V) e e' J0 J1 J2 J3
  --> h : certify e pushed m e' a✝¹ g j k d0 d1 d2 J0 J1 J2 J3 o
  --> under : Under (quart q0✝ q1✝ q2✝ q3✝ q4✝) (↑y✝ + f✝) rad✝ V₀ (F (left e pushed) (look a✝¹ g V) - ↑base✝)
  --> goal0_site_a_in : a✝¹ < 3
  --> h_total : total e (1 - pushed) r e' a✝¹ g j k d0 d1 d2 J0 J1 J2 J3 q0✝ q1✝ q2✝ q3✝ q4✝ base✝ y✝ f✝ rad✝ err✝ r✝ r_2
  --> hit : m = 0 → Hit (quart q0✝ q1✝ q2✝ q3✝ q4✝) (↑y✝) f✝ V₀ (F (left e pushed) (look a✝¹ g V) - ↑base✝) err✝ r✝
  --> i : ℕ;  a : e ≤ i;  b : i < e'
  --> ⊢ F (left i (1 - (1 - pushed))) (look a✝¹ g V) = F (left e pushed) (look a✝¹ g V)
  · rw [← same i a b]; congr; /-> ⊢ 1 - (1 - pushed) = pushed -/ omega

theorem edgewise.spec (h : edgewise e pushed m e' a g j k d0 d1 d2 J0 J1 J2 J3 o) : Below o (max (gains μ (look a g V) e e') (-1)) := by
  run h
  --> call_e_in : e < 4194304;  call_pushed_in : pushed < 2;  call_mode_in : m < 4
  --> task_end_in : e' < 4194304;  task_site_a_in : a < 3;  task_site_g_in : g < 6
  --> task_site_j_in : j < 1048576;  task_site_k_in : k < 49;  task_site_p0_in : d0 < 18446744073709551616
  --> task_site_p1_in : d1 < 18446744073709551616;  task_site_p2_in : d2 < 18446744073709551616
  --> task_J_start_in : J0 < 524288;  task_J_span_in : J1 < 524288;  task_J_head_in : J2 < 4096
  --> task_J_tail_in : J3 < 4096;  r_3 : ℕ;  h_loop : loop1 pushed m e' a g j k d0 d1 d2 J0 J1 J2 J3 e 0 r_3
  --> r_3_in : r_3 < 1152921504606846976  ⊢ Below r_3 (max (gains μ (look a g V) e e') (-1))
  run h_loop fun i x => e ≤ i ∧ i < e' ∧ x ≤ gains μ (look a g V) e i
  --> ⊢ e ≤ e ∧ e < e' ∧ 0 ≤ gains μ (look a g V) e e
  · exact ⟨le_rfl, task.range.1, by simp [gains]⟩
  --> state0 : ℕ;  state1 : ℝ;  inv : e ≤ state0 ∧ state0 < e' ∧ state1 ≤ gains μ (look a g V) e state0
  --> state0_in : state0 < 4194304;  r : ℕ
  --> h_certify : certify state0 pushed m (state0 + 1) a g j k d0 d1 d2 J0 J1 J2 J3 r
  --> r_in : r < 1152921504606846976;  b b_2 : ℝ;  h_valid : valid r b b_2;  sums0 : ℝ
  --> hsums0 : sums0 = state1 + b;  h_if : e' ≤ state0 + 1;  r_2 : ℕ;  h_outcome : outcome sums0 r_2
  --> r_2_in r_3_in : r_2 < 1152921504606846976  ⊢ Below r_2 (max (gains μ (look a g V) e e') (-1))
  on_goal 1 => refine h_outcome.spec (le_max_of_le_left ?_); rw [le_antisymm h_if inv.2.1]
  on_goal 2 => rw [hstate0_2, hstate1_2]; refine ⟨inv.1.step, h_if, ?_⟩
  --> ⊢ sums0 ≤ gains μ (look a g V) e (state0 + 1)
  all_goals exact hsums0 ▸ gains_succ inv.1 inv.2.2 (h_valid.spec (h_certify.spec hA M two path
    ⟨⟨Nat.lt_succ_self _, inv.2.1.trans_le task.range.2⟩, fun i a b => task.covers i (inv.1.trans a) (b.trans_le inv.2.1)⟩ mode
    fun i a b => Nat.eq_of_le_of_lt_succ a b ▸ rfl))

end

theorem solve.spec (h : solve e e' a g j k d0 d1 d2 J0 J1 J2 J3 o) (word : kernel_word o w) (hA : auto.OK) (M : Masses auto μ minima.k_cum)
    (range : e < e' ∧ e' ≤ 3 * n) (hj : j < n) (hV : auto.Reach Tube k j (d0 + 2 ^ 64 * d1 + 2 ^ 128 * d2) V)
    (hJ : ∀ i ∈ Finset.Ico e e', ∀ t, IsMaxAt (auto.Neg U dipoles.OFFSET side i) (look a g V) t → In t J0 J1 J2 J3) :
    (2 ^ 59 - w) / 2 ^ 74 ≤ ∑ i ∈ .Ico e e', μ i * gain i (look a g V) := by
  suffices Below o (max (gains μ (look a g V) e e') (-1)) by
    --> this : Below o (max (gains μ (look a g V) e e') (-1))
    run word; grw [Int.ceil_toNat, ← Nat.le_ceil, h_valid.spec this, gains]; /-> o_in : o < 1152921504606846976;  r0 r1 : ℝ;  h_valid : valid o r0 r1;  h_nat : 0 ≤ ⌈2 ^ 59 - 2 ^ 60 * r0⌉  ⊢ (2 ^ 59 - (2 ^ 59 - 2 ^ 60 * (2 ^ 14 * …))) / 2 ^ 74 ≤ ∑ i ∈ Finset.Ico e e', μ i * gain i (look a g V) -/ linarith only
  obtain ⟨V₀, path⟩ := exists_path hA hj hV
  --> V₀ : ℝ → ℝ;  path : ∀ ⦃L : (ℝ → ℝ) → Prop⦄, L V₀ → Path L j k d0 d1 d2 V
  have task (two : side ≤ 1) : Task (look a g V) e e' J0 J1 J2 J3 := ⟨range, fun i lo hi t ht =>
    hJ i (Finset.mem_Ico.2 ⟨lo, hi⟩) t ((sides hA (hi.trans_le range.2) ((path (L := fun _ => True) trivial).fits.look a g).1 two).1 t ht)⟩
  run h
  --> l0_in : e < 4194304;  l1_in : e' < 4194304;  a_in : a < 3;  g_in : g < 6;  j_in : j < 1048576
  --> k_in : k < 49;  path0_in : d0 < 18446744073709551616;  path1_in : d1 < 18446744073709551616
  --> path2_in : d2 < 18446744073709551616;  J_start_in : J0 < 524288;  J_span_in : J1 < 524288
  --> J_head_in : J2 < 4096;  J_tail_in : J3 < 4096;  h_ok : side ≤ 1;  h_ok_2 : e' ≤ first (tgt e + 1)
  --> call_mode : ℕ;  hcall_mode : call_mode = if side = 0 then 0 else 1;  o' : ℕ
  --> h_join_2 : if1 e e' a g j k d0 d1 d2 J0 J1 J2 J3 call_mode o';  h_if : side = 0 ∧ o' = 0;  r_3 : ℕ
  --> hr_3 : r_3 = if side = 1 then 0 else 1;  r_4 : ℕ
  --> h_edgewise : edgewise e 1 r_3 e' a g j k d0 d1 d2 J0 J1 J2 J3 r_4;  r_4_in : r_4 < 1152921504606846976
  --> word : kernel_word r_4 w  ⊢ Below r_4 (max (gains μ (look a g V) e e') (-1))
  · exact h_edgewise.spec hA M h_ok path (task h_ok) (hr_3.trans (if_congr eq_comm rfl rfl))
  --> l0_in : e < 4194304;  l1_in : e' < 4194304;  a_in : a < 3;  g_in : g < 6;  j_in : j < 1048576
  --> k_in : k < 49;  path0_in : d0 < 18446744073709551616;  path1_in : d1 < 18446744073709551616
  --> path2_in : d2 < 18446744073709551616;  J_start_in : J0 < 524288;  J_span_in : J1 < 524288
  --> J_head_in : J2 < 4096;  J_tail_in : J3 < 4096;  h_ok : side ≤ 1;  h_ok_2 : e' ≤ first (tgt e + 1)
  --> call_mode : ℕ;  hcall_mode : call_mode = if side = 0 then 0 else 1;  o' : ℕ
  --> h_join_2 : if1 e e' a g j k d0 d1 d2 J0 J1 J2 J3 call_mode o';  h_if : side ≠ 0 ∨ o' ≠ 0
  --> word : kernel_word o' w  ⊢ Below o' (max (gains μ (look a g V) e e') (-1))
  run h_join_2; /-> h_if : side ≠ 0 ∨ 0 ≠ 0;  word : kernel_word 0 w  ⊢ Below 0 (max (gains μ (look a g V) e e') (-1)) -/ exact below_zero
  --> r_2 : ℕ;  h_join : if2 e e' a g j k d0 d1 d2 J0 J1 J2 J3 call_mode r_2;  h_if : side ≠ 0 ∨ r_2 ≠ 0
  --> word : kernel_word r_2 w  ⊢ Below r_2 (max (gains μ (look a g V) e e') (-1))
  run h_join; swap; exact below_zero
  --> r : ℕ;  h_certify : certify e 0 call_mode e' a g j k d0 d1 d2 J0 J1 J2 J3 r
  --> r_in : r < 1152921504606846976;  h_if : side ≠ 0 ∨ r ≠ 0;  word : kernel_word r w
  --> ⊢ Below r (max (gains μ (look a g V) e e') (-1))
  have into := hA.into _ (hA.tgt_lt e (range.1.trans_le range.2))
  --> into : ∀ (e_1 : ℕ), auto.first (auto.tgt e) ≤ e_1 ∧ e_1 < auto.first (auto.tgt e + 1) ↔ e_1 < 3 * auto.n ∧ auto.tgt e_1 = auto.tgt e
  refine h_certify.spec hA M h_ok path (task h_ok) (hcall_mode.trans (if_congr eq_comm rfl rfl)) fun i lo hi => congrArg U ?_
  --> i : ℕ;  lo : e ≤ i;  hi : i < e'  ⊢ tgt i = tgt e
  exact ((into i).1 ⟨((into e).2 ⟨range.1.trans_le range.2, rfl⟩).1.trans lo, hi.trans_le h_ok_2⟩).2

end
end XY.solver
end
```
